# The minimum energy of BHF⁺ along a stretch: bounds proved in Lean

## Problem

I want rigorous lower and upper bounds on the minimum of E(t) over 2.1 ≤ t ≤ 3, in hartree, where E(t) is the ground-state energy of BHF⁺ (SMILES [BH+]F, 14 electrons). Here t is one B–H distance, in bohr. The Lean file below lists the nuclei in bohr: those in `moving` are moved by t along the z axis, and the others stay still. The Hamiltonian is the nonrelativistic Coulomb one, with point nuclei clamped at each geometry, and the energy includes their repulsion.

## Result

The exact value is between -125.736841 and -124.9104. The bounds differ by 0.66% of the size of the lower one.

## The claim in Lean 4

```lean
import Mathlib

open MeasureTheory

abbrev Space := EuclideanSpace ℝ (Fin 3)

/-- `N` quantum particles: their masses, their potential energy, and a condition on their wave function. -/
structure Particles (N : ℕ) where
  mass : Fin N → ℝ
  potential : (Fin N → Space) → ℝ
  Allowed : ((Fin N → Space) → ℝ) → Prop

def Particles.IsState {N : ℕ} (S : Particles N) (ψ : (Fin N → Space) → ℝ) : Prop :=
  ContDiff ℝ (⊤ : ℕ∞) ψ ∧ HasCompactSupport ψ ∧ S.Allowed ψ ∧ ∫ x, ψ x ^ 2 = 1

noncomputable def kinetic {N : ℕ} (mass : Fin N → ℝ) (ψ : (Fin N → Space) → ℝ)
    (x : Fin N → Space) : ℝ :=
  ∑ i, ∑ k, fderiv ℝ ψ x (Pi.single i (EuclideanSpace.single k 1)) ^ 2 / (2 * mass i)

noncomputable def Particles.energy {N : ℕ} (S : Particles N) (ψ : (Fin N → Space) → ℝ) : ℝ :=
  ∫ x, (kinetic S.mass ψ x + S.potential x * ψ x ^ 2)

noncomputable def Particles.groundEnergy {N : ℕ} (S : Particles N) : ℝ :=
  sInf (S.energy '' {ψ | S.IsState ψ})

/-- The Pauli principle for electrons, of which the first `up` have spin up and the rest spin down. -/
def Pauli {N : ℕ} (up : ℕ) (ψ : (Fin N → Space) → ℝ) : Prop :=
  ∀ i j : Fin N, i ≠ j → (i.val < up ↔ j.val < up) → ∀ x, ψ (x ∘ Equiv.swap i j) = -ψ x

/-- The Coulomb energy of electrons at `x`, among nuclei given as (charge, position). -/
noncomputable def coulomb {N : ℕ} (nuclei : List (ℝ × Space)) (x : Fin N → Space) : ℝ :=
  ∑ i, ((∑ j ∈ Finset.Iio i, 1 / ‖x i - x j‖) - (nuclei.map fun n => n.1 / ‖x i - n.2‖).sum)

/-- The Coulomb repulsion of the nuclei, with each pair counted once. -/
noncomputable def nuclearRepulsion : List (ℝ × Space) → ℝ
  | [] => 0
  | n :: rest => (rest.map fun m => n.1 * m.1 / ‖n.2 - m.2‖).sum + nuclearRepulsion rest

/-- `N` electrons, `up` of them with spin up, among fixed nuclei. -/
noncomputable def molecule (N up : ℕ) (nuclei : List (ℝ × Space)) : Particles N where
  mass _ := 1
  potential x := coulomb nuclei x + nuclearRepulsion nuclei
  Allowed := Pauli up

/-- The same particles, with a further condition on their wave function. -/
def Particles.restrict {N : ℕ} (S : Particles N) (P : ((Fin N → Space) → ℝ) → Prop) : Particles N :=
  { S with Allowed := fun ψ => S.Allowed ψ ∧ P ψ }

/-- The same particles, with `V` added to their potential energy. -/
def Particles.perturb {N : ℕ} (S : Particles N) (V : (Fin N → Space) → ℝ) : Particles N :=
  { S with potential := fun x => S.potential x + V x }

/-- The energy levels, by the min-max principle. They are counted from 0, with multiplicity. -/
noncomputable def Particles.level {N : ℕ} (S : Particles N) (k : ℕ) : ℝ :=
  sInf {E | ∃ ψ : Fin (k + 1) → (Fin N → Space) → ℝ, ∀ c : Fin (k + 1) → ℝ, ∑ a, c a ^ 2 = 1 →
    S.IsState (∑ a, c a • ψ a) ∧ S.energy (∑ a, c a • ψ a) ≤ E}

noncomputable def mean {N : ℕ} (f ψ : (Fin N → Space) → ℝ) : ℝ :=
  ∫ x, f x * ψ x ^ 2

/-- The value of `A` in the ground state, or its least value if there are several: the lower limit of
`A ψ` as the energy of `ψ` tends to the lowest. -/
noncomputable def Particles.groundValue {N : ℕ} (S : Particles N) (A : ((Fin N → Space) → ℝ) → ℝ) : ℝ :=
  sSup {a | ∃ ε > 0, ∀ ψ, S.IsState ψ → S.energy ψ ≤ S.groundEnergy + ε → a ≤ A ψ}

/-- The nuclei, moved by `t` along the z axis. -/
noncomputable def shifted (t : ℝ) (nuclei : List (ℝ × Space)) : List (ℝ × Space) :=
  nuclei.map fun n => (n.1, n.2 + !₂[0, 0, t])

noncomputable def still : List (ℝ × Space) :=
  [(5, !₂[0, 0, 0]), (9, !₂[0, 0, -2.309])]

noncomputable def moving : List (ℝ × Space) :=
  [(1, !₂[0, 0, 0])]

noncomputable def curve (t : ℝ) : ℝ :=
  (molecule 14 7 (still ++ shifted t moving)).groundEnergy

noncomputable def quantity : ℝ :=
  sInf (curve '' Set.Icc 2.1 3)

def Claim (bound : ℝ) : Prop :=
  bound ≤ quantity
```

## Numerical facts

These assertions were checked in ball arithmetic. The proof assumes them, as the proposition `Facts` about exact real numbers, with their definitions in the namespace `Numerics`. A body of `...` stands for an array in the certificate.

```python
bits = 128
def sel(i0: Nat, i1: Nat, i2: Nat, i3: Nat) -> Nat: ...
def blk(i0: Nat, i1: Nat) -> Nat: ...
def rp(i0: Nat, i1: Nat, i2: Nat, i3: Nat, i4: Nat) -> Nat: ...
def lmd(i0: Nat, i1: Nat, i2: Nat, i3: Nat) -> Nat: ...
def kpd(i0: Nat, i1: Nat, i2: Nat, i3: Nat, i4: Nat) -> Nat: ...
def xrp(i0: Nat, i1: Nat, i2: Nat, i3: Nat, i4: Nat) -> Nat: ...
def xmd(i0: Nat, i1: Nat, i2: Nat, i3: Nat) -> Nat: ...
def wxx(i0: Nat, i1: Nat, i2: Nat, i3: Nat, i4: Nat, i5: Nat) -> Nat: ...
def RN(i0: Nat) -> Nat: ...
def nU() -> Nat: ...
def npU() -> Nat: ...
def naU() -> Nat: ...
def ngU() -> Nat: ...
def norU() -> Nat: ...
def lmU() -> Nat: ...
def otdU(i0: Nat) -> Nat: ...
def oiU(i0: Nat) -> Nat: ...
def lnU(i0: Nat) -> Nat: ...
def loU(i0: Nat) -> Nat: ...
def pzU(i0: Nat, i1: Nat) -> Nat: ...
def zeU(i0: Nat) -> Nat: ...
def tydU(i0: Nat) -> Nat: ...
def izU(i0: Nat) -> Nat: ...
def pidU(i0: Nat, i1: Nat) -> Nat: ...
def pxU(i0: Nat) -> Nat: ...
def pqU(i0: Nat) -> Nat: ...
def xsdU(i0: Nat) -> Nat: ...
def xtdU(i0: Nat) -> Nat: ...
def xaU(i0: Nat) -> Nat: ...
def xbU(i0: Nat) -> Nat: ...
def qaU(i0: Nat) -> Nat: ...
def qbU(i0: Nat) -> Nat: ...
def nqU() -> Nat: ...
def nxpU() -> Nat: ...
def cidU(i0: Nat, i1: Nat) -> Nat: ...
def ckU(i0: Nat) -> Nat: ...
def csU(i0: Nat) -> Nat: ...
def hidU(i0: Nat, i1: Nat) -> Nat: ...
def hrU(i0: Nat) -> Nat: ...
def hsU(i0: Nat) -> Nat: ...
def nhU() -> Nat: ...
def exdU(i0: Nat) -> Real: ...
def zcU(i0: Nat) -> Real: ...
def gbU(i0: Nat) -> Real: ...
def gadU(i0: Nat) -> Real: ...
def CdU(i0: Nat, i1: Nat, i2: Nat) -> Real: ...
def swU(i0: Nat) -> Nat: ...
def hbU(i0: Nat, i1: Nat) -> Nat: ...
def nnU() -> Nat: ...
def Td(i0: Nat, i1: Nat, i2: Nat, i3: Nat) -> Real: ...
def nbU(i0: Nat) -> Real: ...
def nadU(i0: Nat) -> Real: ...
def epsU() -> Real: ...
def tU() -> Real: ...
def mU(i0: Nat) -> Nat: ...
def ZnU() -> Nat: ...
def ZiU(i0: Nat, i1: Nat) -> Nat: ...
def ZaU(i0: Nat) -> Nat: ...
def ZbU(i0: Nat) -> Nat: ...
def XnU() -> Nat: ...
def XiU(i0: Nat, i1: Nat) -> Nat: ...
def XaU(i0: Nat) -> Nat: ...
def XbU(i0: Nat) -> Nat: ...
def EnU() -> Nat: ...
def EiU(i0: Nat, i1: Nat) -> Nat: ...
def EaU(i0: Nat) -> Nat: ...
def EbU(i0: Nat) -> Nat: ...
def QnU() -> Nat: ...
def QiU(i0: Nat, i1: Nat) -> Nat: ...
def QaU(i0: Nat) -> Nat: ...
def QbU(i0: Nat) -> Nat: ...
def HnU() -> Nat: ...
def HiU(i0: Nat, i1: Nat) -> Nat: ...
def HaU(i0: Nat) -> Nat: ...
def HbU(i0: Nat) -> Nat: ...
def nL() -> Nat: ...
def npL() -> Nat: ...
def naL() -> Nat: ...
def ngL() -> Nat: ...
def norL() -> Nat: ...
def lmL() -> Nat: ...
def otdL(i0: Nat) -> Nat: ...
def oiL(i0: Nat) -> Nat: ...
def lnL(i0: Nat) -> Nat: ...
def loL(i0: Nat) -> Nat: ...
def pzL(i0: Nat, i1: Nat) -> Nat: ...
def zeL(i0: Nat) -> Nat: ...
def tydL(i0: Nat) -> Nat: ...
def izL(i0: Nat) -> Nat: ...
def pidL(i0: Nat, i1: Nat) -> Nat: ...
def pxL(i0: Nat) -> Nat: ...
def pqL(i0: Nat) -> Nat: ...
def xsdL(i0: Nat) -> Nat: ...
def xtdL(i0: Nat) -> Nat: ...
def xaL(i0: Nat) -> Nat: ...
def xbL(i0: Nat) -> Nat: ...
def qaL(i0: Nat) -> Nat: ...
def qbL(i0: Nat) -> Nat: ...
def nqL() -> Nat: ...
def nxpL() -> Nat: ...
def cidL(i0: Nat, i1: Nat) -> Nat: ...
def ckL(i0: Nat) -> Nat: ...
def csL(i0: Nat) -> Nat: ...
def hidL(i0: Nat, i1: Nat) -> Nat: ...
def hrL(i0: Nat) -> Nat: ...
def hsL(i0: Nat) -> Nat: ...
def nhL() -> Nat: ...
def exdL(i0: Nat) -> Real: ...
def zcL(i0: Nat) -> Real: ...
def gbL(i0: Nat) -> Real: ...
def gadL(i0: Nat) -> Real: ...
def CdL(i0: Nat, i1: Nat, i2: Nat) -> Real: ...
def swL(i0: Nat) -> Nat: ...
def hbL(i0: Nat, i1: Nat) -> Nat: ...
def nJ() -> Nat: ...
def ftd(i0: Nat) -> Nat: ...
def fk(i0: Nat) -> Nat: ...
def fcd(i0: Nat) -> Nat: ...
def wb(i0: Nat) -> Real: ...
def wad(i0: Nat) -> Real: ...
def wc() -> Real: ...
def fed(i0: Nat) -> Real: ...
def fo(i0: Nat) -> Real: ...
def fm(i0: Nat) -> Real: ...
def ad(i0: Nat, i1: Nat, i2: Nat) -> Real: ...
def c2() -> Real: ...
def fOd(i0: Nat, i1: Nat) -> Real: ...
def nM() -> Nat: ...
def mo(i0: Nat) -> Nat: ...
def md(i0: Nat) -> Nat: ...
def Md(i0: Nat) -> Nat: ...
def sb(i0: Nat, i1: Nat, i2: Nat, i3: Nat) -> Nat: ...
def si(i0: Nat, i1: Nat, i2: Nat, i3: Nat) -> Nat: ...
def sc(i0: Nat, i1: Nat, i2: Nat, i3: Nat) -> Real: ...
def Bcd(i0: Nat, i1: Nat) -> Real: ...
def vn(i0: Nat) -> Nat: ...
def ve(i0: Nat, i1: Nat) -> Nat: ...
def va(i0: Nat, i1: Nat) -> Nat: ...
def vb(i0: Nat, i1: Nat) -> Nat: ...
def ZnL() -> Nat: ...
def ZiL(i0: Nat, i1: Nat) -> Nat: ...
def ZaL(i0: Nat) -> Nat: ...
def ZbL(i0: Nat) -> Nat: ...
def XnL() -> Nat: ...
def XiL(i0: Nat, i1: Nat) -> Nat: ...
def XaL(i0: Nat) -> Nat: ...
def XbL(i0: Nat) -> Nat: ...
def EnL() -> Nat: ...
def EiL(i0: Nat, i1: Nat) -> Nat: ...
def EaL(i0: Nat) -> Nat: ...
def EbL(i0: Nat) -> Nat: ...
def QnL() -> Nat: ...
def QiL(i0: Nat, i1: Nat) -> Nat: ...
def QaL(i0: Nat) -> Nat: ...
def QbL(i0: Nat) -> Nat: ...
def HnL() -> Nat: ...
def HiL(i0: Nat, i1: Nat) -> Nat: ...
def HaL(i0: Nat) -> Nat: ...
def HbL(i0: Nat) -> Nat: ...
def vm() -> Nat: ...
def nt() -> Nat: ...
def KS() -> Nat: ...
def KH() -> Nat: ...
def KT(i0: Nat) -> Nat: ...
def KE() -> Nat: ...
def mcd(i0: Nat) -> Nat: ...
def ecd(i0: Nat) -> Nat: ...
def l1(i0: Nat) -> Nat: ...
def ls(i0: Nat) -> Nat: ...
def lb(i0: Nat) -> Nat: ...
def lbm() -> Nat: ...
def mb(i0: Nat) -> Real: ...
def mad(i0: Nat) -> Real: ...
def tb(i0: Nat, i1: Nat) -> Real: ...
def ta(i0: Nat, i1: Nat) -> Real: ...
def eps(i0: Nat) -> Real: ...
def k0(i0: Nat) -> Real: ...
def eta(i0: Nat) -> Real: ...
def bet(i0: Nat) -> Real: ...
def lam(i0: Nat) -> Real: ...
def hh(i0: Nat) -> Real: ...
def eb(i0: Nat) -> Real: ...
def ead(i0: Nat) -> Real: ...
def c0() -> Real: ...
def ht(i0: Nat) -> Real: ...
def nx() -> Nat: ...
def nz() -> Nat: ...
def nbx() -> Nat: ...
def nw() -> Nat: ...
def nR() -> Nat: ...
def ne1() -> Nat: ...
def nz1() -> Nat: ...
def bl(i0: Nat, i1: Nat) -> Nat: ...
def bh(i0: Nat, i1: Nat) -> Nat: ...
def bk(i0: Nat) -> Nat: ...
def kmx(i0: Nat) -> Nat: ...
def gx(i0: Nat) -> Real: ...
def gz(i0: Nat) -> Real: ...
def cW(i0: Nat, i1: Nat) -> Real: ...
def Rout() -> Real: ...
def nN() -> Nat: ...
def ncl() -> Nat: ...
def clm(i0: Nat) -> Nat: ...
def cla(i0: Nat) -> Nat: ...
def clb(i0: Nat) -> Nat: ...
def cld(i0: Nat, i1: Nat, i2: Nat) -> Nat: ...
def npr() -> Nat: ...
def pra(i0: Nat) -> Nat: ...
def prb(i0: Nat) -> Nat: ...
def pri(i0: Nat, i1: Nat, i2: Nat) -> Nat: ...
def vd(i0: Nat, i1: Nat, i2: Nat, i3: Nat) -> Real: ...
def Nd(i0: Nat, i1: Nat, i2: Nat) -> Real: ...
def mt(t: Nat) -> Nat:
    return (t+1)//2
@table(13,7)
def hc(t: Nat, a: Nat) -> Real:
    return choose(mt(t),a)*(1 if a//2%2==0 else -1) if a%2==(0 if t==0 else 1-t%2) else 0
@table(40)
def mom(k: Nat) -> Real:
    return 1 if k==0 else (0 if k==1 else real(k-1)*mom(k-2))
@table(13,13,3)
def WK(t: Nat, u: Nat, k: Nat) -> Real:
    return sum((hc(t,a)*hc(u,b)*choose(k,l)*(mom(mt(t)-a+(mt(u)-b)+2*l)*mom(a+b+2*(k-l)))) for a in range(mt(t)+1) for b in range(mt(u)+1) for l in range(k+1))
@table(13)
def cw(t: Nat) -> Real:
    return WK(t,t,0)
assert all((cw(2*mt(t))==cw(t)) for t in range(13))
assert all((WK(t,u,0)==(cw(t) if t==u else 0) and WK(t,u,1)==WK(t,u,0)*(2*real(mt(t))+2) and WK(t,u,2)==WK(t,u,1)*(2*real(mt(t))+4)) for t in range(13) for u in range(13))
@table(13,13,13,13)
def W4(t: Nat, u: Nat, v: Nat, w: Nat) -> Real:
    return sum((hc(t,a)*hc(u,b)*hc(v,c)*hc(w,d)*(mom(mt(t)-a+(mt(u)-b)+(mt(v)-c)+(mt(w)-d))*mom(a+b+c+d))) for a in range(mt(t)+1) for b in range(mt(u)+1) for c in range(mt(v)+1) for d in range(mt(w)+1))
@table(13,13,13,13,13)
def WU(a: Nat, b: Nat, c: Nat, d: Nat, k: Nat) -> Real:
    return sum((choose(c,i)*mom(a+i)*mom(c-i)*(choose(d,j)*mom(b+j)*mom(d-j)) if i+j==k else 0) for i in range(c+1) for j in range(d+1))
@table(13,13,13,13,13)
def W5(t: Nat, u: Nat, v: Nat, w: Nat, k: Nat) -> Real:
    return sum((hc(t,a)*hc(u,b)*sum((hc(v,c)*hc(w,d)*WU(mt(t)-a+(mt(u)-b),a+b,mt(v)-c+(mt(w)-d),c+d,k)) for c in range(mt(v)+1) for d in range(mt(w)+1))) for a in range(mt(t)+1) for b in range(mt(u)+1))
assert all((sel(t,u,v,w)==1 or W5(t,u,v,w,k)==0) for t in range(13) for u in range(13) for v in range(13) for w in range(13) for k in range(13))
assert all((blk(t,u)==blk(u,t) and (sel(t,u,v,w)!=1 or blk(t,v)==blk(u,w))) for t in range(13) for u in range(13) for v in range(13) for w in range(13))
def gcen(a: Real, c: Real, b: Real, d: Real) -> Real:
    return (a*c+b*d)/(a+b)
def gpre(a: Real, c: Real, b: Real, d: Real) -> Real:
    return exp(-(a*b/(a+b)*(c-d)**2))
def sig(p: Real) -> Real:
    return sqrt(1/(2*p))
def bas(m: Nat, p: Real) -> Real:
    return sqrt(pi/p)**3/(2*p)**m
def ovl(m: Nat, a: Real, c: Real, b: Real, d: Real) -> Real:
    return gpre(a,c,b,d)*bas(m,a+b)
def lpf(m: Nat, a: Real, c: Real, p: Real, P: Real) -> Real:
    return 4*a**2*((2*real(m)+3)/(2*p)+(P-c)**2)-2*a*(2*real(m)+3)
def lap(m: Nat, a: Real, c: Real, b: Real, d: Real) -> Real:
    return ovl(m,a,c,b,d)*lpf(m,b,d,a+b,gcen(a,c,b,d))
def lap2(m: Nat, a: Real, c: Real, b: Real, d: Real) -> Real:
    P=gcen(a,c,b,d)
    return ovl(m,a,c,b,d)*(lpf(m,a,c,a+b,P)*lpf(m,b,d,a+b,P)+16*a**2*b**2*((2*real(m)+3)/(2*(a+b)**2)+2*(P-c)*(P-d)/(a+b)))
def xy2(t: Nat, u: Nat, v: Nat, w: Nat, p: Real, q: Real, g: Real) -> Real:
    k=g/(q+g)
    x=sig(p+q*k)
    y=sig(q+g)
    return (sqrt(pi/(p+q*k))*sqrt(pi/(q+g)))**3*sum((W5(t,u,v,w,i)*(k**i*x**(mt(t)+mt(u)+i)*y**(mt(v)+mt(w)-i))) for i in range(mt(v)+mt(w)+1))
def rg(i: Nat, N: Nat, a: Nat) -> Real:
    u=1.85*i/N-1
    return exp(a*u+(20-real(a))*u**5-1)
def rv(n: Nat, a: Real, r: Real) -> Real:
    return exp(-(a*r**2))/r**n
def rt(b: Real, n: Nat, a: Real, N: Nat, x: Real, y: Real, o: Nat) -> Real:
    return b*(rv(n,a,x) if o==0 else ((rv(n,a,x)*(1-(a+n/(2*x**2))*(y**2-x**2)) if 0<=b else rv(n,a,y)) if o==1 else (((exp(-(a*x**2)) if n==N else 0) if 0<=b else x**(N-n)) if o==2 else ((1 if n==0 and a==0 else 0) if 0<=b else rv(n,a,x)))))
def enuc(t: Real) -> Real:
    return 45/2.309+5/t+9/(t+2.309)
def swt(t: Nat) -> Nat:
    return 0 if t==0 else (t+1 if t%2==1 else t-1)
@table(13,13,13,13)
def lam4(t: Nat, u: Nat, v: Nat, w: Nat) -> Real:
    return real(lmd(t,u,v,w))-1
@table(3,3,13,13)
def xmu(r: Nat, s: Nat, a: Nat, c: Nat) -> Real:
    return real(xmd(r,s,a,c))-1
@table(3,3,13,13,4)
def kpx(r: Nat, s: Nat, t: Nat, u: Nat, x: Nat) -> Real:
    return real(kpd(r,s,t,u,x))-1
assert all((mt(rp(t,u,v,w,0))==mt(t) and mt(rp(t,u,v,w,1))==mt(u) and mt(rp(t,u,v,w,2))==mt(v) and mt(rp(t,u,v,w,3))==mt(w) and all((W5(t,u,v,w,k)==lam4(t,u,v,w)*W5(rp(t,u,v,w,0),rp(t,u,v,w,1),rp(t,u,v,w,2),rp(t,u,v,w,3),k)) for k in range(13))) for t in range(13) for u in range(13) for v in range(13) for w in range(13))
def kvx(r: Nat, s: Nat, a: Nat, c: Nat, t: Nat, u: Nat, x: Nat, e: Nat) -> Real:
    return kpx(r,s,t,u,x)*W5(a,t,c,u,e)-xmu(r,s,a,c)*real(wxx(xrp(r,s,a,c,0),xrp(r,s,a,c,1),xrp(r,s,a,c,2),xrp(r,s,a,c,3),t,u))*(kpx(xrp(r,s,a,c,0),xrp(r,s,a,c,1),t,u,x)*W5(xrp(r,s,a,c,2),t,xrp(r,s,a,c,3),u,e))
assert all((mt(xrp(r,s,a,c,0))==mt(r) and mt(xrp(r,s,a,c,1))==mt(s) and mt(xrp(r,s,a,c,2))==mt(a) and mt(xrp(r,s,a,c,3))==mt(c) and all((kvx(r,s,a,c,t,u,x,e)+kvx(r,s,a,c,swt(t),u,x,e)+kvx(r,s,a,c,t,swt(u),x,e)+kvx(r,s,a,c,swt(t),swt(u),x,e)==0) for t in range(13) for u in range(13) for x in range(4) for e in range(mt(c)+mt(u)+1))) for r in range(3) for s in range(3) for a in range(13) for c in range(13))
@table(norU())
def otU(p: Nat) -> Nat:
    return min(otdU(p),12)
@table(npU())
def tyU(i: Nat) -> Nat:
    return min(tydU(i),12)
@table(norU())
def olU(p: Nat) -> Nat:
    return lnU(mt(otU(p)))
@table(norU())
def obU(p: Nat) -> Nat:
    return loU(otU(p))
def exU(e: Nat) -> Real:
    return max(exdU(e),0.000001)
def zaU(z: Nat) -> Real:
    return exU(zeU(z))
@table(ngU())
def gaU(g: Nat) -> Real:
    return abs(gadU(g))
def xsU(x: Nat) -> Nat:
    return min(xsdU(x),12)
def xtU(x: Nat) -> Nat:
    return min(xtdU(x),12)
@table(nxpU())
def xeU(x: Nat) -> Real:
    return exU(xaU(x))+exU(xbU(x))
@table(nqU())
def zpU(z: Nat) -> Real:
    return zaU(qaU(z))+zaU(qbU(z))
@table(nqU())
def ziU(z: Nat) -> Real:
    return 1/zpU(z)
@table(nqU())
def zPU(z: Nat) -> Real:
    return gcen(zaU(qaU(z)),zcU(qaU(z)),zaU(qbU(z)),zcU(qbU(z)))
@table(nqU())
def zKU(z: Nat) -> Real:
    return gpre(zaU(qaU(z)),zcU(qaU(z)),zaU(qbU(z)),zcU(qbU(z)))
assert 7<=naU() and naU()<=nU()
assert all((loU(t)+k<npU() and tyU(loU(t)+k)==t and izU(loU(t)+k)==pzU(mt(t),k)) for t in range(13) for k in range(lnU(mt(t))))
assert all((((xsU(pxU(pidU(i,j)))==tyU(i) and xtU(pxU(pidU(i,j)))==tyU(j)) or (xsU(pxU(pidU(i,j)))==tyU(j) and xtU(pxU(pidU(i,j)))==tyU(i))) and ((xaU(pxU(pidU(i,j)))==zeU(izU(i)) and xbU(pxU(pidU(i,j)))==zeU(izU(j))) or (xaU(pxU(pidU(i,j)))==zeU(izU(j)) and xbU(pxU(pidU(i,j)))==zeU(izU(i)))) and ((qaU(pqU(pidU(i,j)))==izU(i) and qbU(pqU(pidU(i,j)))==izU(j)) or (qaU(pqU(pidU(i,j)))==izU(j) and qbU(pqU(pidU(i,j)))==izU(i)))) for i in range(npU()) for j in range(npU()))
assert all((ckU(cidU(k,s))==k and csU(cidU(k,s))==s) for k in range(npU()) for s in range(naU()))
assert all((((hrU(hidU(r,s))==r and hsU(hidU(r,s))==s) or (hrU(hidU(r,s))==s and hsU(hidU(r,s))==r))) for r in range(naU()) for s in range(naU()))
def SpU(m: Nat, k: Nat, l: Nat) -> Real:
    return ovl(m,zaU(pzU(m,k)),zcU(pzU(m,k)),zaU(pzU(m,l)),zcU(pzU(m,l)))
def omU(p: Nat, t: Nat) -> Nat:
    return p if otU(p)==t else swU(p)
def mvU(i: Nat, t: Nat) -> Nat:
    return loU(t)+(i-loU(tyU(i)))
assert all((swU(p)<nU() and swU(swU(p))==p and otU(swU(p))==swt(otU(p)) and oiU(swU(p))==oiU(p) and (naU()<=p or swU(p)<naU()) and (7<=p or (swU(p)<7 and otU(p)<3)) and hbU(swU(p),0)==hbU(p,0) and hbU(swU(p),1)==hbU(p,1)) for p in range(nU()))
assert all((loU(tyU(i))<=i and i<loU(tyU(i))+lnU(mt(tyU(i)))) for i in range(npU()))
def r_uker(x: Real, y: Real, o: Nat) -> Real:
    return sum((rt(gbU(g),0,gaU(g),2,x,y,o)) for g in range(ngU()))+rt(epsU(),2,0,2,x,y,o)+rt(-1,1,0,2,x,y,o)
assert 0<=r_uker(rg(0,RN(0),5),1,2) and 0<=r_uker(rg(RN(0),RN(0),5),1,3) and all((0<=r_uker(rg(i,RN(0),5),rg(i+1,RN(0),5),o)) for i in range(RN(0)) for o in range(2))
def r_unuc(x: Real, y: Real, o: Nat) -> Real:
    return sum((rt(-nbU(g),0,abs(nadU(g)),1,x,y,o)) for g in range(nnU()))+rt(1,1,0,1,x,y,o)
assert 0<=r_unuc(rg(0,RN(1),12),1,2) and 0<=r_unuc(rg(RN(1),RN(1),12),1,3) and all((0<=r_unuc(rg(i,RN(1),12),rg(i+1,RN(1),12),o)) for i in range(RN(1)) for o in range(2))
assert 7<=nU()
assert 2.1<=tU() and tU()<=3 and 0<=epsU()
@table(7,lmU(),lmU())
def S1U(m: Nat, b: Nat, k: Nat) -> Real:
    return sum((CdU(m,b,l)*SpU(m,k,l)) for l in range(lnU(m)))
@table(13,lmU(),lmU())
def S0U(t: Nat, a: Nat, b: Nat) -> Real:
    return cw(t)*sum((CdU(mt(t),a,k)*S1U(mt(t),b,k)) for k in range(lnU(mt(t))))
@table(13,lmU(),lmU())
def GS(t: Nat, p: Nat, k: Nat) -> Real:
    return ((1 if k==p else 0)-sum((sum((GS(t,q,l)*S0U(t,p,l)) for l in range(mU(t)))*GS(t,q,k)) for q in range(p)))/sqrt(S0U(t,p,p)-sum((sum((GS(t,q,l)*S0U(t,p,l)) for l in range(mU(t)))**2) for q in range(p))) if p<mU(t) and k<mU(t) else 0
assert all((0<S0U(t,p,p)-sum((sum((GS(t,q,l)*S0U(t,p,l)) for l in range(mU(t)))**2) for q in range(p))) for t in range(13) for p in range(mU(t)))
assert all((oiU(p)<mU(2*mt(otU(p))) and all((p==q or otU(p)!=otU(q) or oiU(p)!=oiU(q)) for q in range(nU()))) for p in range(nU()))
@table(nU(),lmU())
def CU(p: Nat, k: Nat) -> Real:
    return sum((GS(2*mt(otU(p)),oiU(p),a)*CdU(mt(otU(p)),a,k)) for a in range(mU(2*mt(otU(p)))))
def hfU(m: Nat, a: Real, c: Real, b: Real, d: Real) -> Real:
    P=gcen(a,c,b,d)
    return -(0.5+26*epsU())*lap(m,a,c,b,d)-gpre(a,c,b,d)*sum((nbU(g)*(5*ovl(m,a+b,P,abs(nadU(g)),0)+9*ovl(m,a+b,P,abs(nadU(g)),-2.309)+ovl(m,a+b,P,abs(nadU(g)),tU()))) for g in range(nnU()))
@table(7,lmU(),lmU())
def hpU(m: Nat, k: Nat, l: Nat) -> Real:
    return hfU(m,zaU(pzU(m,k)),zcU(pzU(m,k)),zaU(pzU(m,l)),zcU(pzU(m,l)))
@table(nU(),lmU())
def h1U(q: Nat, k: Nat) -> Real:
    return sum((CU(q,l)*hpU(mt(otU(q)),k,l)) for l in range(olU(q)))
@table(nU(),nU())
def hU(p: Nat, q: Nat) -> Real:
    return cw(otU(q))*sum((CU(p,k)*h1U(q,k)) for k in range(olU(p))) if otU(p)==otU(q) else 0
def rc(i: Nat, j: Nat, a: Nat, b: Nat) -> Nat:
    return 1 if i==j or a==b else sel(otU(a),otU(i),otU(b),otU(j))
def upper() -> Nat:
    @table(7,7,nU(),nU())
    def UU(r: Nat, s: Nat, p: Nat, q: Nat) -> Real:
        return Td(r,s,p,q)+Td(s,r,q,p) if 7<=p and 7<=q else 0
    def UrU(r: Nat, s: Nat, p: Nat, q: Nat, x: Nat) -> Real:
        return UU(hbU(r,0),hbU(s,1) if x==1 or x==2 else hbU(s,0),hbU(p,1) if 2<=x else hbU(p,0),hbU(q,1) if x%2==1 else hbU(q,0))
    def ZfU(x: Nat, y: Nat, g: Nat) -> Real:
        return exp(-(gaU(g)*(zPU(x)-zPU(y))**2/(1+gaU(g)*(ziU(x)+ziU(y)))))
    @table(ZnU(),32,32,ngU())
    def ZtU(k: Nat, a: Nat, b: Nat, g: Nat) -> Real:
        return ZfU(32*ZaU(k)+a,32*ZbU(k)+b,g)
    def ZlU(x: Nat, y: Nat, g: Nat) -> Real:
        k=ZiU(x//32,y//32)
        return ZtU(k,x%32,y%32,g) if ZaU(k)==x//32 and ZbU(k)==y//32 else ZfU(x,y,g)
    def XfU(x: Nat, y: Nat, g: Nat) -> Real:
        return gbU(g)*xy2(xsU(x),xtU(x),xsU(y),xtU(y),xeU(x),xeU(y),gaU(g))
    @table(XnU(),8,8,ngU())
    def XtU(k: Nat, a: Nat, b: Nat, g: Nat) -> Real:
        return XfU(8*XaU(k)+a,8*XbU(k)+b,g)
    def XlU(x: Nat, y: Nat, g: Nat) -> Real:
        k=XiU(x//8,y//8)
        return XtU(k,x%8,y%8,g) if XaU(k)==x//8 and XbU(k)==y//8 else XfU(x,y,g)
    def EfU(P: Nat, Q: Nat) -> Real:
        x=pxU(P)
        y=pxU(Q)
        a=max(pqU(P),pqU(Q))
        b=min(pqU(P),pqU(Q))
        return zKU(a)*zKU(b)*sum((XlU(x,y,g)*ZlU(a,b,g)) for g in range(ngU()))
    @table(EnU(),32,32)
    def EtU(k: Nat, a: Nat, b: Nat) -> Real:
        return EfU(32*EaU(k)+a,32*EbU(k)+b)
    def ElU(x: Nat, y: Nat) -> Real:
        k=EiU(x//32,y//32)
        return EtU(k,x%32,y%32) if EaU(k)==x//32 and EbU(k)==y//32 else EfU(x,y)
    def QfU(P: Nat, c: Nat) -> Real:
        s=csU(c)
        k=ckU(c)
        return sum((CU(s,l)*ElU(max(P,pidU(k,obU(s)+l)),min(P,pidU(k,obU(s)+l)))) for l in range(olU(s)))
    @table(QnU(),32,32)
    def QtU(k: Nat, a: Nat, b: Nat) -> Real:
        return QfU(32*QaU(k)+a,32*QbU(k)+b)
    def QlU(x: Nat, y: Nat) -> Real:
        k=QiU(x//32,y//32)
        return QtU(k,x%32,y%32) if QaU(k)==x//32 and QbU(k)==y//32 else QfU(x,y)
    def HfU(P: Nat, c: Nat) -> Real:
        r=hrU(c)
        s=hsU(c)
        return sum((CU(r,k)*QlU(P,cidU(obU(r)+k,s))) for k in range(olU(r)))
    @table(HnU(),32,4)
    def HtU(k: Nat, a: Nat, b: Nat) -> Real:
        return HfU(32*HaU(k)+a,4*HbU(k)+b)
    def HlU(x: Nat, y: Nat) -> Real:
        k=HiU(x//32,y//4)
        return HtU(k,x%32,y%4) if HaU(k)==x//32 and HbU(k)==y//4 else HfU(x,y)
    def BfU(c: Nat, a: Nat, i: Nat) -> Real:
        return sum((CU(a,k)*HlU(pidU(i,obU(a)+k),c)) for k in range(olU(a))) if sel(tyU(i),otU(a),otU(hrU(c)),otU(hsU(c)))==1 else 0
    def BgU(r: Nat, s: Nat, a: Nat, i: Nat) -> Real:
        t=tyU(i)
        u=otU(a)
        v=otU(r)
        w=otU(s)
        return lam4(t,u,v,w)*BfU(hidU(omU(r,rp(t,u,v,w,2)),omU(s,rp(t,u,v,w,3))),omU(a,rp(t,u,v,w,1)),mvU(i,rp(t,u,v,w,0)))
    @table(nhU(),npU(),naU())
    def A1U(c: Nat, i: Nat, a: Nat) -> Real:
        return BgU(hrU(c),hsU(c),a,i) if a<nU() else BfU(c,a,i)
    def eAU(p: Nat, a: Nat, r: Nat, s: Nat) -> Real:
        return sum((CU(p,k)*A1U(hidU(r,s),obU(p)+k,a)) for k in range(olU(p)))
    @table(7,7,npU(),nU())
    def J1U(r: Nat, s: Nat, i: Nat, q: Nat) -> Real:
        return BgU(hrU(hidU(r,s)),hsU(hidU(r,s)),q,i) if q<nU() else BfU(hidU(r,s),q,i)
    def eJU(p: Nat, q: Nat, r: Nat, s: Nat) -> Real:
        return sum((CU(p,k)*J1U(r,s,obU(p)+k,q)) for k in range(olU(p)))
    def KfU(i: Nat, k: Nat, s: Nat, r: Nat) -> Real:
        return sum((CU(r,j)*QlU(pidU(i,obU(r)+j),cidU(k,s))) for j in range(olU(r))) if sel(tyU(i),otU(r),tyU(k),otU(s))==1 else 0
    def KgU(i: Nat, k: Nat, s: Nat, r: Nat) -> Real:
        t=tyU(i)
        u=otU(r)
        v=tyU(k)
        w=otU(s)
        return lam4(t,u,v,w)*KfU(mvU(i,rp(t,u,v,w,0)),mvU(k,rp(t,u,v,w,2)),omU(s,rp(t,u,v,w,3)),omU(r,rp(t,u,v,w,1)))
    @table(npU(),npU(),7,7)
    def K1U(i: Nat, k: Nat, s: Nat, r: Nat) -> Real:
        return KgU(i,k,s,r) if r<nU() else KfU(i,k,s,r)
    @table(7,7,npU(),nU())
    def K2U(r: Nat, s: Nat, i: Nat, q: Nat) -> Real:
        return sum((CU(q,k)*K1U(i,obU(q)+k,s,r)) for k in range(olU(q)))
    def eKU(p: Nat, r: Nat, q: Nat, s: Nat) -> Real:
        return sum((CU(p,k)*K2U(r,s,obU(p)+k,q)) for k in range(olU(p)))
    @table(7,7,npU(),nU())
    def U1U(r: Nat, s: Nat, l: Nat, p: Nat) -> Real:
        return sum((CU(q,l-loU(tyU(l)))*UU(r,s,p,q) if otU(q)==tyU(l) else 0) for q in range(nU())) if sel(otU(p),otU(r),tyU(l),otU(s))==1 else 0
    @table(7,7,npU(),npU())
    def U2U(r: Nat, s: Nat, j: Nat, l: Nat) -> Real:
        return sum((CU(p,j-loU(tyU(j)))*U1U(r,s,l,p) if otU(p)==tyU(j) else 0) for p in range(nU())) if sel(tyU(j),otU(r),tyU(l),otU(s))==1 else 0
    def XkU(i: Nat, k: Nat, r: Nat, s: Nat, t: Nat, u: Nat) -> Real:
        a=tyU(i)
        c=tyU(k)
        x=mvU(i,rp(a,t,c,u,0))
        y=loU(rp(a,t,c,u,1))
        z=mvU(k,rp(a,t,c,u,2))
        w=loU(rp(a,t,c,u,3))
        return lam4(a,t,c,u)*sum((U2U(r,s,loU(t)+j,loU(u)+l)*ElU(max(pidU(x,y+j),pidU(z,w+l)),min(pidU(x,y+j),pidU(z,w+l)))) for j in range(lnU(mt(t))) for l in range(lnU(mt(u))))
    def XhU(i: Nat, k: Nat, r: Nat, s: Nat) -> Real:
        return sum((0 if wxx(otU(r),otU(s),tyU(i),tyU(k),t,u)==0 else real(wxx(otU(r),otU(s),tyU(i),tyU(k),t,u))*XkU(i,k,r,s,t,u)) for t in range(13) for u in range(13))
    @table(npU(),npU(),7,7)
    def X0U(i: Nat, k: Nat, r: Nat, s: Nat) -> Real:
        return XhU(i,k,r,s) if k<=i else 0
    def XgU(i: Nat, k: Nat, r: Nat, s: Nat) -> Real:
        return X0U(i,k,r,s) if k<=i else XhU(i,k,r,s)
    def XmU(i: Nat, k: Nat, r: Nat, s: Nat) -> Real:
        t=otU(r)
        u=otU(s)
        a=tyU(i)
        c=tyU(k)
        return xmu(t,u,a,c)*XgU(mvU(i,xrp(t,u,a,c,2)),mvU(k,xrp(t,u,a,c,3)),omU(r,xrp(t,u,a,c,0)),omU(s,xrp(t,u,a,c,1)))
    @table(7,7,npU(),nU())
    def X1U(r: Nat, s: Nat, i: Nat, q: Nat) -> Real:
        return sum((CU(q,k)*(XmU(i,obU(q)+k,r,s) if obU(q)+k<=i else XmU(obU(q)+k,i,s,r))) for k in range(olU(q)))
    @table(7,7,nU(),nU())
    def eXU(r: Nat, s: Nat, q: Nat, p: Nat) -> Real:
        return sum((CU(p,k)*X1U(r,s,obU(p)+k,q)) for k in range(olU(p)))
    def eUU(a: Nat, b: Nat, r: Nat, s: Nat) -> Real:
        return sum((UU(a,b,p,q)*eXU(r,s,q,p)) for p in range(nU()) for q in range(nU()))
    @table(7,7,nU(),nU())
    def gJ(r: Nat, s: Nat, p: Nat, q: Nat) -> Real:
        return eJU(p,q,r,s)
    @table(7,7,nU(),nU())
    def gX(r: Nat, s: Nat, p: Nat, q: Nat) -> Real:
        return eKU(p,r,q,s)
    def fU(p: Nat, q: Nat) -> Real:
        return hU(p,q)+sum((2*gJ(k,k,p,q)-gX(k,k,p,q)) for k in range(7))
    @table(7,7,nU(),nU())
    def Tt(r: Nat, s: Nat, p: Nat, q: Nat) -> Real:
        return 2*UU(r,s,p,q)-UU(s,r,p,q)
    @table(7,7,nU(),nU())
    def R1(i: Nat, j: Nat, a: Nat, b: Nat) -> Real:
        return sum((Tt(i,k,a,c)*Tt(j,k,b,c)) for k in range(7) for c in range(nU())) if rc(i,j,a,b)==1 else 0
    @table(7,7,nU(),nU())
    def R2(i: Nat, j: Nat, a: Nat, b: Nat) -> Real:
        return sum((UU(k,i,a,c)*UU(k,j,b,c)) for k in range(7) for c in range(nU())) if rc(i,j,a,b)==1 else 0
    def gF(i: Nat, j: Nat, a: Nat, b: Nat) -> Real:
        return ((fU(a,b) if i==j else 0)-(fU(i,j) if a==b else 0))/2-gJ(i,j,a,b)
    @table(7,7)
    def Ep(i: Nat, j: Nat) -> Real:
        return sum((2*gX(i,j,a,b)*(Tt(i,j,a,b)+R1(i,j,a,b))+gF(i,j,a,b)*(R1(i,j,a,b)+3*R2(i,j,a,b))+Tt(i,j,a,b)*(eXU(i,j,b,a)+sum((gJ(j,l,i,k)*UU(k,l,a,b)) for k in range(7) for l in range(7)))) for a in range(nU()) for b in range(nU()))
    return (1 if all((sel(otU(p),otU(r),otU(q),otU(s))==1 or UU(r,s,p,q)==0) for r in range(7) for s in range(7) for p in range(nU()) for q in range(nU())) else 0)*(1 if all((UU(r,s,p,q)==sum((kpx(otU(r),otU(s),otU(p),otU(q),x)*UrU(r,s,p,q,x)) for x in range(4))) for r in range(7) for s in range(7) for p in range(nU()) for q in range(nU())) else 0)*(1 if all((rc(i,j,a,b)==1 or (gX(i,j,a,b)==0 and gF(i,j,a,b)==0)) for a in range(nU()) for b in range(nU()) for i in range(7) for j in range(7)) else 0)*(1 if show(enuc(tU())+sum((hU(i,i)+fU(i,i)) for i in range(7))+sum((Ep(i,j)) for i in range(7) for j in range(7))/(1+sum((Tt(i,j,a,b)*UU(i,j,a,b)) for i in range(7) for j in range(7) for a in range(nU()) for b in range(nU()))))<-124.9104 else 0)
assert upper()==1
@table(norL())
def otL(p: Nat) -> Nat:
    return min(otdL(p),12)
@table(npL())
def tyL(i: Nat) -> Nat:
    return min(tydL(i),12)
@table(norL())
def olL(p: Nat) -> Nat:
    return lnL(mt(otL(p)))
@table(norL())
def obL(p: Nat) -> Nat:
    return loL(otL(p))
def exL(e: Nat) -> Real:
    return max(exdL(e),0.000001)
def zaL(z: Nat) -> Real:
    return exL(zeL(z))
@table(ngL())
def gaL(g: Nat) -> Real:
    return abs(gadL(g))
def xsL(x: Nat) -> Nat:
    return min(xsdL(x),12)
def xtL(x: Nat) -> Nat:
    return min(xtdL(x),12)
@table(nxpL())
def xeL(x: Nat) -> Real:
    return exL(xaL(x))+exL(xbL(x))
@table(nqL())
def zpL(z: Nat) -> Real:
    return zaL(qaL(z))+zaL(qbL(z))
@table(nqL())
def ziL(z: Nat) -> Real:
    return 1/zpL(z)
@table(nqL())
def zPL(z: Nat) -> Real:
    return gcen(zaL(qaL(z)),zcL(qaL(z)),zaL(qbL(z)),zcL(qbL(z)))
@table(nqL())
def zKL(z: Nat) -> Real:
    return gpre(zaL(qaL(z)),zcL(qaL(z)),zaL(qbL(z)),zcL(qbL(z)))
assert 7<=naL() and naL()<=nL()
assert all((loL(t)+k<npL() and tyL(loL(t)+k)==t and izL(loL(t)+k)==pzL(mt(t),k)) for t in range(13) for k in range(lnL(mt(t))))
assert all((((xsL(pxL(pidL(i,j)))==tyL(i) and xtL(pxL(pidL(i,j)))==tyL(j)) or (xsL(pxL(pidL(i,j)))==tyL(j) and xtL(pxL(pidL(i,j)))==tyL(i))) and ((xaL(pxL(pidL(i,j)))==zeL(izL(i)) and xbL(pxL(pidL(i,j)))==zeL(izL(j))) or (xaL(pxL(pidL(i,j)))==zeL(izL(j)) and xbL(pxL(pidL(i,j)))==zeL(izL(i)))) and ((qaL(pqL(pidL(i,j)))==izL(i) and qbL(pqL(pidL(i,j)))==izL(j)) or (qaL(pqL(pidL(i,j)))==izL(j) and qbL(pqL(pidL(i,j)))==izL(i)))) for i in range(npL()) for j in range(npL()))
assert all((ckL(cidL(k,s))==k and csL(cidL(k,s))==s) for k in range(npL()) for s in range(naL()))
assert all((((hrL(hidL(r,s))==r and hsL(hidL(r,s))==s) or (hrL(hidL(r,s))==s and hsL(hidL(r,s))==r))) for r in range(naL()) for s in range(naL()))
def SpL(m: Nat, k: Nat, l: Nat) -> Real:
    return ovl(m,zaL(pzL(m,k)),zcL(pzL(m,k)),zaL(pzL(m,l)),zcL(pzL(m,l)))
def omL(p: Nat, t: Nat) -> Nat:
    return p if otL(p)==t else swL(p)
def mvL(i: Nat, t: Nat) -> Nat:
    return loL(t)+(i-loL(tyL(i)))
assert all((swL(p)<nL() and swL(swL(p))==p and otL(swL(p))==swt(otL(p)) and oiL(swL(p))==oiL(p) and (naL()<=p or swL(p)<naL()) and (7<=p or (swL(p)<7 and otL(p)<3)) and hbL(swL(p),0)==hbL(p,0) and hbL(swL(p),1)==hbL(p,1)) for p in range(nL()))
assert all((loL(tyL(i))<=i and i<loL(tyL(i))+lnL(mt(tyL(i)))) for i in range(npL()))
@table(norL(),lmL())
def CL(p: Nat, k: Nat) -> Real:
    return CdL(mt(otL(p)),oiL(p),k)
def cen(c: Nat) -> Real:
    return -2.309 if c==0 else (0 if c==1 else 2.2)
def wa(k: Nat) -> Real:
    return max(wad(k),0.000001)
def r_gker(x: Real, y: Real, o: Nat) -> Real:
    return sum((rt(gbL(g),1,gaL(g),1,x,y,o)+rt(gbL(g)*wc(),0,gaL(g),1,x,y,o)+sum((rt(-(gbL(g)*wb(k)),0,gaL(g)+wa(k),1,x,y,o)) for k in range(4))) for g in range(ngL()))+rt(-1,0,0,1,x,y,o)
assert 0<=r_gker(rg(0,RN(2),3),1,2) and 0<=r_gker(rg(RN(2),RN(2),3),1,3) and all((0<=r_gker(rg(i,RN(2),3),rg(i+1,RN(2),3),o)) for i in range(RN(2)) for o in range(2))
def r_wker(x: Real, y: Real, o: Nat) -> Real:
    return rt(1,1,0,1,x,y,o)+rt(wc(),0,0,1,x,y,o)+sum((rt(-wb(k),0,wa(k),1,x,y,o)) for k in range(4))
assert 0<=r_wker(rg(0,RN(3),5),1,2) and 0<=r_wker(rg(RN(3),RN(3),5),1,3) and all((0<=r_wker(rg(i,RN(3),5),rg(i+1,RN(3),5),o)) for i in range(RN(3)) for o in range(2))
def ft(j: Nat) -> Nat:
    return min(ftd(j),4) if j<nJ() else 0
def fe(j: Nat) -> Real:
    return max(fed(j),0.000001)
def fg(j: Nat) -> Real:
    return 2*wa(fk(j))
@table(nJ()+1)
def fa(j: Nat) -> Real:
    return fe(j)*fg(j)/(fg(j)+fe(j)) if j<nJ() else 0
@table(nJ()+1)
def fz(j: Nat) -> Real:
    return cen(fcd(j))+fo(j)
def fn(j: Nat) -> Real:
    return sqrt(pi/(fg(j)+fe(j)))**3*(fg(j)/(fg(j)+fe(j)))**mt(ft(j))
@table(nJ(),nJ())
def fO0(j: Nat, k: Nat) -> Real:
    return bas(0,fg(j)+fg(j))/wb(fk(j))*(cw(ft(j))*ovl(mt(ft(j)),fe(j),fz(j),fe(k),fz(k))/(fn(j)*fn(k))) if fk(j)==fk(k) and ft(j)==ft(k) else 0
@table(nJ(),nJ())
def fO(j: Nat, k: Nat) -> Real:
    return fOd(j,k)+fOd(k,j)
assert psd(nJ(),lambda j,k:fO(j,k)-fO0(j,k))
assert 0<c2() and all((0<wb(k)) for k in range(4)) and all((fk(j)<4 and fcd(j)<3 and (fm(j)==0 or (ft(j)==0 and fo(j)==0))) for j in range(nJ()))
@table(nL(),nL(),nJ())
def Af(p: Nat, q: Nat, j: Nat) -> Real:
    return (ad(j,p,q) if q<7 else 0)-(ad(j,q,p) if p<7 else 0)
@table(nL(),nL(),nJ())
def OA(p: Nat, q: Nat, j: Nat) -> Real:
    return sum((fO(j,k)*Af(p,q,k)) for k in range(nJ()))/2 if p<7 or q<7 else 0
def AA(p: Nat, r: Nat, q: Nat, s: Nat) -> Real:
    return sum((Af(p,r,j)*OA(q,s,j)) for j in range(nJ())) if (p<7 or r<7) and (q<7 or s<7) else 0
def MM(b: Nat, i: Nat, j: Nat) -> Real:
    return real(Md(mo(b)+max(i,j)*(max(i,j)+1)//2+min(i,j)))-33554432
assert all((psd(md(b),lambda i,j:MM(b,i,j))) for b in range(nM()))
def sup(f: Nat, p: Nat, r: Nat) -> Nat:
    return (1 if p<7 or r<7 else 0) if f%2==1 else (1 if (p<naL() and r<naL()) or (f==6 and p==nL()) else 0)
def nsl(f: Nat) -> Nat:
    return 4 if f==4 else 2
def GM(f: Nat, p: Nat, r: Nat, q: Nat, s: Nat) -> Real:
    return sum((sc(f%6,p,r,e)*sc(f%6,q,s,g)*MM(sb(f%6,p,r,e),si(f%6,p,r,e),si(f%6,q,s,g)) if sb(f%6,p,r,e)==sb(f%6,q,s,g) and sb(f%6,p,r,e)<nM() and si(f%6,p,r,e)<md(sb(f%6,p,r,e)) and si(f%6,q,s,g)<md(sb(f%6,p,r,e)) else 0) for e in range(nsl(f)) for g in range(nsl(f))) if sup(f,p,r)==1 and sup(f,q,s)==1 else 0
def Gs(p: Nat, r: Nat, q: Nat, s: Nat) -> Real:
    return GM(0,p,r,q,s)+GM(1,p,r,q,s)+AA(p,r,q,s)
def Gt(p: Nat, r: Nat, q: Nat, s: Nat) -> Real:
    return GM(2,p,r,q,s)+GM(3,p,r,q,s)
def kp(a: Nat, b: Nat) -> Nat:
    return 1 if a<7 or b<7 or (a<naL() and b<naL()) else 0
@table(7,lmL(),lmL())
def Sq(m: Nat, k: Nat, l: Nat) -> Real:
    return SpL(m,k,l)
@table(nL(),lmL())
def S1L(q: Nat, k: Nat) -> Real:
    return sum((CL(q,l)*Sq(mt(otL(q)),k,l)) for l in range(olL(q)))
@table(nL(),nL())
def SL(p: Nat, q: Nat) -> Real:
    return cw(otL(q))*sum((CL(p,k)*S1L(q,k)) for k in range(olL(p))) if otL(p)==otL(q) else 0
@table(naL(),naL())
def Cm(a: Nat, c: Nat) -> Real:
    return sum((Bcd(k,a)*Bcd(k,c)) for k in range(naL()))
@table(nL(),nL())
def Cx(a: Nat, c: Nat) -> Real:
    return Cm(a,c) if a<naL() and c<naL() else 0
@table(nL(),nL())
def Sx(b: Nat, d: Nat) -> Real:
    return (2 if b==d else 0)-SL(b,d) if b<naL() and d<naL() else 0
def Y00(a: Nat, b: Nat, c: Nat, d: Nat) -> Real:
    return Gs(c,a,b,d)-Gt(c,a,b,d)-2*Gt(d,a,b,c)+GM(4,a,b,c,d)
def Y0(a: Nat, b: Nat, c: Nat, d: Nat) -> Real:
    return Y00(a,b,c,d)-Cx(a,c)*Sx(b,d)
def YY(a: Nat, b: Nat, c: Nat, d: Nat) -> Real:
    return (Y0(a,b,c,d)+Y0(b,a,d,c)+Y0(c,d,a,b)+Y0(d,c,b,a))/2
def vw(k: Nat, x: Nat) -> Nat:
    return 1 if va(k,x)==vb(k,x) else 2
assert all((blk(otL(va(k,x)),otL(vb(k,x)))==k and va(k,x)<nL() and vb(k,x)<nL() and ((ve(k,x)==0 and kp(va(k,x),vb(k,x))==1) or (ve(k,x)==1 and va(k,x)<7 and vb(k,x)<7))) for k in range(4) for x in range(vn(k)))
assert all((sum((vw(k,x)*((1 if ve(k,x)==e and va(k,x)==a and vb(k,x)==b else 0)+(1 if ve(k,x)==e and vb(k,x)==a and va(k,x)==b else 0))) for k in range(4) for x in range(vn(k)))==2*(kp(a,b) if e==0 else (1 if a<7 and b<7 else 0))) for a in range(nL()) for b in range(nL()) for e in range(2))
def YE(e: Nat, a: Nat, b: Nat, f: Nat, c: Nat, d: Nat) -> Real:
    return YY(a,b,c,d) if e==0 and f==0 else (1 if e!=f and a==c and b==d else 0)
assert all((YE(ve(k,x),va(k,x),vb(k,x),ve(l,y),va(l,y),vb(l,y))==0 and YE(ve(k,x),va(k,x),vb(k,x),ve(l,y),vb(l,y),va(l,y))==0) for k in range(4) for l in range(k) for x in range(vn(k)) for y in range(vn(l)))
def sgn(s: Nat) -> Real:
    return 1 if s==0 else -1
@table(7,7,nL(),nL())
def UL(r: Nat, s: Nat, p: Nat, q: Nat) -> Real:
    return 0 if kp(p,q)==1 else YY(p,q,r,s)
assert all((sel(otL(p),otL(r),otL(q),otL(s))==1 or UL(r,s,p,q)==0) for r in range(7) for s in range(7) for p in range(nL()) for q in range(nL()))
def UrL(r: Nat, s: Nat, p: Nat, q: Nat, x: Nat) -> Real:
    return UL(hbL(r,0),hbL(s,1) if x==1 or x==2 else hbL(s,0),hbL(p,1) if 2<=x else hbL(p,0),hbL(q,1) if x%2==1 else hbL(q,0))
assert all((UL(r,s,p,q)==sum((kpx(otL(r),otL(s),otL(p),otL(q),x)*UrL(r,s,p,q,x)) for x in range(4))) for r in range(7) for s in range(7) for p in range(nL()) for q in range(nL()))
def ZfL(x: Nat, y: Nat, g: Nat) -> Real:
    return exp(-(gaL(g)*(zPL(x)-zPL(y))**2/(1+gaL(g)*(ziL(x)+ziL(y)))))
@table(ZnL(),32,32,ngL())
def ZtL(k: Nat, a: Nat, b: Nat, g: Nat) -> Real:
    return ZfL(32*ZaL(k)+a,32*ZbL(k)+b,g)
def ZlL(x: Nat, y: Nat, g: Nat) -> Real:
    k=ZiL(x//32,y//32)
    return ZtL(k,x%32,y%32,g) if ZaL(k)==x//32 and ZbL(k)==y//32 else ZfL(x,y,g)
def XfL(x: Nat, y: Nat, g: Nat) -> Real:
    return gbL(g)*xy2(xsL(x),xtL(x),xsL(y),xtL(y),xeL(x),xeL(y),gaL(g))
@table(XnL(),8,8,ngL())
def XtL(k: Nat, a: Nat, b: Nat, g: Nat) -> Real:
    return XfL(8*XaL(k)+a,8*XbL(k)+b,g)
def XlL(x: Nat, y: Nat, g: Nat) -> Real:
    k=XiL(x//8,y//8)
    return XtL(k,x%8,y%8,g) if XaL(k)==x//8 and XbL(k)==y//8 else XfL(x,y,g)
def EfL(P: Nat, Q: Nat) -> Real:
    x=pxL(P)
    y=pxL(Q)
    a=max(pqL(P),pqL(Q))
    b=min(pqL(P),pqL(Q))
    return zKL(a)*zKL(b)*sum((XlL(x,y,g)*ZlL(a,b,g)) for g in range(ngL()))
@table(EnL(),32,32)
def EtL(k: Nat, a: Nat, b: Nat) -> Real:
    return EfL(32*EaL(k)+a,32*EbL(k)+b)
def ElL(x: Nat, y: Nat) -> Real:
    k=EiL(x//32,y//32)
    return EtL(k,x%32,y%32) if EaL(k)==x//32 and EbL(k)==y//32 else EfL(x,y)
def QfL(P: Nat, c: Nat) -> Real:
    s=csL(c)
    k=ckL(c)
    return sum((CL(s,l)*ElL(max(P,pidL(k,obL(s)+l)),min(P,pidL(k,obL(s)+l)))) for l in range(olL(s)))
@table(QnL(),32,32)
def QtL(k: Nat, a: Nat, b: Nat) -> Real:
    return QfL(32*QaL(k)+a,32*QbL(k)+b)
def QlL(x: Nat, y: Nat) -> Real:
    k=QiL(x//32,y//32)
    return QtL(k,x%32,y%32) if QaL(k)==x//32 and QbL(k)==y//32 else QfL(x,y)
def HfL(P: Nat, c: Nat) -> Real:
    r=hrL(c)
    s=hsL(c)
    return sum((CL(r,k)*QlL(P,cidL(obL(r)+k,s))) for k in range(olL(r)))
@table(HnL(),32,4)
def HtL(k: Nat, a: Nat, b: Nat) -> Real:
    return HfL(32*HaL(k)+a,4*HbL(k)+b)
def HlL(x: Nat, y: Nat) -> Real:
    k=HiL(x//32,y//4)
    return HtL(k,x%32,y%4) if HaL(k)==x//32 and HbL(k)==y//4 else HfL(x,y)
def BfL(c: Nat, a: Nat, i: Nat) -> Real:
    return sum((CL(a,k)*HlL(pidL(i,obL(a)+k),c)) for k in range(olL(a))) if sel(tyL(i),otL(a),otL(hrL(c)),otL(hsL(c)))==1 else 0
def BgL(r: Nat, s: Nat, a: Nat, i: Nat) -> Real:
    t=tyL(i)
    u=otL(a)
    v=otL(r)
    w=otL(s)
    return lam4(t,u,v,w)*BfL(hidL(omL(r,rp(t,u,v,w,2)),omL(s,rp(t,u,v,w,3))),omL(a,rp(t,u,v,w,1)),mvL(i,rp(t,u,v,w,0)))
@table(nhL(),npL(),naL())
def A1L(c: Nat, i: Nat, a: Nat) -> Real:
    return BgL(hrL(c),hsL(c),a,i) if a<nL() else BfL(c,a,i)
def eAL(p: Nat, a: Nat, r: Nat, s: Nat) -> Real:
    return sum((CL(p,k)*A1L(hidL(r,s),obL(p)+k,a)) for k in range(olL(p)))
@table(7,7,npL(),nL())
def J1L(r: Nat, s: Nat, i: Nat, q: Nat) -> Real:
    return BgL(hrL(hidL(r,s)),hsL(hidL(r,s)),q,i) if q<nL() else BfL(hidL(r,s),q,i)
def eJL(p: Nat, q: Nat, r: Nat, s: Nat) -> Real:
    return sum((CL(p,k)*J1L(r,s,obL(p)+k,q)) for k in range(olL(p)))
def KfL(i: Nat, k: Nat, s: Nat, r: Nat) -> Real:
    return sum((CL(r,j)*QlL(pidL(i,obL(r)+j),cidL(k,s))) for j in range(olL(r))) if sel(tyL(i),otL(r),tyL(k),otL(s))==1 else 0
def KgL(i: Nat, k: Nat, s: Nat, r: Nat) -> Real:
    t=tyL(i)
    u=otL(r)
    v=tyL(k)
    w=otL(s)
    return lam4(t,u,v,w)*KfL(mvL(i,rp(t,u,v,w,0)),mvL(k,rp(t,u,v,w,2)),omL(s,rp(t,u,v,w,3)),omL(r,rp(t,u,v,w,1)))
@table(npL(),npL(),7,7)
def K1L(i: Nat, k: Nat, s: Nat, r: Nat) -> Real:
    return KgL(i,k,s,r) if r<nL() else KfL(i,k,s,r)
@table(7,7,npL(),nL())
def K2L(r: Nat, s: Nat, i: Nat, q: Nat) -> Real:
    return sum((CL(q,k)*K1L(i,obL(q)+k,s,r)) for k in range(olL(q)))
def eKL(p: Nat, r: Nat, q: Nat, s: Nat) -> Real:
    return sum((CL(p,k)*K2L(r,s,obL(p)+k,q)) for k in range(olL(p)))
@table(7,7,npL(),nL())
def U1L(r: Nat, s: Nat, l: Nat, p: Nat) -> Real:
    return sum((CL(q,l-loL(tyL(l)))*UL(r,s,p,q) if otL(q)==tyL(l) else 0) for q in range(nL())) if sel(otL(p),otL(r),tyL(l),otL(s))==1 else 0
@table(7,7,npL(),npL())
def U2L(r: Nat, s: Nat, j: Nat, l: Nat) -> Real:
    return sum((CL(p,j-loL(tyL(j)))*U1L(r,s,l,p) if otL(p)==tyL(j) else 0) for p in range(nL())) if sel(tyL(j),otL(r),tyL(l),otL(s))==1 else 0
def XkL(i: Nat, k: Nat, r: Nat, s: Nat, t: Nat, u: Nat) -> Real:
    a=tyL(i)
    c=tyL(k)
    x=mvL(i,rp(a,t,c,u,0))
    y=loL(rp(a,t,c,u,1))
    z=mvL(k,rp(a,t,c,u,2))
    w=loL(rp(a,t,c,u,3))
    return lam4(a,t,c,u)*sum((U2L(r,s,loL(t)+j,loL(u)+l)*ElL(max(pidL(x,y+j),pidL(z,w+l)),min(pidL(x,y+j),pidL(z,w+l)))) for j in range(lnL(mt(t))) for l in range(lnL(mt(u))))
def XhL(i: Nat, k: Nat, r: Nat, s: Nat) -> Real:
    return sum((0 if wxx(otL(r),otL(s),tyL(i),tyL(k),t,u)==0 else real(wxx(otL(r),otL(s),tyL(i),tyL(k),t,u))*XkL(i,k,r,s,t,u)) for t in range(13) for u in range(13))
@table(npL(),npL(),7,7)
def X0L(i: Nat, k: Nat, r: Nat, s: Nat) -> Real:
    return XhL(i,k,r,s) if k<=i else 0
def XgL(i: Nat, k: Nat, r: Nat, s: Nat) -> Real:
    return X0L(i,k,r,s) if k<=i else XhL(i,k,r,s)
def XmL(i: Nat, k: Nat, r: Nat, s: Nat) -> Real:
    t=otL(r)
    u=otL(s)
    a=tyL(i)
    c=tyL(k)
    return xmu(t,u,a,c)*XgL(mvL(i,xrp(t,u,a,c,2)),mvL(k,xrp(t,u,a,c,3)),omL(r,xrp(t,u,a,c,0)),omL(s,xrp(t,u,a,c,1)))
@table(7,7,npL(),nL())
def X1L(r: Nat, s: Nat, i: Nat, q: Nat) -> Real:
    return sum((CL(q,k)*(XmL(i,obL(q)+k,r,s) if obL(q)+k<=i else XmL(obL(q)+k,i,s,r))) for k in range(olL(q)))
@table(7,7,nL(),nL())
def eXL(r: Nat, s: Nat, q: Nat, p: Nat) -> Real:
    return sum((CL(p,k)*X1L(r,s,obL(p)+k,q)) for k in range(olL(p)))
def eUL(a: Nat, b: Nat, r: Nat, s: Nat) -> Real:
    return sum((UL(a,b,p,q)*eXL(r,s,q,p)) for p in range(nL()) for q in range(nL()))
def gK(a: Nat, b: Nat, c: Nat, d: Nat) -> Real:
    return (eAL(a,c,b,d) if c<naL() else (eAL(c,a,b,d) if a<naL() else eJL(a,c,b,d))) if b<naL() and d<naL() else ((eAL(b,d,a,c) if d<naL() else (eAL(d,b,a,c) if b<naL() else eJL(b,d,a,c))) if a<naL() and c<naL() else (eKL(c,a,b,d) if a<naL() else eKL(a,c,d,b)))
def gE(e: Nat, a: Nat, b: Nat, f: Nat, c: Nat, d: Nat) -> Real:
    return (gK(a,b,c,d) if f==0 else eXL(c,d,b,a)) if e==0 else (eXL(a,b,d,c) if f==0 else eUL(a,b,c,d))
def gB(k: Nat, s: Nat, x: Nat, y: Nat) -> Real:
    return 2*(gE(ve(k,x),va(k,x),vb(k,x),ve(k,y),va(k,y),vb(k,y))+sgn(s)*gE(ve(k,x),va(k,x),vb(k,x),ve(k,y),vb(k,y),va(k,y)))
def YB(k: Nat, s: Nat, x: Nat, y: Nat) -> Real:
    return real(vw(k,x))*real(vw(k,y))/8*(YE(ve(k,x),va(k,x),vb(k,x),ve(k,y),va(k,y),vb(k,y))+sgn(s)*YE(ve(k,x),va(k,x),vb(k,x),ve(k,y),vb(k,y),va(k,y)))
@table(4,2,vm(),vm())
def gT(k: Nat, s: Nat, x: Nat, y: Nat) -> Real:
    return gB(k,s,x,y)+(1 if x==y and s==1 and va(k,x)==vb(k,x) else 0) if y<=x and x<vn(k) else 0
@table(4,2,vm(),vm())
def YT(k: Nat, s: Nat, x: Nat, y: Nat) -> Real:
    return YB(k,s,x,y) if y<=x and x<vn(k) else 0
@table(4,2,vm(),vm())
def gS(k: Nat, s: Nat, x: Nat, y: Nat) -> Real:
    return gT(k,s,max(x,y),min(x,y))
@table(4,2,vm(),vm())
def Yg(k: Nat, s: Nat, x: Nat, y: Nat) -> Real:
    return sum((YT(k,s,max(x,z),min(x,z))*gS(k,s,y,z)) for z in range(vn(k))) if x<vn(k) and y<vn(k) else 0
assert all((psd(vn(k),lambda x,y:(1 if y==x else 2)*(gS(k,s,x,y)-sum((gS(k,s,y,z)*Yg(k,s,z,x)) for z in range(vn(k)))) if y<=x else 0)) for k in range(4) for s in range(2))
def tg(j: Nat) -> Real:
    return 2.1+0.9/nt()*j
def pos(j: Nat, c: Nat) -> Real:
    return tg(j) if c==3 else cen(c)
def chg(c: Nat) -> Real:
    return 9 if c==0 else (5 if c==1 else (0 if c==2 else 1))
def mc(k: Nat) -> Nat:
    return min(mcd(k),2) if k<KS() else 3
@table(KS()+KH())
def ma(k: Nat) -> Real:
    return abs(mad(k))
@table(KS()+KH())
def me(k: Nat) -> Real:
    return mb(k) if k<KS() else mb(k)*exp(ma(k)*(0.9/nt())**2/4)
def ec(k: Nat) -> Nat:
    return min(ecd(k),3)
def ea(k: Nat) -> Real:
    return abs(ead(k))
def tau() -> Real:
    return 0.5-4*sum((eps(c)) for c in range(4))
assert 0<nt() and 0<c0() and all((0<=mb(KS()+k)) for k in range(KH())) and all((0<=eps(c) and 0<=hh(c) and 0<eta(c) and 0<bet(c) and 0<lam(c) and all((0<=tb(c,k) and 4*bet(c)<ta(c,k)) for k in range(KT(c)))) for c in range(4))
assert nL()<=norL() and all((lnL(m)<=l1(m) and l1(m)<=ls(m) and ls(m)<=lb(m)) for m in range(7))
def r_nuc(c: Nat, x: Real, y: Real, o: Nat) -> Real:
    return sum((rt(mb(k),0,ma(k),2,x,y,o) if mc(k)==c else 0) for k in range(KS()+KH()))+sum((rt(tb(c,k),0,ta(c,k),2,x,y,o)) for k in range(KT(c)))+sum((rt(fm(j),0,fa(j),2,x,y,o) if fcd(j)==c and fm(j)!=0 else 0) for j in range(nJ()))+rt(eps(c),2,0,2,x,y,o)+rt(-chg(c),1,0,2,x,y,o)+rt(-k0(c),0,0,2,x,y,o)
assert all((0<=r_nuc(c,rg(0,RN(4),9),1,2) and 0<=r_nuc(c,rg(RN(4),RN(4),9),1,3) and all((0<=r_nuc(c,rg(i,RN(4),9),rg(i+1,RN(4),9),o)) for i in range(RN(4)) for o in range(2))) for c in range(4))
def r_env(c: Nat, x: Real, y: Real, o: Nat) -> Real:
    return sum((rt(eb(k),0,ea(k),2,x,y,o) if ec(k)==c else 0) for k in range(KE()))+sum((rt(-me(k),0,ma(k),2,x,y,o) if mc(k)==c else 0) for k in range(KS()+KH()))+rt(hh(c),2,0,2,x,y,o)
assert all((0<=r_env(c,rg(0,RN(5),12),1,2) and 0<=r_env(c,rg(RN(5),RN(5),12),1,3) and all((0<=r_env(c,rg(i,RN(5),12),rg(i+1,RN(5),12),o)) for i in range(RN(5)) for o in range(2))) for c in range(4))
def r_tight(c: Nat, x: Real, y: Real, o: Nat) -> Real:
    return sum((rt(-((1+1/eta(c))*tb(c,k)),0,ta(c,k),2,x,y,o)) for k in range(KT(c)))+rt(ht(c),2,0,2,x,y,o)+rt(0.000001,0,0,2,x,y,o)
assert all((0<=r_tight(c,rg(0,RN(5),12),1,2) and 0<=r_tight(c,rg(RN(5),RN(5),12),1,3) and all((0<=r_tight(c,rg(i,RN(5),12),rg(i+1,RN(5),12),o)) for i in range(RN(5)) for o in range(2))) for c in range(4))
assert all((0<=ht(c)) for c in range(4))
@table(norL(),lmL())
def CB(p: Nat, k: Nat) -> Real:
    return CL(p,k) if nL()<=p or k<olL(p) else 0
@table(norL(),lmL())
def S1B(q: Nat, k: Nat) -> Real:
    return sum((CB(q,l)*Sq(mt(otL(q)),k,l)) for l in range(l1(mt(otL(q)))))
@table(norL(),norL())
def SB(p: Nat, q: Nat) -> Real:
    return cw(otL(q))*sum((CB(p,k)*S1B(q,k)) for k in range(l1(mt(otL(p))))) if otL(p)==otL(q) else 0
def ant(k: Nat, a: Real, x: Real) -> Real:
    return sqrt(pi/a)/2*erf(sqrt(a)*x) if k==0 else (real(k-1)*ant(k-2,a,x)-x**(k-1)*exp(-(a*x**2)))/(2*a)
def tw() -> Real:
    return (tau()-4*sum((hh(c)+ht(c)) for c in range(4)))/nw()
assert 0<nw() and 0<tw() and 0<=Rout() and gx(0)<=-Rout() and Rout()<=gx(nx()) and gz(0)<=-Rout()-3 and Rout()+3<=gz(nz()) and all((gx(i)<gx(i+1)) for i in range(nx())) and all((gz(i)<gz(i+1)) for i in range(nz()))
def bs(b: Nat, d: Nat) -> Real:
    return gz(bh(b,d))-gz(bl(b,d)) if d==2 else gx(bh(b,d))-gx(bl(b,d))
assert all((0<bk(b) and bl(b,d)<bh(b,d) and bh(b,d)<=(nz() if d==2 else nx()) and bk(b)/10000*bs(b,d)**2<=9.869) for b in range(nbx()) for d in range(3))
def inb(b: Nat, x: Nat, y: Nat, z: Nat) -> Nat:
    return 1 if (bl(b,0)<=x and x<bh(b,0)) and (bl(b,1)<=y and y<bh(b,1)) and (bl(b,2)<=z and z<bh(b,2)) else 0
def edg(k: Nat, a: Real, b: Real, c: Real, d: Real) -> Real:
    return exp(-(ea(k)*(max(0,max(a-d,c-b)) if 0<=eb(k) else max(b-c,d-a))**2))
def D0() -> Real:
    return -(c0()+0.000004)-sum((eb(k) if ea(k)==0 else max(eb(k),0)*exp(-(ea(k)*Rout()**2))) for k in range(KE()))
@table(nx(),KE())
def EX(x: Nat, k: Nat) -> Real:
    return edg(k,gx(x),gx(x+1),0,0)
@table(nz(),KE())
def EZ(z: Nat, k: Nat) -> Real:
    return edg(k,gz(z),gz(z+1),2.1 if ec(k)==3 else cen(ec(k)),3 if ec(k)==3 else cen(ec(k)))
@table(nx(),nx(),nbx()//16+1)
def hit(x: Nat, y: Nat, c: Nat) -> Nat:
    return sum((1 if 16*c+i<nbx() and (bl(16*c+i,0)<=x and x<bh(16*c+i,0)) and (bl(16*c+i,1)<=y and y<bh(16*c+i,1)) else 0) for i in range(16))
def sbx(o: Nat, x: Nat, y: Nat, z: Nat) -> Nat:
    return sum((0 if hit(x,y,c)==0 else sum((inb(16*c+i,x,y,z)*(1 if o==0 else bk(16*c+i)) if 16*c+i<nbx() else 0) for i in range(16))) for c in range(nbx()//16+1))
@table(nx(),nx(),nz())
def rho(x: Nat, y: Nat, z: Nat) -> Real:
    return 1/(tw()*(sbx(1,x,y,z)/10000)-(c0()+0.000004)-sum((eb(k)*(EX(x,k)*EX(y,k)*EZ(z,k))) for k in range(KE())))
assert 0<D0() and all((0<rho(x,y,z) and sbx(0,x,y,z)<=nw()) for x in range(nx()) for y in range(nx()) for z in range(nz()))
@table(1)
def rh0(i: Nat) -> Real:
    return 1/D0()
@table(nx(),nz(),nx())
def rhs(x: Nat, z: Nat, y: Nat) -> Real:
    return rho(x,y,z)-rh0(0)
@table(ne1(),ne1(),13,nx())
def IX(e: Nat, f: Nat, k: Nat, x: Nat) -> Real:
    return ant(k,exL(e)+exL(f),gx(x+1))-ant(k,exL(e)+exL(f),gx(x))
def IZf(a: Real, c: Real, z: Nat) -> Real:
    return ant(0,a,gz(z+1)-c)-ant(0,a,gz(z)-c)
@table(nz1(),nz1(),nz())
def IZ(i: Nat, j: Nat, z: Nat) -> Real:
    return gpre(zaL(i),zcL(i),zaL(j),zcL(j))*IZf(zaL(i)+zaL(j),gcen(zaL(i),zcL(i),zaL(j),zcL(j)),z)
@table(ne1(),ne1(),13,nz(),nx())
def RY(e: Nat, f: Nat, k: Nat, z: Nat, x: Nat) -> Real:
    return sum((rhs(x,z,y)*IX(e,f,k,y)) for y in range(nx())) if f<=e and k<=kmx(e)+kmx(f) else 0
@table(ne1(),ne1(),13,13,nz())
def RXt(e: Nat, f: Nat, j: Nat, k: Nat, z: Nat) -> Real:
    return sum((RY(max(e,f),min(e,f),k,z,x)*IX(e,f,j,x)) for x in range(nx())) if j+k<=kmx(e)+kmx(f) else 0
def RX(e: Nat, f: Nat, j: Nat, k: Nat, z: Nat) -> Real:
    return RXt(e,f,j,k,z) if j+k<=kmx(e)+kmx(f) else sum((sum((rhs(x,z,y)*IX(max(e,f),min(e,f),k,y)) for y in range(nx()))*IX(e,f,j,x)) for x in range(nx()))
@table(13,lmL(),13,lmL())
def GP(t: Nat, k: Nat, u: Nat, l: Nat) -> Real:
    return sum((hc(t,a)*hc(u,b)*sum((RX(zeL(pzL(mt(t),k)),zeL(pzL(mt(u),l)),mt(t)-a+(mt(u)-b),a+b,z)*IZ(pzL(mt(t),k),pzL(mt(u),l),z)) for z in range(nz()))) for a in range(mt(t)+1) for b in range(mt(u)+1)) if k<l1(mt(t)) and l<l1(mt(u)) else 0
@table(13,lmL(),norL())
def GP1(t: Nat, k: Nat, q: Nat) -> Real:
    return sum((CB(q,l)*GP(t,k,otL(q),l)) for l in range(l1(mt(otL(q)))))
@table(norL(),norL())
def GP2(p: Nat, q: Nat) -> Real:
    return rh0(0)*SB(p,q)+sum((CB(p,k)*GP1(otL(p),k,q)) for k in range(l1(mt(otL(p)))))
@table(nR(),norL())
def GP3(s: Nat, p: Nat) -> Real:
    return sum((cW(s,q)*GP2(p,q)) for q in range(norL()))
@table(nR(),nR())
def GP4(r: Nat, s: Nat) -> Real:
    return sum((cW(r,p)*GP3(s,p)) for p in range(norL()))
@table(ne1(),7,nx())
def IX1(e: Nat, k: Nat, x: Nat) -> Real:
    return ant(k,exL(e),gx(x+1))-ant(k,exL(e),gx(x))
@table(13,ne1(),nx(),nx())
def IXY(t: Nat, e: Nat, x: Nat, y: Nat) -> Real:
    return sum((hc(t,a)*(IX1(e,mt(t)-a,x)*IX1(e,a,y))) for a in range(mt(t)+1))
@table(nz1(),nz())
def IZ1(i: Nat, z: Nat) -> Real:
    return IZf(zaL(i),zcL(i),z)
@table(nbx(),13,lmL())
def XP(b: Nat, t: Nat, k: Nat) -> Real:
    return sum((IXY(t,zeL(pzL(mt(t),k)),bl(b,0)+x,bl(b,1)+y)*sum((rho(bl(b,0)+x,bl(b,1)+y,bl(b,2)+z)*IZ1(pzL(mt(t),k),bl(b,2)+z)) for z in range(bh(b,2)-bl(b,2)))) for x in range(bh(b,0)-bl(b,0)) for y in range(bh(b,1)-bl(b,1))) if k<l1(mt(t)) else 0
@table(nbx(),norL())
def XP1(b: Nat, p: Nat) -> Real:
    return sum((CB(p,k)*XP(b,otL(p),k)) for k in range(l1(mt(otL(p)))))
@table(nbx(),nR())
def XP2(b: Nat, r: Nat) -> Real:
    return sum((cW(r,p)*XP1(b,p)) for p in range(norL()))
@table(nbx(),nR())
def XP3(b: Nat, r: Nat) -> Real:
    return 2*XP2(b,r)-sum((GP4(r,s)*XP2(b,s)) for s in range(nR()))
def rvol(x: Nat, y: Nat, z: Nat) -> Real:
    return rho(x,y,z)*((gx(x+1)-gx(x))*(gx(y+1)-gx(y))*(gz(z+1)-gz(z)))
def Gbb(b: Nat, c: Nat) -> Real:
    return sum((rvol(max(bl(b,0),bl(c,0))+x,max(bl(b,1),bl(c,1))+y,max(bl(b,2),bl(c,2))+z)) for x in range(min(bh(b,0),bh(c,0))-max(bl(b,0),bl(c,0))) for y in range(min(bh(b,1),bh(c,1))-max(bl(b,1),bl(c,1))) for z in range(min(bh(b,2),bh(c,2))-max(bl(b,2),bl(c,2))))
def Mbb(b: Nat, c: Nat) -> Real:
    return (bs(b,0)*bs(b,1)*bs(b,2)/(tw()*(bk(b)/10000)) if b==c else 0)-Gbb(b,c)+sum((XP2(b,r)*XP3(c,r)) for r in range(nR()))
assert psd(nbx(),lambda b,c:(1 if c==b else 2)*Mbb(b,c) if c<=b else 0)
def KK0(r: Nat, s: Nat) -> Real:
    return sum((sum(((0 if SL(p,q)==0 else SL(p,q)*(Gs(p,r,q,s)+3*Gt(p,r,q,s)-2*GM(4,p,r,q,s)-2*GM(4,r,p,s,q)+GM(4,p,r,s,q)+GM(4,r,p,q,s))) if kp(q,s)==1 else 0) for q in range(nL())) if kp(p,r)==1 else 0) for p in range(nL()))
@table(nL(),nL())
def KK(r: Nat, s: Nat) -> Real:
    return KK0(r,s)+13*Cx(r,s)+GM(6,nL(),0,r,s)+GM(6,r,s,nL(),0)
@table(1)
def K0(i: Nat) -> Real:
    return GM(6,nL(),0,nL(),0)+GM(1,nL(),0,nL(),0)+sum((GM(4,p,q,r,s)*(4*SL(p,r)*SL(q,s)-2*SL(p,s)*SL(q,r))) for p in range(naL()) for q in range(naL()) for r in range(naL()) for s in range(naL()))
@table(nJ(),nJ()+1)
def fP(j: Nat, k: Nat) -> Real:
    return gcen(fa(j),fz(j),fa(k),fz(k))
@table(nJ(),nJ()+1,nqL())
def FZ(j: Nat, k: Nat, z: Nat) -> Real:
    return zKL(z)*gpre(fa(j)+fa(k),fP(j,k),zpL(z),zPL(z))
@table(nJ(),nJ()+1,nxpL())
def FX(j: Nat, k: Nat, x: Nat) -> Real:
    return (0 if W4(ft(j),ft(k),xsL(x),xtL(x))==0 else W4(ft(j),ft(k),xsL(x),xtL(x))*(gpre(fa(j),fz(j),fa(k),fz(k))*(sqrt(pi/(fa(j)+fa(k)+xeL(x)))**3*sig(fa(j)+fa(k)+xeL(x))**(mt(ft(j))+mt(ft(k))+mt(xsL(x))+mt(xtL(x))))))
def I4(j: Nat, k: Nat, i: Nat, l: Nat) -> Real:
    return (0 if FX(j,k,pxL(pidL(i,l)))==0 else FX(j,k,pxL(pidL(i,l)))*(FZ(j,k,pqL(pidL(i,l)))))
@table(7,nJ(),13,lmL())
def aP(r: Nat, j: Nat, t: Nat, k: Nat) -> Real:
    return sum((CL(p,k)*ad(j,p,r) if otL(p)==t else 0) for p in range(nL()))
@table(nJ()+1,npL(),7)
def F1(k: Nat, l: Nat, r: Nat) -> Real:
    return sum(((0 if aP(r,j,t,i)==0 else aP(r,j,t,i)*(I4(j,k,loL(t)+i,l)))) for j in range(nJ()) for t in range(13) for i in range(lnL(mt(t))))
@table(nJ()+1,npL(),nJ(),7)
def F2(k: Nat, l: Nat, j: Nat, r: Nat) -> Real:
    return sum((CL(r,i)*I4(j,k,obL(r)+i,l)) for i in range(olL(r)))
@table(nL(),nJ(),7)
def aT(q: Nat, j: Nat, r: Nat) -> Real:
    return ad(j,q,r)
@table(nJ()+1,npL(),nL())
def F3(k: Nat, l: Nat, q: Nat) -> Real:
    return (F1(k,l,q) if q<7 else 0)-sum((aT(q,j,r)*F2(k,l,j,r)) for j in range(nJ()) for r in range(7))
@table(nL(),nJ()+1,nL())
def F4(q: Nat, k: Nat, p: Nat) -> Real:
    return sum((CL(p,l)*F3(k,obL(p)+l,q)) for l in range(olL(p)))
def Gz(q: Nat, s: Nat) -> Real:
    return (sum((ad(j,p,s)*F4(q,j,p)) for j in range(nJ()) for p in range(nL())) if s<7 else 0)-sum((ad(j,s,r)*F4(q,j,r)) for j in range(nJ()) for r in range(7))
@table(nL(),nL())
def Zs(q: Nat, p: Nat) -> Real:
    return F4(q,nJ(),p)+(2*c2() if q==p else 0)
@table(nL(),nL())
def Zr(q: Nat, p: Nat) -> Real:
    return F4(q,nJ(),p)-sum((Zs(q,r)*SL(r,p)) for r in range(nL()))
@table(nL(),nL())
def KM(q: Nat, s: Nat) -> Real:
    return KK(q,s)+GM(1,nL(),0,q,s)+GM(1,q,s,nL(),0)-Zs(q,s)+(Gz(q,s)-sum((Zs(q,p)*F4(s,nJ(),p)) for p in range(nL()))-sum((Zs(s,p)*Zr(q,p)) for p in range(nL())))/(4*c2())
@table(7,lbm())
def ba(m: Nat, k: Nat) -> Real:
    return zaL(pzL(m,k))
@table(nt()+1,7,lbm())
def bc(j: Nat, m: Nat, k: Nat) -> Real:
    return zcL(pzL(m,k)) if k<ls(m) else zcL(pzL(m,k))+tg(j)
@table(nt()+1,KS()+KH())
def mp(j: Nat, k: Nat) -> Real:
    return pos(j,mc(k))
@table(KS()+KH(),KS()+KH())
def v2a(k: Nat, l: Nat) -> Real:
    return ma(k)+ma(l)
@table(nt()+1,KS()+KH(),KS()+KH())
def v2c(j: Nat, k: Nat, l: Nat) -> Real:
    return 0 if v2a(k,l)==0 else gcen(ma(k),mp(j,k),ma(l),mp(j,l))
@table(nt()+1,KS()+KH(),KS()+KH())
def v2b(j: Nat, k: Nat, l: Nat) -> Real:
    return (1 if l==k else 2)*(me(k)*me(l)*(1 if v2a(k,l)==0 else gpre(ma(k),mp(j,k),ma(l),mp(j,l))))
def row(j: Nat, m: Nat, a: Real, c: Real, b: Real, d: Real, k: Nat) -> Real:
    p=a+b
    P=gcen(a,c,b,d)
    Q=gcen(p,P,ma(k),mp(j,k))
    return tau()*me(k)*(ovl(m,p,P,ma(k),mp(j,k))*(lpf(m,a,c,p+ma(k),Q)+lpf(m,b,d,p+ma(k),Q)))+sum((v2b(j,k,l)*ovl(m,p,P,v2a(k,l),v2c(j,k,l))) for l in range(k+1))
@table(ncl())
def clp(c: Nat) -> Real:
    return exL(cla(c))+exL(clb(c))
@table(ncl(),KS()+KH(),KS()+KH())
def pre2(c: Nat, k: Nat, l: Nat) -> Real:
    return bas(clm(c),clp(c)+v2a(k,l)) if l<=k else 0
@table(ncl(),KS()+KH(),KS()+KH())
def red2(c: Nat, k: Nat, l: Nat) -> Real:
    return -(clp(c)*v2a(k,l)/(clp(c)+v2a(k,l))) if l<=k else 0
@table(ncl(),KS()+KH())
def pre1(c: Nat, k: Nat) -> Real:
    return me(k)*bas(clm(c),clp(c)+ma(k))
@table(ncl(),KS()+KH())
def red1(c: Nat, k: Nat) -> Real:
    return -(clp(c)*ma(k)/(clp(c)+ma(k)))
def clok(m: Nat, x: Nat, y: Nat) -> Nat:
    return 1 if clm(cld(m,x,y))==m and cla(cld(m,x,y))==max(zeL(pzL(m,x)),zeL(pzL(m,y))) and clb(cld(m,x,y))==min(zeL(pzL(m,x)),zeL(pzL(m,y))) else 0
def rowG(j: Nat, m: Nat, a: Real, c: Real, b: Real, d: Real, k: Nat, u: Nat) -> Real:
    p=a+b
    P=gcen(a,c,b,d)
    Q=gcen(p,P,ma(k),mp(j,k))
    return tau()*pre1(u,k)*exp(red1(u,k)*(P-mp(j,k))**2)*(lpf(m,a,c,p+ma(k),Q)+lpf(m,b,d,p+ma(k),Q))+sum((v2b(j,k,l)*pre2(u,k,l)*exp(red2(u,k,l)*(P-v2c(j,k,l))**2)) for l in range(k+1))
def rowF(j: Nat, m: Nat, x: Nat, y: Nat, k: Nat) -> Real:
    return rowG(j,m,ba(m,x),bc(j,m,x),ba(m,y),bc(j,m,y),k,cld(m,x,y)) if clok(m,x,y)==1 else row(j,m,ba(m,x),bc(j,m,x),ba(m,y),bc(j,m,y),k)
def rowS(j: Nat, m: Nat, x: Nat, y: Nat) -> Real:
    return sum((rowF(j,m,x,y,k)) for k in range(KS()))
@table(lbm(),lbm(),7)
def rowT(x: Nat, y: Nat, m: Nat) -> Real:
    return rowS(0,m,x,y) if y<=x and x<ls(m) else 0
@table(npr())
def prp(i: Nat) -> Real:
    return zaL(pra(i))+zaL(prb(i))
@table(npr())
def prP(i: Nat) -> Real:
    return gcen(zaL(pra(i)),zcL(pra(i)),zaL(prb(i)),zcL(prb(i)))
def prr(i: Nat, k: Nat, l: Nat) -> Real:
    return prP(i)*(prp(i)*v2a(k,l)/(prp(i)+v2a(k,l)))
@table(npr(),KH(),KS()+KH())
def AZ(i: Nat, k: Nat, l: Nat) -> Real:
    return exp(prr(i,KS()+k,l)*(2*v2c(0,KS()+k,l)-prP(i))) if l<=KS()+k else 0
@table(npr(),KH(),KS()+KH())
def BZ(i: Nat, k: Nat, l: Nat) -> Real:
    return exp(prr(i,KS()+k,l)*(2*(v2c(1,KS()+k,l)-v2c(0,KS()+k,l)))) if l<=KS()+k else 0
@table(ncl(),nt()+1,KH(),KS()+KH())
def WZ(u: Nat, j: Nat, k: Nat, l: Nat) -> Real:
    return v2b(j,KS()+k,l)*pre2(u,KS()+k,l)*exp(red2(u,KS()+k,l)*v2c(j,KS()+k,l)**2) if l<=KS()+k else 0
def prok(m: Nat, x: Nat, y: Nat) -> Nat:
    return 1 if clok(m,x,y)==1 and x<ls(m) and y<ls(m) and pra(pri(m,x,y))==pzL(m,x) and prb(pri(m,x,y))==pzL(m,y) else 0
def rowI(j: Nat, m: Nat, a: Real, c: Real, b: Real, d: Real, k: Nat, u: Nat, i: Nat) -> Real:
    p=a+b
    P=gcen(a,c,b,d)
    Q=gcen(p,P,ma(KS()+k),mp(j,KS()+k))
    return tau()*pre1(u,KS()+k)*exp(red1(u,KS()+k)*(P-mp(j,KS()+k))**2)*(lpf(m,a,c,p+ma(KS()+k),Q)+lpf(m,b,d,p+ma(KS()+k),Q))+sum((WZ(u,j,k,l)*AZ(i,k,l)*BZ(i,k,l)**j) for l in range(KS()+k+1))
def rowH(j: Nat, m: Nat, x: Nat, y: Nat, k: Nat) -> Real:
    return rowI(j,m,ba(m,x),bc(j,m,x),ba(m,y),bc(j,m,y),k,cld(m,x,y),pri(m,x,y)) if prok(m,x,y)==1 else rowF(j,m,x,y,KS()+k)
def Tf(j: Nat, m: Nat, a: Real, c: Real, b: Real, d: Real, e: Nat) -> Real:
    p=a+b+2*bet(e)
    P=gcen(a+b,gcen(a,c,b,d),2*bet(e),pos(j,e))
    return gpre(a,c,b,d)*gpre(a+b,gcen(a,c,b,d),2*bet(e),pos(j,e))*sqrt(pi/p)*(lam(e)+4*((a+bet(e))*(b+bet(e))/(2*p)+(a*(P-c)+bet(e)*(P-pos(j,e)))*(b*(P-d)+bet(e)*(P-pos(j,e))))/lam(e))
def tco(e: Nat, k: Nat) -> Real:
    return (1+eta(e))*tb(e,k)*(exp(4*bet(e)*(0.9/nt())**2)*sqrt(pi/(ta(e,k)-4*bet(e)))/2)
@table(lbm(),lbm(),7,4)
def Tx(x: Nat, y: Nat, m: Nat, e: Nat) -> Real:
    return sum((tco(e,k)*(pi/(ba(m,x)+ba(m,y)+ta(e,k))/(2*(ba(m,x)+ba(m,y)+ta(e,k)))**m)) for k in range(KT(e))) if x<lb(m) and y<lb(m) else 0
@table(nt()+1,7,lbm(),lbm())
def LLp(j: Nat, m: Nat, x: Nat, y: Nat) -> Real:
    return tau()**2*lap2(m,ba(m,x),bc(j,m,x),ba(m,y),bc(j,m,y))+gpre(ba(m,x),bc(j,m,x),ba(m,y),bc(j,m,y))*((rowT(x,y,m) if x<ls(m) else rowS(j,m,x,y))+sum((rowH(j,m,x,y,k)) for k in range(KH()))) if y<=x and x<lb(m) else 0
def ALf(j: Nat, m: Nat, a: Real, c: Real, b: Real, d: Real) -> Real:
    p=a+b
    P=gcen(a,c,b,d)
    return -(tau()*lap(m,a,c,b,d))-gpre(a,c,b,d)*sum((me(k)*ovl(m,p,P,ma(k),mp(j,k))) for k in range(KS()+KH()))
def ALg(j: Nat, m: Nat, a: Real, c: Real, b: Real, d: Real, u: Nat) -> Real:
    P=gcen(a,c,b,d)
    return -(tau()*lap(m,a,c,b,d))-gpre(a,c,b,d)*sum((pre1(u,k)*exp(red1(u,k)*(P-mp(j,k))**2)) for k in range(KS()+KH()))
def ALh(j: Nat, m: Nat, x: Nat, y: Nat) -> Real:
    return ALg(j,m,ba(m,x),bc(j,m,x),ba(m,y),bc(j,m,y),cld(m,x,y)) if clok(m,x,y)==1 else ALf(j,m,ba(m,x),bc(j,m,x),ba(m,y),bc(j,m,y))
@table(nt()+1,7,lbm(),lbm())
def ALp(j: Nat, m: Nat, x: Nat, y: Nat) -> Real:
    return ALh(j,m,x,y) if x<lb(m) and y<lb(m) else 0
@table(nt()+1,7,lmL(),lbm())
def SBp(j: Nat, m: Nat, x: Nat, y: Nat) -> Real:
    return ovl(m,ba(m,x),bc(j,m,x),ba(m,y),bc(j,m,y))
@table(nt()+1,7,lbm(),lbm())
def MBp(j: Nat, m: Nat, x: Nat, y: Nat) -> Real:
    return ALp(j,m,x,y)-sum((Tx(x,y,m,e)*Tf(j,m,ba(m,x),bc(j,m,x),ba(m,y),bc(j,m,y),e)) for e in range(4))-LLp(j,m,max(x,y),min(x,y))/c0() if x<lb(m) and y<lb(m) else 0
@table(nt()+1,norL(),lbm())
def CV(j: Nat, p: Nat, k: Nat) -> Real:
    return vd(j,mt(otL(p)),oiL(p),k)
@table(nt()+1,norL(),lbm())
def MV1(j: Nat, q: Nat, x: Nat) -> Real:
    return sum((CV(j,q,y)*MBp(j,mt(otL(q)),x,y)) for y in range(lb(mt(otL(q)))))
@table(nt()+1,norL(),lmL())
def AV1(j: Nat, q: Nat, x: Nat) -> Real:
    return sum((CV(j,q,y)*ALp(j,mt(otL(q)),x,y)) for y in range(lb(mt(otL(q)))))
@table(nt()+1,norL(),lmL())
def SV1(j: Nat, q: Nat, x: Nat) -> Real:
    return sum((CV(j,q,y)*SBp(j,mt(otL(q)),x,y)) for y in range(lb(mt(otL(q)))))
def MV(j: Nat, p: Nat, q: Nat) -> Real:
    return cw(otL(q))*sum((CV(j,p,x)*MV1(j,q,x)) for x in range(lb(mt(otL(p))))) if otL(p)==otL(q) else 0
@table(nt()+1,norL(),norL())
def AV(j: Nat, q: Nat, p: Nat) -> Real:
    return cw(otL(q))*sum((CB(p,x)*AV1(j,q,x)) for x in range(l1(mt(otL(p))))) if otL(p)==otL(q) else 0
@table(nt()+1,norL(),norL())
def SV(j: Nat, q: Nat, p: Nat) -> Real:
    return cw(otL(q))*sum((CB(p,x)*SV1(j,q,x)) for x in range(l1(mt(otL(p))))) if otL(p)==otL(q) else 0
assert all((psd(norL(),lambda p,q:SV(j,q,p)-(0.5 if p==q else 0))) for j in range(nt()+1))
@table(nt()+1,nL(),nN())
def NT(j: Nat, p: Nat, k: Nat) -> Real:
    return Nd(j,k,p)
@table(nt()+1,nL(),nL())
def NN(j: Nat, p: Nat, q: Nat) -> Real:
    return sum((NT(j,p,k)*NT(j,q,k)) for k in range(nN()))
@table(nt()+1,nL(),nL())
def NK(j: Nat, p: Nat, q: Nat) -> Real:
    return NN(j,p,q)-KM(p,q)
@table(nt()+1,norL(),norL())
def T1(j: Nat, q: Nat, r: Nat) -> Real:
    return 2*AV(j,q,r)-sum((SB(r,s)*AV(j,q,s)) for s in range(norL()))
@table(nt()+1,norL(),nL())
def T2(j: Nat, q: Nat, r: Nat) -> Real:
    return sum((NK(j,r,s)*SV(j,q,s)) for s in range(nL()))
assert all((psd(norL(),lambda p,q:MV(j,p,q)+sum((AV(j,p,r)*T1(j,q,r)) for r in range(norL()))/c0()+sum((SV(j,p,r)*T2(j,q,r)) for r in range(nL())))) for j in range(nt()+1))
assert all((-125.736841<=show(enuc(tg(j))-0.17*(0.9/nt())**2+14*(sum((k0(c)) for c in range(4))-c2())-2*sum((NN(j,p,q)*SL(p,q)) for p in range(nL()) for q in range(nL()))-sum((fm(i)*fO(i,k)*fm(k)) for i in range(nJ()) for k in range(nJ()))/2-K0(0)-7*sum((wb(k)) for k in range(4))-91*wc())) for j in range(nt()+1))
```

The certificate's arrays, by value or by size: RN = [20000, 80000, 250000, 2000, 90000, 8000]; nU = 233; npU = 233; naU = 7; ngU = 21; norU = 233; lmU = 81; otdU: 233; oiU: 233; lnU = [81, 44, 22, 8, 2, 0, 0]; loU = [0, 81, 125, 169, 191, 213, 221, 229, 231, 233, 233, 233, 233]; pzU: 7 × 81; zeU: 81; tydU: 233; izU: 233; exdU: 16; zcU: 81; gbU: 21; gadU: 21; CdU: 7 × 81 × 81; pidU: 233 × 233; pxU: 27968; pqU: 27968; xsdU: 1768; xtdU: 1768; xaU: 1768; xbU: 1768; qaU: 3328; qbU: 3328; nqU = 3328; nxpU = 1768; cidU: 233 × 7; ckU: 2144; csU: 2144; hidU: 7 × 7; hrU: 44; hsU: 44; nhU = 44; ZnU = 5460; ZiU: 104 × 104; ZaU: 5460; ZbU: 5460; XnU = 2036; XiU: 221 × 221; XaU: 2036; XbU: 2036; EnU = 32092; EiU: 874 × 874; EaU: 32092; EbU: 32092; QnU = 5063; QiU: 874 × 67; QaU: 5063; QbU: 5063; HnU = 1191; HiU: 874 × 11; HaU: 1191; HbU: 1191; sel: 13 × 13 × 13 × 13; blk: 13 × 13; Td: 7 × 7 × 233 × 233; nbU: 62; nadU: 62; nnU = 62; epsU = 3e-08; tU = 2.21; mU = [81, 44, 44, 22, 22, 8, 8, 2, 2, 0, 0, 0, 0]; nL = 280; npL = 280; naL = 41; ngL = 10; norL = 291; lmL = 71; otdL: 291; oiL: 291; lnL = [70, 47, 31, 16, 8, 3, 0]; loL = [0, 70, 117, 164, 195, 226, 242, 258, 266, 274, 277, 280, 280]; pzL: 7 × 256; zeL: 279; tydL: 280; ….

The calls to `show` printed:

```text
[-124.9104082798531993172127 +/- 5.11e-11]
[-125.7277864687143573383054 +/- 1.86e-23]
[-125.7014223444111009125852 +/- 5.87e-24]
[-125.7125712963627924332638 +/- 4.30e-25]
[-125.6933553154634609442209 +/- 2.67e-23]
[-125.6876930996677372012457 +/- 2.91e-23]
[-125.6840209965376109207777 +/- 1.77e-23]
[-125.6820629076238956300444 +/- 1.31e-23]
[-125.6827562553049373713762 +/- 2.19e-23]
[-125.6852413252076250507875 +/- 1.48e-23]
[-125.6814673183493315057624 +/- 4.38e-23]
[-125.6944070320453827106724 +/- 3.05e-23]
[-125.6891077824335054176632 +/- 2.04e-23]
[-125.7013738781791413754754 +/- 1.93e-23]
[-125.7277206552769858728165 +/- 1.78e-23]
[-125.7105960054214979295542 +/- 7.64e-24]
```

## Proof

Comments that start with `-->` or `/->` are Lean's own output: what is new in the first goal and its hypotheses before the next tactic, apart from very long entries. In them, … is a subterm that hasn't changed since that goal or hypothesis was last shown.

```lean
-- Left out here: 48 repetitive declarations (UU, UrU, ZfU, …, UBv).
lemma LBv_neg : LBv < 0 := by norm_num [LBv]
lemma UBv_neg : UBv < 0 := by norm_num [UBv]
class FF : Prop where
  cwm : (∀ «t» : ℕ, «t» < (13 : ℕ) → ((Numerics.«cw» ((2 : ℕ) * (Numerics.«mt» «t»))) = (Numerics.«cw» «t»)))
  wk : (∀ «t» : ℕ, «t» < (13 : ℕ) → (∀ «u» : ℕ, «u» < (13 : ℕ) → (((Numerics.«WK» «t» «u» (0 : ℕ)) = (if («t» = «u») then (Numerics.«cw» «t») else (0 : ℝ))) ∧ … (the rest restates the numerics in Lean)
lemma ite_one_imp {p q r s : Prop} {d : Decidable p} {e : Decidable q} {f : Decidable r} {g : Decidable s} (h : (@ite ℕ p d 1 0) * (@ite ℕ q e 1 0) * (@ite ℕ r f 1 0) * (@ite ℕ s g 1 0) = 1) : p ∧ q ∧ r ∧ s := by
  split_ifs at h <;> first | omega | tauto
lemma grp_uselU (h : Numerics.upper = 1) : ((∀ «r» : ℕ, «r» < (7 : ℕ) → (∀ «s» : ℕ, «s» < (7 : ℕ) → (∀ «p» : ℕ, «p» < (Numerics.«nU») → (∀ «q» : ℕ, «q» < (Numerics.«nU») → (((Numerics.«sel» (Numerics.«otU» «p») (Numerics.«otU» «r») (Numerics.«otU» «q») (Numerics.«otU» «s»)) = (1 : ℕ)) ∨ … (the rest restates the numerics in Lean)
lemma facts_FF (h : Facts) : FF := by
  unfold Facts at h
  have h0 := h.1
  replace h := h.2
  have h1 := h.1
  replace h := h.2
  have h2 := h.1
  replace h := h.2
  have h3 := h.1
  replace h := h.2
  have h4 := h.1
  … (30 more lines like those above)
  replace h := h.2
  replace h19 := grp_uselU h19
  have h20 := h.1
  replace h := h.2
  have h21 := h.1
  … (58 more lines like those above)
  replace h := h.2
  exact ⟨h0, h1, h2, h3, h4, h5, h6, h7, h8, h9, h10, h11, h12, h13, h14, h15, h16, h17, h18, h19.1, h19.2.1, h19.2.2.1, h19.2.2.2, h20, h21, h22, h23, h24, h25, h26, h27, h28, h29, h30, h31, h32, h33, h34, h35, h36, h37, h38, h39, h40, h41, h42, h43, h44, h45, h46, h47, h48, h49, h50⟩

-- MODULE Base
section
noncomputable section
open MeasureTheory Finset Numerics

section
variable {α : Type*} [MeasureSpace α]
lemma LI_exists (α : Type*) [MeasureSpace α] :
    ∃ L : (α → ℝ) →ₗ[ℝ] ℝ, ∀ f, Integrable f → L f = ∫ x, f x := …  -- left out, as it's proved elsewhere
def LI (f : α → ℝ) : ℝ := (LI_exists α).choose f
lemma LI_eq {f : α → ℝ} (h : Integrable f) : LI f = ∫ x, f x := (LI_exists α).choose_spec f h
lemma LI_add (f g : α → ℝ) : LI (fun x => f x + g x) = LI f + LI g := (LI_exists α).choose.map_add f g
lemma LI_sub (f g : α → ℝ) : LI (fun x => f x - g x) = LI f - LI g := (LI_exists α).choose.map_sub f g
lemma LI_neg (f : α → ℝ) : LI (fun x => -f x) = -LI f := (LI_exists α).choose.map_neg f
lemma LI_mul (c : ℝ) (f : α → ℝ) : LI (fun x => c * f x) = c * LI f := (LI_exists α).choose.map_smul c f
@[simp] lemma LI_zero : LI (fun _ : α => 0) = 0 := (LI_exists α).choose.map_zero
attribute [irreducible] LI
lemma LI_sum {ι : Type*} (s : Finset ι) (f : ι → α → ℝ) : LI (fun x => ∑ i ∈ s, f i x) = ∑ i ∈ s, LI (f i) := by
  classical
  induction s using Finset.induction_on with
  --> ⊢ (LI fun x => ∑ i ∈ ∅, f i x) = ∑ i ∈ ∅, LI (f i)
  | empty => simp
  --> a : ι;  h : a ∉ s;  ih : (LI fun x => ∑ i ∈ s, f i x) = ∑ i ∈ s, LI (f i)
  --> ⊢ (LI fun x => ∑ i ∈ insert a s, f i x) = ∑ i ∈ insert a s, LI (f i)
  | insert a s h ih => simp only [sum_insert h, LI_add, ih]
lemma LI_congr {f g : α → ℝ} (h : ∀ x, f x = g x) : LI f = LI g := by rw [funext h]
lemma LI_nonneg {f : α → ℝ} (h : Integrable f) (p : ∀ x, 0 ≤ f x) : 0 ≤ LI f := by
  rw [LI_eq h]; /-> ⊢ 0 ≤ ∫ (x : α), f x -/ exact integral_nonneg p
lemma LI_mono_ae {f g : α → ℝ} (h : Integrable f) (k : Integrable g) (p : ∀ᵐ x, f x ≤ g x) : LI f ≤ LI g := by
  rw [LI_eq h, LI_eq k]; /-> ⊢ ∫ (x : α), f x ≤ ∫ (x : α), g x -/ exact integral_mono_ae h k p
lemma LI_mono {f g : α → ℝ} (h : Integrable f) (k : Integrable g) (p : ∀ x, f x ≤ g x) : LI f ≤ LI g :=
  LI_mono_ae h k (ae_of_all _ p)
end

notation "Fn" => Space → ℝ
def D (i : Fin 3) (f : Fn) (x : Space) : ℝ := fderiv ℝ f x (EuclideanSpace.single i 1)
def r2 (c : ℝ) (x : Space) : ℝ := x 0 ^ 2 + x 1 ^ 2 + (x 2 - c) ^ 2
def G (a c : ℝ) (x : Space) : ℝ := Real.exp (-(a * r2 c x))
def G1 (i : Fin 3) (a c : ℝ) (x : Space) : ℝ := Real.exp (-(a * (x i - c) ^ 2))
lemma G_eq (a c : ℝ) (x : Space) : G a c x = G1 0 a 0 x * G1 1 a 0 x * G1 2 a c x := by
  simp only [G, G1, r2, ← Real.exp_add]; congr 1; /-> ⊢ -(a * (x.ofLp 0 ^ 2 + x.ofLp 1 ^ 2 + (x.ofLp 2 - c) ^ 2)) = -(a * (x.ofLp 0 - 0) ^ 2) + -(a * (x.ofLp 1 - 0) ^ 2) + -(a * (x.ofLp 2 - c) ^ 2) -/ ring
lemma r2_nonneg (c : ℝ) (x : Space) : 0 ≤ r2 c x := by unfold r2; positivity
lemma G_pos (a c : ℝ) (x : Space) : 0 < G a c x := Real.exp_pos _
lemma nsq (x : Space) : ‖x‖ ^ 2 = x 0 ^ 2 + x 1 ^ 2 + x 2 ^ 2 := by
  simp [EuclideanSpace.norm_sq_eq, Fin.sum_univ_three]

inductive Mu' : Fn → Prop
  | const (c : ℝ) : Mu' fun _ => c
  | coord (i : Fin 3) : Mu' fun x => x i
  | gau (i : Fin 3) {a : ℝ} (c : ℝ) : 0 ≤ a → Mu' (G1 i a c)
  | cs {f : Fn} : ContDiff ℝ (⊤ : ℕ∞) f → HasCompactSupport f → Mu' f
  | add {f g : Fn} : Mu' f → Mu' g → Mu' fun x => f x + g x
  | mul {f g : Fn} : Mu' f → Mu' g → Mu' fun x => f x * g x
inductive Sm' : Fn → Prop
  | gau {a : ℝ} (c : ℝ) : 0 < a → Sm' (G a c)
  | cs {f : Fn} : ContDiff ℝ (⊤ : ℕ∞) f → HasCompactSupport f → Sm' f
  | add {f g : Fn} : Sm' f → Sm' g → Sm' fun x => f x + g x
  | mul {f g : Fn} : Mu' f → Sm' g → Sm' fun x => f x * g x
@[fun_prop] def Mu (f : Space → ℝ) : Prop := Mu' f
@[fun_prop] def Sm (f : Space → ℝ) : Prop := Sm' f
section
variable {f g : Space → ℝ} {a : ℝ}
@[fun_prop] lemma Mu.const (c : ℝ) : Mu fun _ => c := Mu'.const c
@[fun_prop] lemma Mu.coord (i : Fin 3) : Mu fun x => x i := Mu'.coord i
@[fun_prop] lemma Mu.g1 (i : Fin 3) (c : ℝ) (h : 0 ≤ a) : Mu fun x => G1 i a c x := Mu'.gau i c h
@[fun_prop] lemma Mu.add (h : Mu f) (k : Mu g) : Mu fun x => f x + g x := Mu'.add h k
@[fun_prop] lemma Mu.mul (h : Mu f) (k : Mu g) : Mu fun x => f x * g x := Mu'.mul h k
@[fun_prop] lemma Mu.neg (h : Mu f) : Mu fun x => -f x := by simpa using (Mu.const (-1)).mul h
@[fun_prop] lemma Mu.sub (h : Mu f) (k : Mu g) : Mu fun x => f x - g x := by simpa [sub_eq_add_neg] using h.add k.neg
@[fun_prop] lemma Mu.pow (h : Mu f) (n : ℕ) : Mu fun x => f x ^ n := …  -- left out, as it's much like another proof
@[fun_prop] lemma Mu.sum {ι : Type*} (s : Finset ι) {f : ι → Space → ℝ} (h : ∀ i, Mu (f i)) : Mu fun x => ∑ i ∈ s, f i x := by
  classical
  induction s using Finset.induction_on with
  --> ⊢ Mu fun x => ∑ i ∈ ∅, f i x
  | empty => simpa using Mu.const 0
  --> a : ι;  k : a ∉ s;  ih : Mu fun x => ∑ i ∈ s, f i x  ⊢ Mu fun x => ∑ i ∈ insert a s, f i x
  | insert a s k ih => simpa only [sum_insert k] using (h a).add ih
@[fun_prop] lemma Mu.gg (c : ℝ) (h : 0 ≤ a) : Mu fun x => G a c x := by
  simp only [G_eq]; /-> ⊢ Mu fun x => G1 0 a 0 x * G1 1 a 0 x * G1 2 a c x -/ exact ((Mu.g1 _ _ h).mul (Mu.g1 _ _ h)).mul (Mu.g1 _ _ h)
@[fun_prop] lemma Mu.rr (c : ℝ) : Mu fun x => r2 c x :=
  (((Mu.coord 0).pow 2).add ((Mu.coord 1).pow 2)).add (((Mu.coord 2).sub (Mu.const c)).pow 2)
@[fun_prop] lemma Sm.gg (c : ℝ) (h : 0 < a) : Sm fun x => G a c x := Sm'.gau c h
@[fun_prop] lemma Sm.add (h : Sm f) (k : Sm g) : Sm fun x => f x + g x := Sm'.add h k
@[fun_prop] lemma Sm.mull (k : Sm g) (h : Mu f) : Sm fun x => f x * g x := Sm'.mul h k
@[fun_prop] lemma Sm.mulr (h : Sm f) (k : Mu g) : Sm fun x => f x * g x := by simpa [mul_comm] using h.mull k
@[fun_prop] lemma Sm.neg (h : Sm f) : Sm fun x => -f x := by simpa using h.mull (Mu.const (-1))
@[fun_prop] lemma Sm.sub (h : Sm f) (k : Sm g) : Sm fun x => f x - g x := by simpa [sub_eq_add_neg] using h.add k.neg
lemma Sm.zero : Sm fun _ => 0 := by simpa using (Sm.gg 0 one_pos).mull (Mu.const 0)
@[fun_prop] lemma Sm.sum {ι : Type*} (s : Finset ι) {f : ι → Space → ℝ} (h : ∀ i, Sm (f i)) : Sm fun x => ∑ i ∈ s, f i x := by
  classical
  induction s using Finset.induction_on with
  --> ⊢ Sm fun x => ∑ i ∈ ∅, f i x
  | empty => simpa using Sm.zero
  --> a : ι;  k : a ∉ s;  ih : Sm fun x => ∑ i ∈ s, f i x  ⊢ Sm fun x => ∑ i ∈ insert a s, f i x
  | insert a s k ih => simpa only [sum_insert k] using (h a).add ih
@[fun_prop] lemma Sm.mu (h : Sm f) : Mu f := by
  induction h with
  --> a✝ c : ℝ;  h : 0 < a✝  ⊢ Mu (G a✝ c)
  | gau c h => exact Mu.gg c h.le
  --> h : ContDiff ℝ (↑⊤) f✝;  k : HasCompactSupport f✝  ⊢ Mu f✝
  | cs h k => exact Mu'.cs h k
  --> a✝¹ : Sm' f✝;  a✝ : Sm' g✝;  h : Mu f✝;  k : Mu g✝  ⊢ Mu fun x => f✝ x + g✝ x
  | add _ _ h k => exact h.add k
  --> h : Mu' f✝;  a✝ : Sm' g✝;  k : Mu g✝  ⊢ Mu fun x => f✝ x * g✝ x
  | mul h _ k => exact Mu.mul h k
lemma Mu.smooth (h : Mu f) : ContDiff ℝ (⊤ : ℕ∞) f := by
  induction h with
  --> c : ℝ  ⊢ ContDiff ℝ ↑⊤ fun x => c
  | const c => fun_prop
  --> i : Fin 3  ⊢ ContDiff ℝ ↑⊤ fun x => x.ofLp i
  | coord i => fun_prop
  --> i : Fin 3;  a✝ c : ℝ;  h : 0 ≤ a✝  ⊢ ContDiff ℝ (↑⊤) (G1 i a✝ c)
  | gau i c h => unfold G1; /-> ⊢ ContDiff ℝ ↑⊤ fun x => Real.exp (-(a✝ * (x.ofLp i - c) ^ 2)) -/ fun_prop
  --> h : ContDiff ℝ (↑⊤) f✝;  k : HasCompactSupport f✝  ⊢ ContDiff ℝ (↑⊤) f✝
  | cs h k => exact h
  --> a✝¹ : Mu' f✝;  a✝ : Mu' g✝;  h : ContDiff ℝ (↑⊤) f✝;  k : ContDiff ℝ (↑⊤) g✝
  --> ⊢ ContDiff ℝ ↑⊤ fun x => f✝ x + g✝ x
  | add _ _ h k => exact h.add k
  --> a✝¹ : Mu' f✝;  a✝ : Mu' g✝;  h : ContDiff ℝ (↑⊤) f✝;  k : ContDiff ℝ (↑⊤) g✝
  --> ⊢ ContDiff ℝ ↑⊤ fun x => f✝ x * g✝ x
  | mul _ _ h k => exact h.mul k
lemma Mu.diff (h : Mu f) : Differentiable ℝ f := h.smooth.differentiable (by simp)
lemma Mu.cont (h : Mu f) : Continuous f := h.smooth.continuous
lemma D_const (i : Fin 3) (c : ℝ) : D i (fun _ => c) = fun _ => 0 := by ext x; simp [D]
lemma D_add (i : Fin 3) (h : Mu f) (k : Mu g) : D i (fun x => f x + g x) = fun x => D i f x + D i g x := by
  ext x; /-> x : Space  ⊢ D i (fun x => f x + g x) x = D i f x + D i g x -/ simp [D, fderiv_fun_add (h.diff x) (k.diff x)]
lemma D_sub (i : Fin 3) (h : Mu f) (k : Mu g) : D i (fun x => f x - g x) = fun x => D i f x - D i g x := by
  ext x; /-> x : Space  ⊢ D i (fun x => f x - g x) x = D i f x - D i g x -/ simp [D, fderiv_fun_sub (h.diff x) (k.diff x)]
lemma D_mul (i : Fin 3) (h : Mu f) (k : Mu g) : D i (fun x => f x * g x) = fun x => D i f x * g x + f x * D i g x := by
  ext x; simp [D, fderiv_fun_mul (h.diff x) (k.diff x)]; /-> x : Space  ⊢ f x * (fderiv ℝ g x) (EuclideanSpace.single i 1) + g x * (fderiv ℝ f x) (EuclideanSpace.single i 1) = (fderiv ℝ f x) (EuclideanSpace.single i 1) * g x + f x * (fderiv ℝ g x) (EuclideanSpace.single i 1) -/ ring
lemma D_comp (i j : Fin 3) {φ φ' : ℝ → ℝ} (h : ∀ z, HasDerivAt φ (φ' z) z) :
    D i (fun x => φ (x j)) = fun x => (if j = i then 1 else 0) * φ' (x j) := by
  ext x
  --> x : Space  ⊢ D i (fun x => φ (x.ofLp j)) x = (if j = i then 1 else 0) * φ' (x.ofLp j)
  have : HasFDerivAt (fun x : Space => φ (x j)) _ x := (h (x j)).comp_hasFDerivAt x (EuclideanSpace.proj j : Space →L[ℝ] ℝ).hasFDerivAt
  --> this : HasFDerivAt (fun x => φ (x.ofLp j)) (φ' (x.ofLp j) • EuclideanSpace.proj j) x
  rw [D, this.fderiv]; /-> ⊢ (φ' (x.ofLp j) • EuclideanSpace.proj j) (EuclideanSpace.single i 1) = (if j = i then 1 else 0) * φ' (x.ofLp j) -/ simp
lemma D_coord (i j : Fin 3) : D i (fun x => x j) = fun _ => if j = i then 1 else 0 := by
  simpa using D_comp i j hasDerivAt_id'
lemma D_cpow (i j : Fin 3) (n : ℕ) : D i (fun x => x j ^ n) = fun x : Space => (if j = i then 1 else 0) * (n * x j ^ (n - 1)) :=
  D_comp i j (hasDerivAt_pow n)
lemma hd_gau (a c z : ℝ) : HasDerivAt (fun z => Real.exp (-(a * (z - c) ^ 2))) (-2 * a * (z - c) * Real.exp (-(a * (z - c) ^ 2))) z := by
  refine ((((hasDerivAt_id' z).sub_const c).fun_pow 2).const_mul a).fun_neg.exp.congr_deriv ?_
  simp; ring
lemma D_G1 (i j : Fin 3) (a c : ℝ) : D i (G1 j a c) = fun x => (if j = i then 1 else 0) * (-2 * a * (x j - c) * G1 j a c x) :=
  D_comp i j (hd_gau a c)
lemma D_G (i : Fin 3) (c : ℝ) (h : 0 ≤ a) : D i (G a c) = fun x => -2 * a * (x i - if i = 2 then c else 0) * G a c x := by
  rw [show G a c = _ from funext (G_eq a c), D_mul _ ((Mu.g1 _ _ h).mul (Mu.g1 _ _ h)) (Mu.g1 _ _ h), D_mul _ (Mu.g1 _ _ h) (Mu.g1 _ _ h)]
  --> ⊢ (fun x => (fun x => D i (fun x => G1 0 a 0 x) x * G1 1 a 0 x + G1 0 a 0 x * D i (fun x => G1 1 a 0 x) x) x * G1 2 a c x + G1 0 a 0 x * G1 1 a 0 x * D i (fun x => G1 2 a c x) x) = fun x => … * (fun x => G1 0 a 0 x * G1 1 a 0 x * G1 2 a c x) x
  ext x; simp only [D_G1]; /-> x : Space  ⊢ ((if 0 = i then 1 else 0) * (-2 * a * (x.ofLp 0 - 0) * G1 0 a 0 x) * G1 1 a 0 x + G1 0 a 0 x * ((if 1 = i then 1 else 0) * (-2 * a * (x.ofLp 1 - 0) * G1 1 a 0 x))) * G1 2 a c x + G1 0 a 0 x * G1 1 a 0 x * ((if 2 = i then 1 else 0) * (-2 * a * (x.ofLp 2 - c) * G1 2 a c x)) = … * (G1 0 a 0 x * G1 1 a 0 x * G1 2 a c x) -/ fin_cases i <;> simp <;> ring
lemma D_sum (i : Fin 3) {ι : Type*} (s : Finset ι) {f : ι → Space → ℝ} (h : ∀ i, Mu (f i)) :
    D i (fun x => ∑ j ∈ s, f j x) = fun x => ∑ j ∈ s, D i (f j) x := by
  ext x; /-> x : Space  ⊢ D i (fun x => ∑ j ∈ s, f j x) x = ∑ j ∈ s, D i (f j) x -/ simp [D, fderiv_fun_sum fun j _ => (h j).diff x]
lemma D_cs (i : Fin 3) (h : ContDiff ℝ (⊤ : ℕ∞) f) (k : HasCompactSupport f) : Sm (D i f) :=
  Sm'.cs ((h.fderiv_right (by simp)).clm_apply contDiff_const) (k.fderiv_apply ℝ _)
@[fun_prop] lemma Mu.d (h : Mu f) (i : Fin 3) : Mu fun x => D i f x := by
  induction h with
  --> c : ℝ  ⊢ Mu fun x => D i (fun x => c) x
  | const c => rw [D_const]; /-> ⊢ Mu fun x => (fun x => 0) x -/ exact Mu.const _
  --> j : Fin 3  ⊢ Mu fun x => D i (fun x => x.ofLp j) x
  | coord j => rw [D_coord]; /-> ⊢ Mu fun x => (fun x => if j = i then 1 else 0) x -/ exact Mu.const _
  --> j : Fin 3;  a✝ c : ℝ;  h : 0 ≤ a✝  ⊢ Mu fun x => D i (G1 j a✝ c) x
  | gau j c h => rw [D_G1]; /-> ⊢ Mu fun x => (fun x => (if j = i then 1 else 0) * (-2 * a✝ * (x.ofLp j - c) * G1 j a✝ c x)) x -/ exact (Mu.const _).mul (((Mu.const _).mul ((Mu.coord _).sub (Mu.const _))).mul (Mu.g1 _ _ h))
  --> h : ContDiff ℝ (↑⊤) f✝;  k : HasCompactSupport f✝  ⊢ Mu fun x => D i f✝ x
  | cs h k => exact (D_cs i h k).mu
  --> p : Mu' f✝;  q : Mu' g✝;  h : Mu fun x => D i f✝ x;  k : Mu fun x => D i g✝ x
  --> ⊢ Mu fun x => D i (fun x => f✝ x + g✝ x) x
  | add p q h k => rw [D_add i p q]; /-> ⊢ Mu fun x => (fun x => D i f✝ x + D i g✝ x) x -/ exact h.add k
  --> p : Mu' f✝;  q : Mu' g✝;  h : Mu fun x => D i f✝ x;  k : Mu fun x => D i g✝ x
  --> ⊢ Mu fun x => D i (fun x => f✝ x * g✝ x) x
  | mul p q h k => rw [D_mul i p q]; /-> ⊢ Mu fun x => (fun x => D i f✝ x * g✝ x + f✝ x * D i g✝ x) x -/ exact (h.mul q).add (Mu.mul p k)
@[fun_prop] lemma Sm.d (h : Sm f) (i : Fin 3) : Sm fun x => D i f x := by
  induction h with
  --> a✝ c : ℝ;  h : 0 < a✝  ⊢ Sm fun x => D i (G a✝ c) x
  | gau c h => rw [D_G _ _ h.le]; /-> ⊢ Sm fun x => (fun x => -2 * a✝ * (x.ofLp i - if i = 2 then c else 0) * G a✝ c x) x -/ exact (Sm.gg _ h).mull ((Mu.const _).mul ((Mu.coord _).sub (Mu.const _)))
  --> h : ContDiff ℝ (↑⊤) f✝;  k : HasCompactSupport f✝  ⊢ Sm fun x => D i f✝ x
  | cs h k => exact D_cs i h k
  --> p : Sm' f✝;  q : Sm' g✝;  h : Sm fun x => D i f✝ x;  k : Sm fun x => D i g✝ x
  --> ⊢ Sm fun x => D i (fun x => f✝ x + g✝ x) x
  | add p q h k => rw [D_add i (Sm.mu p) (Sm.mu q)]; /-> ⊢ Sm fun x => (fun x => D i f✝ x + D i g✝ x) x -/ exact h.add k
  --> p : Mu' f✝;  q : Sm' g✝;  k : Sm fun x => D i g✝ x  ⊢ Sm fun x => D i (fun x => f✝ x * g✝ x) x
  | mul p q k => rw [D_mul i p (Sm.mu q)]; /-> ⊢ Sm fun x => (fun x => D i f✝ x * g✝ x + f✝ x * D i g✝ x) x -/ exact (Sm.mull q (Mu.d p i)).add (k.mull p)
lemma Mu.bd (h : Mu f) : ∃ C : ℝ, ∃ n : ℕ, ∀ x, |f x| ≤ C * (1 + ‖x‖) ^ n := by
  induction h with
  --> c : ℝ  ⊢ ∃ C n, ∀ (x : Space), |(fun x => c) x| ≤ C * (1 + ‖x‖) ^ n
  | const c => exact ⟨|c|, 0, by simp⟩
  --> i : Fin 3  ⊢ ∃ C n, ∀ (x : Space), |(fun x => x.ofLp i) x| ≤ C * (1 + ‖x‖) ^ n
  | coord i => exact ⟨1, 1, fun x => by have := PiLp.norm_apply_le x i; simp at this ⊢; /-> x : Space;  this : |x.ofLp i| ≤ ‖x‖  ⊢ |x.ofLp i| ≤ 1 + ‖x‖ -/ linarith⟩
  --> i : Fin 3;  a✝ c : ℝ;  h : 0 ≤ a✝  ⊢ ∃ C n, ∀ (x : Space), |G1 i a✝ c x| ≤ C * (1 + ‖x‖) ^ n
  | gau i c h => exact ⟨1, 0, fun x => by simp [G1]; /-> x : Space  ⊢ 0 ≤ a✝ * (x.ofLp i - c) ^ 2 -/ positivity⟩
  --> h : ContDiff ℝ (↑⊤) f✝;  k : HasCompactSupport f✝  ⊢ ∃ C n, ∀ (x : Space), |f✝ x| ≤ C * (1 + ‖x‖) ^ n
  | cs h k => obtain ⟨C, h⟩ := k.exists_bound_of_continuous h.continuous; /-> C : ℝ;  h : ∀ (x : Space), ‖f✝ x‖ ≤ C -/ exact ⟨C, 0, by simpa using h⟩
  | add _ _ h k =>
    --> a✝¹ : Mu' f✝;  a✝ : Mu' g✝;  h : ∃ C n, ∀ (x : Space), |f✝ x| ≤ C * (1 + ‖x‖) ^ n
    --> k : ∃ C n, ∀ (x : Space), |g✝ x| ≤ C * (1 + ‖x‖) ^ n
    --> ⊢ ∃ C n, ∀ (x : Space), |(fun x => f✝ x + g✝ x) x| ≤ C * (1 + ‖x‖) ^ n
    obtain ⟨C, n, h⟩ := h; obtain ⟨E, m, k⟩ := k
    --> C : ℝ;  n : ℕ;  h : ∀ (x : Space), |f✝ x| ≤ C * (1 + ‖x‖) ^ n;  E : ℝ;  m : ℕ
    --> k : ∀ (x : Space), |g✝ x| ≤ E * (1 + ‖x‖) ^ m
    refine ⟨|C| + |E|, n + m, fun x => (abs_add_le _ _).trans ((add_le_add (h x) (k x)).trans ?_)⟩
    --> x : Space  ⊢ C * (1 + ‖x‖) ^ n + E * (1 + ‖x‖) ^ m ≤ (|C| + |E|) * (1 + ‖x‖) ^ (n + m)
    rw [add_mul]; /-> ⊢ C * (1 + ‖x‖) ^ n + E * (1 + ‖x‖) ^ m ≤ |C| * (1 + ‖x‖) ^ (n + m) + |E| * (1 + ‖x‖) ^ (n + m) -/ gcongr <;> simp [le_abs_self]
  | mul _ _ h k =>
    --> a✝¹ : Mu' f✝;  a✝ : Mu' g✝;  h : ∃ C n, ∀ (x : Space), |f✝ x| ≤ C * (1 + ‖x‖) ^ n
    --> k : ∃ C n, ∀ (x : Space), |g✝ x| ≤ C * (1 + ‖x‖) ^ n
    --> ⊢ ∃ C n, ∀ (x : Space), |(fun x => f✝ x * g✝ x) x| ≤ C * (1 + ‖x‖) ^ n
    obtain ⟨C, n, h⟩ := h; obtain ⟨E, m, k⟩ := k
    --> C : ℝ;  n : ℕ;  h : ∀ (x : Space), |f✝ x| ≤ C * (1 + ‖x‖) ^ n;  E : ℝ;  m : ℕ
    --> k : ∀ (x : Space), |g✝ x| ≤ E * (1 + ‖x‖) ^ m
    refine ⟨C * E, n + m, fun x => ?_⟩
    --> x : Space  ⊢ |(fun x => f✝ x * g✝ x) x| ≤ C * E * (1 + ‖x‖) ^ (n + m)
    rw [abs_mul]; /-> ⊢ |f✝ x| * |g✝ x| ≤ C * E * (1 + ‖x‖) ^ (n + m) -/ exact (mul_le_mul (h x) (k x) (abs_nonneg _) ((abs_nonneg _).trans (h x))).trans (by ring_nf; /-> ⊢ C * E * (1 + ‖x‖) ^ n * (1 + ‖x‖) ^ m ≤ C * E * (1 + ‖x‖) ^ n * (1 + ‖x‖) ^ m -/ rfl)
lemma Sm.dec (h : Sm f) (n : ℕ) : ∃ C : ℝ, ∀ x, |f x| * (1 + ‖x‖) ^ n ≤ C := by
  induction h generalizing n with
  | @gau a c h =>
    --> a c : ℝ;  h : 0 < a  ⊢ ∃ C, ∀ (x : Space), |G a c x| * (1 + ‖x‖) ^ n ≤ C
    refine ⟨Real.exp (a * c ^ 2 + a * (n / a) ^ 2 / 2), fun x => ?_⟩
    --> x : Space  ⊢ |G a c x| * (1 + ‖x‖) ^ n ≤ Real.exp (a * c ^ 2 + a * (↑n / a) ^ 2 / 2)
    calc _ ≤ G a c x * Real.exp ‖x‖ ^ n := by
          rw [abs_of_pos (G_pos ..)]; have := G_pos a c x; gcongr; /-> this : 0 < G a c x  ⊢ 1 + ‖x‖ ≤ Real.exp ‖x‖ -/ linarith [Real.add_one_le_exp ‖x‖]
      _ ≤ _ := by
          rw [G, ← Real.exp_nat_mul, ← Real.exp_add, Real.exp_le_exp]
          --> ⊢ -(a * r2 c x) + ↑n * ‖x‖ ≤ a * c ^ 2 + a * (↑n / a) ^ 2 / 2
          have h1 : ‖x‖ ^ 2 / 2 - c ^ 2 ≤ r2 c x := by
            rw [nsq, r2]; /-> ⊢ (x.ofLp 0 ^ 2 + x.ofLp 1 ^ 2 + x.ofLp 2 ^ 2) / 2 - c ^ 2 ≤ x.ofLp 0 ^ 2 + x.ofLp 1 ^ 2 + (x.ofLp 2 - c) ^ 2 -/ nlinarith [sq_nonneg (x 0), sq_nonneg (x 1), sq_nonneg (x 2 - 2 * c)]
          have h2 : (n : ℝ) * ‖x‖ = a * (n / a) * ‖x‖ := by field_simp
          nlinarith [mul_nonneg h.le (sq_nonneg (‖x‖ - n / a)), mul_le_mul_of_nonneg_left h1 h.le]
  | @cs f h k =>
    --> h : ContDiff ℝ (↑⊤) f;  k : HasCompactSupport f
    have := h.continuous
    --> this : Continuous f
    obtain ⟨C, h⟩ := (k.abs.mul_right (f' := fun x => (1 + ‖x‖) ^ n)).exists_bound_of_continuous (this.abs.mul (by fun_prop))
    --> C : ℝ;  h : ∀ (x : Space), ‖(|f| * fun x => (1 + ‖x‖) ^ n) x‖ ≤ C
    exact ⟨C, fun x => (le_abs_self _).trans (h x)⟩
  | add _ _ h k =>
    --> a✝¹ : Sm' f✝;  a✝ : Sm' g✝;  h : ∀ (n : ℕ), ∃ C, ∀ (x : Space), |f✝ x| * (1 + ‖x‖) ^ n ≤ C
    --> k : ∀ (n : ℕ), ∃ C, ∀ (x : Space), |g✝ x| * (1 + ‖x‖) ^ n ≤ C
    --> ⊢ ∃ C, ∀ (x : Space), |(fun x => f✝ x + g✝ x) x| * (1 + ‖x‖) ^ n ≤ C
    obtain ⟨C, h⟩ := h n; obtain ⟨E, k⟩ := k n
    --> C : ℝ;  h : ∀ (x : Space), |f✝ x| * (1 + ‖x‖) ^ n ≤ C;  E : ℝ
    --> k : ∀ (x : Space), |g✝ x| * (1 + ‖x‖) ^ n ≤ E
    refine ⟨C + E, fun x => le_trans ?_ (add_le_add (h x) (k x))⟩
    --> x : Space
    --> ⊢ |(fun x => f✝ x + g✝ x) x| * (1 + ‖x‖) ^ n ≤ |f✝ x| * (1 + ‖x‖) ^ n + |g✝ x| * (1 + ‖x‖) ^ n
    rw [← add_mul]; gcongr; /-> ⊢ |(fun x => f✝ x + g✝ x) x| ≤ |f✝ x| + |g✝ x| -/ exact abs_add_le _ _
  | @mul f g p _ k =>
    --> g : Space → ℝ;  p : Mu' f;  a✝ : Sm' g;  k : ∀ (n : ℕ), ∃ C, ∀ (x : Space), |g x| * (1 + ‖x‖) ^ n ≤ C
    --> ⊢ ∃ C, ∀ (x : Space), |(fun x => f x * g x) x| * (1 + ‖x‖) ^ n ≤ C
    obtain ⟨C, m, h⟩ := Mu.bd p; obtain ⟨E, k⟩ := k (m + n)
    --> C : ℝ;  m : ℕ;  h : ∀ (x : Space), |f x| ≤ C * (1 + ‖x‖) ^ m;  E : ℝ
    --> k : ∀ (x : Space), |g x| * (1 + ‖x‖) ^ (m + n) ≤ E
    refine ⟨|C| * E, fun x => ?_⟩
    --> x : Space  ⊢ |(fun x => f x * g x) x| * (1 + ‖x‖) ^ n ≤ |C| * E
    calc _ ≤ |C| * (1 + ‖x‖) ^ m * |g x| * (1 + ‖x‖) ^ n := by
          rw [abs_mul]; gcongr; refine (h x).trans ?_; gcongr; /-> ⊢ C ≤ |C| -/ exact le_abs_self _
      _ = |C| * (|g x| * (1 + ‖x‖) ^ (m + n)) := by ring
      _ ≤ _ := by gcongr; /-> ⊢ |g x| * (1 + ‖x‖) ^ (m + n) ≤ E -/ exact k x
lemma Sm.bdd (h : Sm f) : ∃ C : ℝ, ∀ x, |f x| ≤ C := by simpa using h.dec 0
lemma Sm.int (h : Sm f) : Integrable f := by
  obtain ⟨C, k⟩ := h.dec 4
  --> C : ℝ;  k : ∀ (x : Space), |f x| * (1 + ‖x‖) ^ 4 ≤ C
  refine ((integrable_one_add_norm (E := Space) (μ := volume) (r := 4) (by norm_num)).const_mul C).mono' h.mu.cont.aestronglyMeasurable (ae_of_all _ fun x => ?_)
  --> x : Space  ⊢ ‖f x‖ ≤ C * (1 + ‖x‖) ^ (-4)
  rw [Real.rpow_neg (by positivity), ← div_eq_mul_inv, le_div_iff₀ (by positivity)]
  --> ⊢ ‖f x‖ * (1 + ‖x‖) ^ 4 ≤ C
  simpa using k x
lemma int_D (i : Fin 3) (d : Differentiable ℝ f) (h : Integrable f) (k : Integrable (D i f)) : ∫ x, D i f x = 0 := by
  have := integral_mul_fderiv_eq_neg_fderiv_mul_of_integrable (μ := volume) (f := fun _ : Space => (1 : ℝ)) (g := f)
    (v := EuclideanSpace.single i 1) (by simp) (by simp only [one_mul]; exact k) (by simpa using h) (by intros; fun_prop) (by intros; fun_prop)
  simpa [D] using this
lemma LI_D (i : Fin 3) (h : Sm f) : LI (D i f) = 0 := by
  rw [LI_eq (h.d i).int]; /-> ⊢ ∫ (x : Space), D i f x = 0 -/ exact int_D i h.mu.diff h.int (h.d i).int
end

def ip : Fn →ₗ[ℝ] Fn →ₗ[ℝ] ℝ := LinearMap.mk₂ ℝ (fun f g => LI fun x => f x * g x)
  (by intros; simp [add_mul, LI_add]) (by intros; /-> c✝ : ℝ;  m✝ n✝ : Space → ℝ  ⊢ (LI fun x => (c✝ • m✝) x * n✝ x) = c✝ • LI fun x => m✝ x * n✝ x -/ simp [mul_assoc, LI_mul])
  (by intros; simp [mul_add, LI_add]) (by intro c f g; /-> c : ℝ;  f g : Space → ℝ  ⊢ (LI fun x => f x * (c • g) x) = c • LI fun x => f x * g x -/ simp [mul_left_comm _ c, LI_mul])
lemma ip_def (f g : Fn) : ip f g = LI fun x => f x * g x := rfl
lemma ip_comm (f g : Fn) : ip f g = ip g f := by simp only [ip_def, mul_comm]
lemma ip_nonneg {f : Fn} (h : Sm f) : 0 ≤ ip f f := LI_nonneg (h.mulr h.mu).int fun _ => mul_self_nonneg _
def Lap (f : Fn) (x : Space) : ℝ := ∑ i, D i (D i f) x
def Kin (f g : Fn) : ℝ := ∑ i, ip (D i f) (D i g)
@[fun_prop] lemma Sm.lapl {f : Space → ℝ} (h : Sm f) : Sm fun x => Lap f x := Sm.sum _ fun i => (h.d i).d i
lemma Kin_comm (f g : Fn) : Kin f g = Kin g f := sum_congr rfl fun _ _ => ip_comm _ _
lemma Kin_nonneg {f : Fn} (h : Sm f) : 0 ≤ Kin f f := sum_nonneg fun i _ => ip_nonneg (h.d i)
lemma Kin_eq {f g : Fn} (h : Sm f) (k : Sm g) : Kin f g = -ip f (Lap g) := by
  simp only [Kin, ip_def, Lap, mul_sum, LI_sum, ← sum_neg_distrib]
  --> ⊢ (∑ i, LI fun x => D i f x * D i g x) = ∑ x, -LI fun x_1 => f x_1 * D x (D x g) x_1
  refine sum_congr rfl fun i _ => ?_
  --> i : Fin 3;  x✝ : i ∈ univ  ⊢ (LI fun x => D i f x * D i g x) = -LI fun x => f x * D i (D i g) x
  have := LI_D i (h.mulr (k.d i).mu)
  --> this : LI (D i fun x => f x * D i g x) = 0
  rw [D_mul i h.mu (k.d i).mu, LI_add] at this; /-> this : ((LI fun x => D i f x * D i g x) + LI fun x => f x * D i (fun x => D i g x) x) = 0 -/ linarith
lemma int3 (f g h : ℝ → ℝ) : ∫ x : Space, f (x 0) * g (x 1) * h (x 2) = (∫ x, f x) * (∫ x, g x) * ∫ x, h x := by
  have := integral_fintype_prod_volume_eq_prod (𝕜 := ℝ) ![f, g, h]
  simp only [Fin.prod_univ_three] at this
  refine Eq.trans ?_ this
  exact ((PiLp.volume_preserving_toLp (Fin 3)).integral_comp (MeasurableEquiv.toLp 2 _).measurableEmbedding _).symm
macro "sm" : tactic => `(tactic| fun_prop (disch := first | assumption | positivity))
example (f : Fn) (h : Sm f) (a : ℝ) (k : 0 < a) (c : ℕ → ℝ) : Sm fun x => ∑ i ∈ range 3, c i * (x 2 - a) ^ i * G (a + a) 1 x * r2 a x + D 1 f x * f x := by sm
end

end

-- MODULE Hardy
section
noncomputable section
open MeasureTheory Finset
section
variable {E : Type*} [NormedAddCommGroup E] [NormedSpace ℝ E] [MeasureSpace E] [BorelSpace E] [FiniteDimensional ℝ E] [(volume : Measure E).IsAddHaarMeasure]
lemma ae_lin (l : E →L[ℝ] ℝ) (v : E) (h : l v = 1) : ∀ᵐ x, l x ≠ 0 := by
  have : LinearMap.ker (l : E →ₗ[ℝ] ℝ) ≠ ⊤ := fun e => by
    --> e : (↑l).ker = ⊤  ⊢ False
    have : v ∈ LinearMap.ker (l : E →ₗ[ℝ] ℝ) := e ▸ trivial
    simp [h] at this
  exact measure_eq_zero_iff_ae_notMem.1 (Measure.addHaar_submodule volume _ this)
lemma int_bd {f g : E → ℝ} (h : Integrable f) (k : Continuous g) (C : ℝ) (b : ∀ x, |g x| ≤ C) : Integrable fun x => g x * f x :=
  h.bdd_mul k.aestronglyMeasurable (ae_of_all _ b)
lemma hardy_d (l : Fin 3 → E →L[ℝ] ℝ) (c : Fin 3 → ℝ) (v : Fin 3 → E) (hl : ∀ i j, l i (v j) = if i = j then 1 else 0)
    {f : E → ℝ} (hf : Differentiable ℝ f) (h0 : MemLp f 2) (h1 : ∀ k, MemLp (fun x => fderiv ℝ f x (v k)) 2) {d : ℝ} (hd : 0 < d)
    (r : E → ℝ) (hr : r = fun x => ∑ k, (l k x - c k) ^ 2) :
    Integrable (fun x => r x / (r x + d) ^ 2 * f x ^ 2) ∧ ∫ x, r x / (r x + d) ^ 2 * f x ^ 2 ≤ 4 * ∑ k, ∫ x, fderiv ℝ f x (v k) ^ 2 := by
  have rk : ∀ k x, (l k x - c k) ^ 2 ≤ r x := fun k x => by
    --> k : Fin 3;  x : E  ⊢ ((l k) x - c k) ^ 2 ≤ r x
    rw [hr]; /-> ⊢ ((l k) x - c k) ^ 2 ≤ (fun x => ∑ k, ((l k) x - c k) ^ 2) x -/ exact single_le_sum (f := fun k => (l k x - c k) ^ 2) (fun _ _ => sq_nonneg _) (mem_univ k)
  have r0 : ∀ x, 0 ≤ r x := fun x => (sq_nonneg _).trans (rk 0 x)
  have rp : ∀ x, 0 < r x + d := fun x => by linarith [r0 x]
  set w : E → ℝ := fun x => (r x + d)⁻¹ with hw
  have w0 : ∀ x, 0 < w x := fun x => inv_pos.2 (rp x)
  have w1 : ∀ x, w x ≤ d⁻¹ := fun x => inv_anti₀ hd (by linarith [r0 x])
  have w2 : ∀ x, r x * w x ≤ 1 := fun x => (div_le_one (rp x)).2 (by linarith)
  have wc : Continuous w := Continuous.inv₀ (by rw [hr]; fun_prop) fun x => (rp x).ne'
  set X : Fin 3 → E → ℝ := fun k x => (l k x - c k) * w x with hX
  have Xs : ∀ x, ∑ k, X k x ^ 2 = r x * w x ^ 2 := fun x => by simp only [hX, mul_pow, ← sum_mul]; /-> x : E  ⊢ (∑ i, ((l i) x - c i) ^ 2) * w x ^ 2 = r x * w x ^ 2 -/ rw [hr]
  have X2 : ∀ k x, X k x ^ 2 ≤ w x := fun k x => by
    --> k : Fin 3;  x : E  ⊢ X k x ^ 2 ≤ w x
    simp only [hX, mul_pow]; /-> ⊢ ((l k) x - c k) ^ 2 * w x ^ 2 ≤ w x -/ nlinarith [mul_le_mul_of_nonneg_right (rk k x) (sq_nonneg (w x)), mul_le_mul_of_nonneg_right (w2 x) (w0 x).le]
  have Xc : ∀ k, Continuous (X k) := fun k => ((l k).continuous.sub continuous_const).mul wc
  have Xd : ∀ k x, ∃ L : E →L[ℝ] ℝ, HasFDerivAt (fun x => X k x * f x ^ 2) L x ∧ L (v k) = (w x - 2 * X k x ^ 2) * f x ^ 2 + 2 * X k x * (f x * fderiv ℝ f x (v k)) := fun k x => by
    --> k : Fin 3;  x : E
    --> ⊢ ∃ L, HasFDerivAt (fun x => X k x * f x ^ 2) L x ∧ L (v k) = (w x - 2 * X k x ^ 2) * f x ^ 2 + 2 * X k x * (f x * (fderiv ℝ f x) (v k))
    have a := (HasFDerivAt.fun_sum (u := univ) fun k _ => (((l k).hasFDerivAt (x := x)).sub_const (c k)).pow 2)
    --> a : HasFDerivAt (fun y => ∑ i, ((l i) y - c i) ^ 2) (∑ i, (2 • ((l i) x - c i) ^ (2 - 1)) • l i) x
    rw [← hr] at a
    --> a : HasFDerivAt r (∑ i, (2 • ((l i) x - c i) ^ (2 - 1)) • l i) x
    have b := (hasDerivAt_inv (rp x).ne').comp_hasFDerivAt x (a.add_const d)
    --> b : HasFDerivAt ((fun y => y⁻¹) ∘ fun x => r x + d) (-((r x + d) ^ 2)⁻¹ • ∑ i, (2 • ((l i) x - c i) ^ (2 - 1)) • l i) x
    refine ⟨_, ((((l k).hasFDerivAt (x := x)).sub_const (c k)).mul b).mul ((hf x).hasFDerivAt.pow 2), ?_⟩
    --> ⊢ (((fun x => (l k) x - c k) * (fun y => y⁻¹) ∘ fun x => r x + d) x • (2 • f x ^ (2 - 1)) • fderiv ℝ f x + f x ^ 2 • (((l k) x - c k) • -((r x + d) ^ 2)⁻¹ • ∑ i, (2 • ((l i) x - c i) ^ (2 - 1)) • l i + ((fun y => y⁻¹) ∘ fun x => r x + d) x • l k)) (v k) = …
    simp [hl, hX, hw, ← inv_pow]; /-> ⊢ ((l k) x - c k) * (r x + d)⁻¹ * (2 * f x * (fderiv ℝ f x) (v k)) + (-(f x ^ 2 * (((l k) x - c k) * ((r x + d)⁻¹ ^ 2 * (2 * ((l k) x - c k))))) + f x ^ 2 * (r x + d)⁻¹) = ((r x + d)⁻¹ - 2 * (((l k) x - c k) * (r x + d)⁻¹) ^ 2) * f x ^ 2 + 2 * (((l k) x - c k) * (r x + d)⁻¹) * (f x * (fderiv ℝ f x) (v k)) -/ ring
  set T : Fin 3 → E → ℝ := fun k x => (w x - 2 * X k x ^ 2) * f x ^ 2 + 2 * X k x * (f x * fderiv ℝ f x (v k)) with hT
  have Xb : ∀ k x, |X k x| ≤ 1 + d⁻¹ := fun k x => abs_le.2 ⟨by nlinarith [X2 k x, w1 x, sq_nonneg (X k x + 1)], by nlinarith [X2 k x, w1 x, sq_nonneg (X k x - 1)]⟩
  have Ti : ∀ k, Integrable (T k) := fun k =>
    (int_bd h0.integrable_sq (g := fun x => w x - 2 * X k x ^ 2) (by have := Xc k; fun_prop) d⁻¹ fun x => abs_le.2 ⟨by linarith [X2 k x, w1 x], by linarith [sq_nonneg (X k x), w1 x]⟩).add
      (int_bd (h0.integrable_mul (h1 k)) (g := fun x => 2 * X k x) (by have := Xc k; fun_prop) (2 * (1 + d⁻¹)) fun x => by rw [abs_mul, abs_two]; /-> k : Fin 3;  x : E  ⊢ 2 * |X k x| ≤ 2 * (1 + d⁻¹) -/ linarith [Xb k x])
  have T0 : ∀ k, ∫ x, T k x = 0 := fun k => by
    --> k : Fin 3  ⊢ ∫ (x : E), T k x = 0
    choose L hL eL using Xd k
    --> L : E → E →L[ℝ] ℝ;  hL : ∀ (x : E), HasFDerivAt (fun x => X k x * f x ^ 2) (L x) x
    --> eL : ∀ (x : E), (L x) (v k) = (w x - 2 * X k x ^ 2) * f x ^ 2 + 2 * X k x * (f x * (fderiv ℝ f x) (v k))
    have e : ∀ x, fderiv ℝ (fun x => X k x * f x ^ 2) x (v k) = T k x := fun x => by rw [(hL x).fderiv, eL]
    have := integral_mul_fderiv_eq_neg_fderiv_mul_of_integrable (μ := volume) (f := fun _ : E => (1 : ℝ)) (g := fun x => X k x * f x ^ 2) (v := v k)
      (by simp) (by simpa only [e, one_mul] using Ti k) (by simpa only [one_mul] using int_bd h0.integrable_sq (Xc k) _ (Xb k))
      (by intros; fun_prop) (by intro x; intros; /-> x : E;  a✝ : x ∈ tsupport fun x => 1  ⊢ DifferentiableAt ℝ (fun x => X k x * f x ^ 2) x -/ exact (hL x).differentiableAt)
    --> this : ∫ (x : E), 1 * (fderiv ℝ (fun x => X k x * f x ^ 2) x) (v k) = -∫ (x : E), (fderiv ℝ (fun x => 1) x) (v k) * (X k x * f x ^ 2)
    simp only [e] at this; /-> this : ∫ (x : E), 1 * T k x = -∫ (x : E), (fderiv ℝ (fun x => 1) x) (v k) * (X k x * f x ^ 2) -/ simpa using this
  have ee : ∀ x, r x / (r x + d) ^ 2 = r x * w x ^ 2 := fun x => by simp [hw, div_eq_mul_inv]
  have w3 : ∀ x, r x * w x ^ 2 ≤ w x := fun x => by nlinarith [w2 x, w0 x]
  simp only [ee]
  --> ⊢ Integrable (fun x => r x * w x ^ 2 * f x ^ 2) volume ∧ ∫ (x : E), r x * w x ^ 2 * f x ^ 2 ≤ …
  have I : Integrable fun x => r x * w x ^ 2 * f x ^ 2 := int_bd h0.integrable_sq (g := fun x => r x * w x ^ 2) (by rw [hr]; fun_prop) d⁻¹ fun x => by
    --> x : E  ⊢ |r x * w x ^ 2| ≤ d⁻¹
    rw [abs_of_nonneg (mul_nonneg (r0 x) (sq_nonneg _))]; /-> ⊢ r x * w x ^ 2 ≤ d⁻¹ -/ exact (w3 x).trans (w1 x)
  have J : ∀ k, Integrable fun x => 4 * fderiv ℝ f x (v k) ^ 2 + 2 * T k x := fun k => ((h1 k).integrable_sq.const_mul 4).add ((Ti k).const_mul 2)
  refine ⟨I, (integral_mono I (integrable_finset_sum univ fun k _ => J k) fun x => ?_).trans (le_of_eq ?_)⟩
  --> x : E  ⊢ r x * w x ^ 2 * f x ^ 2 ≤ ∑ i, (4 * (fderiv ℝ f x) (v i) ^ 2 + 2 * T i x)
  · have a := mul_le_mul_of_nonneg_right (w3 x) (sq_nonneg (f x))
    --> a : r x * w x ^ 2 * f x ^ 2 ≤ w x * f x ^ 2
    simp only [← Xs, hT, Fin.sum_univ_three] at a ⊢
    --> a : (X 0 x ^ 2 + X 1 x ^ 2 + X 2 x ^ 2) * f x ^ 2 ≤ w x * f x ^ 2
    --> ⊢ (X 0 x ^ 2 + X 1 x ^ 2 + X 2 x ^ 2) * f x ^ 2 ≤ 4 * (fderiv ℝ f x) (v 0) ^ 2 + 2 * ((w x - 2 * X 0 x ^ 2) * f x ^ 2 + 2 * X 0 x * (f x * (fderiv ℝ f x) (v 0))) + (4 * (fderiv ℝ f x) (v 1) ^ 2 + 2 * ((w x - 2 * X 1 x ^ 2) * f x ^ 2 + 2 * X 1 x * (f x * (fderiv ℝ f x) (v 1)))) + (4 * (fderiv ℝ f x) (v 2) ^ 2 + 2 * ((w x - 2 * X 2 x ^ 2) * f x ^ 2 + 2 * X 2 x * (f x * (fderiv ℝ f x) (v 2))))
    nlinarith [sq_nonneg (2 * fderiv ℝ f x (v 0) + X 0 x * f x), sq_nonneg (2 * fderiv ℝ f x (v 1) + X 1 x * f x), sq_nonneg (2 * fderiv ℝ f x (v 2) + X 2 x * f x)]
  --> ⊢ ∫ (x : E), ∑ i, (4 * (fderiv ℝ f x) (v i) ^ 2 + 2 * T i x) = 4 * ∑ k, ∫ (x : E), (fderiv ℝ f x) (v k) ^ 2
  · rw [integral_finset_sum _ fun k _ => J k, mul_sum]
    --> ⊢ ∑ i, ∫ (a : E), 4 * (fderiv ℝ f a) (v i) ^ 2 + 2 * T i a = ∑ i, 4 * ∫ (x : E), (fderiv ℝ f x) (v i) ^ 2
    refine sum_congr rfl fun k _ => ?_
    --> k : Fin 3;  x✝ : k ∈ univ
    --> ⊢ ∫ (a : E), 4 * (fderiv ℝ f a) (v k) ^ 2 + 2 * T k a = 4 * ∫ (x : E), (fderiv ℝ f x) (v k) ^ 2
    rw [integral_add ((h1 k).integrable_sq.const_mul 4) ((Ti k).const_mul 2), integral_const_mul, integral_const_mul, T0]; /-> ⊢ (4 * ∫ (a : E), (fderiv ℝ f a) (v k) ^ 2) + 2 * 0 = 4 * ∫ (x : E), (fderiv ℝ f x) (v k) ^ 2 -/ ring
lemma hardy_g (l : Fin 3 → E →L[ℝ] ℝ) (c : Fin 3 → ℝ) (v : Fin 3 → E) (hl : ∀ i j, l i (v j) = if i = j then 1 else 0)
    {f : E → ℝ} (hf : Differentiable ℝ f) (h0 : MemLp f 2) (h1 : ∀ k, MemLp (fun x => fderiv ℝ f x (v k)) 2)
    (r : E → ℝ) (hr : r = fun x => ∑ k, (l k x - c k) ^ 2) :
    Integrable (fun x => 1 / r x * f x ^ 2) ∧ ∫ x, 1 / r x * f x ^ 2 ≤ 4 * ∑ k, ∫ x, fderiv ℝ f x (v k) ^ 2 := by
  have H := fun n : ℕ => hardy_d l c v hl hf h0 h1 (d := 1 / (n + 1)) (by positivity) r hr
  --> H : ∀ (n : ℕ), Integrable (fun x => r x / (r x + 1 / (↑n + 1)) ^ 2 * f x ^ 2) volume ∧ ∫ (x : E), r x / (r x + 1 / (↑n + 1)) ^ 2 * f x ^ 2 ≤ 4 * ∑ k, ∫ (x : E), (fderiv ℝ f x) (v k) ^ 2
  have r0 : ∀ x, 0 ≤ r x := fun x => by rw [hr]; /-> x : E  ⊢ 0 ≤ (fun x => ∑ k, ((l k) x - c k) ^ 2) x -/ positivity
  have rc : Continuous r := by rw [hr]; /-> ⊢ Continuous fun x => ∑ k, ((l k) x - c k) ^ 2 -/ fun_prop
  have fc := hf.continuous
  --> fc : Continuous f
  have C0 : 0 ≤ 4 * ∑ k, ∫ x, fderiv ℝ f x (v k) ^ 2 := by positivity
  generalize 4 * ∑ k, ∫ x, fderiv ℝ f x (v k) ^ 2 = C at *
  --> C : ℝ;  H : ∀ (n : ℕ), … ∧ … ≤ C;  C0 : 0 ≤ C
  --> ⊢ Integrable (fun x => 1 / r x * f x ^ 2) volume ∧ ∫ (x : E), 1 / r x * f x ^ 2 ≤ C
  have p : ∀ᵐ x, 0 ≤ 1 / r x * f x ^ 2 := ae_of_all _ fun x => by have := r0 x; /-> x : E;  this : 0 ≤ r x  ⊢ 0 ≤ 1 / r x * f x ^ 2 -/ positivity
  have m : AEStronglyMeasurable (fun x => 1 / r x * f x ^ 2) := Measurable.aestronglyMeasurable (by fun_prop)
  have t : ∀ x, Filter.Tendsto (fun n : ℕ => r x / (r x + 1 / (n + 1)) ^ 2 * f x ^ 2) .atTop (nhds (1 / r x * f x ^ 2)) := fun x => by
    --> x : E
    --> ⊢ Filter.Tendsto (fun n => r x / (r x + 1 / (↑n + 1)) ^ 2 * f x ^ 2) Filter.atTop (nhds (1 / r x * f x ^ 2))
    by_cases h : r x = 0
    --> h : r x = 0
    · simp [h]
    --> h : ¬r x = 0
    have := ((tendsto_const_nhds (x := r x)).div (((tendsto_one_div_add_atTop_nhds_zero_nat (𝕜 := ℝ)).const_add (r x)).pow 2) (by simpa using h)).mul_const (f x ^ 2)
    --> this : Filter.Tendsto (fun x_1 => ((fun x_2 => r x) / fun x_2 => (r x + 1 / (↑x_2 + 1)) ^ 2) x_1 * f x ^ 2) Filter.atTop (nhds (r x / (r x + 0) ^ 2 * f x ^ 2))
    rwa [show r x / (r x + 0) ^ 2 = 1 / r x by rw [add_zero]; field_simp] at this
  have k : ∫⁻ x, ENNReal.ofReal (1 / r x * f x ^ 2) ≤ ENNReal.ofReal C := by
    rw [← lintegral_congr fun x => (ENNReal.tendsto_ofReal (t x)).liminf_eq]
    --> ⊢ ∫⁻ (a : E), Filter.liminf (fun a_1 => ENNReal.ofReal (r a / (r a + 1 / (↑a_1 + 1)) ^ 2 * f a ^ 2)) Filter.atTop ≤ ENNReal.ofReal C
    refine (lintegral_liminf_le fun n => by fun_prop).trans (Filter.liminf_le_of_frequently_le' (.of_forall fun n => ?_))
    --> n : ℕ  ⊢ ∫⁻ (a : E), ENNReal.ofReal (r a / (r a + 1 / (↑n + 1)) ^ 2 * f a ^ 2) ≤ ENNReal.ofReal C
    rw [← ofReal_integral_eq_lintegral_ofReal (H n).1 (ae_of_all _ fun x => by have := r0 x; /-> x : E;  this : 0 ≤ r x  ⊢ 0 x ≤ (fun x => r x / (r x + 1 / (↑n + 1)) ^ 2 * f x ^ 2) x -/ positivity)]
    --> ⊢ ENNReal.ofReal (∫ (x : E), r x / (r x + 1 / (↑n + 1)) ^ 2 * f x ^ 2) ≤ ENNReal.ofReal C
    exact ENNReal.ofReal_le_ofReal (H n).2
  refine ⟨⟨m, (hasFiniteIntegral_iff_ofReal p).2 (k.trans_lt ENNReal.ofReal_lt_top)⟩, ?_⟩
  --> ⊢ ∫ (x : E), 1 / r x * f x ^ 2 ≤ C
  rw [integral_eq_lintegral_of_nonneg_ae p m]; /-> ⊢ (∫⁻ (a : E), ENNReal.ofReal (1 / r a * f a ^ 2)).toReal ≤ C -/ exact ENNReal.toReal_le_of_le_ofReal C0 k
end
lemma Sm.l2 {f : Fn} (h : Sm f) : MemLp f 2 :=
  (memLp_two_iff_integrable_sq h.mu.cont.aestronglyMeasurable).2 (by simpa only [sq] using (h.mulr h.mu).int)
lemma ip_int {f : Fn} (h : Sm f) : ip f f = ∫ x, f x ^ 2 := by rw [ip_def, LI_eq (h.mulr h.mu).int]; /-> ⊢ ∫ (x : Space), f x * f x = ∫ (x : Space), f x ^ 2 -/ simp only [sq]
lemma hardy {f : Fn} (h : Sm f) (c : ℝ) : Integrable (fun x => 1 / r2 c x * f x ^ 2) ∧ LI (fun x => 1 / r2 c x * f x ^ 2) ≤ 4 * Kin f f := by
  obtain ⟨a, b⟩ := hardy_g (fun k => EuclideanSpace.proj k) ![0, 0, c] (fun k => EuclideanSpace.single k 1) (by simp) h.mu.diff h.l2 (fun k => (h.d k).l2) (r2 c)
    (by ext x; /-> x : Space  ⊢ r2 c x = ∑ k, ((EuclideanSpace.proj k) x - ![0, 0, c] k) ^ 2 -/ simp [r2, Fin.sum_univ_three])
  --> a : Integrable (fun x => 1 / r2 c x * f x ^ 2) volume
  --> b : ∫ (x : EuclideanSpace ℝ (Fin 3)), 1 / r2 c x * f x ^ 2 ≤ 4 * ∑ k, ∫ (x : EuclideanSpace ℝ (Fin 3)), (fderiv ℝ f x) (EuclideanSpace.single k 1) ^ 2
  refine ⟨a, ?_⟩
  --> ⊢ (LI fun x => 1 / r2 c x * f x ^ 2) ≤ 4 * Kin f f
  rw [LI_eq a, Kin, sum_congr rfl fun k _ => ip_int (f := D k f) (h.d k)]; /-> ⊢ ∫ (x : EuclideanSpace ℝ (Fin 3)), 1 / r2 c x * f x ^ 2 ≤ 4 * ∑ k, ∫ (x : Space), D k f x ^ 2 -/ exact b
lemma ae_r2 : ∀ᵐ x : Space, ∀ c, 0 < r2 c x := by
  filter_upwards [ae_lin (EuclideanSpace.proj (0 : Fin 3)) (EuclideanSpace.single 0 1) (by simp)] with x (h : x 0 ≠ 0) c
  --> x : Space;  h : x.ofLp 0 ≠ 0;  c : ℝ
  unfold r2; /-> ⊢ 0 < x.ofLp 0 ^ 2 + x.ofLp 1 ^ 2 + (x.ofLp 2 - c) ^ 2 -/ positivity
end

end

-- MODULE Fock
section
noncomputable section
open MeasureTheory Finset

instance spinMS : MeasureSpace (Fin 2) := ⟨Measure.count⟩
instance spinFin : IsFiniteMeasure (volume : Measure (Fin 2)) := inferInstanceAs (IsFiniteMeasure Measure.count)
notation "Yy" => (Space × Fin 2)
notation "FV" => (List Yy → ℝ)
instance yySF : SigmaFinite (volume : Measure Yy) := inferInstanceAs (SigmaFinite (Measure.prod _ _))

lemma intY {g : Yy → ℝ} (h : Integrable g) : ∫ y, g y = ∑ σ, ∫ x, g (x, σ) := by
  rw [Measure.volume_eq_prod, integral_prod_symm g h]
  --> ⊢ ∫ (y : Fin 2) (x : Space), g (x, y) = ∑ σ, ∫ (x : Space), g (x, σ)
  exact integral_count _

def wt (x : Space) : ℝ := ((1 + ‖x‖) ^ 4)⁻¹
lemma wt_pos (x) : 0 < wt x := by unfold wt; positivity
lemma wt_le (x) : wt x ≤ 1 := inv_le_one_of_one_le₀ (one_le_pow₀ (by simp))
lemma wt_int : Integrable wt := …  -- left out, as it's much like another proof
lemma wtY_int : Integrable fun y : Yy => wt y.1 := wt_int.comp_fst _
lemma Sm.wtb {f : Fn} (h : Sm f) : ∃ C, ∀ x, |f x| ≤ C * wt x := by
  obtain ⟨C, k⟩ := h.dec 4
  --> C : ℝ;  k : ∀ (x : Space), |f x| * (1 + ‖x‖) ^ 4 ≤ C
  exact ⟨C, fun x => by rw [wt, ← div_eq_mul_inv, le_div_iff₀ (by positivity)]; /-> x : Space  ⊢ |f x| * (1 + ‖x‖) ^ 4 ≤ C -/ exact k x⟩

def Bd (F : FV) : Prop := ∀ n, Measurable (fun z : Fin n → Yy => F (List.ofFn z)) ∧ ∃ C, ∀ z : Fin n → Yy, |F (List.ofFn z)| ≤ C
def Dom (F : FV) : Prop := ∀ n, Measurable (fun z : Fin n → Yy => F (List.ofFn z)) ∧ ∃ C, ∀ z : Fin n → Yy, |F (List.ofFn z)| ≤ C * ∏ i, wt (z i).1
def Ig (n : ℕ) (F : FV) : Prop := Integrable fun z : Fin n → Yy => F (List.ofFn z)
def In (n : ℕ) (F : FV) : ℝ := LI (fun z : Fin n → Yy => F (List.ofFn z)) / n.factorial

variable {F H : FV} {f g : Fn} {n : ℕ}
lemma In_add (F H : FV) : In n (fun l => F l + H l) = In n F + In n H := by simp only [In, LI_add, add_div]
lemma In_sub (F H : FV) : In n (fun l => F l - H l) = In n F - In n H := by simp only [In, LI_sub, sub_div]
lemma In_neg (F : FV) : In n (fun l => -F l) = -In n F := by simp only [In, LI_neg, neg_div]
lemma In_mul (c : ℝ) (F : FV) : In n (fun l => c * F l) = c * In n F := by simp only [In, LI_mul, mul_div_assoc]
lemma In_sum {ι : Type*} (s : Finset ι) (F : ι → FV) : In n (fun l => ∑ i ∈ s, F i l) = ∑ i ∈ s, In n (F i) := by simp only [In, LI_sum, sum_div]
lemma In_congr (h : ∀ l, F l = H l) : In n F = In n H := by rw [funext h]
lemma In_mono (a : Ig n F) (b : Ig n H) (h : ∀ l, l.length = n → F l ≤ H l) : In n F ≤ In n H :=
  div_le_div_of_nonneg_right (LI_mono a b fun _ => h _ (by simp)) (by positivity)
lemma In_nonneg (a : Ig n F) (h : ∀ l, 0 ≤ F l) : 0 ≤ In n F := div_nonneg (LI_nonneg a fun _ => h _) (by positivity)

lemma pwt_pos (z : Fin n → Yy) : 0 < ∏ i, wt (z i).1 := prod_pos fun _ _ => wt_pos _
lemma Dom.ig (h : Dom F) : Ig n F := by
  obtain ⟨m, C, k⟩ := h n
  --> m : Measurable fun z => F (List.ofFn z);  C : ℝ
  --> k : ∀ (z : Fin n → Space × Fin 2), |F (List.ofFn z)| ≤ C * ∏ i, wt (z i).1
  exact ((Integrable.fintype_prod (f := fun _ (y : Yy) => wt y.1) fun _ => wtY_int).const_mul C).mono' m.aestronglyMeasurable (ae_of_all _ k)
lemma Dom.bd (h : Dom F) : Bd F := fun n => by
  --> ⊢ (Measurable fun z => F (List.ofFn z)) ∧ ∃ C, ∀ (z : Fin n → Space × Fin 2), |F (List.ofFn z)| ≤ C
  obtain ⟨m, C, k⟩ := h n
  --> m : Measurable fun z => F (List.ofFn z);  C : ℝ
  --> k : ∀ (z : Fin n → Space × Fin 2), |F (List.ofFn z)| ≤ C * ∏ i, wt (z i).1
  refine ⟨m, |C| * 1, fun z => (k z).trans (mul_le_mul (le_abs_self _) (prod_le_one (fun _ _ => (wt_pos _).le) fun _ _ => wt_le _) (pwt_pos z).le (abs_nonneg _))⟩
lemma Bd.dom (h : Bd F) (k : Dom H) : Dom fun l => F l * H l := fun n => by
  --> ⊢ (Measurable fun z => (fun l => F l * H l) (List.ofFn z)) ∧ ∃ C, ∀ (z : Fin n → Space × Fin 2), |(fun l => F l * H l) (List.ofFn z)| ≤ C * ∏ i, wt (z i).1
  obtain ⟨m, C, a⟩ := h n; obtain ⟨m', C', b⟩ := k n
  --> m : Measurable fun z => F (List.ofFn z);  C : ℝ
  --> a : ∀ (z : Fin n → Space × Fin 2), |F (List.ofFn z)| ≤ C;  m' : Measurable fun z => H (List.ofFn z)
  --> C' : ℝ;  b : ∀ (z : Fin n → Space × Fin 2), |H (List.ofFn z)| ≤ C' * ∏ i, wt (z i).1
  refine ⟨m.mul m', C * C', fun z => ?_⟩
  --> z : Fin n → Space × Fin 2  ⊢ |(fun l => F l * H l) (List.ofFn z)| ≤ C * C' * ∏ i, wt (z i).1
  rw [abs_mul, mul_assoc]; /-> ⊢ |F (List.ofFn z)| * |H (List.ofFn z)| ≤ C * (C' * ∏ i, wt (z i).1) -/ exact mul_le_mul (a z) (b z) (abs_nonneg _) ((abs_nonneg _).trans (a z))
lemma Dom.mul (h : Dom F) (k : Dom H) : Dom fun l => F l * H l := h.bd.dom k
lemma Bd.const (c : ℝ) : Bd fun _ => c := fun _ => ⟨measurable_const, |c|, fun _ => le_rfl⟩
lemma Dom.cmul (h : Dom F) (c : ℝ) : Dom fun l => c * F l := (Bd.const c).dom h
lemma Dom.add (h : Dom F) (k : Dom H) : Dom fun l => F l + H l := fun n => by
  --> ⊢ (Measurable fun z => (fun l => F l + H l) (List.ofFn z)) ∧ ∃ C, ∀ (z : Fin n → Space × Fin 2), |(fun l => F l + H l) (List.ofFn z)| ≤ C * ∏ i, wt (z i).1
  obtain ⟨m, C, a⟩ := h n; obtain ⟨m', C', b⟩ := k n
  --> m : Measurable fun z => F (List.ofFn z);  C : ℝ
  --> a : ∀ (z : Fin n → Space × Fin 2), |F (List.ofFn z)| ≤ C * ∏ i, wt (z i).1
  --> m' : Measurable fun z => H (List.ofFn z);  C' : ℝ
  --> b : ∀ (z : Fin n → Space × Fin 2), |H (List.ofFn z)| ≤ C' * ∏ i, wt (z i).1
  exact ⟨m.add m', C + C', fun z => (abs_add_le _ _).trans (by linarith [a z, b z])⟩
lemma Dom.sub (h : Dom F) (k : Dom H) : Dom fun l => F l - H l := by simpa [sub_eq_add_neg] using h.add (k.cmul (-1))
lemma Dom.zero : Dom fun _ => 0 := fun _ => ⟨measurable_const, 0, by simp⟩
lemma Dom.sum {ι : Type*} {s : Finset ι} {F : ι → FV} (h : ∀ i, Dom (F i)) : Dom fun l => ∑ i ∈ s, F i l := by
  classical
  induction s using Finset.induction_on with
  --> ⊢ Dom fun l => ∑ i ∈ ∅, F i l
  | empty => simpa using Dom.zero
  --> a : ι;  ha : a ∉ s;  ih : Dom fun l => ∑ i ∈ s, F i l  ⊢ Dom fun l => ∑ i ∈ insert a s, F i l
  | insert a s ha ih => simpa [sum_insert ha] using (h a).add ih

def consE (n : ℕ) : Yy × (Fin n → Yy) ≃ᵐ (Fin (n + 1) → Yy) := (MeasurableEquiv.piFinSuccAbove (fun _ => Yy) 0).symm
lemma consE_mp (n) : MeasurePreserving (consE n) := (volume_preserving_piFinSuccAbove (fun _ => Yy) 0).symm
lemma consE_ofFn (p : Yy × (Fin n → Yy)) : List.ofFn (consE n p) = p.1 :: List.ofFn p.2 := by
  simp [consE, MeasurableEquiv.piFinSuccAbove, Fin.insertNthEquiv]
lemma Ig.cons (h : Ig (n + 1) F) : Integrable fun p : Yy × (Fin n → Yy) => F (p.1 :: List.ofFn p.2) := by
  simpa only [Function.comp_def, consE_ofFn] using (consE_mp n).integrable_comp_of_integrable h
lemma Ig.eq (h : Ig (n + 1) F) : (n + 1) * In (n + 1) F = (∫ p : Yy × (Fin n → Yy), F (p.1 :: List.ofFn p.2)) / n.factorial := by
  rw [In, LI_eq h, ← (consE_mp n).integral_comp', Nat.factorial_succ]
  --> ⊢ (↑n + 1) * ((∫ (x : …), F (List.ofFn ((consE n) x)) ∂volume) / ↑((n + 1) * n.factorial)) = (∫ (p : (Space × Fin 2) × (Fin n → Space × Fin 2)), F (p.1 :: List.ofFn p.2)) / ↑n.factorial
  simp only [consE_ofFn]; push_cast; /-> ⊢ (↑n + 1) * ((∫ (x : …), F (x.1 :: List.ofFn x.2) ∂volume) / ((↑n + 1) * ↑n.factorial)) = (∫ (x : …), F (x.1 :: List.ofFn x.2)) / ↑n.factorial -/ field_simp
lemma Ig.inn (h : Ig (n + 1) F) : Ig n fun l => ∫ y, F (y :: l) := h.cons.integral_prod_right
lemma Ig.fub (h : Ig (n + 1) F) : (n + 1) * In (n + 1) F = In n fun l => ∫ y, F (y :: l) := by
  rw [h.eq, In, LI_eq h.inn, Measure.volume_eq_prod, integral_prod_symm _ h.cons]
lemma Dom.cons (h : Dom F) (n) : Measurable (fun p : Yy × (Fin n → Yy) => F (p.1 :: List.ofFn p.2)) ∧
    ∃ C, ∀ y (z : Fin n → Yy), |F (y :: List.ofFn z)| ≤ C * wt y.1 * ∏ i, wt (z i).1 := by
  obtain ⟨m, C, k⟩ := h (n + 1)
  --> m : Measurable fun z => F (List.ofFn z);  C : ℝ
  --> k : ∀ (z : Fin (n + 1) → Space × Fin 2), |F (List.ofFn z)| ≤ C * ∏ i, wt (z i).1
  refine ⟨by simpa only [Function.comp_def, consE_ofFn] using m.comp (consE n).measurable, C, fun y z => ?_⟩
  --> y : Space × Fin 2;  z : Fin n → Space × Fin 2
  simpa [Fin.prod_univ_succ, mul_assoc] using k (Fin.cons y z)
lemma Dom.ev (h : Dom F) (y) : Dom fun l => F (y :: l) := fun n => by
  --> ⊢ (Measurable fun z => (fun l => F (y :: l)) (List.ofFn z)) ∧ ∃ C, ∀ (z : Fin n → Space × Fin 2), |(fun l => F (y :: l)) (List.ofFn z)| ≤ C * ∏ i, wt (z i).1
  obtain ⟨m, C, k⟩ := h.cons n
  --> m : Measurable fun p => F (p.1 :: List.ofFn p.2);  C : ℝ
  --> k : ∀ (y : Space × Fin 2) (z : Fin n → Space × Fin 2), |F (y :: List.ofFn z)| ≤ C * wt y.1 * ∏ i, wt (z i).1
  exact ⟨m.comp (measurable_prodMk_left (x := y)), _, k y⟩
lemma Dom.fub (h : Dom F) : (n + 1) * In (n + 1) F = ∫ y, In n fun l => F (y :: l) := by
  rw [h.ig.eq, Measure.volume_eq_prod, integral_prod _ h.ig.cons, ← integral_div]
  --> ⊢ ∫ (a : Space × Fin 2), (∫ (y : Fin n → Space × Fin 2), F ((a, y).1 :: List.ofFn (a, y).2)) / ↑n.factorial = …
  congr 1; ext y; /-> y : Space × Fin 2  ⊢ (∫ (y_1 : Fin n → Space × Fin 2), F ((y, y_1).1 :: List.ofFn (y, y_1).2)) / ↑n.factorial = In n fun l => F (y :: l) -/ rw [In, LI_eq (h.ev y).ig]
lemma Dom.intY (h : Dom F) (l) : Integrable fun y => F (y :: l) := by
  obtain ⟨m, C, k⟩ := h.cons l.length
  --> m : Measurable fun p => F (p.1 :: List.ofFn p.2);  C : ℝ
  --> k : ∀ (y : Space × Fin 2) (z : Fin l.length → Space × Fin 2), |F (y :: List.ofFn z)| ≤ C * wt y.1 * ∏ i, wt (z i).1
  have := ((wtY_int.const_mul C).mul_const _).mono' (m.comp (measurable_prodMk_right (y := l.get))).aestronglyMeasurable (ae_of_all _ fun y => k y l.get)
  --> this : Integrable ((fun p => F (p.1 :: List.ofFn p.2)) ∘ fun x => (x, l.get)) volume
  simpa only [Function.comp_def, List.ofFn_get] using this
lemma Dom.intX (h : Dom F) (σ l) : Integrable fun x => F ((x, σ) :: l) :=
  Measure.ae_count_iff.1 (h.intY l).prod_left_ae σ
lemma Dom.sumX (h : Dom F) (l) : ∫ y, F (y :: l) = ∑ σ, LI fun x => F ((x, σ) :: l) := by
  rw [_root_.intY (h.intY l)]; /-> ⊢ ∑ σ, ∫ (x : Space), F ((x, σ) :: l) = ∑ σ, LI fun x => F ((x, σ) :: l) -/ exact sum_congr rfl fun σ _ => (LI_eq (h.intX σ l)).symm
lemma Dom.fubX (h : Dom F) : (n + 1) * In (n + 1) F = In n fun l => ∑ σ, LI fun x => F ((x, σ) :: l) := by
  rw [h.ig.fub]; /-> ⊢ (In n fun l => ∫ (y : Space × Fin 2), F (y :: l)) = In n fun l => ∑ σ, LI fun x => F ((x, σ) :: l) -/ exact In_congr h.sumX
lemma Dom.li (h : Dom F) (σ) : Dom fun l => LI fun x => F ((x, σ) :: l) := fun n => by
  --> ⊢ (Measurable fun z => (fun l => LI fun x => F ((x, σ) :: l)) (List.ofFn z)) ∧ ∃ C, ∀ (z : Fin n → Space × Fin 2), |(fun l => LI fun x => F ((x, σ) :: l)) (List.ofFn z)| ≤ C * ∏ i, wt (z i).1
  obtain ⟨m, C, k⟩ := h.cons n
  --> m : Measurable fun p => F (p.1 :: List.ofFn p.2);  C : ℝ
  --> k : ∀ (y : Space × Fin 2) (z : Fin n → Space × Fin 2), |F (y :: List.ofFn z)| ≤ C * wt y.1 * ∏ i, wt (z i).1
  simp only [LI_eq (h.intX σ _)]
  --> ⊢ (Measurable fun z => ∫ (x : Space), F ((x, σ) :: List.ofFn z)) ∧ ∃ C, ∀ (z : Fin n → Space × Fin 2), |∫ (x : Space), F ((x, σ) :: List.ofFn z)| ≤ C * ∏ i, wt (z i).1
  constructor
  --> ⊢ Measurable fun z => ∫ (x : Space), F ((x, σ) :: List.ofFn z)
  · have : Measurable fun p : Space × (Fin n → Yy) => F ((p.1, σ) :: List.ofFn p.2) := m.comp (f := fun p : Space × (Fin n → Yy) => ((p.1, σ), p.2)) (by fun_prop)
    exact (this.stronglyMeasurable.integral_prod_left' (μ := volume)).measurable
  --> ⊢ ∃ C, ∀ (z : Fin n → Space × Fin 2), |∫ (x : Space), F ((x, σ) :: List.ofFn z)| ≤ C * ∏ i, wt (z i).1
  · refine ⟨∫ x, C * wt x, fun z => ?_⟩
    --> z : Fin n → Space × Fin 2
    --> ⊢ |∫ (x : Space), F ((x, σ) :: List.ofFn z)| ≤ (∫ (x : Space), C * wt x) * ∏ i, wt (z i).1
    rw [← integral_mul_const]
    --> ⊢ |∫ (x : Space), F ((x, σ) :: List.ofFn z)| ≤ ∫ (a : Space), C * wt a * ∏ i, wt (z i).1
    exact norm_integral_le_of_norm_le (f := fun x => F ((x, σ) :: List.ofFn z)) ((wt_int.const_mul C).mul_const _) (ae_of_all _ fun x => k (x, σ) z)
lemma Dom.int2 (h : Dom F) (σ τ l) : Integrable fun p : Space × Space => F ((p.1, σ) :: (p.2, τ) :: l) := by
  obtain ⟨m, C, k⟩ := h.cons (l.length + 1)
  --> m : Measurable fun p => F (p.1 :: List.ofFn p.2);  C : ℝ
  --> k : ∀ (y : Space × Fin 2) (z : Fin (l.length + 1) → Space × Fin 2), |F (y :: List.ofFn z)| ≤ C * wt y.1 * ∏ i, wt (z i).1
  have m' := m.comp (f := fun p : Space × Space => ((p.1, σ), consE _ ((p.2, τ), l.get))) (by fun_prop)
  --> m' : Measurable ((fun p => F (p.1 :: List.ofFn p.2)) ∘ fun p => ((p.1, σ), (consE l.length) ((p.2, τ), l.get)))
  simp only [Function.comp_def, consE_ofFn, List.ofFn_get] at m'
  --> m' : Measurable fun x => F ((x.1, σ) :: (x.2, τ) :: l)
  refine ((wt_int.const_mul C).mul_prod (wt_int.mul_const (∏ i, wt (l.get i).1))).mono' m'.aestronglyMeasurable (ae_of_all _ fun p => ?_)
  --> p : Space × Space  ⊢ ‖F ((p.1, σ) :: (p.2, τ) :: l)‖ ≤ C * wt p.1 * (wt p.2 * ∏ i, wt (l.get i).1)
  simpa only [Fin.prod_univ_succ, List.ofFn_cons, List.ofFn_get, Fin.cons_zero, Fin.cons_succ, Real.norm_eq_abs] using k (p.1, σ) (Fin.cons (p.2, τ) l.get)
lemma Dom.li2 (h : Dom F) (σ τ l) : (LI fun y => LI fun x => F ((x, σ) :: (y, τ) :: l)) = ∫ p : Space × Space, F ((p.1, σ) :: (p.2, τ) :: l) := by
  rw [LI_eq ((h.li σ).intX τ l), Measure.volume_eq_prod, integral_prod_symm _ (h.int2 σ τ l)]
  --> ⊢ (∫ (x : Space), LI fun x_1 => F ((x_1, σ) :: (x, τ) :: l)) = ∫ (y : Space) (x : Space), F (((x, y).1, σ) :: ((x, y).2, τ) :: l)
  simp only [LI_eq (h.intX σ _)]

def BM {α : Type*} [MeasurableSpace α] (f : α → ℝ) : Prop := Measurable f ∧ ∃ C, ∀ x, |f x| ≤ C
lemma BM.comp {α β : Type*} [MeasurableSpace α] [MeasurableSpace β] {f : α → ℝ} (h : BM f) {g : β → α} (k : Measurable g) : BM fun x => f (g x) :=
  ⟨h.1.comp k, h.2.imp fun _ c _ => c _⟩
lemma Sm.bm (h : Sm f) : BM f := ⟨h.mu.cont.measurable, h.bdd⟩
lemma ms_getD (k n : ℕ) : Measurable fun z : Fin n → Yy => (List.ofFn z).getD k 0 := by
  by_cases h : k < n
  --> h : k < n
  · have : (fun z : Fin n → Yy => (List.ofFn z).getD k 0) = fun z => z ⟨k, h⟩ := by funext z; /-> z : Fin n → Space × Fin 2  ⊢ (List.ofFn z).getD k 0 = z ⟨k, h⟩ -/ simp [h]
    rw [this]; /-> ⊢ Measurable fun z => z ⟨k, h⟩ -/ exact measurable_pi_apply (X := fun _ : Fin n => Yy) ⟨k, h⟩
  --> h : ¬k < n
  · have : (fun z : Fin n → Yy => (List.ofFn z).getD k 0) = fun z => 0 := by funext z; /-> z : Fin n → Space × Fin 2  ⊢ (List.ofFn z).getD k 0 = 0 -/ simp [h]
    rw [this]; /-> ⊢ Measurable fun z => 0 -/ exact measurable_const
lemma BM.hd {f : Yy → ℝ} (h : BM f) (k : ℕ) : Bd fun l => f (l.getD k 0) := fun n => h.comp (ms_getD k n)

def AS (F : FV) : Prop := ∀ k y z l, F (k ++ y :: z :: l) = -F (k ++ z :: y :: l)
lemma AS.ev (h : AS F) (y) : AS fun l => F (y :: l) := fun k => h (y :: k)
lemma AS.sw (h : AS F) (y z l) : F (y :: z :: l) = -F (z :: y :: l) := h [] y z l
def crY (f : Yy → ℝ) : FV → FV
  | _, [] => 0
  | F, y :: l => f y * F l - crY f (fun l => F (y :: l)) l
def sorb (f : Fn) (σ : Fin 2) (y : Yy) : ℝ := (if y.2 = σ then 1 else 0) * f y.1
def anX (f : Fn) (σ : Fin 2) (F : FV) : FV := fun l => LI fun x => f x * F ((x, σ) :: l)

lemma crY_add (f) (F H : FV) (l) : crY f (fun l => F l + H l) l = crY f F l + crY f H l := by
  induction l generalizing F H with
  --> ⊢ crY f (fun l => F l + H l) [] = crY f F [] + crY f H []
  | nil => simp [crY]
  --> y : Space × Fin 2
  --> ih : ∀ (F H : List (Space × Fin 2) → ℝ), crY f (fun l => F l + H l) l = crY f F l + crY f H l
  --> ⊢ crY f (fun l => F l + H l) (y :: l) = crY f F (y :: l) + crY f H (y :: l)
  | cons y l ih => simp only [crY, ih]; /-> ⊢ f y * (F l + H l) - (crY f (fun l => F (y :: l)) l + crY f (fun l => H (y :: l)) l) = f y * F l - crY f (fun l => F (y :: l)) l + (f y * H l - crY f (fun l => H (y :: l)) l) -/ ring
lemma crY_mul (f) (c : ℝ) (F : FV) (l) : crY f (fun l => c * F l) l = c * crY f F l := by
  induction l generalizing F with
  --> ⊢ crY f (fun l => c * F l) [] = c * crY f F []
  | nil => simp [crY]
  --> y : Space × Fin 2;  ih : ∀ (F : List (Space × Fin 2) → ℝ), crY f (fun l => c * F l) l = c * crY f F l
  --> ⊢ crY f (fun l => c * F l) (y :: l) = c * crY f F (y :: l)
  | cons y l ih => simp only [crY, ih]; /-> ⊢ f y * (c * F l) - c * crY f (fun l => F (y :: l)) l = c * (f y * F l - crY f (fun l => F (y :: l)) l) -/ ring
lemma crY_neg (f) (F : FV) (l) : crY f (fun l => -F l) l = -crY f F l := by simpa using crY_mul f (-1) F l
lemma crY_sub (f) (F H : FV) (l) : crY f (fun l => F l - H l) l = crY f F l - crY f H l := by
  simp only [sub_eq_add_neg, crY_add, crY_neg]
lemma crY_li (f) (F : Space → FV) (l) : crY f (fun l => LI fun x => F x l) l = LI fun x => crY f (F x) l := by
  induction l generalizing F with
  --> ⊢ crY f (fun l => LI fun x => F x l) [] = LI fun x => crY f (F x) []
  | nil => simpa [crY] using (LI_mul 0 (fun _ : Space => 0)).symm
  --> y : Space × Fin 2
  --> ih : ∀ (F : Space → List (Space × Fin 2) → ℝ), crY f (fun l => LI fun x => F x l) l = LI fun x => crY f (F x) l
  --> ⊢ crY f (fun l => LI fun x => F x l) (y :: l) = LI fun x => crY f (F x) (y :: l)
  | cons y l ih => simp only [crY, ih, LI_sub, LI_mul]
lemma crY_cr (f g) (F : FV) (l) : crY f (crY g F) l = -crY g (crY f F) l := by
  induction l generalizing F with
  --> ⊢ crY f (crY g F) [] = -crY g (crY f F) []
  | nil => simp [crY]
  --> y : Space × Fin 2;  ih : ∀ (F : List (Space × Fin 2) → ℝ), crY f (crY g F) l = -crY g (crY f F) l
  --> ⊢ crY f (crY g F) (y :: l) = -crY g (crY f F) (y :: l)
  | cons y l ih => simp only [crY, crY_sub, crY_mul]; rw [ih]; /-> ⊢ f y * crY g F l - (g y * crY f F l - -crY g (crY f fun l => F (y :: l)) l) = -(g y * crY f F l - (f y * crY g F l - crY g (crY f fun l => F (y :: l)) l)) -/ ring
lemma AS.cr (h : AS F) (f) : AS (crY f F) := by
  intro k y z l
  --> k : List (Space × Fin 2);  y z : Space × Fin 2;  l : List (Space × Fin 2)
  --> ⊢ crY f F (k ++ y :: z :: l) = -crY f F (k ++ z :: y :: l)
  induction k generalizing F with
  --> ⊢ crY f F ([] ++ y :: z :: l) = -crY f F ([] ++ z :: y :: l)
  | nil => simp only [List.nil_append, crY, h.sw y z, crY_neg]; /-> ⊢ f y * F (z :: l) - (f z * F (y :: l) - -crY f (fun l => F (z :: y :: l)) l) = -(f z * F (y :: l) - (f y * F (z :: l) - crY f (fun l => F (z :: y :: l)) l)) -/ ring
  --> w : Space × Fin 2
  --> ih : ∀ {F : List (Space × Fin 2) → ℝ}, AS F → crY f F (k ++ y :: z :: l) = -crY f F (k ++ z :: y :: l)
  --> ⊢ crY f F (w :: k ++ y :: z :: l) = -crY f F (w :: k ++ z :: y :: l)
  | cons w k ih => simp only [List.cons_append, crY]; rw [ih (h.ev w), h k y z]; /-> ⊢ f w * -F (k ++ z :: y :: l) - -crY f (fun l => F (w :: l)) (k ++ z :: y :: l) = -(f w * F (k ++ z :: y :: l) - crY f (fun l => F (w :: l)) (k ++ z :: y :: l)) -/ ring
lemma AS.an (h : AS F) (f σ) : AS (anX f σ F) := fun k y z l => by
  --> ⊢ anX f σ F (k ++ y :: z :: l) = -anX f σ F (k ++ z :: y :: l)
  simp only [anX, ← LI_neg]; /-> ⊢ (LI fun x => f x * F ((x, σ) :: (k ++ y :: z :: l))) = LI fun x => -(f x * F ((x, σ) :: (k ++ z :: y :: l))) -/ exact LI_congr fun x => by have := h.ev (x, σ) k y z l; simp only at this; rw [this]; /-> x : Space;  this : F ((x, σ) :: (k ++ y :: z :: l)) = -F ((x, σ) :: (k ++ z :: y :: l))  ⊢ f x * -F ((x, σ) :: (k ++ z :: y :: l)) = -(f x * F ((x, σ) :: (k ++ z :: y :: l))) -/ ring
lemma crY_ofFn (f) (F : FV) (z : Fin (n + 1) → Yy) : crY f F (List.ofFn z) = ∑ i : Fin (n + 1), (-1) ^ i.val * (f (z i) * F (List.ofFn fun j => z (i.succAbove j))) := by
  induction n generalizing F with
  --> z : Fin (0 + 1) → Space × Fin 2
  | zero => simp [crY]
  | succ n ih =>
    --> ih : ∀ (F : List (Space × Fin 2) → ℝ) (z : Fin (n + 1) → Space × Fin 2), crY f F (List.ofFn z) = ∑ i, (-1) ^ ↑i * (f (z i) * F (List.ofFn fun j => z (i.succAbove j)))
    --> z : Fin (n + 1 + 1) → Space × Fin 2
    rw [List.ofFn_succ, crY, ih, Fin.sum_univ_succ (n := n + 1), sub_eq_add_neg, ← sum_neg_distrib]
    --> ⊢ f (z 0) * F (List.ofFn fun i => z i.succ) + ∑ x, -((-1) ^ ↑x * (f (z x.succ) * F (z 0 :: List.ofFn fun j => z (x.succAbove j).succ))) = (-1) ^ ↑0 * (f (z 0) * F (List.ofFn fun j => z (Fin.succAbove 0 j))) + ∑ i, (-1) ^ ↑i.succ * (f (z i.succ) * F (List.ofFn fun j => z (i.succ.succAbove j)))
    congr 1
    --> ⊢ f (z 0) * F (List.ofFn fun i => z i.succ) = (-1) ^ ↑0 * (f (z 0) * F (List.ofFn fun j => z (Fin.succAbove 0 j)))
    · simp
    --> ⊢ ∑ x, -((-1) ^ ↑x * (f (z x.succ) * F (z 0 :: List.ofFn fun j => z (x.succAbove j).succ))) = ∑ i, (-1) ^ ↑i.succ * (f (z i.succ) * F (List.ofFn fun j => z (i.succ.succAbove j)))
    · refine sum_congr rfl fun i _ => ?_
      --> i : Fin (n + 1);  x✝ : i ∈ univ
      --> ⊢ -((-1) ^ ↑i * (f (z i.succ) * F (z 0 :: List.ofFn fun j => z (i.succAbove j).succ))) = …
      simp [pow_succ]
lemma sorb_le (f : Fn) (σ y) : |sorb f σ y| ≤ |f y.1| := by unfold sorb; /-> ⊢ |(if y.2 = σ then 1 else 0) * f y.1| ≤ |f y.1| -/ split_ifs <;> simp
lemma Sm.so (h : Sm f) (σ) : BM (sorb f σ) :=
  ⟨((measurable_of_finite fun τ : Fin 2 => if τ = σ then (1:ℝ) else 0).comp measurable_snd).mul (h.bm.1.comp measurable_fst), h.bdd.imp fun _ k y => (sorb_le f σ y).trans (k _)⟩
lemma Dom.cr (h : Dom F) (hf : Sm f) (σ) : Dom (crY (sorb f σ) F)
  | 0 => by simp only [List.ofFn_zero, crY]; /-> ⊢ (Measurable fun z => 0) ∧ ∃ C, ∀ (z : Fin 0 → Space × Fin 2), |0| ≤ C * ∏ i, wt (z i).1 -/ exact ⟨measurable_const, 0, by simp⟩
  | n + 1 => by
    --> ⊢ (Measurable fun z => crY (sorb f σ) F (List.ofFn z)) ∧ ∃ C, ∀ (z : Fin (n + 1) → Space × Fin 2), |crY (sorb f σ) F (List.ofFn z)| ≤ C * ∏ i, wt (z i).1
    obtain ⟨m, C, k⟩ := h n; obtain ⟨C', k'⟩ := hf.wtb
    --> m : Measurable fun z => F (List.ofFn z);  C : ℝ
    --> k : ∀ (z : Fin n → Space × Fin 2), |F (List.ofFn z)| ≤ C * ∏ i, wt (z i).1;  C' : ℝ
    --> k' : ∀ (x : Space), |f x| ≤ C' * wt x
    simp only [crY_ofFn]
    --> ⊢ (Measurable fun z => ∑ i, (-1) ^ ↑i * (sorb f σ (z i) * F (List.ofFn fun j => z (i.succAbove j)))) ∧ ∃ C, ∀ (z : Fin (n + 1) → Space × Fin 2), |∑ i, (-1) ^ ↑i * (sorb f σ (z i) * F (List.ofFn fun j => z (i.succAbove j)))| ≤ C * ∏ i, wt (z i).1
    refine ⟨Finset.measurable_sum _ fun i _ => (((hf.so σ).1.comp (measurable_pi_apply i)).mul (m.comp (f := fun (z : Fin (n + 1) → Yy) j => z (i.succAbove j)) (by fun_prop))).const_mul _, ∑ _i : Fin (n + 1), C' * C, fun z => ?_⟩
    --> z : Fin (n + 1) → Space × Fin 2  ⊢ … ≤ (∑ _i, C' * C) * ∏ i, wt (z i).1
    rw [sum_mul]
    --> ⊢ |∑ i, (-1) ^ ↑i * (sorb f σ (z i) * F (List.ofFn fun j => z (i.succAbove j)))| ≤ ∑ i, C' * C * ∏ i, wt (z i).1
    refine (abs_sum_le_sum_abs _ _).trans (sum_le_sum fun i _ => ?_)
    --> i : Fin (n + 1);  x✝ : i ∈ univ
    --> ⊢ |(-1) ^ ↑i * (sorb f σ (z i) * F (List.ofFn fun j => z (i.succAbove j)))| ≤ C' * C * ∏ i, wt (z i).1
    rw [abs_mul, abs_neg_one_pow, one_mul, abs_mul, Fin.prod_univ_succAbove _ i, mul_mul_mul_comm]
    --> ⊢ |sorb f σ (z i)| * |…| ≤ C' * wt (z i).1 * (C * ∏ i_1, wt (z (i.succAbove i_1)).1)
    exact mul_le_mul ((sorb_le _ _ _).trans (k' _)) (k _) (abs_nonneg _) ((abs_nonneg _).trans (k' _))
lemma Dom.an (h : Dom F) (hf : BM f) (σ) : Dom (anX f σ F) := (((hf.comp measurable_fst).hd 0).dom h).li σ
lemma an_cr (f g : Fn) (σ τ) (F : FV) (l) : anX f σ (crY (sorb g τ) F) l = (if σ = τ then ip f g else 0) * F l - crY (sorb g τ) (anX f σ F) l := by
  unfold anX; simp only [crY, crY_li, crY_mul, mul_sub, LI_sub]
  --> ⊢ ((LI fun x => f x * (sorb g τ (x, σ) * F l)) - LI fun x => f x * crY (sorb g τ) (fun l => F ((x, σ) :: l)) l) = … - LI fun x => f x * crY (sorb g τ) (fun l => F ((x, σ) :: l)) l
  congr 1
  --> ⊢ (LI fun x => f x * (sorb g τ (x, σ) * F l)) = (if σ = τ then (ip f) g else 0) * F l
  trans ((if σ = τ then 1 else 0) * F l) * ip f g
  --> ⊢ (LI fun x => f x * (sorb g τ (x, σ) * F l)) = (if σ = τ then 1 else 0) * F l * (ip f) g
  · rw [ip_def, ← LI_mul]; /-> ⊢ (LI fun x => f x * (sorb g τ (x, σ) * F l)) = LI fun x => (if σ = τ then 1 else 0) * F l * (f x * g x) -/ exact LI_congr fun x => by simp only [sorb]; /-> x : Space  ⊢ f x * ((if σ = τ then 1 else 0) * g x * F l) = (if σ = τ then 1 else 0) * F l * (f x * g x) -/ ring
  --> ⊢ (if σ = τ then 1 else 0) * F l * (ip f) g = (if σ = τ then (ip f) g else 0) * F l
  · split_ifs <;> ring
lemma an_an2 (h : Dom F) (hf : BM f) (hg : BM g) (σ τ l) : anX g τ (anX f σ F) l = ∫ p : Space × Space, g p.2 * (f p.1 * F ((p.1, σ) :: (p.2, τ) :: l)) := by
  simp only [anX, ← LI_mul]
  --> ⊢ (LI fun x => LI fun x_1 => g x * (f x_1 * F ((x_1, σ) :: (x, τ) :: l))) = …
  exact (((hg.comp measurable_fst).hd 1).dom (((hf.comp measurable_fst).hd 0).dom h)).li2 σ τ l
lemma an_an (h : Dom F) (a : AS F) (hf : BM f) (hg : BM g) (σ τ l) : anX g τ (anX f σ F) l = -anX f σ (anX g τ F) l := by
  rw [an_an2 h hf hg, an_an2 h hg hf, ← integral_neg, Measure.volume_eq_prod, ← integral_prod_swap]
  --> ⊢ ∫ (z : Space × Space), g z.swap.2 * (f z.swap.1 * F ((z.swap.1, σ) :: (z.swap.2, τ) :: l)) ∂volume.prod volume = ∫ (a : Space × Space), -(f a.2 * (g a.1 * F ((a.1, τ) :: (a.2, σ) :: l))) ∂volume.prod volume
  congr 1; ext p; rw [a.sw]; simp only [Prod.fst_swap, Prod.snd_swap]; /-> p : Space × Space  ⊢ g p.1 * (f p.2 * -F ((p.1, τ) :: (p.2, σ) :: l)) = -(f p.2 * (g p.1 * F ((p.1, τ) :: (p.2, σ) :: l))) -/ ring
lemma In_hd (h : Dom F) (k : Dom H) (hf : Sm f) (σ) (d : Dom fun l => sorb f σ (l.getD 0 0) * F l.tail * H l) :
    (n + 1) * In (n + 1) (fun l => sorb f σ (l.getD 0 0) * F l.tail * H l) = In n fun l => F l * anX f σ H l := by
  rw [d.fubX]; refine In_congr fun l => ?_
  --> l : List (Space × Fin 2)
  --> ⊢ (∑ σ_1, LI fun x => sorb f σ (((x, σ_1) :: l).getD 0 0) * F ((x, σ_1) :: l).tail * H ((x, σ_1) :: l)) = F l * anX f σ H l
  rw [← LI_sum, anX, ← LI_mul]; refine LI_congr fun x => ?_
  --> x : Space
  --> ⊢ ∑ i, sorb f σ (((x, i) :: l).getD 0 0) * F ((x, i) :: l).tail * H ((x, i) :: l) = F l * (f x * H ((x, σ) :: l))
  simp [sorb]; /-> ⊢ f x * F l * H ((x, σ) :: l) = F l * (f x * H ((x, σ) :: l)) -/ ring
lemma Bd.tail (h : Bd F) : Bd fun l => F l.tail
  | 0 => by simpa using h 0
  | n + 1 => by
    --> ⊢ (Measurable fun z => (fun l => F l.tail) (List.ofFn z)) ∧ ∃ C, ∀ (z : Fin (n + 1) → Space × Fin 2), |(fun l => F l.tail) (List.ofFn z)| ≤ C
    simp only [List.ofFn_succ, List.tail_cons]
    --> ⊢ (Measurable fun z => F (List.ofFn fun i => z i.succ)) ∧ ∃ C, ∀ (z : Fin (n + 1) → Space × Fin 2), |F (List.ofFn fun i => z i.succ)| ≤ C
    exact BM.comp (h n) (g := fun (z : Fin (n + 1) → Yy) i => z i.succ) (by fun_prop)
lemma cr_adj (hf : Sm f) (σ) (n) : ∀ {F H : FV}, Dom F → Dom H → AS H → In (n + 1) (fun l => crY (sorb f σ) F l * H l) = In n fun l => F l * anX f σ H l := by
  induction n using Nat.strong_induction_on with | _ n ih => ?_
  --> ih : ∀ m < n, ∀ {F H : List (Space × Fin 2) → ℝ}, Dom F → Dom H → AS H → (In (m + 1) fun l => crY (sorb f σ) F l * H l) = In m fun l => F l * anX f σ H l
  intro F H h k a
  --> F H : List (Space × Fin 2) → ℝ;  h : Dom F;  k : Dom H;  a : AS H
  have d : Dom fun l => sorb f σ (l.getD 0 0) * F l.tail * H l := by simpa only [mul_assoc] using ((hf.so σ).hd 0).dom (h.bd.tail.dom k)
  have e := (((h.cr hf σ).mul k).sub d).fub (n := n)
  --> e : ((↑n + 1) * In (n + 1) fun l => crY (sorb f σ) F l * H l - sorb f σ (l.getD 0 0) * F l.tail * H l) = ∫ (y : Space × Fin 2), In n fun l => crY (sorb f σ) F (y :: l) * H (y :: l) - sorb f σ ((y :: l).getD 0 0) * F (y :: l).tail * H (y :: l)
  rw [In_sub, mul_sub, In_hd h k hf σ d] at e
  --> e : (((↑n + 1) * In (n + 1) fun l => crY (sorb f σ) F l * H l) - In n fun l => F l * anX f σ H l) = …
  have e2 : ∀ y l, crY (sorb f σ) F (y :: l) * H (y :: l) - sorb f σ ((y :: l).getD 0 0) * F (y :: l).tail * H (y :: l) = -(crY (sorb f σ) (fun l => F (y :: l)) l * H (y :: l)) := by
    intro y l; simp [crY]; /-> y : Space × Fin 2;  l : List (Space × Fin 2)  ⊢ (sorb f σ y * F l - …) * H (y :: l) - sorb f σ y * F l * H (y :: l) = -(crY (sorb f σ) (fun l => F (y :: l)) l * H (y :: l)) -/ ring
  simp only [e2, In_neg] at e
  --> e : … = ∫ (y : Space × Fin 2), -In n fun l => crY (sorb f σ) (fun l => F (y :: l)) l * H (y :: l)
  have e3 : (∫ y, -In n fun l => crY (sorb f σ) (fun l => F (y :: l)) l * H (y :: l)) = n * In n fun l => F l * anX f σ H l := by
    cases n with
    --> ih : ∀ m < 0, ∀ {F H : List (Space × Fin 2) → ℝ}, Dom F → Dom H → AS H → (In (m + 1) fun l => crY (sorb f σ) F l * H l) = In m fun l => F l * anX f σ H l
    --> e : (((↑0 + 1) * In (0 + 1) fun l => crY (sorb f σ) F l * H l) - In 0 fun l => F l * anX f σ H l) = ∫ (y : Space × Fin 2), -In 0 …
    --> ⊢ (∫ (y : Space × Fin 2), -In 0 …) = ↑0 * In 0 fun l => F l * anX f σ H l
    | zero => have := LI_mul 0 (fun _ : Fin 0 → Yy => 0); simp only [zero_mul] at this; /-> this : (LI fun x => 0) = 0 -/ simp [In, crY, this]
    | succ n =>
      --> ih : ∀ m < n + 1, …
      --> e : (((↑(n + 1) + 1) * In (n + 1 + 1) fun l => crY (sorb f σ) F l * H l) - In (n + 1) fun l => F l * anX f σ H l) = ∫ (y : Space × Fin 2), -In (n + 1) …
      --> ⊢ (∫ (y : Space × Fin 2), -In (n + 1) …) = ↑(n + 1) * In (n + 1) fun l => F l * anX f σ H l
      push_cast; rw [(h.mul (k.an hf.bm σ)).fub]; congr 1; ext y
      --> y : Space × Fin 2  ⊢ (-…) = In n fun l => F (y :: l) * anX f σ H (y :: l)
      rw [ih n n.lt_succ_self (h.ev y) (k.ev y) (a.ev y), ← In_neg]
      --> ⊢ (In n fun l => -(F (y :: l) * anX f σ (fun l => H (y :: l)) l)) = …
      refine In_congr fun l => ?_
      --> l : List (Space × Fin 2)
      --> ⊢ -(F (y :: l) * anX f σ (fun l => H (y :: l)) l) = F (y :: l) * anX f σ H (y :: l)
      simp only [anX, a.sw y, mul_neg, LI_neg, neg_neg]
  rw [e3] at e
  --> e : … = ↑n * In n fun l => F l * anX f σ H l
  exact mul_left_cancel₀ (show (n : ℝ) + 1 ≠ 0 by positivity) (by linarith)

def NW : Submodule ℝ FV where
  carrier := {F | Dom F ∧ AS F}
  zero_mem' := ⟨Dom.zero, fun _ _ _ _ => by simp⟩
  add_mem' := fun a b => ⟨a.1.add b.1, fun k y z l => by simp only [Pi.add_apply]; rw [a.2, b.2 k y]; /-> ⊢ -a✝ (k ++ z :: y :: l) + -b✝ (k ++ z :: y :: l) = -(a✝ (k ++ z :: y :: l) + b✝ (k ++ z :: y :: l)) -/ ring⟩
  smul_mem' := fun c _ a => ⟨a.1.cmul c, fun k y z l => by simp only [Pi.smul_apply, smul_eq_mul]; rw [a.2]; /-> ⊢ c * -x✝ (k ++ z :: y :: l) = -(c * x✝ (k ++ z :: y :: l)) -/ ring⟩

structure CAR (ι W : Type) [AddCommGroup W] [Module ℝ W] where
  a : ι → W →ₗ[ℝ] W
  c : ι → W →ₗ[ℝ] W
  B : ℕ → W →ₗ[ℝ] W →ₗ[ℝ] ℝ
  S : ι → ι → ℝ
  ac : ∀ i j F, a i (c j F) = S i j • F - c j (a i F)
  aa : ∀ i j F, a i (a j F) = -a j (a i F)
  cc : ∀ i j F, c i (c j F) = -c j (c i F)
  adj : ∀ n i F H, B (n + 1) (c i F) H = B n F (a i H)
  symm : ∀ n F H, B n F H = B n H F
  pos : ∀ n F, 0 ≤ B n F F

def BB (n : ℕ) : NW →ₗ[ℝ] NW →ₗ[ℝ] ℝ := LinearMap.mk₂ ℝ (fun F H => In n fun l => F.1 l * H.1 l)
  (fun _ _ _ => by simp [add_mul, In_add]) (fun _ _ _ => by simp [mul_assoc, In_mul])
  (fun _ _ _ => by simp [mul_add, In_add]) (fun c _ _ => by simp [mul_left_comm _ c, In_mul])

def fock (φ : ℕ → Fn) (h : ∀ p, Sm (φ p)) : CAR (ℕ × Fin 2) NW where
  a i := { toFun := fun F => ⟨anX (φ i.1) i.2 F.1, F.2.1.an (h _).bm _, F.2.2.an _ _⟩
           map_add' := fun _ _ => by ext l; /-> l : List (Space × Fin 2)  ⊢ ↑⟨anX (φ i.1) i.2 ↑(x✝¹ + x✝), ⋯⟩ l = ↑(⟨anX (φ i.1) i.2 ↑x✝¹, ⋯⟩ + ⟨anX (φ i.1) i.2 ↑x✝, ⋯⟩) l -/ simp [anX, mul_add, LI_add]
           map_smul' := fun c _ => by ext l; simp [anX, mul_left_comm _ c, LI_mul] }
  c i := { toFun := fun F => ⟨crY (sorb (φ i.1) i.2) F.1, F.2.1.cr (h _) _, F.2.2.cr _⟩
           map_add' := fun _ _ => by ext l; /-> l : List (Space × Fin 2)  ⊢ ↑⟨crY (sorb (φ i.1) i.2) ↑(x✝¹ + x✝), ⋯⟩ l = ↑(⟨crY (sorb (φ i.1) i.2) ↑x✝¹, ⋯⟩ + ⟨crY (sorb (φ i.1) i.2) ↑x✝, ⋯⟩) l -/ exact crY_add _ _ _ l
           map_smul' := fun c _ => by ext l; exact crY_mul _ _ _ l }
  B := BB
  S i j := if i.2 = j.2 then ip (φ i.1) (φ j.1) else 0
  ac i j F := by ext l; exact an_cr _ _ _ _ _ l
  aa i j F := by ext l; /-> l : List (Space × Fin 2)  ⊢ ↑({ toFun := fun F => ⟨anX (φ i.1) i.2 ↑F, ⋯⟩, map_add' := ⋯, map_smul' := ⋯ } ({ toFun := fun F => ⟨anX (φ j.1) j.2 ↑F, ⋯⟩, map_add' := ⋯, map_smul' := ⋯ } F)) l = ↑(-{ toFun := fun F => ⟨anX (φ j.1) j.2 ↑F, ⋯⟩, map_add' := ⋯, map_smul' := ⋯ } ({ toFun := fun F => ⟨anX (φ i.1) i.2 ↑F, ⋯⟩, map_add' := ⋯, map_smul' := ⋯ } F)) l -/ exact an_an F.2.1 F.2.2 (h _).bm (h _).bm _ _ l
  cc i j F := by ext l; /-> l : List (Space × Fin 2)  ⊢ ↑({ toFun := fun F => ⟨crY (sorb (φ i.1) i.2) ↑F, ⋯⟩, map_add' := ⋯, map_smul' := ⋯ } ({ toFun := fun F => ⟨crY (sorb (φ j.1) j.2) ↑F, ⋯⟩, map_add' := ⋯, map_smul' := ⋯ } F)) l = ↑(-{ toFun := fun F => ⟨crY (sorb (φ j.1) j.2) ↑F, ⋯⟩, map_add' := ⋯, map_smul' := ⋯ } ({ toFun := fun F => ⟨crY (sorb (φ i.1) i.2) ↑F, ⋯⟩, map_add' := ⋯, map_smul' := ⋯ } F)) l -/ exact crY_cr _ _ _ l
  adj n i F H := cr_adj (h _) _ n F.2.1 H.2.1 H.2.2
  symm n F H := In_congr fun _ => mul_comm _ _
  pos n F := In_nonneg (F.2.1.mul F.2.1).ig fun _ => mul_self_nonneg _
end

end

-- MODULE Spin
section
noncomputable section
open MeasureTheory Finset
notation "XN" => (Fin 14 → Space)
notation "P14" => (Equiv.Perm (Fin 14))
variable {F : FV} {ψ : XN → ℝ}

def toFn (l : List Yy) (i : Fin 14) : Yy := l.getD i 0
lemma toFn_ofFn (z : Fin 14 → Yy) : toFn (List.ofFn z) = z := by
  ext1 i; simp only [toFn, List.getD_eq_getElem?_getD, List.getElem?_ofFn]; /-> i : Fin 14  ⊢ (if h : ↑i < 14 then some (z ⟨↑i, h⟩) else none).getD 0 = z i -/ simp
lemma ofFn_toFn {l : List Yy} (h : l.length = 14) : List.ofFn (toFn l) = l :=
  List.ext_getElem (by rw [List.length_ofFn, h]) fun i a b => by rw [List.getElem_ofFn]; /-> ⊢ toFn l ⟨i, ⋯⟩ = l[i] -/ simp [toFn, b]
lemma toFn_swap (k l : List Yy) (y z) (i : Fin 13) (h : k.length = i) : toFn (k ++ z :: y :: l) = toFn (k ++ y :: z :: l) ∘ Equiv.swap i.castSucc i.succ := by
  ext1 j
  --> j : Fin 14
  --> ⊢ toFn (k ++ z :: y :: l) j = (toFn (k ++ y :: z :: l) ∘ ⇑(Equiv.swap i.castSucc i.succ)) j
  simp only [toFn, Function.comp, Equiv.swap_apply_def, Fin.ext_iff, Fin.val_castSucc, Fin.val_succ, apply_ite Fin.val, ← h, List.getD_eq_getElem?_getD]
  --> ⊢ (k ++ z :: y :: l)[↑j]?.getD 0 = (k ++ y :: z :: l)[if ↑j = k.length then k.length + 1 else if ↑j = k.length + 1 then k.length else ↑j]?.getD 0
  generalize j.val = m
  --> m : ℕ
  --> ⊢ (k ++ z :: y :: l)[m]?.getD 0 = (k ++ y :: z :: l)[if m = k.length then k.length + 1 else if m = k.length + 1 then k.length else m]?.getD 0
  congr 1; /-> ⊢ (k ++ z :: y :: l)[m]? = … -/ grind
def sg (π : P14) : ℝ := ((Equiv.Perm.sign π : ℤ) : ℝ)
lemma sg_mul (a b) : sg (a * b) = sg a * sg b := by simp [sg]
lemma sg_one : sg 1 = 1 := by simp [sg]
lemma sg_sq (a) : sg a * sg a = 1 := by rcases Int.units_eq_one_or (Equiv.Perm.sign a) with h | h <;> simp [sg, h]
lemma sg_swap {i j : Fin 14} (h : i ≠ j) : sg (Equiv.swap i j) = -1 := by simp [sg, h]
attribute [irreducible] sg
lemma AS.perm (h : AS F) (π : P14) (z : Fin 14 → Yy) : F (List.ofFn (z ∘ π)) = sg π * F (List.ofFn z) := by
  have : π ∈ Submonoid.closure _ := (Equiv.Perm.mclosure_swap_castSucc_succ 13).ge trivial
  --> this : π ∈ Submonoid.closure (Set.range fun i => Equiv.swap i.castSucc i.succ)
  induction this using Submonoid.closure_induction generalizing z with
  --> ⊢ F (List.ofFn (z ∘ ⇑1)) = sg 1 * F (List.ofFn z)
  | one => rw [sg_one, one_mul]; /-> ⊢ F (List.ofFn (z ∘ ⇑1)) = F (List.ofFn z) -/ rfl
  --> a b : Equiv.Perm (Fin 14)
  --> hx✝ : a ∈ Submonoid.closure (Set.range fun i => Equiv.swap i.castSucc i.succ)
  --> hy✝ : b ∈ Submonoid.closure (Set.range fun i => Equiv.swap i.castSucc i.succ)
  --> ha : ∀ (z : Fin 14 → Space × Fin 2), F (List.ofFn (z ∘ ⇑a)) = sg a * F (List.ofFn z)
  --> hb : ∀ (z : Fin 14 → Space × Fin 2), F (List.ofFn (z ∘ ⇑b)) = sg b * F (List.ofFn z)
  --> ⊢ F (List.ofFn (z ∘ ⇑(a * b))) = sg (a * b) * F (List.ofFn z)
  | mul a b _ _ ha hb => rw [Equiv.Perm.coe_mul, ← Function.comp_assoc, hb, ha, sg_mul]; /-> ⊢ sg b * (sg a * F (List.ofFn z)) = sg a * sg b * F (List.ofFn z) -/ ring
  | mem a ha =>
    --> a : Equiv.Perm (Fin 14);  ha : a ∈ Set.range fun i => Equiv.swap i.castSucc i.succ
    --> ⊢ F (List.ofFn (z ∘ ⇑a)) = sg a * F (List.ofFn z)
    obtain ⟨i, rfl⟩ := ha
    --> i : Fin 13
    --> ⊢ F (List.ofFn (z ∘ ⇑((fun i => Equiv.swap i.castSucc i.succ) i))) = sg ((fun i => Equiv.swap i.castSucc i.succ) i) * F (List.ofFn z)
    obtain ⟨L, hL, rfl⟩ : ∃ L : List Yy, L.length = 14 ∧ toFn L = z := ⟨_, List.length_ofFn, toFn_ofFn z⟩
    --> ⊢ F (List.ofFn (toFn L ∘ …)) = … * F (List.ofFn (toFn L))
    obtain ⟨k, y, w, l, hk, rfl⟩ : ∃ k y w l, k.length = i.val ∧ k ++ y :: w :: l = L :=
      ⟨L.take i, L[i.val], L[i.val + 1], L.drop (i + 1 + 1), by simp; omega, by simp⟩
    --> ⊢ F (List.ofFn (toFn (k ++ y :: w :: l) ∘ …)) = … * F (List.ofFn (toFn (k ++ y :: w :: l)))
    rw [← toFn_swap k l y w i hk, ofFn_toFn hL, ofFn_toFn (by simpa using hL), sg_swap (Fin.castSucc_lt_succ).ne, h]; /-> ⊢ -F (k ++ y :: w :: l) = -1 * F (k ++ y :: w :: l) -/ ring

lemma int_perm {α : Type} [MeasureSpace α] [SigmaFinite (volume : Measure α)] (π : P14) (g : (Fin 14 → α) → ℝ) :
    ∫ z : Fin 14 → α, g (z ∘ π) = ∫ z, g z ∧ (Integrable g → Integrable fun z : Fin 14 → α => g (z ∘ π)) := by
  have h := (volume_measurePreserving_piCongrLeft (fun _ : Fin 14 => α) π).symm
  --> h : MeasurePreserving (⇑(MeasurableEquiv.piCongrLeft (fun x => α) π).symm) volume volume
  exact ⟨h.integral_comp' g, fun k => h.integrable_comp_of_integrable k⟩
lemma int_fin {α β : Type} [MeasureSpace α] [MeasureSpace β] [Fintype β] [MeasurableSingletonClass β] [IsFiniteMeasure (volume : Measure β)] [SigmaFinite (volume : Measure α)]
    (hν : ∀ s : β, volume {s} = 1) (g : α × β → ℝ) (h : ∀ s, Integrable fun x => g (x, s)) : Integrable g ∧ ∫ p, g p = ∑ s, ∫ x, g (x, s) := by
  classical
  have i : Integrable g := by
    have := integrable_finset_sum univ fun s _ => (h s).mul_prod (Integrable.of_finite (μ := volume) (f := fun t : β => if t = s then (1 : ℝ) else 0))
    --> this : Integrable (fun a => ∑ i, g (a.1, i) * if a.2 = i then 1 else 0) (volume.prod volume)
    exact this.congr (ae_of_all _ fun p => by simp)
  refine ⟨i, ?_⟩
  --> ⊢ ∫ (p : α × β), g p = ∑ s, ∫ (x : α), g (x, s)
  rw [Measure.volume_eq_prod, integral_prod_symm g i, integral_fintype Integrable.of_finite]; /-> ⊢ ∑ x, volume.real {x} • ∫ (x_1 : α), g (x_1, x) = ∑ s, ∫ (x : α), g (x, s) -/ simp [Measure.real, hν]
lemma vol2 (s : Fin 2) : volume {s} = 1 := Measure.count_singleton s
lemma int_spin {n : ℕ} (g : (Fin n → Yy) → ℝ) (h : ∀ s : Fin n → Fin 2, Integrable fun x : Fin n → Space => g fun i => (x i, s i)) :
    Integrable g ∧ ∫ z, g z = ∑ s : Fin n → Fin 2, ∫ x : Fin n → Space, g fun i => (x i, s i) := by
  have m := (volume_measurePreserving_arrowProdEquivProdArrow Space (Fin 2) (Fin n)).symm
  --> m : MeasurePreserving (⇑(MeasurableEquiv.arrowProdEquivProdArrow Space (Fin 2) (Fin n)).symm) volume volume
  have := int_fin (fun s : Fin n → Fin 2 => by rw [volume_pi, Measure.pi_singleton]; simp [vol2]) (fun p : (Fin n → Space) × (Fin n → Fin 2) => g fun i => (p.1 i, p.2 i)) h
  --> this : Integrable (fun p => g fun i => (p.1 i, p.2 i)) volume ∧ (∫ (p : (Fin n → Space) × (Fin n → Fin 2)), g fun i => (p.1 i, p.2 i)) = ∑ s, ∫ (x : Fin n → Space), g fun i => ((x, s).1 i, (x, s).2 i)
  exact ⟨(m.integrable_comp_emb (MeasurableEquiv.measurableEmbedding _)).1 this.1, (m.integral_comp' g).symm.trans this.2⟩

def s0 (i : Fin 14) : Fin 2 := if i.val < 7 then 0 else 1
def SRel (F : FV) (ψ : XN → ℝ) : Prop := ∀ s : Fin 14 → Fin 2, ∃ (c : ℝ) (π : P14), (s = s0 → c ≠ 0) ∧ ∀ x : XN, F (List.ofFn fun i => (x i, s i)) = c * ψ (x ∘ π)
def pdv {n : ℕ} (ψ : (Fin n → Space) → ℝ) (i : Fin n) (k : Fin 3) (x : Fin n → Space) : ℝ := fderiv ℝ ψ x (Pi.single i (EuclideanSpace.single k 1))
structure Reg (ψ : XN → ℝ) : Prop where
  smo : ContDiff ℝ (⊤ : ℕ∞) ψ
  l2 : MemLp ψ 2
  d2 : ∀ i k, MemLp (pdv ψ i k) 2
def KN (ψ : XN → ℝ) : ℝ := ∑ i, ∑ k, ∫ x, pdv ψ i k x ^ 2
def sl (F : FV) (σ : Fin 2) (l : List Yy) : Fn := fun x => F ((x, σ) :: l)
def E1 (F : FV) (Q : Fn → ℝ) : ℝ := In 13 fun l => ∑ σ, Q (sl F σ l)
def Ig1 (F : FV) (Q : Fn → ℝ) : Prop := Ig 13 fun l => ∑ σ, Q (sl F σ l)
def PV (v u : Fn) : ℝ := LI fun x => v x * (u x * u x)
def JJ (F : FV) (W : XN → ℝ) : ℝ := In 14 fun l => W (fun i => (toFn l i).1) * (F l * F l)
def E2 (F : FV) (K : Space → Space → ℝ) : ℝ := 182 * JJ F fun x => K (x 0) (x 1)

lemma BM.add {α : Type*} [MeasurableSpace α] {f g : α → ℝ} (h : BM f) (k : BM g) : BM fun x => f x + g x := by
  obtain ⟨m, C, a⟩ := h; obtain ⟨m', C', b⟩ := k
  exact ⟨m.add m', C + C', fun z => (abs_add_le _ _).trans (add_le_add (a z) (b z))⟩
lemma BM.mul {α : Type*} [MeasurableSpace α] {f g : α → ℝ} (h : BM f) (k : BM g) : BM fun x => f x * g x := by
  obtain ⟨m, C, a⟩ := h; obtain ⟨m', C', b⟩ := k
  exact ⟨m.mul m', C * C', fun z => by rw [abs_mul]; exact mul_le_mul (a z) (b z) (abs_nonneg _) ((abs_nonneg _).trans (a z))⟩
lemma BM.const {α : Type*} [MeasurableSpace α] (c : ℝ) : BM fun _ : α => c := ⟨measurable_const, |c|, fun _ => le_rfl⟩
lemma BM.sum {α ι : Type*} [MeasurableSpace α] {s : Finset ι} {f : ι → α → ℝ} (h : ∀ i, BM (f i)) : BM fun l => ∑ i ∈ s, f i l := by
  classical
  induction s using Finset.induction_on with
  | empty => simpa using BM.const 0
  | insert a s ha ih => simpa [sum_insert ha] using (h a).add ih
lemma BM.int {α : Type*} [MeasureSpace α] {f g : α → ℝ} (h : BM f) (k : Integrable g) : Integrable fun x => f x * g x :=
  k.bdd_mul h.1.aestronglyMeasurable (ae_of_all _ h.2.choose_spec)
lemma BM.pos {W : XN → ℝ} (h : BM W) : Bd fun l => W fun i => (toFn l i).1 := fun n =>
  h.comp (measurable_pi_lambda _ fun i => (ms_getD i.val n).fst)
lemma BM.one {v : Fn} (h : BM v) (i) : BM fun x : XN => v (x i) := h.comp (measurable_pi_apply i)
def BK (K : Space → Space → ℝ) : Prop := BM fun p : Space × Space => K p.1 p.2
lemma BK.two {K} (h : BK K) (i j) : BM fun x : XN => K (x i) (x j) := BM.comp (f := fun p : Space × Space => K p.1 p.2) (g := fun x : XN => (x i, x j)) h ((measurable_pi_apply i).prodMk (measurable_pi_apply j))
lemma JJ_eq (d : Dom F) {W} (h : BM W) : JJ F W = (∫ z : Fin 14 → Yy, W (fun i => (z i).1) * (F (List.ofFn z) * F (List.ofFn z))) / (14).factorial := by
  rw [JJ, In, LI_eq (h.pos.dom (d.mul d)).ig]; /-> ⊢ (∫ (x : Fin 14 → Space × Fin 2), (fun l => (W fun i => (toFn l i).1) * (F l * F l)) (List.ofFn x)) / ↑(Nat.factorial 14) = … -/ simp only [toFn_ofFn]
lemma JJ_perm (d : Dom F) (a : AS F) {W} (h : BM W) (π : P14) : JJ F (fun x => W (x ∘ π)) = JJ F W := by
  rw [JJ_eq d h, JJ_eq d (W := fun x => W (x ∘ π)) (h.comp (measurable_pi_lambda _ fun i => measurable_pi_apply (π i)))]
  --> ⊢ (∫ (z : Fin 14 → Space × Fin 2), W ((fun i => (z i).1) ∘ ⇑π) * (F (List.ofFn z) * F (List.ofFn z))) / ↑(Nat.factorial 14) = (∫ (z : Fin 14 → Space × Fin 2), (W fun i => (z i).1) * (F (List.ofFn z) * F (List.ofFn z))) / ↑(Nat.factorial 14)
  conv_rhs => rw [← (int_perm π _).1]
  --> ⊢ … = (∫ (z : Fin 14 → Space × Fin 2), (W fun i => ((z ∘ ⇑π) i).1) * (F (List.ofFn (z ∘ ⇑π)) * F (List.ofFn (z ∘ ⇑π)))) / ↑(Nat.factorial 14)
  simp only [a.perm, mul_mul_mul_comm (sg π), sg_sq, one_mul]; /-> ⊢ … = (∫ (z : Fin 14 → Space × Fin 2), (W fun i => ((z ∘ ⇑π) i).1) * (F (List.ofFn z) * F (List.ofFn z))) / ↑(Nat.factorial 14) -/ rfl
lemma JJ_sum {ι : Type*} (s : Finset ι) (W : ι → XN → ℝ) : JJ F (fun x => ∑ i ∈ s, W i x) = ∑ i ∈ s, JJ F (W i) := by simp only [JJ, sum_mul, In_sum]
lemma E1_PV (d : Dom F) {v : Fn} (h : BM v) : E1 F (PV v) = 14 * JJ F fun x => v (x 0) :=
  (((h.one 0).pos.dom (d.mul d)).fubX (n := 13)).symm.trans (by norm_num [JJ])
lemma Ig1.pv (d : Dom F) {v : Fn} (h : BM v) : Ig1 F (PV v) := (Dom.sum ((h.one 0).pos.dom (d.mul d)).li).ig
lemma JJ_T1 (d : Dom F) (a : AS F) {v : Fn} (h : BM v) : JJ F (fun x => ∑ i, v (x i)) = E1 F (PV v) := by
  have (i : Fin 14) : JJ F (fun x => v (x i)) = JJ F fun x => v (x 0) := by simpa using JJ_perm d a (h.one 0) (Equiv.swap 0 i)
  rw [JJ_sum, sum_congr rfl fun i _ => this i, E1_PV d h]; /-> ⊢ (∑ i, JJ F fun x => v (x 0)) = 14 * JJ F fun x => v (x 0) -/ simp
lemma JJ_two (d : Dom F) (a : AS F) {K} (h : BK K) {i j} (e : i ≠ j) : JJ F (fun x => K (x i) (x j)) = E2 F K / 182 := by
  obtain ⟨π, rfl, rfl⟩ : ∃ π : P14, π 0 = i ∧ π 1 = j := by
    refine ⟨Equiv.swap (Equiv.swap 0 i 1) j * Equiv.swap 0 i, ?_, by simp⟩
    --> ⊢ (Equiv.swap ((Equiv.swap 0 i) 1) j * Equiv.swap 0 i) 0 = i
    rw [Equiv.Perm.mul_apply, Equiv.swap_apply_of_ne_of_ne ((Equiv.injective _).ne (by decide)) (by simpa using e)]; /-> ⊢ (Equiv.swap 0 i) 0 = i -/ simp
  --> ⊢ (JJ F fun x => K (x (π 0)) (x (π 1))) = E2 F K / 182
  rw [E2, ← JJ_perm d a (h.two 0 1) π]; /-> ⊢ (JJ F fun x => K (x (π 0)) (x (π 1))) = (182 * JJ F fun x => K ((x ∘ ⇑π) 0) ((x ∘ ⇑π) 1)) / 182 -/ simp
lemma JJ_const (c : ℝ) : JJ F (fun _ => c) = c * In 14 fun l => F l * F l := In_mul _ _
lemma JJ_T2 (d : Dom F) (a : AS F) {K} (h : BK K) {c} (e : ∀ x, K x x = c) : JJ F (fun x => ∑ i, ∑ j, K (x i) (x j)) = E2 F K + 14 * c * In 14 fun l => F l * F l := by
  have (i j : Fin 14) : JJ F (fun x => K (x i) (x j)) = E2 F K / 182 + if i = j then (c * In 14 fun l => F l * F l) - E2 F K / 182 else 0 := by
    split_ifs with k
    --> k : i = j
    --> ⊢ (JJ F fun x => K (x i) (x j)) = E2 F K / 182 + ((c * In 14 fun l => F l * F l) - E2 F K / 182)
    · simp [k, e, JJ_const]
    --> k : ¬i = j  ⊢ (JJ F fun x => K (x i) (x j)) = E2 F K / 182 + 0
    · simp [JJ_two d a h k]
  simp only [JJ_sum, this]; simp [sum_add_distrib]; /-> ⊢ 14 * (14 * (E2 F K / 182)) + 14 * ((c * In 14 fun l => F l * F l) - E2 F K / 182) = … -/ ring
lemma E2_eq (d : Dom F) {K} (h : BK K) : (∀ σ τ, Dom fun l => ∫ p : Space × Space, K p.1 p.2 * (F ((p.1, σ) :: (p.2, τ) :: l) * F ((p.1, σ) :: (p.2, τ) :: l))) ∧
    E2 F K = ∑ σ, ∑ τ, In 12 fun l => ∫ p : Space × Space, K p.1 p.2 * (F ((p.1, σ) :: (p.2, τ) :: l) * F ((p.1, σ) :: (p.2, τ) :: l)) := by
  have k := (h.two 0 1).pos.dom (d.mul d)
  --> k : Dom fun l => K ((fun i => (toFn l i).1) 0) ((fun i => (toFn l i).1) 1) * (F l * F l)
  refine ⟨fun σ τ => by have := (k.li σ).li τ; rwa [funext (k.li2 σ τ)] at this, ?_⟩
  --> ⊢ E2 F K = ∑ σ, ∑ τ, In 12 fun l => ∫ (p : Space × Space), K p.1 p.2 * (F ((p.1, σ) :: (p.2, τ) :: l) * F ((p.1, σ) :: (p.2, τ) :: l))
  rw [E2, JJ, show (182 : ℝ) = ((12 : ℕ) + 1) * ((13 : ℕ) + 1) by norm_num, mul_assoc, k.fubX, In_sum, mul_sum]
  --> ⊢ (∑ i, (↑12 + 1) * In 13 fun l => LI fun x => K ((fun i_1 => (toFn ((x, i) :: l) i_1).1) 0) ((fun i_1 => (toFn ((x, i) :: l) i_1).1) 1) * (F ((x, i) :: l) * F ((x, i) :: l))) = …
  refine sum_congr rfl fun σ _ => ?_
  --> σ : Fin 2;  x✝ : σ ∈ univ
  --> ⊢ ((↑12 + 1) * In 13 fun l => LI fun x => K ((fun i => (toFn ((x, σ) :: l) i).1) 0) ((fun i => (toFn ((x, σ) :: l) i).1) 1) * (F ((x, σ) :: l) * F ((x, σ) :: l))) = …
  rw [(k.li σ).fubX, In_sum]; /-> ⊢ (∑ i, In 12 fun l => LI fun x => LI fun x_1 => K ((fun i_1 => (toFn ((x_1, σ) :: (x, i) :: l) i_1).1) 0) ((fun i_1 => (toFn ((x_1, σ) :: (x, i) :: l) i_1).1) 1) * (F ((x_1, σ) :: (x, i) :: l) * F ((x_1, σ) :: (x, i) :: l))) = … -/ exact sum_congr rfl fun τ _ => In_congr (k.li2 σ τ)

lemma D_cmul (c : ℝ) (f : Fn) (k x) : D k (fun x => c * f x) x = c * D k f x := by
  unfold D; rw [show (fun x => c * f x) = c • f from rfl, fderiv_const_smul_field]; rfl
lemma D_upd (h : Differentiable ℝ ψ) (X : XN) (j k) : D k (fun y => ψ (Function.update X j y)) (X j) = pdv ψ j k X := by
  have := ((h _).hasFDerivAt.comp (X j) (hasFDerivAt_update (𝕜 := ℝ) (i := j) X (X j))).fderiv
  --> this : fderiv ℝ (ψ ∘ Function.update X j) (X j) = fderiv ℝ ψ (Function.update X j (X j)) ∘SL ContinuousLinearMap.pi (Pi.single j (ContinuousLinearMap.id ℝ Space))
  unfold D pdv; erw [this]; simp only [Function.update_eq_self, ContinuousLinearMap.comp_apply]
  --> ⊢ (fderiv ℝ ψ X) ((ContinuousLinearMap.pi (Pi.single j (ContinuousLinearMap.id ℝ Space))) (EuclideanSpace.single k 1)) = (fderiv ℝ ψ X) (Pi.single j (EuclideanSpace.single k 1))
  congr 1; ext1 i; /-> i : Fin 14  ⊢ … (EuclideanSpace.single k 1) i = Pi.single j (EuclideanSpace.single k 1) i -/ by_cases e : i = j <;> simp [e]
def kinY (F : FV) (i : Fin 14) (z : Fin 14 → Yy) : ℝ := ∑ k, D k (fun x => F (List.ofFn (Function.update z i (x, (z i).2)))) (z i).1 ^ 2

theorem spin_core (d : Dom F) (a : AS F) (hs : ∀ σ l, Sm (sl F σ l)) (r : SRel F ψ) (g : Reg ψ) : ∃ Z : ℝ, 0 < Z ∧
    (In 14 fun l => F l * F l) = Z * (∫ x, ψ x ^ 2) ∧ Ig1 F (fun u => Kin u u) ∧ E1 F (fun u => Kin u u) = Z * KN ψ ∧
    (∀ v, BM v → E1 F (PV v) = Z * ∫ x, (∑ i, v (x i)) * ψ x ^ 2) ∧
    ∀ K c, BK K → (∀ x, K x x = c) → (∀ x y, K x y = K y x) → E2 F K / 2 = Z * ∫ x, (∑ i, ∑ j ∈ Iio i, K (x i) (x j)) * ψ x ^ 2 := by
  choose c π c0 r using r
  --> c : (Fin 14 → Fin 2) → ℝ;  π : (Fin 14 → Fin 2) → Equiv.Perm (Fin 14)
  --> c0 : ∀ (s : Fin 14 → Fin 2), s = s0 → c s ≠ 0
  --> r : ∀ (s : Fin 14 → Fin 2) (x : Fin 14 → Space), F (List.ofFn fun i => (x i, s i)) = c s * ψ (x ∘ ⇑(π s))
  obtain ⟨Z, hZ⟩ : ∃ Z : ℝ, Z = (∑ s, c s ^ 2) / (14).factorial := ⟨_, rfl⟩
  have S0 (W : XN → ℝ) (b : BM W) (e : ∀ (π : P14) x, W (x ∘ π) = W x) : JJ F W = Z * ∫ x, W x * ψ x ^ 2 := by
    have k (s) (x : XN) : W x * (F (List.ofFn fun i => (x i, s i)) * F (List.ofFn fun i => (x i, s i))) = c s ^ 2 * (W (x ∘ π s) * ψ (x ∘ π s) ^ 2) := by rw [r, e]; /-> ⊢ W x * (c s * ψ (x ∘ ⇑(π s)) * (c s * ψ (x ∘ ⇑(π s)))) = c s ^ 2 * (W x * ψ (x ∘ ⇑(π s)) ^ 2) -/ ring
    have p (s) := int_perm (π s) fun x => W x * ψ x ^ 2
    --> p : ∀ (s : Fin 14 → Fin 2), ∫ (z : Fin 14 → Space), W (z ∘ ⇑(π s)) * ψ (z ∘ ⇑(π s)) ^ 2 = ∫ (z : Fin 14 → Space), W z * ψ z ^ 2 ∧ (Integrable (fun x => W x * ψ x ^ 2) volume → Integrable (fun z => W (z ∘ ⇑(π s)) * ψ (z ∘ ⇑(π s)) ^ 2) volume)
    rw [JJ_eq d b, (int_spin _ fun s => by simp only [k]; exact ((p s).2 (b.int g.l2.integrable_sq)).const_mul _).2]
    --> ⊢ (∑ s, ∫ (x : Fin 14 → Space), (W fun i => ((fun i => (x i, s i)) i).1) * (F (List.ofFn fun i => (x i, s i)) * F (List.ofFn fun i => (x i, s i)))) / ↑(Nat.factorial 14) = …
    simp only [k, integral_const_mul, (p _).1, ← sum_mul, hZ]; /-> ⊢ ((∑ i, c i ^ 2) * ∫ (z : Fin 14 → Space), W z * ψ z ^ 2) / ↑(Nat.factorial 14) = (∑ i, c i ^ 2) / ↑(Nat.factorial 14) * ∫ (z : Fin 14 → Space), W z * ψ z ^ 2 -/ ring
  have N : (In 14 fun l => F l * F l) = Z * (∫ x, ψ x ^ 2) := by simpa only [JJ_const, one_mul] using S0 _ (BM.const 1) fun _ _ => rfl
  have k1 (s) (x : XN) (i) : kinY F i (fun i => (x i, s i)) = c s ^ 2 * ∑ k, pdv ψ ((π s).symm i) k (x ∘ π s) ^ 2 := by
    have u (y) : Function.update (fun i => (x i, s i)) i (y, s i) = fun j => (Function.update x i y j, s j) := by ext1 j; /-> j : Fin 14  ⊢ Function.update (fun i => (x i, s i)) i (y, s i) j = (Function.update x i y j, s j) -/ by_cases e : j = i <;> simp [e]
    simp only [kinY, u, r, D_cmul, Function.update_comp_equiv, mul_pow, mul_sum, ← D_upd (g.smo.differentiable (by simp)), Function.comp_apply, Equiv.apply_symm_apply]
  have p (s j) := int_perm (π s) fun x => ∑ k, pdv ψ j k x ^ 2
  --> p : ∀ (s : Fin 14 → Fin 2) (j : Fin 14), ∫ (z : Fin 14 → Space), ∑ k, pdv ψ j k (z ∘ ⇑(π s)) ^ 2 = ∫ (z : Fin 14 → Space), ∑ k, pdv ψ j k z ^ 2 ∧ (Integrable (fun x => ∑ k, pdv ψ j k x ^ 2) volume → Integrable (fun z => ∑ k, pdv ψ j k (z ∘ ⇑(π s)) ^ 2) volume)
  have k2 (i) := int_spin (kinY F i) fun s => by simp only [k1]; /-> i : Fin 14;  s : Fin 14 → Fin 2  ⊢ Integrable (fun x => c s ^ 2 * ∑ k, pdv ψ ((Equiv.symm (π s)) i) k (x ∘ ⇑(π s)) ^ 2) volume -/ exact ((p s _).2 (integrable_finset_sum _ fun k _ => (g.d2 _ k).integrable_sq)).const_mul _
  --> k2 : ∀ (i : Fin 14), Integrable (kinY F i) volume ∧ ∫ (z : Fin 14 → Space × Fin 2), kinY F i z = ∑ s, ∫ (x : Fin 14 → Space), kinY F i fun i => (x i, s i)
  have k3 (i) : ∫ z, kinY F i z = ∫ z, kinY F 0 z := by
    rw [← (int_perm (Equiv.swap 0 i) (kinY F 0)).1]; congr 1; ext z
    --> z : Fin 14 → Space × Fin 2  ⊢ kinY F i z = kinY F 0 (z ∘ ⇑(Equiv.swap 0 i))
    have u (y) : Function.update (z ∘ Equiv.swap 0 i) 0 y = Function.update z i y ∘ Equiv.swap 0 i := by rw [Function.update_comp_equiv]; /-> ⊢ … = Function.update (z ∘ ⇑(Equiv.swap 0 i)) ((Equiv.symm (Equiv.swap 0 i)) i) y -/ simp
    simp only [kinY, u, a.perm, D_cmul, mul_pow, sq (sg _), sg_sq, one_mul, Function.comp_apply, Equiv.swap_apply_left]
  have k4 : 14 * ∫ z, kinY F 0 z = (∑ s, c s ^ 2) * KN ψ := by
    trans ∑ i, ∫ z, kinY F i z
    --> ⊢ 14 * ∫ (z : Fin 14 → Space × Fin 2), kinY F 0 z = ∑ i, ∫ (z : Fin 14 → Space × Fin 2), kinY F i z
    · rw [sum_congr rfl fun i _ => k3 i]; /-> ⊢ 14 * ∫ (z : Fin 14 → Space × Fin 2), kinY F 0 z = ∑ i, ∫ (z : Fin 14 → Space × Fin 2), kinY F 0 z -/ simp
    --> ⊢ ∑ i, ∫ (z : Fin 14 → Space × Fin 2), kinY F i z = (∑ s, c s ^ 2) * KN ψ
    simp only [(k2 _).2]; simp only [k1, integral_const_mul, (p _ _).1]
    --> ⊢ ∑ x, ∑ x_1, c x_1 ^ 2 * ∫ (z : Fin 14 → Space), ∑ k, pdv ψ ((Equiv.symm (π x_1)) x) k z ^ 2 = (∑ s, c s ^ 2) * KN ψ
    rw [sum_comm, sum_mul]; refine sum_congr rfl fun s _ => ?_
    --> s : Fin 14 → Fin 2;  x✝ : s ∈ univ
    --> ⊢ ∑ x, c s ^ 2 * ∫ (z : Fin 14 → Space), ∑ k, pdv ψ ((Equiv.symm (π s)) x) k z ^ 2 = c s ^ 2 * KN ψ
    rw [← mul_sum, (π s).symm.sum_comp fun j => ∫ x, ∑ k, pdv ψ j k x ^ 2, KN]
    --> ⊢ c s ^ 2 * ∑ i, ∫ (x : Fin 14 → Space), ∑ k, pdv ψ i k x ^ 2 = c s ^ 2 * ∑ i, ∑ k, ∫ (x : Fin 14 → Space), pdv ψ i k x ^ 2
    congr 1; /-> ⊢ ∑ i, ∫ (x : Fin 14 → Space), ∑ k, pdv ψ i k x ^ 2 = ∑ i, ∑ k, ∫ (x : Fin 14 → Space), pdv ψ i k x ^ 2 -/ exact sum_congr rfl fun i _ => integral_finset_sum _ fun k _ => (g.d2 _ k).integrable_sq
  let kl : FV := fun l => ∑ k, D k (sl F (l.getD 0 0).2 l.tail) (l.getD 0 0).1 ^ 2
  have k5 (z) : kl (List.ofFn z) = kinY F 0 z := by
    simp only [kl, kinY, List.ofFn_succ (n := 13), List.getD_cons_zero, List.tail_cons, Function.update_self, Function.update_of_ne (Fin.succ_ne_zero _)]; /-> ⊢ ∑ x, D x (sl F (z 0).2 (List.ofFn fun i => z i.succ)) (z 0).1 ^ 2 = ∑ x, D x (fun x => F ((x, (z 0).2) :: List.ofFn fun i => z i.succ)) (z 0).1 ^ 2 -/ rfl
  have k6 : Ig (13 + 1) kl := by unfold Ig; simp only [k5]; /-> ⊢ Integrable (fun z => kinY F 0 z) volume -/ exact (k2 0).1
  have k7 (l) : ∫ y, kl (y :: l) = ∑ σ, Kin (sl F σ l) (sl F σ l) := by
    refine (int_fin vol2 _ fun σ => integrable_finset_sum _ fun k _ => ((hs σ l).d k).l2.integrable_sq).2.trans (sum_congr rfl fun σ _ => ?_)
    --> σ : Fin 2;  x✝ : σ ∈ univ  ⊢ ∫ (x : Space), kl ((x, σ) :: l) = Kin (sl F σ l) (sl F σ l)
    exact (integral_finset_sum _ fun k _ => ((hs σ l).d k).l2.integrable_sq).trans (sum_congr rfl fun k _ => (ip_int ((hs σ l).d k)).symm)
  refine ⟨Z, ?_, N, by simpa only [k7, Ig1] using k6.inn, ?_, fun v b => ?_, fun K c b e sy => ?_⟩
  --> ⊢ 0 < Z
  · rw [hZ]; /-> ⊢ 0 < (∑ s, c s ^ 2) / ↑(Nat.factorial 14) -/ exact div_pos (sum_pos' (fun _ _ => sq_nonneg _) ⟨s0, mem_univ _, by have := c0 s0 rfl; positivity⟩) (by positivity)
  --> ⊢ (E1 F fun u => Kin u u) = Z * KN ψ
  · have := k6.fub; simp only [k7] at this
    --> this : (↑13 + 1) * In (13 + 1) kl = In 13 fun l => ∑ σ, Kin (sl F σ l) (sl F σ l)
    rw [E1, ← this, In, LI_eq k6, hZ, div_mul_eq_mul_div, ← k4]; simp only [k5]; norm_num; /-> ⊢ 14 * ((∫ (x : Fin (13 + 1) → Space × Fin 2), kinY F 0 x) / 87178291200) = (14 * ∫ (z : Fin 14 → Space × Fin 2), kinY F 0 z) / 87178291200 -/ ring
  --> v : Space → ℝ;  b : BM v  ⊢ E1 F (PV v) = Z * ∫ (x : Fin 14 → Space), (∑ i, v (x i)) * ψ x ^ 2
  · rw [← JJ_T1 d a b]; /-> ⊢ (JJ F fun x => ∑ i, v (x i)) = Z * ∫ (x : Fin 14 → Space), (∑ i, v (x i)) * ψ x ^ 2 -/ exact S0 _ (BM.sum b.one) fun π x => Equiv.sum_comp π fun i => v (x i)
  --> c0 : ∀ (s : Fin 14 → Fin 2), s = s0 → c✝ s ≠ 0
  --> r : ∀ (s : Fin 14 → Fin 2) (x : Fin 14 → Space), F (List.ofFn fun i => (x i, s i)) = c✝ s * ψ (x ∘ ⇑(π s))
  --> hZ : Z = (∑ s, c✝ s ^ 2) / ↑(Nat.factorial 14)
  --> k1 : ∀ (s : Fin 14 → Fin 2) (x : Fin 14 → Space) (i : Fin 14), (kinY F i fun i => (x i, s i)) = c✝ s ^ 2 * …
  --> k4 : 14 * ∫ (z : Fin 14 → Space × Fin 2), kinY F 0 z = (∑ s, c✝ s ^ 2) * KN ψ;  K : Space → Space → ℝ
  --> c : ℝ;  b : BK K;  e : ∀ (x : Space), K x x = c;  sy : ∀ (x y : Space), K x y = K y x
  · have h := S0 _ (BM.sum (s := univ) fun i => BM.sum (s := univ) (b.two i)) fun π x => Fintype.sum_equiv π _ _ fun i => Equiv.sum_comp π fun j => K (x (π i)) (x j)
    --> h : (JJ F fun l => ∑ i, ∑ i_1, K (l i) (l i_1)) = Z * ∫ (x : Fin 14 → Space), (∑ i, ∑ i_1, K (x i) (x i_1)) * ψ x ^ 2
    have u (x : XN) : ∑ i, ∑ j, K (x i) (x j) = 2 * (∑ i, ∑ j ∈ Iio i, K (x i) (x j)) + 14 * c := by
      have t (i j) : K (x i) (x j) = (if j < i then K (x i) (x j) else 0) + (if i < j then K (x j) (x i) else 0) + if i = j then c else 0 := by
        rcases lt_trichotomy i j with h | rfl | h
        --> h : i < j
        · simp [h, h.ne, h.not_gt, sy]
        --> ⊢ K (x i) (x i) = ((if i < i then K (x i) (x i) else 0) + if i < i then K (x i) (x i) else 0) + if i = i then c else 0
        · simp [e]
        --> h : j < i
        · simp [h, h.ne', h.not_gt]
      rw [sum_congr rfl fun i _ => sum_congr rfl fun j _ => t i j]; simp only [sum_add_distrib]
      --> ⊢ (((∑ x_1, ∑ x_2, if x_2 < x_1 then K (x x_1) (x x_2) else 0) + ∑ x_1, ∑ x_2, if x_1 < x_2 then K (x x_2) (x x_1) else 0) + ∑ x, ∑ x_1, if x = x_1 then c else 0) = …
      rw [sum_comm (f := fun i j => if i < j then _ else _)]; simp only [← sum_filter, filter_gt_eq_Iio]; /-> ⊢ ∑ x_1, ∑ x_2 < x_1, K (x x_1) (x x_2) + ∑ x_1, ∑ x_2 < x_1, K (x x_1) (x x_2) + ∑ x, ∑ a with x = a, c = 2 * ∑ x_1, ∑ x_2 < x_1, K (x x_1) (x x_2) + 14 * c -/ simp [filter_eq, two_mul]
    rw [JJ_T2 d a b e, N] at h; simp only [u, add_mul, mul_assoc (2 : ℝ)] at h
    --> h : E2 F K + 14 * c * (Z * ∫ (x : Fin 14 → Space), ψ x ^ 2) = Z * ∫ (x : Fin 14 → Space), 2 * ((∑ i, ∑ j < i, K (x i) (x j)) * ψ x ^ 2) + 14 * c * ψ x ^ 2
    rw [integral_add (((BM.sum fun i => BM.sum (b.two i)).int g.l2.integrable_sq).const_mul _) (g.l2.integrable_sq.const_mul _), integral_const_mul, integral_const_mul] at h
    --> h : … = Z * ((2 * ∫ (a : Fin 14 → Space), (∑ i, ∑ i_1 < i, K (a i) (a i_1)) * ψ a ^ 2) + 14 * c * ∫ (a : Fin 14 → Space), ψ a ^ 2)
    linarith

lemma s0_iff (i j) : s0 i = s0 j ↔ (i.val < 7 ↔ j.val < 7) := by unfold s0; /-> ⊢ ((if ↑i < 7 then 0 else 1) = if ↑j < 7 then 0 else 1) ↔ (↑i < 7 ↔ ↑j < 7) -/ split_ifs <;> simp [*]
lemma pauli_perm (h : Pauli 7 ψ) (π : P14) (e : ∀ i, s0 (π i) = s0 i) (x : XN) : ψ (x ∘ π) = sg π * ψ x := by
  induction hn : π.support.card using Nat.strong_induction_on generalizing π x with | _ n ih => ?_
  --> n : ℕ
  --> ih : ∀ m < n, ∀ (π : Equiv.Perm (Fin 14)), (∀ (i : Fin 14), s0 (π i) = s0 i) → ∀ (x : Fin 14 → Space), #π.support = m → ψ (x ∘ ⇑π) = sg π * ψ x
  --> hn : #π.support = n
  by_cases k : ∀ i, π i = i
  --> k : ∀ (i : Fin 14), π i = i
  · obtain rfl : π = 1 := Equiv.ext k
    --> ⊢ ψ (x ∘ ⇑1) = sg 1 * ψ x
    rw [sg_one, one_mul]; /-> ⊢ ψ (x ∘ ⇑1) = ψ x -/ rfl
  --> k : ¬∀ (i : Fin 14), π i = i
  obtain ⟨i, k⟩ := not_forall.1 k
  --> i : Fin 14;  k : ¬π i = i
  have := ih _ (hn ▸ Equiv.Perm.card_support_swap_mul k) (Equiv.swap i (π i) * π) (fun j => by
    --> j : Fin 14  ⊢ s0 ((Equiv.swap i (π i) * π) j) = s0 j
    rw [Equiv.Perm.mul_apply, Equiv.apply_swap_eq_self (e i).symm, e]) (x ∘ Equiv.swap i (π i)) rfl
  --> this : ψ ((x ∘ ⇑(Equiv.swap i (π i))) ∘ ⇑(Equiv.swap i (π i) * π)) = sg (Equiv.swap i (π i) * π) * ψ (x ∘ ⇑(Equiv.swap i (π i)))
  rw [h i (π i) (Ne.symm k) ((s0_iff _ _).1 (e i).symm), sg_mul, sg_swap (Ne.symm k)] at this
  --> this : ψ ((x ∘ ⇑(Equiv.swap i (π i))) ∘ ⇑(Equiv.swap i (π i) * π)) = -1 * sg π * -ψ x
  simpa [Function.comp_def] using this

theorem lower_lift (h1 : ContDiff ℝ (⊤ : ℕ∞) ψ) (h2 : HasCompactSupport ψ) (h3 : Pauli 7 ψ) : ∃ F : FV, Dom F ∧ AS F ∧ (∀ σ l, Sm (sl F σ l)) ∧ SRel F ψ := by
  obtain ⟨ft⟩ : Nonempty (Fintype P14) := ⟨inferInstance⟩
  let e (π : P14) (s : Fin 14 → Fin 2) : ℝ := sg π * if s ∘ π = s0 then 1 else 0
  obtain ⟨g, hg⟩ : ∃ g : (Fin 14 → Yy) → ℝ, ∀ z, g z = ∑ π : P14, e π (fun i => (z i).2) * ψ fun i => (z (π i)).1 := ⟨_, fun _ => rfl⟩
  refine ⟨fun l => if l.length = 14 then g (toFn l) else 0, fun n => ?_, fun k y z l => ?_, fun σ l => ?_, fun s => ?_⟩
  --> n : ℕ
  --> ⊢ (Measurable fun z => (fun l => if l.length = 14 then g (toFn l) else 0) (List.ofFn z)) ∧ ∃ C, ∀ (z : Fin n → Space × Fin 2), |(fun l => if l.length = 14 then g (toFn l) else 0) (List.ofFn z)| ≤ C * ∏ i, wt (z i).1
  · simp only [List.length_ofFn]
    --> ⊢ (Measurable fun z => if n = 14 then g (toFn (List.ofFn z)) else 0) ∧ ∃ C, ∀ (z : Fin n → Space × Fin 2), |if n = 14 then g (toFn (List.ofFn z)) else 0| ≤ C * ∏ i, wt (z i).1
    by_cases hn : n = 14
    swap; /-> hn : ¬n = 14 -/ · simp only [hn, if_false]; /-> ⊢ (Measurable fun z => 0) ∧ ∃ C, ∀ (z : Fin n → Space × Fin 2), |0| ≤ C * ∏ i, wt (z i).1 -/ exact Dom.zero n
    --> hn : n = 14
    subst hn; simp only [if_true, toFn_ofFn, hg]
    --> ⊢ (Measurable fun z => ∑ π, (e π fun i => (z i).2) * ψ fun i => (z (π i)).1) ∧ ∃ C, ∀ (z : Fin 14 → Space × Fin 2), |∑ π, (e π fun i => (z i).2) * ψ fun i => (z (π i)).1| ≤ C * ∏ i, wt (z i).1
    have wp (x : XN) : 0 < ∏ i, wt (x i) := prod_pos fun _ _ => wt_pos _
    obtain ⟨C, k⟩ := (h1.continuous.mul (g := fun x : XN => ∏ i, (1 + ‖x i‖) ^ 4) (by fun_prop)).bounded_above_of_compact_support h2.mul_right
    --> C : ℝ;  k : ∀ (x : Fin 14 → Space), ‖(ψ * fun x => ∏ i, (1 + ‖x i‖) ^ 4) x‖ ≤ C
    refine ⟨Finset.measurable_sum _ fun π _ => ((measurable_of_finite (e π)).comp (by fun_prop)).mul (h1.continuous.measurable.comp (by fun_prop)), ∑ π : P14, |sg π| * C, fun z => ?_⟩
    --> z : Fin 14 → Space × Fin 2
    --> ⊢ |∑ π, (e π fun i => (z i).2) * ψ fun i => (z (π i)).1| ≤ (∑ π, |sg π| * C) * ∏ i, wt (z i).1
    rw [sum_mul]; refine (abs_sum_le_sum_abs _ _).trans (sum_le_sum fun π _ => ?_)
    --> π : Equiv.Perm (Fin 14);  x✝ : π ∈ univ
    --> ⊢ |(e π fun i => (z i).2) * ψ fun i => (z (π i)).1| ≤ |sg π| * C * ∏ i, wt (z i).1
    rw [abs_mul, mul_assoc]; refine mul_le_mul (by simp only [e]; split_ifs <;> simp) ?_ (abs_nonneg _) (abs_nonneg _)
    --> ⊢ |ψ fun i => (z (π i)).1| ≤ C * ∏ i, wt (z i).1
    rw [← Equiv.prod_comp π]; simp only [wt, prod_inv_distrib]
    --> ⊢ |ψ fun i => (z (π i)).1| ≤ C * (∏ x, (1 + ‖(z (π x)).1‖) ^ 4)⁻¹
    rw [le_mul_inv_iff₀ (by positivity)]
    --> ⊢ |ψ fun i => (z (π i)).1| * ∏ x, (1 + ‖(z (π x)).1‖) ^ 4 ≤ C
    refine le_trans ?_ (k fun i => (z (π i)).1); rw [Pi.mul_apply, norm_mul]; /-> ⊢ … ≤ ‖ψ fun i => (z (π i)).1‖ * ‖∏ i, (1 + ‖(fun i => (z (π i)).1) i‖) ^ 4‖ -/ exact mul_le_mul_of_nonneg_left (le_abs_self _) (abs_nonneg _)
  --> k : List (Space × Fin 2);  y z : Space × Fin 2;  l : List (Space × Fin 2)
  --> ⊢ (fun l => if l.length = 14 then g (toFn l) else 0) (k ++ y :: z :: l) = -(fun l => if l.length = 14 then g (toFn l) else 0) (k ++ z :: y :: l)
  · simp only [List.length_append, List.length_cons]
    --> ⊢ (if k.length + (l.length + 1 + 1) = 14 then g (toFn (k ++ y :: z :: l)) else 0) = -if k.length + (l.length + 1 + 1) = 14 then g (toFn (k ++ z :: y :: l)) else 0
    split_ifs with h
    swap; /-> h : ¬k.length + (l.length + 1 + 1) = 14  ⊢ 0 = -0 -/ · simp
    --> h : k.length + (l.length + 1 + 1) = 14  ⊢ g (toFn (k ++ y :: z :: l)) = -g (toFn (k ++ z :: y :: l))
    let i : Fin 13 := ⟨k.length, by omega⟩
    rw [toFn_swap k l z y i rfl, hg, hg, ← sum_neg_distrib]
    --> ⊢ (∑ π, (e π fun i_1 => ((toFn (k ++ z :: y :: l) ∘ ⇑(Equiv.swap i.castSucc i.succ)) i_1).2) * ψ fun i_1 => ((toFn (k ++ z :: y :: l) ∘ ⇑(Equiv.swap i.castSucc i.succ)) (π i_1)).1) = ∑ x, -((e x fun i => (toFn (k ++ z :: y :: l) i).2) * ψ fun i => (toFn (k ++ z :: y :: l) (x i)).1)
    refine Fintype.sum_equiv (Equiv.mulLeft (Equiv.swap i.castSucc i.succ)) _ _ fun π => ?_
    --> π : Equiv.Perm (Fin (13 + 1))
    --> ⊢ (… * …) = -((e ((Equiv.mulLeft (Equiv.swap i.castSucc i.succ)) π) …) * ψ fun i_1 => (toFn (k ++ z :: y :: l) (((Equiv.mulLeft (Equiv.swap i.castSucc i.succ)) π) i_1)).1)
    have q : sg (Equiv.swap i.castSucc i.succ * π) = -sg π := (sg_mul _ _).trans (by rw [sg_swap (Fin.castSucc_lt_succ (i := i)).ne]; /-> ⊢ -1 * sg π = -sg π -/ ring)
    simp only [e, Equiv.coe_mulLeft, Function.comp_def, Equiv.Perm.mul_apply]
    rw [q, neg_mul, neg_mul, neg_neg]; /-> ⊢ ((sg π * if (fun x => (toFn (k ++ z :: y :: l) ((Equiv.swap i.castSucc i.succ) (π x))).2) = s0 then 1 else 0) * ψ fun i_1 => (toFn (k ++ z :: y :: l) ((Equiv.swap i.castSucc i.succ) (π i_1))).1) = (sg π * if (fun x => (toFn (k ++ z :: y :: l) ((Equiv.swap i.castSucc i.succ) (π x))).2) = s0 then 1 else 0) * ψ fun i_1 => (toFn (k ++ z :: y :: l) ((Equiv.swap i.castSucc i.succ) (π i_1))).1 -/ rfl
  --> σ : Fin 2;  l : List (Space × Fin 2)
  --> ⊢ Sm (sl (fun l => if l.length = 14 then g (toFn l) else 0) σ l)
  · unfold sl; simp only [List.length_cons]
    --> ⊢ Sm fun x => if l.length + 1 = 14 then g (toFn ((x, σ) :: l)) else 0
    split_ifs
    swap; /-> h✝ : ¬l.length + 1 = 14  ⊢ Sm fun x => 0 -/ · exact Sm'.cs contDiff_const HasCompactSupport.zero
    --> h✝ : l.length + 1 = 14  ⊢ Sm fun x => g (toFn ((x, σ) :: l))
    have u (x i) : toFn ((x, σ) :: l) i = (if i = 0 then x else (toFn ((0, σ) :: l) i).1, (toFn ((0, σ) :: l) i).2) := by
      induction i using Fin.cases <;> simp [toFn]
    generalize toFn ((0, σ) :: l) = w at u
    --> w : Fin 14 → Space × Fin 2
    --> u : ∀ (x : Space) (i : Fin 14), toFn ((x, σ) :: l) i = (if i = 0 then x else (w i).1, (w i).2)
    simp only [hg, u]
    --> ⊢ Sm fun x => ∑ x_1, (e x_1 fun i => (w i).2) * ψ fun i => if x_1 i = 0 then x else (w (x_1 i)).1
    refine Sm.sum _ fun π => Sm.mull (Sm'.cs (h1.comp (contDiff_pi.2 fun i => by split_ifs <;> fun_prop)) ?_) (Mu.const _)
    --> π : Equiv.Perm (Fin 14)  ⊢ HasCompactSupport fun x => ψ fun i => if π i = 0 then x else (w (π i)).1
    refine HasCompactSupport.intro (h2.image (continuous_apply (π.symm 0))) fun x hx => image_eq_zero_of_notMem_tsupport fun k => hx ⟨_, k, by simp⟩
  --> s : Fin 14 → Fin 2
  --> ⊢ ∃ c π, (s = s0 → c ≠ 0) ∧ ∀ (x : Fin 14 → Space), (fun l => if l.length = 14 then g (toFn l) else 0) (List.ofFn fun i => (x i, s i)) = c * ψ (x ∘ ⇑π)
  · simp only [List.length_ofFn, if_true, toFn_ofFn, hg]
    --> ⊢ ∃ c π, (s = s0 → c ≠ 0) ∧ ∀ (x : Fin 14 → Space), (∑ x_1, (e x_1 fun i => s i) * ψ fun i => x (x_1 i)) = c * ψ (x ∘ ⇑π)
    by_cases h : ∃ π : P14, s ∘ π = s0
    swap; /-> h : ¬∃ π, s ∘ ⇑π = s0 -/ · exact ⟨0, 1, fun k => (h ⟨1, k⟩).elim, fun x => by rw [zero_mul]; /-> x : Fin 14 → Space  ⊢ (∑ x_1, (e x_1 fun i => s i) * ψ fun i => x (x_1 i)) = 0 -/ exact sum_eq_zero fun π _ => by simp [e, not_exists.1 h π]⟩
    --> h : ∃ π, s ∘ ⇑π = s0
    obtain ⟨ρ, h⟩ := h
    --> ρ : Equiv.Perm (Fin 14);  h : s ∘ ⇑ρ = s0
    refine ⟨(∑ π : P14, if s ∘ π = s0 then 1 else 0) * sg ρ, ρ, fun _ => mul_ne_zero (sum_pos' (fun _ _ => by positivity) ⟨ρ, mem_univ _, by simp [h]⟩).ne' (left_ne_zero_of_mul_eq_one (sg_sq ρ)), fun x => ?_⟩
    --> x : Fin 14 → Space
    --> ⊢ (∑ x_1, (e x_1 fun i => s i) * ψ fun i => x (x_1 i)) = (∑ π, if s ∘ ⇑π = s0 then 1 else 0) * sg ρ * ψ (x ∘ ⇑ρ)
    rw [sum_mul, sum_mul]; refine sum_congr rfl fun π _ => ?_
    --> π : Equiv.Perm (Fin 14);  x✝ : π ∈ univ
    --> ⊢ ((e π fun i => s i) * ψ fun i => x (π i)) = (if s ∘ ⇑π = s0 then 1 else 0) * sg ρ * ψ (x ∘ ⇑ρ)
    obtain ⟨θ, rfl⟩ : ∃ θ, π = ρ * θ := ⟨ρ⁻¹ * π, by simp⟩
    --> ⊢ ((e (ρ * θ) fun i => s i) * ψ fun i => x ((ρ * θ) i)) = (if s ∘ ⇑(ρ * θ) = s0 then 1 else 0) * sg ρ * ψ (x ∘ ⇑ρ)
    simp only [e]; split_ifs with k
    swap; /-> k : ¬(fun i => s i) ∘ ⇑(ρ * θ) = s0  ⊢ (sg (ρ * θ) * 0 * ψ fun i => x ((ρ * θ) i)) = 0 * sg ρ * ψ (x ∘ ⇑ρ) -/ · simp
    --> k : (fun i => s i) ∘ ⇑(ρ * θ) = s0
    --> ⊢ (sg (ρ * θ) * 1 * ψ fun i => x ((ρ * θ) i)) = 1 * sg ρ * ψ (x ∘ ⇑ρ)
    erw [pauli_perm h3 θ (fun i => (congrFun h (θ i)).symm.trans (congrFun k i)) (x ∘ ρ), sg_mul]
    --> ⊢ sg ρ * sg θ * 1 * (sg θ * ψ (x ∘ ⇑ρ)) = 1 * sg ρ * ψ (x ∘ ⇑ρ)
    linear_combination (sg ρ * ψ (x ∘ ρ)) * sg_sq θ
end

end

-- MODULE Gauss
section
noncomputable section
open MeasureTheory Finset Numerics

@[simp] lemma mom0 : mom 0 = 1 := by rw [mom]; simp
@[simp] lemma mom1 : mom 1 = 0 := by rw [mom]; simp
lemma momS (k : ℕ) : mom (k + 2) = (k + 1) * mom k := by rw [mom]; simp
lemma mom2 : mom 2 = 1 := by rw [momS 0, mom0]; /-> ⊢ (↑0 + 1) * 1 = 1 -/ norm_num
lemma mom3 : mom 3 = 0 := by rw [momS 1, mom1]; norm_num
lemma mom4 : mom 4 = 3 := by rw [momS 2, mom2]; norm_num
lemma mom5 : mom 5 = 0 := by rw [momS 3, mom3]; norm_num
lemma mom6 : mom 6 = 15 := by rw [momS 4, mom4]; norm_num
lemma sig_sq {p : ℝ} (h : 0 < p) : sig p ^ 2 = 1 / (2 * p) := Real.sq_sqrt (by positivity)
lemma gint {p : ℝ} (h : 0 < p) (k : ℕ) : Integrable fun z : ℝ => z ^ k * Real.exp (-(p * z ^ 2)) := by
  simpa using integrable_rpow_mul_exp_neg_mul_sq h (s := k) (by linarith [k.cast_nonneg (α := ℝ)])
lemma gmom {p : ℝ} (h : 0 < p) (k : ℕ) : ∫ z : ℝ, z ^ k * Real.exp (-(p * z ^ 2)) = √(Real.pi / p) * (sig p ^ k * mom k) := by
  have R (k : ℕ) : ∫ z : ℝ, z ^ (k + 1) * Real.exp (-(p * z ^ 2)) = 1 / (2 * p) * (k * ∫ z : ℝ, z ^ (k - 1) * Real.exp (-(p * z ^ 2))) := by
    have := integral_eq_zero_of_hasDerivAt_of_integrable (f' := fun z => k * (z ^ (k - 1) * Real.exp (-(p * z ^ 2))) - 2 * p * (z ^ (k + 1) * Real.exp (-(p * z ^ 2)))) (fun z => by
      --> z : ℝ
      --> ⊢ HasDerivAt (fun z => z ^ k * Real.exp (-(p * z ^ 2))) (↑k * (z ^ (k - 1) * Real.exp (-(p * z ^ 2))) - 2 * p * (z ^ (k + 1) * Real.exp (-(p * z ^ 2)))) z
      have := hd_gau p 0 z; simp only [sub_zero] at this
      --> this : HasDerivAt (fun z => Real.exp (-(p * z ^ 2))) (-2 * p * z * Real.exp (-(p * z ^ 2))) z
      exact ((hasDerivAt_pow k z).fun_mul this).congr_deriv (by ring)) (((gint h _).const_mul _).sub ((gint h _).const_mul _)) (gint h k)
    --> this : ∫ (x : ℝ), ↑k * (x ^ (k - 1) * Real.exp (-(p * x ^ 2))) - 2 * p * (x ^ (k + 1) * Real.exp (-(p * x ^ 2))) = 0
    rw [integral_sub ((gint h _).const_mul _) ((gint h _).const_mul _), integral_const_mul, integral_const_mul, sub_eq_zero] at this
    --> this : ↑k * ∫ (a : ℝ), a ^ (k - 1) * Real.exp (-(p * a ^ 2)) = 2 * p * ∫ (a : ℝ), a ^ (k + 1) * Real.exp (-(p * a ^ 2))
    rw [this]; /-> ⊢ … = 1 / (2 * p) * (2 * p * ∫ (a : ℝ), a ^ (k + 1) * Real.exp (-(p * a ^ 2))) -/ field_simp
  induction k using Nat.twoStepInduction with
  --> ⊢ ∫ (z : ℝ), z ^ 0 * Real.exp (-(p * z ^ 2)) = √(Real.pi / p) * (sig p ^ 0 * mom 0)
  | zero => simpa using integral_gaussian p
  --> ⊢ ∫ (z : ℝ), z ^ 1 * Real.exp (-(p * z ^ 2)) = √(Real.pi / p) * (sig p ^ 1 * mom 1)
  | one => rw [R 0]; /-> ⊢ 1 / (2 * p) * (↑0 * ∫ (z : ℝ), z ^ (0 - 1) * Real.exp (-(p * z ^ 2))) = √(Real.pi / p) * (sig p ^ 1 * mom 1) -/ simp
  --> ih : ∫ (z : ℝ), z ^ k * Real.exp (-(p * z ^ 2)) = √(Real.pi / p) * (sig p ^ k * mom k)
  --> a✝ : ∫ (z : ℝ), z ^ (k + 1) * Real.exp (-(p * z ^ 2)) = √(Real.pi / p) * (sig p ^ (k + 1) * mom (k + 1))
  --> ⊢ ∫ (z : ℝ), z ^ (k + 2) * Real.exp (-(p * z ^ 2)) = √(Real.pi / p) * (sig p ^ (k + 2) * mom (k + 2))
  | more k ih _ => rw [R, Nat.add_sub_cancel, ih, momS, pow_add, sig_sq h]; push_cast; /-> ⊢ 1 / (2 * p) * ((↑k + 1) * (√(Real.pi / p) * (sig p ^ k * mom k))) = √(Real.pi / p) * (sig p ^ k * (1 / (2 * p)) * ((↑k + 1) * mom k)) -/ ring
lemma gmom' {p : ℝ} (h : 0 < p) (c : ℝ) (k : ℕ) : ∫ z : ℝ, (z - c) ^ k * Real.exp (-(p * (z - c) ^ 2)) = √(Real.pi / p) * (sig p ^ k * mom k) :=
  (integral_sub_right_eq_self (fun z : ℝ => z ^ k * Real.exp (-(p * z ^ 2))) c).trans (gmom h k)
def smom (k : ℕ) (c s : ℝ) : ℝ := ∑ i ∈ range (k + 1), c ^ i * k.choose i * (s ^ (k - i) * mom (k - i))
lemma gmom2 {p : ℝ} (h : 0 < p) (c : ℝ) (k : ℕ) : ∫ z : ℝ, z ^ k * Real.exp (-(p * (z - c) ^ 2)) = √(Real.pi / p) * smom k c (sig p) := by
  rw [← integral_add_left_eq_self _ c]
  --> ⊢ ∫ (x : ℝ), (c + x) ^ k * Real.exp (-(p * (c + x - c) ^ 2)) ∂volume = √(Real.pi / p) * smom k c (sig p)
  have (z : ℝ) : (c + z) ^ k * Real.exp (-(p * (c + z - c) ^ 2)) = ∑ i ∈ range (k + 1), c ^ i * k.choose i * (z ^ (k - i) * Real.exp (-(p * z ^ 2))) := by
    rw [add_pow, sum_mul, add_sub_cancel_left]; /-> ⊢ ∑ i ∈ range (k + 1), c ^ i * z ^ (k - i) * ↑(k.choose i) * Real.exp (-(p * z ^ 2)) = … -/ exact sum_congr rfl fun _ _ => by ring
  simp only [this]
  --> ⊢ ∫ (x : ℝ), ∑ i ∈ range (k + 1), c ^ i * ↑(k.choose i) * (x ^ (k - i) * Real.exp (-(p * x ^ 2))) ∂volume = √(Real.pi / p) * smom k c (sig p)
  rw [integral_finsetSum _ fun _ _ => (gint h _).const_mul _, smom, mul_sum]
  --> ⊢ ∑ i ∈ range (k + 1), ∫ (a : ℝ), c ^ i * ↑(k.choose i) * (a ^ (k - i) * Real.exp (-(p * a ^ 2))) = ∑ i ∈ range (k + 1), √(Real.pi / p) * (c ^ i * ↑(k.choose i) * (sig p ^ (k - i) * mom (k - i)))
  exact sum_congr rfl fun _ _ => by rw [integral_const_mul, gmom h]; /-> x✝ : x✝¹ ∈ range (k + 1)  ⊢ c ^ x✝¹ * ↑(k.choose x✝¹) * (√(Real.pi / p) * (sig p ^ (k - x✝¹) * mom (k - x✝¹))) = √(Real.pi / p) * (c ^ x✝¹ * ↑(k.choose x✝¹) * (sig p ^ (k - x✝¹) * mom (k - x✝¹))) -/ ring
lemma LI_mono3 {p : ℝ} (h : 0 < p) (c : ℝ) (i j k : ℕ) :
    LI (fun x : Space => x 0 ^ i * x 1 ^ j * (x 2 - c) ^ k * G p c x) = √(Real.pi / p) ^ 3 * sig p ^ (i + j + k) * (mom i * mom j * mom k) := by
  rw [LI_eq (Sm.int (by sm))]
  --> ⊢ ∫ (x : Space), … = …
  have := int3 (fun z => (z - 0) ^ i * Real.exp (-(p * (z - 0) ^ 2))) (fun z => (z - 0) ^ j * Real.exp (-(p * (z - 0) ^ 2))) (fun z => (z - c) ^ k * Real.exp (-(p * (z - c) ^ 2)))
  --> this : ∫ (x : Space), (x.ofLp 0 - 0) ^ i * Real.exp (-(p * (x.ofLp 0 - 0) ^ 2)) * ((x.ofLp 1 - 0) ^ j * Real.exp (-(p * (x.ofLp 1 - 0) ^ 2))) * ((x.ofLp 2 - c) ^ k * Real.exp (-(p * (x.ofLp 2 - c) ^ 2))) = ((∫ (x : ℝ), (x - 0) ^ i * Real.exp (-(p * (x - 0) ^ 2))) * ∫ (x : ℝ), (x - 0) ^ j * Real.exp (-(p * (x - 0) ^ 2))) * ∫ (x : ℝ), (x - c) ^ k * Real.exp (-(p * (x - c) ^ 2))
  simp only [gmom' h] at this
  --> this : … = √(Real.pi / p) * (sig p ^ i * mom i) * (√(Real.pi / p) * (sig p ^ j * mom j)) * (√(Real.pi / p) * (sig p ^ k * mom k))
  refine Eq.trans ?_ (this.trans (by ring))
  --> ⊢ … = ∫ (x : Space), (x.ofLp 0 - 0) ^ i * Real.exp (-(p * (x.ofLp 0 - 0) ^ 2)) * ((x.ofLp 1 - 0) ^ j * Real.exp (-(p * (x.ofLp 1 - 0) ^ 2))) * ((x.ofLp 2 - c) ^ k * Real.exp (-(p * (x.ofLp 2 - c) ^ 2)))
  congr 1; ext x; simp only [G_eq, G1, sub_zero]; /-> x : Space  ⊢ … * (Real.exp (-(p * x.ofLp 0 ^ 2)) * Real.exp (-(p * x.ofLp 1 ^ 2)) * …) = x.ofLp 0 ^ i * Real.exp (-(p * x.ofLp 0 ^ 2)) * (x.ofLp 1 ^ j * Real.exp (-(p * x.ofLp 1 ^ 2))) * ((x.ofLp 2 - c) ^ k * Real.exp (-(p * (x.ofLp 2 - c) ^ 2))) -/ ring
lemma G_mul {a b : ℝ} (h : 0 < a + b) (c d : ℝ) (x : Space) : G a c x * G b d x = gpre a c b d * G (a + b) (gcen a c b d) x := by
  simp only [G, gpre, gcen, r2, ← Real.exp_add]; congr 1; field_simp; /-> ⊢ (-(a * (x.ofLp 0 ^ 2 + x.ofLp 1 ^ 2 + (x.ofLp 2 - c) ^ 2)) + -(b * (x.ofLp 0 ^ 2 + x.ofLp 1 ^ 2 + (x.ofLp 2 - d) ^ 2))) * (a + b) = -(a * b * (c - d) ^ 2) + -((x.ofLp 0 ^ 2 + x.ofLp 1 ^ 2) * (a + b) ^ 2 + (x.ofLp 2 * (a + b) - (a * c + b * d)) ^ 2) -/ ring

def Hh (t : ℕ) (x : Space) : ℝ := ∑ a ∈ range (Numerics.mt t + 1), hc t a * (x 0 ^ (Numerics.mt t - a) * x 1 ^ a)
def prim (t : ℕ) (a c : ℝ) (x : Space) : ℝ := Hh t x * G a c x
notation "mm" => Numerics.mt
@[fun_prop] lemma Mu.hh (t : ℕ) : Mu fun x => Hh t x := by unfold Hh; /-> ⊢ Mu fun x => ∑ a ∈ range (mm t + 1), hc t a * (x.ofLp 0 ^ (mm t - a) * x.ofLp 1 ^ a) -/ sm
@[fun_prop] lemma Sm.pr (t : ℕ) {a : ℝ} (c : ℝ) (h : 0 < a) : Sm fun x => prim t a c x := (Sm.gg c h).mull (Mu.hh t)
lemma LI_sumc {α ι : Type*} [MeasureSpace α] {s : Finset ι} {f : ι → α → ℝ} {g : ι → ℝ} (h : ∀ i ∈ s, LI (f i) = g i) :
    LI (fun x => ∑ i ∈ s, f i x) = ∑ i ∈ s, g i := by rw [LI_sum]; /-> ⊢ ∑ i ∈ s, LI (f i) = ∑ i ∈ s, g i -/ exact sum_congr rfl h
lemma LI_WK {p : ℝ} (h : 0 < p) (c : ℝ) (t u k l : ℕ) :
    LI (fun x : Space => Hh t x * (Hh u x * ((x 0 ^ 2 + x 1 ^ 2) ^ k * ((x 2 - c) ^ l * G p c x)))) = √(Real.pi / p) ^ 3 * sig p ^ (mm t + mm u + 2 * k + l) * mom l * WK t u k := by
  simp only [Hh, add_pow, sum_mul]; simp only [WK, mul_sum]
  refine LI_sumc fun a ha => LI_sumc fun b hb => LI_sumc fun i hi => ?_
  --> a : ℕ;  ha : a ∈ range (mm t + 1);  b : ℕ;  hb : b ∈ range (mm u + 1);  i : ℕ;  hi : i ∈ range (k + 1)
  --> ⊢ (LI fun x => hc t a * (x.ofLp 0 ^ (mm t - a) * x.ofLp 1 ^ a) * (hc u b * (x.ofLp 0 ^ (mm u - b) * x.ofLp 1 ^ b) * ((x.ofLp 0 ^ 2) ^ i * (x.ofLp 1 ^ 2) ^ (k - i) * ↑(k.choose i) * ((x.ofLp 2 - c) ^ l * G p c x)))) = … * (hc t a * hc u b * ↑(k.choose i) * (mom (mm t - a + (mm u - b) + 2 * i) * mom (a + b + 2 * (k - i))))
  rw [mem_range] at ha hb hi
  --> ha : a < mm t + 1;  hb : b < mm u + 1;  hi : i < k + 1
  have := LI_mono3 h c (mm t - a + (mm u - b) + 2 * i) (a + b + 2 * (k - i)) l
  --> this : (LI fun x => x.ofLp 0 ^ (mm t - a + (mm u - b) + 2 * i) * x.ofLp 1 ^ (a + b + 2 * (k - i)) * (x.ofLp 2 - c) ^ l * G p c x) = √(Real.pi / p) ^ 3 * sig p ^ (mm t - a + (mm u - b) + 2 * i + (a + b + 2 * (k - i)) + l) * (mom (mm t - a + (mm u - b) + 2 * i) * mom (a + b + 2 * (k - i)) * mom l)
  rw [show mm t - a + (mm u - b) + 2 * i + (a + b + 2 * (k - i)) = mm t + mm u + 2 * k by omega] at this
  --> this : … = √(Real.pi / p) ^ 3 * sig p ^ (mm t + mm u + 2 * k + l) * …
  have := congrArg (hc t a * hc u b * k.choose i * ·) this
  --> this : (hc t a * hc u b * ↑(k.choose i) * LI …) = hc t a * hc u b * ↑(k.choose i) * (… * …)
  simp only [← LI_mul] at this
  --> this : (LI fun x => hc t a * hc u b * ↑(k.choose i) * (… * G p c x)) = …
  exact Eq.trans (LI_congr fun x => by ring) (this.trans (by ring))
lemma LI_W4 {p : ℝ} (h : 0 < p) (z : ℝ) (t u v w : ℕ) :
    LI (fun x : Space => Hh t x * (Hh u x * (Hh v x * (Hh w x * G p z x)))) = √(Real.pi / p) ^ 3 * sig p ^ (mm t + mm u + mm v + mm w) * W4 t u v w := by
  simp only [Hh, sum_mul]; simp only [W4, mul_sum]
  refine LI_sumc fun a ha => LI_sumc fun b hb => LI_sumc fun c hi => LI_sumc fun d hd => ?_
  --> a : ℕ;  ha : a ∈ range (mm t + 1);  b : ℕ;  hb : b ∈ range (mm u + 1);  c : ℕ
  --> hi : c ∈ range (mm v + 1);  d : ℕ;  hd : d ∈ range (mm w + 1)
  --> ⊢ (LI fun x => hc t a * (x.ofLp 0 ^ (mm t - a) * x.ofLp 1 ^ a) * (hc u b * (x.ofLp 0 ^ (mm u - b) * x.ofLp 1 ^ b) * (hc v c * (x.ofLp 0 ^ (mm v - c) * x.ofLp 1 ^ c) * (hc w d * (x.ofLp 0 ^ (mm w - d) * x.ofLp 1 ^ d) * G p z x)))) = … * (hc t a * hc u b * hc v c * hc w d * (mom (mm t - a + (mm u - b) + (mm v - c) + (mm w - d)) * mom (a + b + c + d)))
  rw [mem_range] at ha hb hi hd
  --> ha : a < mm t + 1;  hb : b < mm u + 1;  hi : c < mm v + 1;  hd : d < mm w + 1
  have := LI_mono3 h z (mm t - a + (mm u - b) + (mm v - c) + (mm w - d)) (a + b + c + d) 0
  --> this : (LI fun x => x.ofLp 0 ^ (mm t - a + (mm u - b) + (mm v - c) + (mm w - d)) * x.ofLp 1 ^ (a + b + c + d) * (x.ofLp 2 - z) ^ 0 * G p z x) = √(Real.pi / p) ^ 3 * sig p ^ (mm t - a + (mm u - b) + (mm v - c) + (mm w - d) + (a + b + c + d) + 0) * (mom (mm t - a + (mm u - b) + (mm v - c) + (mm w - d)) * mom (a + b + c + d) * mom 0)
  rw [show mm t - a + (mm u - b) + (mm v - c) + (mm w - d) + (a + b + c + d) + 0 = mm t + mm u + mm v + mm w by omega] at this
  --> this : … = √(Real.pi / p) ^ 3 * sig p ^ (mm t + mm u + mm v + mm w) * …
  have := congrArg (hc t a * hc u b * hc v c * hc w d * ·) this
  --> this : (hc t a * hc u b * hc v c * hc w d * LI …) = hc t a * hc u b * hc v c * hc w d * (… * …)
  simp only [← LI_mul, mom0] at this
  --> this : (LI fun x => hc t a * hc u b * hc v c * hc w d * (… * G p z x)) = hc t a * hc u b * hc v c * hc w d * (… * (… * 1))
  exact Eq.trans (LI_congr fun x => by ring) (this.trans (by ring))

lemma Lap_mul {f g : Fn} (h : Mu f) (k : Mu g) (x : Space) :
    Lap (fun x => f x * g x) x = Lap f x * g x + 2 * ∑ i, D i f x * D i g x + f x * Lap g x := by
  simp only [Lap, sum_mul, mul_sum, ← sum_add_distrib]
  --> ⊢ ∑ i, D i (D i fun x => f x * g x) x = ∑ x_1, (D x_1 (D x_1 f) x * g x + 2 * (D x_1 f x * D x_1 g x) + f x * D x_1 (D x_1 g) x)
  refine sum_congr rfl fun i _ => ?_
  --> i : Fin 3;  x✝ : i ∈ univ
  --> ⊢ D i (D i fun x => f x * g x) x = D i (D i f) x * g x + 2 * (D i f x * D i g x) + f x * D i (D i g) x
  rw [D_mul i h k, D_add i ((h.d i).mul k) (h.mul (k.d i)), D_mul i (h.d i) k, D_mul i h (k.d i)]; /-> ⊢ (fun x => (fun x => D i (fun x => D i f x) x * g x + D i f x * D i g x) x + (fun x => D i f x * D i g x + f x * D i (fun x => D i g x) x) x) x = … -/ ring
lemma D_poly (s : Finset ℕ) (c : ℕ → ℝ) (m n : ℕ → ℕ) (i : Fin 3) :
    D i (fun x => ∑ a ∈ s, c a * (x 0 ^ m a * x 1 ^ n a)) = fun x => ∑ a ∈ s, (c a * if i = 0 then m a else if i = 1 then n a else 0) * (x 0 ^ (m a - if i = 0 then 1 else 0) * x 1 ^ (n a - if i = 1 then 1 else 0)) := by
  rw [D_sum i s fun _ => by sm]; ext x
  --> x : Space  ⊢ ∑ j ∈ s, D i (fun x => c j * (x.ofLp 0 ^ m j * x.ofLp 1 ^ n j)) x = …
  refine sum_congr rfl fun a _ => ?_
  --> a : ℕ;  x✝ : a ∈ s  ⊢ D i (fun x => c a * (x.ofLp 0 ^ m a * x.ofLp 1 ^ n a)) x = …
  rw [D_mul i (by sm) (by sm), D_mul i (by sm) (by sm), D_const, D_cpow, D_cpow]
  --> ⊢ (fun x => (fun x => 0) x * (x.ofLp 0 ^ m a * x.ofLp 1 ^ n a) + c a * (fun x => (fun x => (if 0 = i then 1 else 0) * (↑(m a) * x.ofLp 0 ^ (m a - 1))) x * x.ofLp 1 ^ n a + x.ofLp 0 ^ m a * (fun x => (if 1 = i then 1 else 0) * (↑(n a) * x.ofLp 1 ^ (n a - 1))) x) x) x = …
  fin_cases i <;> simp <;> ring
lemma Hh_harm {t : ℕ} (h : t < 13) (x : Space) : Lap (Hh t) x = 0 ∧ x 0 * D 0 (Hh t) x + x 1 * D 1 (Hh t) x = mm t * Hh t x := by
  unfold Lap Hh; simp only [D_poly, Fin.sum_univ_three]
  simp only [Fin.reduceEq, if_true, if_false, Nat.sub_zero, Nat.cast_zero, mul_zero, zero_mul, sum_const_zero, add_zero]
  generalize x 0 = a; generalize x 1 = b
  --> a b : ℝ
  --> ⊢ ∑ x ∈ range (mm t + 1), hc t x * ↑(mm t - x) * ↑(mm t - x - 1) * (a ^ (mm t - x - 1 - 1) * b ^ x) + ∑ x ∈ range (mm t + 1), hc t x * ↑x * ↑(x - 1) * (a ^ (mm t - x) * b ^ (x - 1 - 1)) = 0 ∧ a * ∑ x ∈ range (mm t + 1), hc t x * ↑(mm t - x) * (a ^ (mm t - x - 1) * b ^ x) + b * ∑ x ∈ range (mm t + 1), hc t x * ↑x * (a ^ (mm t - x) * b ^ (x - 1)) = ↑(mm t) * ∑ x ∈ range (mm t + 1), hc t x * (a ^ (mm t - x) * b ^ x)
  constructor <;> interval_cases t <;> simp only [Numerics.mt, Nat.reduceAdd, Nat.reduceDiv, sum_range_succ, sum_range_zero, Nat.reduceSub] <;>
    simp only [hc, Numerics.mt, Nat.reduceAdd, Nat.reduceDiv, Nat.reduceMod, Nat.reduceSub, Nat.reduceEqDiff, if_true, if_false, zero_mul, add_zero, zero_add, OfNat.ofNat_ne_zero, one_ne_zero, zero_ne_one] <;> norm_num [Nat.choose_eq_descFactorial_div_factorial, Nat.factorial] <;> ring
lemma Hh_D2 (t : ℕ) : D 2 (Hh t) = fun _ => 0 := by unfold Hh; simp only [D_poly]; /-> ⊢ (fun x => ∑ x_1 ∈ range (mm t + 1), hc t x_1 * ↑(if 2 = 0 then mm t - x_1 else if 2 = 1 then x_1 else 0) * (x.ofLp 0 ^ (mm t - x_1 - if 2 = 0 then 1 else 0) * x.ofLp 1 ^ (x_1 - if 2 = 1 then 1 else 0))) = fun x => 0 -/ simp
lemma Lap_prim {t : ℕ} (h : t < 13) {a : ℝ} (ha : 0 < a) (c : ℝ) (x : Space) :
    Lap (prim t a c) x = (4 * a ^ 2 * r2 c x - 2 * a * (2 * mm t + 3)) * prim t a c x := by
  have L : Lap (G a c) x = (4 * a ^ 2 * r2 c x - 6 * a) * G a c x := by
    have (i : Fin 3) : D i (D i (G a c)) x = (4 * a ^ 2 * (x i - if i = 2 then c else 0) ^ 2 - 2 * a) * G a c x := by
      rw [D_G i c ha.le, D_mul i (by sm) (Mu.gg c ha.le), D_mul i (by sm) (by sm), D_sub i (by sm) (by sm), D_G i c ha.le]
      --> ⊢ (fun x => (fun x => D i (fun x => -2 * a) x * (x.ofLp i - if i = 2 then c else 0) + -2 * a * (fun x => D i (fun x => x.ofLp i) x - D i (fun x => if i = 2 then c else 0) x) x) x * G a c x + -2 * a * (x.ofLp i - if i = 2 then c else 0) * (fun x => -2 * a * (x.ofLp i - if i = 2 then c else 0) * G a c x) x) x = …
      simp only [D_const, D_coord, if_true]; /-> ⊢ (0 * (x.ofLp i - if i = 2 then c else 0) + -2 * a * (1 - 0)) * G a c x + … * (… * G a c x) = … -/ ring
    simp [Lap, this, Fin.sum_univ_three, r2]; /-> ⊢ (4 * a ^ 2 * x.ofLp 0 ^ 2 - 2 * a) * G a c x + (4 * a ^ 2 * x.ofLp 1 ^ 2 - 2 * a) * G a c x + (4 * a ^ 2 * (x.ofLp 2 - c) ^ 2 - 2 * a) * G a c x = (4 * a ^ 2 * (x.ofLp 0 ^ 2 + x.ofLp 1 ^ 2 + (x.ofLp 2 - c) ^ 2) - 6 * a) * G a c x -/ ring
  unfold prim
  --> ⊢ Lap (fun x => Hh t x * G a c x) x = (4 * a ^ 2 * r2 c x - 2 * a * (2 * ↑(mm t) + 3)) * (Hh t x * G a c x)
  rw [Lap_mul (Mu.hh t) (Mu.gg c ha.le), L, (Hh_harm h x).1]
  --> ⊢ 0 * G a c x + 2 * ∑ i, D i (fun x => Hh t x) x * D i (fun x => G a c x) x + Hh t x * ((4 * a ^ 2 * r2 c x - 6 * a) * G a c x) = …
  simp [Fin.sum_univ_three, D_G _ c ha.le, Hh_D2]
  --> ⊢ 2 * (-(D 1 (fun x => Hh t x) x * (2 * a * x.ofLp 1 * G a c x)) + -(D 0 (fun x => Hh t x) x * (2 * a * x.ofLp 0 * G a c x))) + … = …
  linear_combination (-4 * a * G a c x) * (Hh_harm h x).2
lemma D2_prim (t : ℕ) {a : ℝ} (ha : 0 < a) (c : ℝ) : D 2 (prim t a c) = fun x => -2 * a * (x 2 - c) * prim t a c x := by
  unfold prim; rw [D_mul 2 (Mu.hh t) (Mu.gg c ha.le), Hh_D2, D_G _ c ha.le]; ext x; simp; /-> x : Space  ⊢ Hh t x * (2 * a * (x.ofLp 2 - c) * G a c x) = 2 * a * (x.ofLp 2 - c) * (Hh t x * G a c x) -/ ring
def dw (t u : ℕ) : ℝ := if t = u then cw t else 0
lemma prim_mul {a b : ℝ} (h : 0 < a + b) (t : ℕ) (c d : ℝ) (x : Space) : prim t a c x * G b d x = gpre a c b d * prim t (a + b) (gcen a c b d) x := by
  rw [prim, mul_assoc, G_mul h, prim]; /-> ⊢ Hh t x * (gpre a c b d * G (a + b) (gcen a c b d) x) = gpre a c b d * (Hh t x * G (a + b) (gcen a c b d) x) -/ ring
section
variable [FF] {t u : ℕ} (ht : t < 13) (hu : u < 13)
include ht hu
lemma LI_poly {p : ℝ} (h : 0 < p) (c a0 a1 a2 a3 a4 b0 b1 b2 c0 : ℝ) :
    LI (fun x : Space => (a0 + a1 * (x 2 - c) + a2 * (x 2 - c) ^ 2 + a3 * (x 2 - c) ^ 3 + a4 * (x 2 - c) ^ 4 + (x 0 ^ 2 + x 1 ^ 2) * (b0 + b1 * (x 2 - c) + b2 * (x 2 - c) ^ 2) + c0 * (x 0 ^ 2 + x 1 ^ 2) ^ 2) * (Hh t x * Hh u x * G p c x))
    = dw t u * bas (mm t) p * (a0 + a2 / (2 * p) + 3 * a4 / (2 * p) ^ 2 + (2 * mm t + 2) / (2 * p) * (b0 + b2 / (2 * p) + c0 * (2 * mm t + 4) / (2 * p))) := by
  obtain ⟨w0, w1, w2⟩ := FF.wk t ht u hu
  --> w0 : WK t u 0 = if t = u then cw t else 0;  w1 : WK t u 1 = WK t u 0 * (2 * ↑(mm t) + 2)
  --> w2 : WK t u 2 = WK t u 1 * (2 * ↑(mm t) + 4)
  let I (k l : ℕ) := LI (fun x : Space => Hh t x * (Hh u x * ((x 0 ^ 2 + x 1 ^ 2) ^ k * ((x 2 - c) ^ l * G p c x))))
  trans a0 * I 0 0 + a1 * I 0 1 + a2 * I 0 2 + a3 * I 0 3 + a4 * I 0 4 + b0 * I 1 0 + b1 * I 1 1 + b2 * I 1 2 + c0 * I 2 0
  --> ⊢ … = a0 * I 0 0 + a1 * I 0 1 + a2 * I 0 2 + a3 * I 0 3 + a4 * I 0 4 + b0 * I 1 0 + b1 * I 1 1 + b2 * I 1 2 + c0 * I 2 0
  · simp only [I, ← LI_mul]; (iterate 8 rw [← LI_add]); exact LI_congr fun x => by ring
  --> ⊢ a0 * I 0 0 + a1 * I 0 1 + a2 * I 0 2 + a3 * I 0 3 + a4 * I 0 4 + b0 * I 1 0 + b1 * I 1 1 + b2 * I 1 2 + c0 * I 2 0 = …
  have hI (k l : ℕ) : I k l = _ := LI_WK h c t u k l
  --> hI : ∀ (k l : ℕ), I k l = √(Real.pi / p) ^ 3 * sig p ^ (mm t + mm u + 2 * k + l) * mom l * WK t u k
  clear_value I
  simp only [hI]; rw [w2, w1, w0, dw]
  split_ifs with e
  --> e : t = u  ⊢ (long)
  · subst e
    --> hu : t < 13;  w0 : WK t t 0 = if t = t then cw t else 0;  w1 : WK t t 1 = WK t t 0 * (2 * ↑(mm t) + 2)
    --> w2 : WK t t 2 = WK t t 1 * (2 * ↑(mm t) + 4)
    --> hI : ∀ (k l : ℕ), I k l = √(Real.pi / p) ^ 3 * sig p ^ (mm t + mm t + 2 * k + l) * mom l * WK t t k
    --> ⊢ (long)
    have s (k l : ℕ) : sig p ^ (mm t + mm t + 2 * k + l) = ((2 * p) ^ mm t)⁻¹ * (1 / (2 * p)) ^ k * sig p ^ l := by
      rw [← inv_pow, ← one_div, ← sig_sq h]; /-> ⊢ sig p ^ (mm t + mm t + 2 * k + l) = (sig p ^ 2) ^ mm t * (sig p ^ 2) ^ k * sig p ^ l -/ ring
    have s4 : sig p ^ 4 = (sig p ^ 2) ^ 2 := by ring
    simp only [s]; rw [s4, sig_sq h, mom2, mom3, mom4, mom0, mom1, bas]
    generalize (2 * p) ^ mm t = q; /-> q : ℝ  ⊢ (long) -/ ring
  --> e : ¬t = u  ⊢ (long)
  · simp
lemma LI_pp {a b : ℝ} (h : 0 < a + b) (c d k0 k1 l0 l1 : ℝ) :
    LI (fun x => (k1 * r2 c x - k0) * prim t a c x * ((l1 * r2 d x - l0) * prim u b d x)) = dw t u * ovl (mm t) a c b d *
      ((k1 * ((2 * mm t + 3) / (2 * (a + b)) + (gcen a c b d - c) ^ 2) - k0) * (l1 * ((2 * mm t + 3) / (2 * (a + b)) + (gcen a c b d - d) ^ 2) - l0)
       + k1 * l1 * ((2 * mm t + 3) / (2 * (a + b) ^ 2) + 2 * (gcen a c b d - c) * (gcen a c b d - d) / (a + b))) := by
  have g := G_mul h c d
  --> g : ∀ (x : Space), G a c x * G b d x = gpre a c b d * G (a + b) (gcen a c b d) x
  unfold ovl
  --> ⊢ … = dw t u * (gpre a c b d * bas (mm t) (a + b)) * …
  generalize gcen a c b d = P at *; generalize a + b = p at *
  --> P p : ℝ;  h : 0 < p;  g : ∀ (x : Space), G a c x * G b d x = gpre a c b d * G p P x
  --> ⊢ … = dw t u * (gpre a c b d * bas (mm t) p) * ((k1 * ((2 * ↑(mm t) + 3) / (2 * p) + (P - c) ^ 2) - k0) * (l1 * ((2 * ↑(mm t) + 3) / (2 * p) + (P - d) ^ 2) - l0) + k1 * l1 * ((2 * ↑(mm t) + 3) / (2 * p ^ 2) + 2 * (P - c) * (P - d) / p))
  let A := k1 * (P - c) ^ 2 - k0; let B := l1 * (P - d) ^ 2 - l0
  let A1 := 2 * k1 * (P - c); let B1 := 2 * l1 * (P - d)
  have := congrArg (gpre a c b d * ·) (LI_poly ht hu h P (A * B) (A * B1 + A1 * B) (A * l1 + A1 * B1 + k1 * B) (A1 * l1 + k1 * B1) (k1 * l1) (A * l1 + k1 * B) (A1 * l1 + k1 * B1) (2 * k1 * l1) (k1 * l1))
  simp only [← LI_mul, A, B, A1, B1] at this
  refine Eq.trans (LI_congr fun x => ?_) (this.trans (by ring))
  --> x : Space  ⊢ (long)
  trans (k1 * r2 c x - k0) * (l1 * r2 d x - l0) * Hh t x * Hh u x * (G a c x * G b d x)
  --> ⊢ … = (k1 * r2 c x - k0) * (l1 * r2 d x - l0) * Hh t x * Hh u x * (G a c x * G b d x)
  · unfold prim; /-> ⊢ (k1 * r2 c x - k0) * (Hh t x * G a c x) * ((l1 * r2 d x - l0) * (Hh u x * G b d x)) = … -/ ring
  · rw [g, r2, r2]; ring
lemma LI_zz {a b : ℝ} (h : 0 < a + b) (c d e f : ℝ) :
    LI (fun x => (x 2 - e) * (x 2 - f) * (prim t a c x * prim u b d x)) = dw t u * ovl (mm t) a c b d * ((gcen a c b d - e) * (gcen a c b d - f) + 1 / (2 * (a + b))) := by
  have g := G_mul h c d
  --> g : ∀ (x : Space), G a c x * G b d x = gpre a c b d * G (a + b) (gcen a c b d) x
  unfold ovl
  --> ⊢ … = dw t u * (gpre a c b d * bas (mm t) (a + b)) * …
  generalize gcen a c b d = P at *; generalize a + b = p at *
  --> P p : ℝ;  h : 0 < p;  g : ∀ (x : Space), G a c x * G b d x = gpre a c b d * G p P x
  --> ⊢ … = dw t u * (gpre a c b d * bas (mm t) p) * ((P - e) * (P - f) + 1 / (2 * p))
  have := congrArg (gpre a c b d * ·) (LI_poly ht hu h P ((P - e) * (P - f)) (P - e + (P - f)) 1 0 0 0 0 0 0)
  simp only [← LI_mul] at this
  refine Eq.trans (LI_congr fun x => ?_) (this.trans (by ring))
  --> x : Space
  --> ⊢ … = gpre a c b d * (((P - e) * (P - f) + (P - e + (P - f)) * (x.ofLp 2 - P) + 1 * (x.ofLp 2 - P) ^ 2 + 0 * (x.ofLp 2 - P) ^ 3 + 0 * (x.ofLp 2 - P) ^ 4 + (x.ofLp 0 ^ 2 + x.ofLp 1 ^ 2) * (0 + 0 * (x.ofLp 2 - P) + 0 * (x.ofLp 2 - P) ^ 2) + 0 * (x.ofLp 0 ^ 2 + x.ofLp 1 ^ 2) ^ 2) * (Hh t x * Hh u x * G p P x))
  unfold prim; /-> ⊢ (x.ofLp 2 - e) * (x.ofLp 2 - f) * (Hh t x * G a c x * (Hh u x * G b d x)) = … -/ linear_combination (x 2 - e) * (x 2 - f) * Hh t x * Hh u x * g x
lemma ip_prim {a b : ℝ} (h : 0 < a + b) (c d : ℝ) : ip (prim t a c) (prim u b d) = dw t u * ovl (mm t) a c b d := by
  simpa [ip_def] using LI_pp ht hu h c d (-1) 0 (-1) 0
lemma ip_lap {a b : ℝ} (ha : 0 < a) (hb : 0 < b) (c d : ℝ) : ip (prim t a c) (Lap (prim u b d)) = dw t u * lap (mm t) a c b d := by
  have := LI_pp ht hu (add_pos ha hb) c d (-1) 0 (2 * b * (2 * mm u + 3)) (4 * b ^ 2)
  refine Eq.trans (LI_congr fun x => by rw [Lap_prim hu hb]; ring) (this.trans ?_)
  --> ⊢ dw t u * ovl (mm t) a c b d * ((0 * ((2 * ↑(mm t) + 3) / (2 * (a + b)) + (gcen a c b d - c) ^ 2) - -1) * (4 * b ^ 2 * ((2 * ↑(mm t) + 3) / (2 * (a + b)) + (gcen a c b d - d) ^ 2) - 2 * b * (2 * ↑(mm u) + 3)) + 0 * (4 * b ^ 2) * ((2 * ↑(mm t) + 3) / (2 * (a + b) ^ 2) + 2 * (gcen a c b d - c) * (gcen a c b d - d) / (a + b))) = dw t u * lap (mm t) a c b d
  unfold dw lap lpf; split_ifs with e
  --> e : t = u
  --> ⊢ cw t * ovl (mm t) a c b d * … = cw t * (ovl (mm t) a c b d * (4 * b ^ 2 * ((2 * ↑(mm t) + 3) / (2 * (a + b)) + (gcen a c b d - d) ^ 2) - 2 * b * (2 * ↑(mm t) + 3)))
  · subst e; /-> hu : t < 13  ⊢ cw t * ovl (mm t) a c b d * (… * … + 0 * (4 * b ^ 2) * ((2 * ↑(mm t) + 3) / (2 * (a + b) ^ 2) + 2 * (gcen a c b d - c) * (gcen a c b d - d) / (a + b))) = cw t * (ovl (mm t) a c b d * (4 * b ^ 2 * ((2 * ↑(mm t) + 3) / (2 * (a + b)) + (gcen a c b d - d) ^ 2) - 2 * b * (2 * ↑(mm t) + 3))) -/ ring
  --> e : ¬t = u
  --> ⊢ 0 * ovl (mm t) a c b d * … = 0 * (ovl (mm t) a c b d * (4 * b ^ 2 * ((2 * ↑(mm t) + 3) / (2 * (a + b)) + (gcen a c b d - d) ^ 2) - 2 * b * (2 * ↑(mm t) + 3)))
  · simp
lemma ip_lap2 {a b : ℝ} (ha : 0 < a) (hb : 0 < b) (c d : ℝ) : ip (Lap (prim t a c)) (Lap (prim u b d)) = dw t u * lap2 (mm t) a c b d := by
  simp only [ip_def, Lap_prim hu hb, Lap_prim ht ha, LI_pp ht hu (add_pos ha hb), dw, lap2, lpf]
  split_ifs with e
  --> e : t = u  ⊢ (long)
  · subst e; /-> hu : t < 13  ⊢ (long) -/ ring
  --> e : ¬t = u  ⊢ (long)
  · simp
end

def Kg (g : ℝ) (x y : Space) : ℝ := Real.exp (-(g * ‖x - y‖ ^ 2))
lemma Kg_comm (g : ℝ) (x y : Space) : Kg g x y = Kg g y x := by rw [Kg, norm_sub_rev, Kg]
lemma Kg_eq (g : ℝ) (x y : Space) : Kg g x y = G1 0 g (x 0) y * G1 1 g (x 1) y * G1 2 g (x 2) y := by
  simp only [Kg, G1, nsq, ← Real.exp_add, PiLp.sub_apply]; congr 1; /-> ⊢ -(g * ((x.ofLp 0 - y.ofLp 0) ^ 2 + (x.ofLp 1 - y.ofLp 1) ^ 2 + (x.ofLp 2 - y.ofLp 2) ^ 2)) = -(g * (y.ofLp 0 - x.ofLp 0) ^ 2) + -(g * (y.ofLp 1 - x.ofLp 1) ^ 2) + -(g * (y.ofLp 2 - x.ofLp 2) ^ 2) -/ ring
@[fun_prop] lemma Mu.kg {g : ℝ} (h : 0 ≤ g) (x : Space) : Mu fun y => Kg g x y := by simp only [Kg_eq]; /-> ⊢ Mu fun y => G1 0 g (x.ofLp 0) y * G1 1 g (x.ofLp 1) y * G1 2 g (x.ofLp 2) y -/ sm
lemma conv_mono {q g : ℝ} (hq : 0 < q) (hg : 0 ≤ g) (Q : ℝ) (c d : ℕ) (x : Space) :
    LI (fun y : Space => y 0 ^ c * y 1 ^ d * G q Q y * Kg g x y) = √(Real.pi / (q + g)) ^ 3 * G (q * (g / (q + g))) Q x * (smom c (g / (q + g) * x 0) (sig (q + g)) * smom d (g / (q + g) * x 1) (sig (q + g))) := by
  have h : 0 < q + g := by positivity
  have I (k : ℕ) (Q w : ℝ) : ∫ z : ℝ, z ^ k * (Real.exp (-(q * (z - Q) ^ 2)) * Real.exp (-(g * (z - w) ^ 2))) = Real.exp (-(q * (g / (q + g)) * (w - Q) ^ 2)) * (√(Real.pi / (q + g)) * smom k (q / (q + g) * Q + g / (q + g) * w) (sig (q + g))) := by
    rw [← gmom2 h, ← integral_const_mul]; congr 1; ext z
    --> z : ℝ  ⊢ … = … * (z ^ k * Real.exp (-((q + g) * (z - (q / (q + g) * Q + g / (q + g) * w)) ^ 2)))
    rw [mul_left_comm (Real.exp _), ← Real.exp_add, ← Real.exp_add]; congr 2; field_simp; /-> ⊢ (-(q * (z - Q) ^ 2) + -(g * (z - w) ^ 2)) * (q + g) = -(q * g * (w - Q) ^ 2) + -(z * (q + g) - (q * Q + g * w)) ^ 2 -/ ring
  rw [LI_eq (Sm.int (by sm))]
  --> ⊢ ∫ (x_1 : Space), x_1.ofLp 0 ^ c * x_1.ofLp 1 ^ d * G q Q x_1 * Kg g x x_1 = …
  let F (k : ℕ) (Q w z : ℝ) := z ^ k * (Real.exp (-(q * (z - Q) ^ 2)) * Real.exp (-(g * (z - w) ^ 2)))
  have := int3 (F c 0 (x 0)) (F d 0 (x 1)) (F 0 Q (x 2))
  --> this : ∫ (x_1 : Space), F c 0 (x.ofLp 0) (x_1.ofLp 0) * F d 0 (x.ofLp 1) (x_1.ofLp 1) * F 0 Q (x.ofLp 2) (x_1.ofLp 2) = ((∫ (x_1 : ℝ), F c 0 (x.ofLp 0) x_1) * ∫ (x_1 : ℝ), F d 0 (x.ofLp 1) x_1) * ∫ (x_1 : ℝ), F 0 Q (x.ofLp 2) x_1
  simp only [F, I] at this
  refine Eq.trans ?_ (this.trans ?_)
  --> ⊢ … = ∫ (x_1 : Space), x_1.ofLp 0 ^ c * (Real.exp (-(q * (x_1.ofLp 0 - 0) ^ 2)) * Real.exp (-(g * (x_1.ofLp 0 - x.ofLp 0) ^ 2))) * (x_1.ofLp 1 ^ d * (Real.exp (-(q * (x_1.ofLp 1 - 0) ^ 2)) * Real.exp (-(g * (x_1.ofLp 1 - x.ofLp 1) ^ 2)))) * (x_1.ofLp 2 ^ 0 * (Real.exp (-(q * (x_1.ofLp 2 - Q) ^ 2)) * Real.exp (-(g * (x_1.ofLp 2 - x.ofLp 2) ^ 2))))
  · congr 1; ext y; simp only [G_eq, Kg_eq, G1]; /-> y : Space  ⊢ (long) -/ ring
  · have s0 (a b : ℝ) : smom 0 a b = 1 := by simp [smom]
    simp only [s0, mul_zero, zero_add, G_eq, G1]; ring
lemma conv_prim {t : ℕ} (ht : t < 13) {q g : ℝ} (hq : 0 < q) (hg : 0 ≤ g) (Q : ℝ) (x : Space) :
    LI (fun y => prim t q Q y * Kg g x y) = √(Real.pi / (q + g)) ^ 3 * (g / (q + g)) ^ mm t * prim t (q * (g / (q + g))) Q x := by
  have (k s : ℝ) : k ^ mm t * Hh t x = ∑ a ∈ range (mm t + 1), hc t a * (smom (mm t - a) (k * x 0) s * smom a (k * x 1) s) := by
    unfold Hh; generalize x 0 = a; generalize x 1 = b
    --> a b : ℝ
    --> ⊢ k ^ mm t * ∑ a_1 ∈ range (mm t + 1), hc t a_1 * (a ^ (mm t - a_1) * b ^ a_1) = ∑ a_1 ∈ range (mm t + 1), hc t a_1 * (smom (mm t - a_1) (k * a) s * smom a_1 (k * b) s)
    interval_cases t <;> simp only [Numerics.mt, Nat.reduceAdd, Nat.reduceDiv, sum_range_succ, sum_range_zero, Nat.reduceSub] <;>
      simp only [hc, Numerics.mt, Nat.reduceAdd, Nat.reduceDiv, Nat.reduceMod, Nat.reduceSub, Nat.reduceEqDiff, if_true, if_false, zero_mul, add_zero, zero_add, OfNat.ofNat_ne_zero, one_ne_zero, zero_ne_one] <;>
      simp only [smom, Nat.reduceAdd, sum_range_succ, sum_range_zero, Nat.reduceSub, mom0, mom1, mom2, mom3, mom4, mom5, mom6, mul_zero, add_zero, zero_add] <;> norm_num [Nat.choose_eq_descFactorial_div_factorial, Nat.factorial] <;> ring
  trans √(Real.pi / (q + g)) ^ 3 * G (q * (g / (q + g))) Q x * ((g / (q + g)) ^ mm t * Hh t x)
  --> ⊢ … = √(Real.pi / (q + g)) ^ 3 * G (q * (g / (q + g))) Q x * ((g / (q + g)) ^ mm t * Hh t x)
  · rw [this _ (sig (q + g)), mul_sum]; simp only [prim, Hh, sum_mul]
    --> ⊢ (LI fun y => ∑ i ∈ range (mm t + 1), hc t i * (y.ofLp 0 ^ (mm t - i) * y.ofLp 1 ^ i) * G q Q y * Kg g x y) = ∑ x_1 ∈ range (mm t + 1), … * (hc t x_1 * (smom (mm t - x_1) (g / (q + g) * x.ofLp 0) (sig (q + g)) * smom x_1 (g / (q + g) * x.ofLp 1) (sig (q + g))))
    refine LI_sumc fun a _ => ?_
    --> a : ℕ;  x✝ : a ∈ range (mm t + 1)
    --> ⊢ (LI fun y => hc t a * (y.ofLp 0 ^ (mm t - a) * y.ofLp 1 ^ a) * G q Q y * Kg g x y) = … * (hc t a * (smom (mm t - a) (g / (q + g) * x.ofLp 0) (sig (q + g)) * smom a (g / (q + g) * x.ofLp 1) (sig (q + g))))
    rw [mul_left_comm, ← conv_mono hq hg, ← LI_mul]; /-> ⊢ … = LI fun x_1 => hc t a * (x_1.ofLp 0 ^ (mm t - a) * x_1.ofLp 1 ^ a * G q Q x_1 * Kg g x x_1) -/ exact LI_congr fun _ => by ring
  --> ⊢ √(Real.pi / (q + g)) ^ 3 * G (q * (g / (q + g))) Q x * ((g / (q + g)) ^ mm t * Hh t x) = …
  · rw [prim]; /-> ⊢ … = … * (Hh t x * G (q * (g / (q + g))) Q x) -/ ring
def cou (K : Space → Space → ℝ) (f g : Fn) : ℝ := LI fun x => f x * LI fun y => g y * K x y
lemma cou_prim {p q g : ℝ} (hp : 0 < p) (hq : 0 < q) (hg : 0 ≤ g) (P Q : ℝ) (t u v w : ℕ) :
    cou (Kg g) (fun x => Hh t x * (Hh u x * G p P x)) (fun x => Hh v x * (Hh w x * G q Q x)) = gpre p P (q * (g / (q + g))) Q * xy2 t u v w p q g := by
  have I (x : Space) : LI (fun y => Hh v y * (Hh w y * G q Q y) * Kg g x y) = ∑ c ∈ range (mm v + 1), ∑ d ∈ range (mm w + 1), hc v c * hc w d * LI (fun y : Space => y 0 ^ (mm v - c + (mm w - d)) * y 1 ^ (c + d) * G q Q y * Kg g x y) := by
    simp only [Hh, mul_assoc, sum_mul]; simp only [mul_sum, ← LI_mul]
    --> ⊢ (LI fun y => ∑ x_1 ∈ range (mm v + 1), ∑ i ∈ range (mm w + 1), hc v x_1 * (y.ofLp 0 ^ (mm v - x_1) * (y.ofLp 1 ^ x_1 * (hc w i * (y.ofLp 0 ^ (mm w - i) * (y.ofLp 1 ^ i * (G q Q y * Kg g x y))))))) = ∑ x_1 ∈ range (mm v + 1), ∑ x_2 ∈ range (mm w + 1), LI fun x_3 => hc v x_1 * (hc w x_2 * (x_3.ofLp 0 ^ (mm v - x_1 + (mm w - x_2)) * (x_3.ofLp 1 ^ (x_1 + x_2) * (G q Q x_3 * Kg g x x_3))))
    exact LI_sumc fun a _ => LI_sumc fun b _ => LI_congr fun _ => by ring
  simp only [cou, I, conv_mono hq hg, xy2]
  have hk : 0 ≤ g / (q + g) := by positivity
  generalize g / (q + g) = k at *
  --> k : ℝ;  hk : 0 ≤ k  ⊢ (long)
  have h : 0 < p + q * k := by positivity
  rw [← mul_assoc]
  have W (F : ℕ → ℝ) : ∑ n ∈ range (mm v + mm w + 1), W5 t u v w n * F n = ∑ a ∈ range (mm t + 1), ∑ b ∈ range (mm u + 1), hc t a * hc u b * ∑ c ∈ range (mm v + 1), ∑ d ∈ range (mm w + 1), hc v c * hc w d *
      ∑ i ∈ range (mm v - c + (mm w - d) + 1), ∑ j ∈ range (c + d + 1), (mm v - c + (mm w - d)).choose i * mom (mm t - a + (mm u - b) + i) * mom (mm v - c + (mm w - d) - i) * ((c + d).choose j * mom (a + b + j) * mom (c + d - j)) * F (i + j) := by
    simp only [W5, WU, mul_sum, sum_mul]
    iterate 6 (rw [sum_comm]; refine sum_congr rfl fun _ h => ?_; rw [mem_range] at h)
    --> h✝⁴ : x✝⁵ < mm t + 1;  h✝³ : x✝⁴ < mm u + 1;  h✝² : x✝³ < mm v + 1;  h✝¹ : x✝² < mm w + 1
    --> h✝ : x✝¹ < mm v - x✝³ + (mm w - x✝²) + 1;  h : x✝ < x✝³ + x✝² + 1  ⊢ (long)
    simp only [mul_ite, ite_mul, mul_zero, zero_mul, sum_ite_eq, mem_range]
    rw [if_pos (by omega)]; ring
  rw [W]; simp only [Hh, smom, mul_assoc, sum_mul]; simp only [mul_sum]
  refine LI_sumc fun a ha => LI_sumc fun b hb => LI_sumc fun c hc' => LI_sumc fun d hd => LI_sumc fun i hi => LI_sumc fun j hj => ?_
  --> a : ℕ;  ha : a ∈ range (mm t + 1);  b : ℕ;  hb : b ∈ range (mm u + 1);  c : ℕ
  --> hc' : c ∈ range (mm v + 1);  d : ℕ;  hd : d ∈ range (mm w + 1);  i : ℕ
  --> hi : i ∈ range (mm v - c + (mm w - d) + 1);  j : ℕ;  hj : j ∈ range (c + d + 1)  ⊢ (long)
  rw [mem_range] at ha hb hc' hd hi hj
  --> ha : a < mm t + 1;  hb : b < mm u + 1;  hc' : c < mm v + 1;  hd : d < mm w + 1
  --> hi : i < mm v - c + (mm w - d) + 1;  hj : j < c + d + 1  ⊢ (long)
  have := LI_mono3 h (gcen p P (q * k) Q) (mm t - a + (mm u - b) + i) (a + b + j) 0
  --> this : (LI fun x => x.ofLp 0 ^ (mm t - a + (mm u - b) + i) * x.ofLp 1 ^ (a + b + j) * (x.ofLp 2 - gcen p P (q * k) Q) ^ 0 * G (p + q * k) (gcen p P (q * k) Q) x) = √(Real.pi / (p + q * k)) ^ 3 * sig (p + q * k) ^ (mm t - a + (mm u - b) + i + (a + b + j) + 0) * (mom (mm t - a + (mm u - b) + i) * mom (a + b + j) * mom 0)
  --> ⊢ (long)
  rw [show mm t - a + (mm u - b) + i + (a + b + j) + 0 = mm t + mm u + (i + j) by omega] at this
  --> this : … = √(Real.pi / (p + q * k)) ^ 3 * sig (p + q * k) ^ (mm t + mm u + (i + j)) * …  ⊢ (long)
  rw [show mm v + mm w - (i + j) = (mm v - c + (mm w - d) - i) + (c + d - j) by omega]
  generalize mm v - c + (mm w - d) = e
  --> e : ℕ  ⊢ (long)
  let C := hc t a * hc u b * hc v c * hc w d * √(Real.pi / (q + g)) ^ 3 * k ^ (i + j) * e.choose i * (c + d).choose j * sig (q + g) ^ (e - i + (c + d - j)) * mom (e - i) * mom (c + d - j)
  have := congrArg (C * gpre p P (q * k) Q * ·) this
  --> this : (C * gpre p P (q * k) Q * LI …) = C * gpre p P (q * k) Q * (… * …)  ⊢ (long)
  simp only [← LI_mul, mom0] at this
  --> this : (LI fun x => C * gpre p P (q * k) Q * (… * …)) = C * gpre p P (q * k) Q * (… * (… * 1))
  --> ⊢ (long)
  refine Eq.trans (LI_congr fun x => ?_) (this.trans (by simp only [C]; ring))
  --> x : Space  ⊢ (long)
  linear_combination (exp := 1) C * x 0 ^ (mm t - a + (mm u - b) + i) * x 1 ^ (a + b + j) * G_mul h P Q x
end

end

-- MODULE Rad
section
noncomputable section
open MeasureTheory Finset Numerics

inductive RL (N : ℕ) : (ℝ → ℝ → ℕ → ℝ) → (ℝ → ℝ) → Prop
  | base (b : ℝ) (n : ℕ) (a : ℝ) (ha : 0 ≤ a) (hn : n ≤ N) : RL N (fun x y o => rt b n a N x y o) (fun r => b * rv n a r)
  | zero : RL N (fun _ _ _ => 0) (fun _ => 0)
  | add {f g F H} : RL N f F → RL N g H → RL N (fun x y o => f x y o + g x y o) (fun r => F r + H r)

lemma RL.sum {N : ℕ} (n : ℕ) {f : ℕ → ℝ → ℝ → ℕ → ℝ} {F : ℕ → ℝ → ℝ} (h : ∀ i, RL N (f i) (F i)) :
    RL N (fun x y o => ∑ i ∈ range n, f i x y o) (fun r => ∑ i ∈ range n, F i r) := by
  induction n with
  --> ⊢ RL N (fun x y o => ∑ i ∈ range 0, f i x y o) fun r => ∑ i ∈ range 0, F i r
  | zero => simpa using RL.zero
  --> ih : RL N (fun x y o => ∑ i ∈ range n, f i x y o) fun r => ∑ i ∈ range n, F i r
  --> ⊢ RL N (fun x y o => ∑ i ∈ range (n + 1), f i x y o) fun r => ∑ i ∈ range (n + 1), F i r
  | succ n ih => simpa only [sum_range_succ] using ih.add (h n)

lemma RL.ite {N : ℕ} (p : Prop) [Decidable p] {f F} (h : RL N f F) :
    RL N (fun x y o => if p then f x y o else 0) (fun r => if p then F r else 0) := by
  by_cases hp : p
  --> hp : p
  · simpa [hp] using h
  --> hp : ¬p
  · simpa [hp] using RL.zero

lemma rv_pos (n : ℕ) (a : ℝ) {r : ℝ} (h : 0 < r) : 0 < rv n a r := by unfold rv; /-> ⊢ 0 < Real.exp (-(a * r ^ 2)) / r ^ n -/ positivity

lemma rv_tan (n : ℕ) (a : ℝ) {x r : ℝ} (hx : 0 < x) (hr : 0 < r) :
    rv n a x * (1 - (a + n / (2 * x ^ 2)) * (r ^ 2 - x ^ 2)) ≤ rv n a r := by
  have e : ∀ r : ℝ, 0 < r → rv n a r = Real.exp (-(a * r ^ 2) - n * Real.log r) := by
    intro r hr
    --> hr✝ : 0 < r✝
    rw [Real.exp_sub, Real.exp_nat_mul, Real.exp_log hr]; /-> ⊢ rv n a r = Real.exp (-(a * r ^ 2)) / r ^ n -/ rfl
  have l := Real.log_le_sub_one_of_pos (show 0 < (r / x) ^ 2 by positivity)
  --> l : Real.log ((r / x) ^ 2) ≤ (r / x) ^ 2 - 1
  rw [Real.log_pow, Real.log_div hr.ne' hx.ne'] at l
  --> l : ↑2 * (Real.log r - Real.log x) ≤ (r / x) ^ 2 - 1
  have l2 := mul_le_mul_of_nonneg_left l (show (0:ℝ) ≤ n / 2 by positivity)
  --> l2 : ↑n / 2 * (↑2 * (Real.log r - Real.log x)) ≤ ↑n / 2 * ((r / x) ^ 2 - 1)
  have e2 : (n:ℝ) / 2 * ((r / x) ^ 2 - 1) = n / (2 * x ^ 2) * (r ^ 2 - x ^ 2) := by field_simp
  rw [e2] at l2
  --> l2 : ↑n / 2 * (↑2 * (Real.log r - Real.log x)) ≤ ↑n / (2 * x ^ 2) * (r ^ 2 - x ^ 2)
  calc _ ≤ rv n a x * Real.exp (-((a + n / (2 * x ^ 2)) * (r ^ 2 - x ^ 2))) :=
        mul_le_mul_of_nonneg_left (Real.one_sub_le_exp_neg _) (rv_pos n a hx).le
    _ ≤ _ := by
      rw [e x hx, e r hr, ← Real.exp_add]; apply Real.exp_le_exp.2; push_cast at l2; /-> l2 : ↑n / 2 * (2 * (Real.log r - Real.log x)) ≤ ↑n / (2 * x ^ 2) * (r ^ 2 - x ^ 2)  ⊢ -(a * x ^ 2) - ↑n * Real.log x + -((a + ↑n / (2 * x ^ 2)) * (r ^ 2 - x ^ 2)) ≤ -(a * r ^ 2) - ↑n * Real.log r -/ linarith

lemma rv_anti (n : ℕ) {a x r : ℝ} (ha : 0 ≤ a) (hx : 0 < x) (h : x ≤ r) : rv n a r ≤ rv n a x := by
  unfold rv; /-> ⊢ Real.exp (-(a * r ^ 2)) / r ^ n ≤ Real.exp (-(a * x ^ 2)) / x ^ n -/ gcongr

lemma RL.le {N f F} (h : RL N f F) (r x y w1 w2 : ℝ) (o1 o2 : ℕ)
    (k : ∀ b n a, 0 ≤ a → n ≤ N → w1 * rt b n a N x y o1 + w2 * rt b n a N x y o2 ≤ b * rv n a r) :
    w1 * f x y o1 + w2 * f x y o2 ≤ F r := by
  induction h with
  --> b : ℝ;  n : ℕ;  a : ℝ;  ha : 0 ≤ a;  hn : n ≤ N
  --> ⊢ w1 * (fun x y o => rt b n a N x y o) x y o1 + w2 * (fun x y o => rt b n a N x y o) x y o2 ≤ (fun r => b * rv n a r) r
  | base b n a ha hn => exact k b n a ha hn
  --> ⊢ w1 * (fun x x_1 x_2 => 0) x y o1 + w2 * (fun x x_1 x_2 => 0) x y o2 ≤ (fun x => 0) r
  | zero => simp
  --> a✝¹ : RL N f✝ F✝;  a✝ : RL N g✝ H✝;  i : w1 * f✝ x y o1 + w2 * f✝ x y o2 ≤ F✝ r
  --> j : w1 * g✝ x y o1 + w2 * g✝ x y o2 ≤ H✝ r
  --> ⊢ w1 * (fun x y o => f✝ x y o + g✝ x y o) x y o1 + w2 * (fun x y o => f✝ x y o + g✝ x y o) x y o2 ≤ (fun r => F✝ r + H✝ r) r
  | add _ _ i j => beta_reduce; /-> ⊢ w1 * (f✝ x y o1 + g✝ x y o1) + w2 * (f✝ x y o2 + g✝ x y o2) ≤ F✝ r + H✝ r -/ linarith

lemma disc_ivt (g : ℕ → ℝ) (r : ℝ) (h0 : g 0 < r) (M : ℕ) (h : r ≤ g M) : ∃ i < M, g i < r ∧ r ≤ g (i + 1) := by
  induction M with
  | zero => linarith
  | succ M ih =>
    by_cases k : r ≤ g M
    · obtain ⟨i, a, b⟩ := ih k; exact ⟨i, by omega, b⟩
    · exact ⟨M, by omega, not_le.1 k, h⟩

lemma RL.pos {N f F} (h : RL N f F) {M A : ℕ}
    (k : 0 ≤ f (rg 0 M A) 1 2 ∧ 0 ≤ f (rg M M A) 1 3 ∧ ∀ i < M, ∀ o < 2, 0 ≤ f (rg i M A) (rg (i + 1) M A) o)
    {r : ℝ} (hr : 0 < r) : 0 ≤ F r := by
  have gp : ∀ i, 0 < rg i M A := fun i => Real.exp_pos _
  obtain ⟨k0, k1, k2⟩ := k
  --> k0 : 0 ≤ f (rg 0 M A) 1 2;  k1 : 0 ≤ f (rg M M A) 1 3
  --> k2 : ∀ i < M, ∀ o < 2, 0 ≤ f (rg i M A) (rg (i + 1) M A) o
  by_cases c0 : r ≤ rg 0 M A
  --> c0 : r ≤ rg 0 M A
  · refine le_trans ?_ (h.le r (rg 0 M A) 1 (1 / r ^ N) 0 2 2 ?_)
    --> ⊢ 0 ≤ 1 / r ^ N * f (rg 0 M A) 1 2 + 0 * f (rg 0 M A) 1 2
    · positivity
    --> ⊢ ∀ (b : ℝ) (n : ℕ) (a : ℝ), 0 ≤ a → n ≤ N → 1 / r ^ N * rt b n a N (rg 0 M A) 1 2 + 0 * rt b n a N (rg 0 M A) 1 2 ≤ b * rv n a r
    intro b n a ha hn
    --> b : ℝ;  n : ℕ;  a : ℝ;  ha : 0 ≤ a;  hn : n ≤ N
    have x0 := gp 0
    --> x0 : 0 < rg 0 M A
    generalize rg 0 M A = x at *
    --> x : ℝ;  k0 : 0 ≤ f x 1 2;  c0 : r ≤ x;  x0 : 0 < x
    --> ⊢ 1 / r ^ N * rt b n a N x 1 2 + 0 * rt b n a N x 1 2 ≤ b * rv n a r
    rw [zero_mul, add_zero, rt, mul_left_comm]
    --> ⊢ b * (1 / r ^ N * if 2 = 0 then rv n a x else if 2 = 1 then if 0 ≤ b then rv n a x * (1 - (a + ↑n / (2 * x ^ 2)) * (1 ^ 2 - x ^ 2)) else rv n a 1 else if 2 = 2 then if 0 ≤ b then if n = N then Real.exp (-(a * x ^ 2)) else 0 else x ^ (N - n) else if 0 ≤ b then ↑(if n = 0 ∧ a = 0 then 1 else 0) else rv n a x) ≤ b * rv n a r
    by_cases hb : 0 ≤ b
    --> hb : 0 ≤ b
    · apply mul_le_mul_of_nonneg_left _ hb
      --> ⊢ … ≤ rv n a r
      by_cases e : n = N
      --> e : n = N
      · subst e; norm_num [hb, rv]; rw [inv_mul_eq_div]; /-> h : RL n f F;  hn : n ≤ n  ⊢ Real.exp (-(a * x ^ 2)) / r ^ n ≤ Real.exp (-(a * r ^ 2)) / r ^ n -/ gcongr
      --> e : ¬n = N
      · norm_num [hb, e]; /-> ⊢ 0 ≤ rv n a r -/ exact (rv_pos n a hr).le
    --> hb : ¬0 ≤ b
    · apply mul_le_mul_of_nonpos_left _ (not_le.1 hb).le
      --> ⊢ rv n a r ≤ 1 / r ^ N * …
      norm_num [hb]
      --> ⊢ rv n a r ≤ (r ^ N)⁻¹ * x ^ (N - n)
      obtain ⟨d, rfl⟩ := Nat.exists_eq_add_of_le hn
      --> d : ℕ;  h : RL (n + d) f F;  hn : n ≤ n + d  ⊢ rv n a r ≤ (r ^ (n + d))⁻¹ * x ^ (n + d - n)
      rw [Nat.add_sub_cancel_left, rv]
      --> ⊢ Real.exp (-(a * r ^ 2)) / r ^ n ≤ (r ^ (n + d))⁻¹ * x ^ d
      calc _ ≤ 1 / r ^ n := by gcongr; rw [Real.exp_le_one_iff]; /-> ⊢ -(a * r ^ 2) ≤ 0 -/ nlinarith [sq_nonneg r]
        _ = (r ^ (n + d))⁻¹ * r ^ d := by rw [pow_add]; /-> ⊢ 1 / r ^ n = (r ^ n * r ^ d)⁻¹ * r ^ d -/ field_simp
        _ ≤ _ := by gcongr
  --> c0 : ¬r ≤ rg 0 M A
  by_cases c1 : r ≤ rg M M A
  --> c1 : r ≤ rg M M A
  · obtain ⟨i, hi, l, u⟩ := disc_ivt (fun i => rg i M A) r (not_le.1 c0) M c1
    --> i : ℕ;  hi : i < M;  l : rg i M A < r;  u : r ≤ rg (i + 1) M A
    have p0 := k2 i hi 0 (by omega)
    --> p0 : 0 ≤ f (rg i M A) (rg (i + 1) M A) 0
    have p1 := k2 i hi 1 (by omega)
    --> p1 : 0 ≤ f (rg i M A) (rg (i + 1) M A) 1
    have x0 := gp i
    --> x0 : 0 < rg i M A
    have y0 := gp (i + 1)
    --> y0 : 0 < rg (i + 1) M A
    beta_reduce at l u
    generalize rg i M A = x at *
    --> x : ℝ;  l : x < r;  p0 : 0 ≤ f x (rg (i + 1) M A) 0;  p1 : 0 ≤ f x (rg (i + 1) M A) 1;  x0 : 0 < x
    generalize rg (i + 1) M A = y at *
    --> y : ℝ;  u : r ≤ y;  y0 : 0 < y;  p0 : 0 ≤ f x y 0;  p1 : 0 ≤ f x y 1
    have d : 0 < y ^ 2 - x ^ 2 := by nlinarith
    obtain ⟨w, w0, w1, e⟩ : ∃ w : ℝ, 0 ≤ w ∧ 0 ≤ 1 - w ∧ r ^ 2 = x ^ 2 + w * (y ^ 2 - x ^ 2) := by
      refine ⟨(r ^ 2 - x ^ 2) / (y ^ 2 - x ^ 2), div_nonneg (by nlinarith) d.le, ?_, by field_simp; /-> ⊢ r ^ 2 = x ^ 2 + (r ^ 2 - x ^ 2) -/ ring⟩
      --> ⊢ 0 ≤ 1 - (r ^ 2 - x ^ 2) / (y ^ 2 - x ^ 2)
      rw [sub_nonneg, div_le_one d]; /-> ⊢ r ^ 2 - x ^ 2 ≤ y ^ 2 - x ^ 2 -/ nlinarith
    refine le_trans (by positivity) (h.le r x y (1 - w) w 0 1 ?_)
    --> ⊢ ∀ (b : ℝ) (n : ℕ) (a : ℝ), 0 ≤ a → n ≤ N → (1 - w) * rt b n a N x y 0 + w * rt b n a N x y 1 ≤ b * rv n a r
    intro b n a ha hn
    --> b : ℝ;  n : ℕ;  a : ℝ;  ha : 0 ≤ a;  hn : n ≤ N
    by_cases hb : 0 ≤ b
    --> hb : 0 ≤ b
    · have t := mul_le_mul_of_nonneg_left (rv_tan n a x0 hr) hb
      --> t : b * (rv n a x * (1 - (a + ↑n / (2 * x ^ 2)) * (r ^ 2 - x ^ 2))) ≤ b * rv n a r
      rw [e] at t
      --> t : b * (rv n a x * (1 - (a + ↑n / (2 * x ^ 2)) * (x ^ 2 + w * (y ^ 2 - x ^ 2) - x ^ 2))) ≤ b * rv n a r
      norm_num [rt, hb]; /-> ⊢ (1 - w) * (b * rv n a x) + w * (b * (rv n a x * (1 - (a + ↑n / (2 * x ^ 2)) * (y ^ 2 - x ^ 2)))) ≤ b * rv n a r -/ linarith
    --> hb : ¬0 ≤ b
    · have t1 := mul_le_mul_of_nonneg_left (rv_tan n a hr x0) w1
      --> t1 : (1 - w) * (rv n a r * (1 - (a + ↑n / (2 * r ^ 2)) * (x ^ 2 - r ^ 2))) ≤ (1 - w) * rv n a x
      have t2 := mul_le_mul_of_nonneg_left (rv_tan n a hr y0) w0
      --> t2 : w * (rv n a r * (1 - (a + ↑n / (2 * r ^ 2)) * (y ^ 2 - r ^ 2))) ≤ w * rv n a y
      generalize a + n / (2 * r ^ 2) = z at t1 t2
      --> z : ℝ;  t1 : (1 - w) * (rv n a r * (1 - z * (x ^ 2 - r ^ 2))) ≤ (1 - w) * rv n a x
      --> t2 : w * (rv n a r * (1 - z * (y ^ 2 - r ^ 2))) ≤ w * rv n a y
      rw [e] at t1 t2
      --> t1 : (1 - w) * (rv n a r * (1 - z * (x ^ 2 - (x ^ 2 + w * (y ^ 2 - x ^ 2))))) ≤ (1 - w) * rv n a x
      --> t2 : w * (rv n a r * (1 - z * (y ^ 2 - (x ^ 2 + w * (y ^ 2 - x ^ 2))))) ≤ w * rv n a y
      have t : rv n a r ≤ (1 - w) * rv n a x + w * rv n a y := by linarith
      have := mul_le_mul_of_nonpos_left t (not_le.1 hb).le
      --> this : b * ((1 - w) * rv n a x + w * rv n a y) ≤ b * rv n a r
      norm_num [rt, hb]; /-> ⊢ (1 - w) * (b * rv n a x) + w * (b * rv n a y) ≤ b * rv n a r -/ linarith
  --> c1 : ¬r ≤ rg M M A
  · refine le_trans ?_ (h.le r (rg M M A) 1 1 0 3 3 ?_)
    --> ⊢ 0 ≤ 1 * f (rg M M A) 1 3 + 0 * f (rg M M A) 1 3
    · positivity
    --> ⊢ ∀ (b : ℝ) (n : ℕ) (a : ℝ), 0 ≤ a → n ≤ N → 1 * rt b n a N (rg M M A) 1 3 + 0 * rt b n a N (rg M M A) 1 3 ≤ b * rv n a r
    intro b n a ha hn
    --> b : ℝ;  n : ℕ;  a : ℝ;  ha : 0 ≤ a;  hn : n ≤ N
    rw [zero_mul, add_zero, rt, one_mul]
    --> ⊢ (b * if 3 = 0 then rv n a (rg M M A) else if 3 = 1 then if 0 ≤ b then rv n a (rg M M A) * (1 - (a + ↑n / (2 * rg M M A ^ 2)) * (1 ^ 2 - rg M M A ^ 2)) else rv n a 1 else if 3 = 2 then if 0 ≤ b then if n = N then Real.exp (-(a * rg M M A ^ 2)) else 0 else rg M M A ^ (N - n) else if 0 ≤ b then ↑(if n = 0 ∧ a = 0 then 1 else 0) else rv n a (rg M M A)) ≤ b * rv n a r
    by_cases hb : 0 ≤ b
    --> hb : 0 ≤ b
    · apply mul_le_mul_of_nonneg_left _ hb
      --> ⊢ (if 3 = 0 then rv n a (rg M M A) else …) ≤ rv n a r
      norm_num [hb]
      --> ⊢ (if n = 0 ∧ a = 0 then 1 else 0) ≤ rv n a r
      split_ifs with e
      --> e : n = 0 ∧ a = 0  ⊢ 1 ≤ rv n a r
      · simp [e.1, e.2, rv]
      --> e : ¬(n = 0 ∧ a = 0)  ⊢ 0 ≤ rv n a r
      · exact (rv_pos n a hr).le
    --> hb : ¬0 ≤ b
    · apply mul_le_mul_of_nonpos_left _ (not_le.1 hb).le
      --> ⊢ rv n a r ≤ …
      norm_num [hb]
      --> ⊢ rv n a r ≤ rv n a (rg M M A)
      exact rv_anti n ha (gp M) (not_le.1 c1).le

structure Ker (K : Space → Space → ℝ) : Prop where
  cont : Continuous fun z : Space × Space => K z.1 z.2
  bdd : ∃ B, ∀ x y, |K x y| ≤ B
  symm : ∀ x y, K x y = K y x

def KS_ (n : ℕ) (b a : ℕ → ℝ) (x y : Space) : ℝ := ∑ g ∈ range n, b g * Kg (a g) x y

lemma Kg_le {g : ℝ} (h : 0 ≤ g) (x y : Space) : |Kg g x y| ≤ 1 := by
  rw [Kg, Real.abs_exp, Real.exp_le_one_iff]; /-> ⊢ -(g * ‖x - y‖ ^ 2) ≤ 0 -/ nlinarith [sq_nonneg ‖x - y‖]

lemma Ker.ks (n : ℕ) (b : ℕ → ℝ) {a : ℕ → ℝ} (h : ∀ g, 0 ≤ a g) : Ker (KS_ n b a) := by
  refine ⟨by unfold KS_ Kg; fun_prop, ⟨∑ g ∈ range n, |b g|, fun x y => ?_⟩, fun x y => ?_⟩
  --> x y : Space  ⊢ |KS_ n b a x y| ≤ ∑ g ∈ range n, |b g|
  · refine (abs_sum_le_sum_abs _ _).trans (sum_le_sum fun g _ => ?_)
    --> g : ℕ;  x✝ : g ∈ range n  ⊢ |b g * Kg (a g) x y| ≤ |b g|
    rw [abs_mul]; /-> ⊢ |b g| * |Kg (a g) x y| ≤ |b g| -/ exact mul_le_of_le_one_right (abs_nonneg _) (Kg_le (h g) x y)
  --> x y : Space  ⊢ KS_ n b a x y = KS_ n b a y x
  · simp only [KS_, Kg_comm _ x y]

lemma Ker.int {K} (h : Ker K) {f g : Fn} (hf : Integrable f) (hg : Integrable g) :
    Integrable fun z : Space × Space => f z.1 * g z.2 * K z.1 z.2 := by
  obtain ⟨B, hB⟩ := h.bdd
  --> B : ℝ;  hB : ∀ (x y : Space), |K x y| ≤ B
  exact (hf.mul_prod hg).mul_bdd (c := B) h.cont.aestronglyMeasurable (.of_forall fun z => hB _ _)

lemma Ker.cou_eq {K} (h : Ker K) {f g : Fn} (hf : Integrable f) (hg : Integrable g) :
    cou K f g = ∫ z : Space × Space, f z.1 * g z.2 * K z.1 z.2 := by
  obtain ⟨B, hB⟩ := h.bdd
  --> B : ℝ;  hB : ∀ (x y : Space), |K x y| ≤ B
  have i := h.int hf hg
  --> i : Integrable (fun z => f z.1 * g z.2 * K z.1 z.2) volume
  rw [Measure.volume_eq_prod] at i ⊢
  --> i : Integrable (fun z => f z.1 * g z.2 * K z.1 z.2) (volume.prod volume)
  --> ⊢ cou K f g = ∫ (z : Space × Space), f z.1 * g z.2 * K z.1 z.2 ∂volume.prod volume
  rw [integral_prod _ i, ← LI_eq i.integral_prod_left]
  --> ⊢ cou K f g = LI fun x => ∫ (y : Space), f (x, y).1 * g (x, y).2 * K (x, y).1 (x, y).2
  refine LI_congr fun x => ?_
  --> x : Space
  --> ⊢ (f x * LI fun y => g y * K x y) = ∫ (y : Space), f (x, y).1 * g (x, y).2 * K (x, y).1 (x, y).2
  rw [LI_eq, ← integral_const_mul]
  --> ⊢ ∫ (a : Space), f x * (g a * K x a) = ∫ (y : Space), f (x, y).1 * g (x, y).2 * K (x, y).1 (x, y).2
  · simp only [mul_assoc]
  --> ⊢ Integrable (fun y => g y * K x y) volume
  · exact hg.mul_bdd (c := B) (h.cont.comp (Continuous.prodMk_right x)).aestronglyMeasurable (.of_forall fun z => hB _ _)

lemma Ker.cou_comm {K} (h : Ker K) {f g : Fn} (hf : Integrable f) (hg : Integrable g) : cou K f g = cou K g f := by
  rw [h.cou_eq hf hg, h.cou_eq hg hf, Measure.volume_eq_prod, ← integral_prod_swap]
  --> ⊢ ∫ (z : Space × Space), f z.swap.1 * g z.swap.2 * K z.swap.1 z.swap.2 ∂volume.prod volume = ∫ (z : Space × Space), g z.1 * f z.2 * K z.1 z.2 ∂volume.prod volume
  congr 1; ext z; simp only [Prod.fst_swap, Prod.snd_swap]; rw [h.symm]; /-> z : Space × Space  ⊢ f z.2 * g z.1 * K z.1 z.2 = g z.1 * f z.2 * K z.1 z.2 -/ ring

def c4 (K : Space → Space → ℝ) (f g h k : Fn) : ℝ := cou K (fun x => f x * g x) (fun x => h x * k x)

lemma c4_12 (K) (f g h k : Fn) : c4 K f g h k = c4 K g f h k := by simp only [c4, mul_comm]
lemma c4_34 (K) (f g h k : Fn) : c4 K f g h k = c4 K f g k h := by simp only [c4, mul_comm]
lemma c4_sw {K} (hK : Ker K) {f g h k : Fn} (a : Sm f) (b : Sm g) (c : Sm h) (d : Sm k) : c4 K f g h k = c4 K h k f g :=
  hK.cou_comm (b.mull a.mu).int (d.mull c.mu).int

def lc (n : ℕ) (c : ℕ → ℝ) (f : ℕ → Fn) : Fn := fun x => ∑ i ∈ range n, c i * f i x

lemma lc_eq (n : ℕ) (c : ℕ → ℝ) (f : ℕ → Fn) : lc n c f = ∑ i ∈ range n, c i • f i := by
  ext x; /-> x : Space  ⊢ lc n c f x = (∑ i ∈ range n, c i • f i) x -/ simp [lc]

lemma Sm.lcs (n : ℕ) (c : ℕ → ℝ) {f : ℕ → Fn} (h : ∀ i, Sm (f i)) : Sm (lc n c f) :=
  Sm.sum _ fun i => (h i).mull (Mu.const _)

lemma ip_lcl (n c f) (g : Fn) : ip (lc n c f) g = ∑ i ∈ range n, c i * ip (f i) g := by simp [lc_eq]
lemma ip_lcr (n c f) (g : Fn) : ip g (lc n c f) = ∑ i ∈ range n, c i * ip g (f i) := by simp [lc_eq]

lemma c4_l1 (K n c f) (g h k : Fn) : c4 K (lc n c f) g h k = ∑ i ∈ range n, c i * c4 K (f i) g h k := by
  simp only [c4, cou, lc, sum_mul, mul_assoc, LI_sum, LI_mul]
lemma c4_l2 (K n c f) (g h k : Fn) : c4 K g (lc n c f) h k = ∑ i ∈ range n, c i * c4 K g (f i) h k := by
  simp only [c4_12 K g, c4_l1]
lemma c4_l3 (K n c f) (g h k : Fn) : c4 K g h (lc n c f) k = ∑ i ∈ range n, c i * c4 K g h (f i) k := by
  simp only [c4, cou, lc, sum_mul, mul_assoc, LI_sum, LI_mul, mul_sum]
  --> ⊢ (∑ i ∈ range n, LI fun x => g x * (h x * (c i * LI fun x_1 => f i x_1 * (k x_1 * K x x_1)))) = ∑ x ∈ range n, c x * LI fun x_1 => g x_1 * (h x_1 * LI fun y => f x y * (k y * K x_1 y))
  refine sum_congr rfl fun i _ => ?_
  --> i : ℕ;  x✝ : i ∈ range n
  --> ⊢ (LI …) = c i * LI fun x => g x * (h x * LI fun y => f i y * (k y * K x y))
  rw [← LI_mul]; /-> ⊢ … = LI fun x => c i * (g x * …) -/ exact LI_congr fun x => by ring
lemma c4_l4 (K n c f) (g h k : Fn) : c4 K g h k (lc n c f) = ∑ i ∈ range n, c i * c4 K g h k (f i) := by
  simp only [c4_34 K g h k, c4_l3]

lemma cou_ks (n b a) (f g : Fn) : cou (KS_ n b a) f g = ∑ i ∈ range n, b i * cou (Kg (a i)) f g := by
  simp only [cou, KS_, mul_sum, mul_left_comm _ (b _), LI_sum, LI_mul]

lemma cou_sc (K) (a b : ℝ) (f g : Fn) : cou K (fun x => a * f x) (fun x => b * g x) = a * b * cou K f g := by
  simp only [cou, mul_assoc, LI_mul, mul_left_comm (f _) b]

lemma prim2 {a b : ℝ} (h : 0 < a + b) (t u : ℕ) (c d : ℝ) (x : Space) :
    prim t a c x * prim u b d x = gpre a c b d * (Hh t x * (Hh u x * G (a + b) (gcen a c b d) x)) := by
  unfold prim; /-> ⊢ Hh t x * G a c x * (Hh u x * G b d x) = gpre a c b d * (Hh t x * (Hh u x * G (a + b) (gcen a c b d) x)) -/ linear_combination Hh t x * Hh u x * G_mul h c d x

def Ty (t : ℕ) (f : Fn) : Prop := t < 13 ∧ ∃ (n : ℕ) (c a z : ℕ → ℝ), (∀ k, 0 < a k) ∧ f = lc n c fun k => prim t (a k) (z k)

lemma Ty.pr {t : ℕ} (ht : t < 13) {a : ℝ} (h : 0 < a) (c : ℝ) : Ty t (prim t a c) :=
  ⟨ht, 1, fun _ => 1, fun _ => a, fun _ => c, fun _ => h, by ext x; /-> x : Space  ⊢ prim t a c x = lc 1 (fun x => 1) (fun k => prim t ((fun x => a) k) ((fun x => c) k)) x -/ simp [lc]⟩

lemma Ty.sm {t f} (h : Ty t f) : Sm f := by
  obtain ⟨_, n, c, a, z, h, rfl⟩ := h
  --> left✝ : t < 13;  n : ℕ;  c a z : ℕ → ℝ;  h : ∀ (k : ℕ), 0 < a k
  --> ⊢ Sm (lc n c fun k => prim t (a k) (z k))
  exact Sm.lcs _ _ fun i => Sm.pr _ _ (h i)

lemma c4_sel [FF] (n : ℕ) (b : ℕ → ℝ) {a : ℕ → ℝ} (ha : ∀ g, 0 ≤ a g) {t u v w f g h k} (h1 : Ty t f) (h2 : Ty u g) (h3 : Ty v h) (h4 : Ty w k)
    (hs : ¬ sel t u v w = 1) : c4 (KS_ n b a) f g h k = 0 := by
  obtain ⟨t1, _, _, a1, _, h1, rfl⟩ := h1
  --> t1 : t < 13;  a1 : ℕ → ℝ;  h1 : ∀ (k : ℕ), 0 < a1 k
  --> ⊢ c4 (KS_ n b a) (lc w✝² w✝¹ fun k => prim t (a1 k) (w✝ k)) g h k = 0
  obtain ⟨t2, _, _, a2, _, h2, rfl⟩ := h2
  --> t2 : u < 13;  a2 : ℕ → ℝ;  h2 : ∀ (k : ℕ), 0 < a2 k
  --> ⊢ c4 (KS_ n b a) (lc w✝⁵ w✝⁴ fun k => prim t (a1 k) (w✝³ k)) (lc w✝² w✝¹ fun k => prim u (a2 k) (w✝ k)) h k = 0
  obtain ⟨t3, _, _, a3, _, h3, rfl⟩ := h3
  --> t3 : v < 13;  a3 : ℕ → ℝ;  h3 : ∀ (k : ℕ), 0 < a3 k
  --> ⊢ c4 (KS_ n b a) (lc w✝⁸ w✝⁷ fun k => prim t (a1 k) (w✝⁶ k)) (lc w✝⁵ w✝⁴ fun k => prim u (a2 k) (w✝³ k)) (lc w✝² w✝¹ fun k => prim v (a3 k) (w✝ k)) k = 0
  obtain ⟨t4, _, _, a4, _, h4, rfl⟩ := h4
  --> t4 : w < 13;  a4 : ℕ → ℝ;  h4 : ∀ (k : ℕ), 0 < a4 k
  --> ⊢ c4 (KS_ n b a) (lc w✝¹¹ w✝¹⁰ fun k => prim t (a1 k) (w✝⁹ k)) (lc w✝⁸ w✝⁷ fun k => prim u (a2 k) (w✝⁶ k)) (lc w✝⁵ w✝⁴ fun k => prim v (a3 k) (w✝³ k)) (lc w✝² w✝¹ fun k => prim w (a4 k) (w✝ k)) = 0
  rw [c4_l1]; refine sum_eq_zero fun i _ => mul_eq_zero_of_right _ ?_
  --> i : ℕ;  x✝ : i ∈ range w✝¹¹  ⊢ c4 (KS_ n b a) (prim t (a1 i) (w✝⁹ i)) … … … = 0
  rw [c4_l2]; refine sum_eq_zero fun j _ => mul_eq_zero_of_right _ ?_
  --> j : ℕ;  x✝ : j ∈ range w✝⁸  ⊢ c4 (KS_ n b a) (prim t (a1 i) (w✝⁹ i)) (prim u (a2 j) (w✝⁶ j)) … … = 0
  rw [c4_l3]; refine sum_eq_zero fun k _ => mul_eq_zero_of_right _ ?_
  --> k : ℕ;  x✝ : k ∈ range w✝⁵
  --> ⊢ c4 (KS_ n b a) (prim t (a1 i) (w✝⁹ i)) (prim u (a2 j) (w✝⁶ j)) (prim v (a3 k) (w✝³ k)) … = 0
  rw [c4_l4]; refine sum_eq_zero fun l _ => mul_eq_zero_of_right _ ?_
  --> l : ℕ;  x✝ : l ∈ range w✝²
  --> ⊢ c4 (KS_ n b a) (prim t (a1 i) (w✝⁹ i)) (prim u (a2 j) (w✝⁶ j)) (prim v (a3 k) (w✝³ k)) (prim w (a4 l) (w✝ l)) = 0
  rw [c4, cou_ks]; refine sum_eq_zero fun g _ => mul_eq_zero_of_right _ ?_
  --> g : ℕ;  x✝ : g ∈ range n
  --> ⊢ (cou (Kg (a g)) (fun x => prim t (a1 i) (w✝⁹ i) x * prim u (a2 j) (w✝⁶ j) x) fun x => prim v (a3 k) (w✝³ k) x * prim w (a4 l) (w✝ l) x) = 0
  have p := add_pos (h1 i) (h2 j)
  --> p : 0 < a1 i + a2 j
  have q := add_pos (h3 k) (h4 l)
  --> q : 0 < a3 k + a4 l
  simp only [prim2 p, prim2 q]
  --> ⊢ (cou (Kg (a g)) (fun x => gpre (a1 i) (w✝⁹ i) (a2 j) (w✝⁶ j) * (Hh t x * (Hh u x * G (a1 i + a2 j) (gcen (a1 i) (w✝⁹ i) (a2 j) (w✝⁶ j)) x))) fun x => gpre (a3 k) (w✝³ k) (a4 l) (w✝ l) * (Hh v x * (Hh w x * G (a3 k + a4 l) (gcen (a3 k) (w✝³ k) (a4 l) (w✝ l)) x))) = 0
  rw [cou_sc, cou_prim p q (ha g)]
  --> ⊢ gpre (a1 i) (w✝⁹ i) (a2 j) (w✝⁶ j) * gpre (a3 k) (w✝³ k) (a4 l) (w✝ l) * (gpre (a1 i + a2 j) … ((a3 k + a4 l) * (a g / (a3 k + a4 l + a g))) (gcen (a3 k) (w✝³ k) (a4 l) (w✝ l)) * xy2 t u v w (a1 i + a2 j) (a3 k + a4 l) (a g)) = 0
  refine mul_eq_zero_of_right _ (mul_eq_zero_of_right _ (mul_eq_zero_of_right _ (sum_eq_zero fun m hm => ?_)))
  --> m : ℕ;  hm : m ∈ range (mm v + mm w + 1)
  --> ⊢ W5 t u v w m * ((a g / (a3 k + a4 l + a g)) ^ m * sig (a1 i + a2 j + (a3 k + a4 l) * (a g / (a3 k + a4 l + a g))) ^ (mm t + mm u + m) * sig (a3 k + a4 l + a g) ^ (mm v + mm w - m)) = 0
  rw [(FF.sel t t1 u t2 v t3 w t4 m (by simp only [mem_range, Numerics.mt] at hm; omega)).resolve_left hs, zero_mul]

lemma sum_ty {n : ℕ} (ot : ℕ → ℕ) (h : ∀ p, ot p < 13) (f : ℕ → ℕ → ℝ) :
    ∑ t ∈ range 13, ∑ u ∈ range 13, ∑ p ∈ range n, ∑ q ∈ range n, (if ot p = t ∧ ot q = u then f p q else 0) = ∑ p ∈ range n, ∑ q ∈ range n, f p q := by
  simp only [sum_comm (s := range 13) (t := range n)]
  --> ⊢ (∑ x ∈ range n, ∑ y ∈ range n, ∑ x_1 ∈ range 13, ∑ x_2 ∈ range 13, if ot x = x_1 ∧ ot y = x_2 then f x y else 0) = ∑ p ∈ range n, ∑ q ∈ range n, f p q
  simp [ite_and, h]

lemma sum4_comm {α β γ δ : Type*} (a : Finset α) (b : Finset β) (c : Finset γ) (d : Finset δ) (f : α → β → γ → δ → ℝ) :
    ∑ i ∈ a, ∑ j ∈ b, ∑ k ∈ c, ∑ l ∈ d, f i j k l = ∑ k ∈ c, ∑ l ∈ d, ∑ i ∈ a, ∑ j ∈ b, f i j k l := by
  simp only [sum_comm (s := b) (t := c), sum_comm (s := b) (t := d), sum_comm (s := a) (t := c), sum_comm (s := a) (t := d)]

lemma sc {n : ℕ} {f g : ℕ → ℝ} (h : ∀ i < n, f i = g i) : ∑ i ∈ range n, f i = ∑ i ∈ range n, g i :=
  sum_congr rfl fun i hi => h i (mem_range.1 hi)
lemma sz {n : ℕ} {f : ℕ → ℝ} (h : ∀ i < n, f i = 0) : ∑ i ∈ range n, f i = 0 :=
  sum_eq_zero fun i hi => h i (mem_range.1 hi)
lemma sle {n : ℕ} {f g : ℕ → ℝ} (h : ∀ i < n, f i ≤ g i) : ∑ i ∈ range n, f i ≤ ∑ i ∈ range n, g i :=
  sum_le_sum fun i hi => h i (mem_range.1 hi)
end

end

-- MODULE Sums
section
noncomputable section
open MeasureTheory Finset Numerics
def Su2 (n : ℕ) (f : ℕ → ℕ → ℝ) : ℝ := ∑ a ∈ range n, ∑ b ∈ range n, f a b
def Su4 (n : ℕ) (f : ℕ → ℕ → ℕ → ℕ → ℝ) : ℝ := ∑ a ∈ range n, ∑ b ∈ range n, ∑ c ∈ range n, ∑ d ∈ range n, f a b c d
lemma Su4_12 (n f) : Su4 n (fun a b c d => f b a c d) = Su4 n f := sum_comm
lemma Su4_23 (n f) : Su4 n (fun a b c d => f a c b d) = Su4 n f := sum_congr rfl fun _ _ => sum_comm
lemma Su4_34 (n f) : Su4 n (fun a b c d => f a b d c) = Su4 n f := sum_congr rfl fun _ _ => sum_congr rfl fun _ _ => sum_comm
lemma Su4_sw (n f) : Su4 n (fun a b c d => f c d a b) = Su4 n f := sum4_comm _ _ _ _ _
lemma Su4_add (n f g) : Su4 n (fun a b c d => f a b c d + g a b c d) = Su4 n f + Su4 n g := by simp only [Su4, sum_add_distrib]
lemma Su4_congr {n f g} (h : ∀ a < n, ∀ b < n, ∀ c < n, ∀ d < n, f a b c d = g a b c d) : Su4 n f = Su4 n g :=
  _root_.sc fun a ha => _root_.sc fun b hb => _root_.sc fun c hc => _root_.sc (h a ha b hb c hc)
lemma Su2_congr {n f g} (h : ∀ a < n, ∀ b < n, f a b = g a b) : Su2 n f = Su2 n g := _root_.sc fun a ha => _root_.sc (h a ha)
def sy2 (f : ℕ → ℕ → ℕ → ℕ → ℝ) (a b c d : ℕ) := f a b c d + f b a c d
def sy3 (f : ℕ → ℕ → ℕ → ℕ → ℝ) (a b c d : ℕ) := f a b c d + f a c b d + f b c a d
def sy4 (f : ℕ → ℕ → ℕ → ℕ → ℝ) (a b c d : ℕ) := f a b c d + f a b d c + f a c d b + f b c d a
lemma Su4_sym {n f g} (h : ∀ a b c d, sy4 (sy3 (sy2 f)) a b c d = sy4 (sy3 (sy2 g)) a b c d) : Su4 n f = Su4 n g := by
  have a (f) : Su4 n (sy2 f) = 2 * Su4 n f := by unfold sy2; simp only [Su4_add]; /-> ⊢ (Su4 n f + Su4 n fun a b => f b a) = 2 * Su4 n f -/ linarith [Su4_12 n f]
  have b (f) : Su4 n (sy3 f) = 3 * Su4 n f := by
    unfold sy3; simp only [Su4_add]; /-> ⊢ ((Su4 n f + Su4 n fun a b c => f a c b) + Su4 n fun a b c => f b c a) = 3 * Su4 n f -/ linarith [Su4_23 n f, Su4_12 n fun a b c d => f a c b d]
  have c (f) : Su4 n (sy4 f) = 4 * Su4 n f := by
    unfold sy4; simp only [Su4_add]; /-> ⊢ (((Su4 n f + Su4 n fun a b c d => f a b d c) + Su4 n fun a b c d => f a c d b) + Su4 n fun a b c d => f b c d a) = 4 * Su4 n f -/ linarith [Su4_34 n f, Su4_23 n fun a b c d => f a b d c, Su4_12 n fun a b c d => f a c d b]
  have := Su4_congr (n := n) fun a _ b _ c _ d _ => h a b c d
  --> this : Su4 n (sy4 (sy3 (sy2 f))) = Su4 n (sy4 (sy3 (sy2 g)))
  rw [c, b, a, c, b, a] at this; /-> this : 4 * (3 * (2 * Su4 n f)) = 4 * (3 * (2 * Su4 n g)) -/ linarith
def PDM {ι : Type} (M : ι → ι → ℝ) : Prop := ∀ (s : Finset ι) (x : ι → ℝ), 0 ≤ ∑ i ∈ s, ∑ j ∈ s, x i * M i j * x j
lemma sum3_comm {α β γ : Type*} (a : Finset α) (b : Finset β) (c : Finset γ) (f : α → β → γ → ℝ) :
    ∑ i ∈ a, ∑ j ∈ b, ∑ k ∈ c, f i j k = ∑ k ∈ c, ∑ i ∈ a, ∑ j ∈ b, f i j k := (sum_congr rfl fun _ _ => sum_comm).trans sum_comm
lemma PDM.sum {ι : Type} {n} {M : ℕ → ι → ι → ℝ} (h : ∀ b < n, PDM (M b)) : PDM fun i j => ∑ b ∈ range n, M b i j := fun s x => by
  --> ⊢ 0 ≤ ∑ i ∈ s, ∑ j ∈ s, x i * (fun i j => ∑ b ∈ range n, M b i j) i j * x j
  simp only [mul_sum, sum_mul]; rw [sum3_comm]; /-> ⊢ 0 ≤ ∑ k ∈ range n, ∑ i ∈ s, ∑ j ∈ s, x i * M k i j * x j -/ exact sum_nonneg fun b hb => h b (mem_range.1 hb) s x
lemma PDM.pull {ι : Type} {n M} (h : psd n M) (T : ι → ℕ → ℝ) : PDM fun a b => ∑ i ∈ range n, ∑ j ∈ range n, T a i * M i j * T b j := fun s x => by
  --> ⊢ 0 ≤ ∑ i ∈ s, ∑ j ∈ s, x i * (fun a b => ∑ i ∈ range n, ∑ j ∈ range n, T a i * M i j * T b j) i j * x j
  refine (h fun i => ∑ a ∈ s, x a * T a i).trans_eq (Eq.symm ?_)
  --> ⊢ … = ∑ i ∈ range n, ∑ j ∈ range n, (∑ a ∈ s, x a * T a i) * M i j * ∑ a ∈ s, x a * T a j
  simp only [mul_sum, sum_mul]; rw [sum4_comm]
  --> ⊢ ∑ k ∈ range n, ∑ l ∈ range n, ∑ i ∈ s, ∑ j ∈ s, x i * (T i k * M k l * T j l) * x j = ∑ x_1 ∈ range n, ∑ x_2 ∈ range n, ∑ x_3 ∈ s, ∑ i ∈ s, x i * T i x_1 * M x_1 x_2 * (x x_3 * T x_3 x_2)
  refine sum_congr rfl fun _ _ => sum_congr rfl fun _ _ => sum_comm.trans (sum_congr rfl fun _ _ => sum_congr rfl fun _ _ => by ring)
lemma PDM.one {ι : Type} (v : ι → ℝ) : PDM fun a b => v a * v b := fun s x => by
  --> ⊢ 0 ≤ ∑ i ∈ s, ∑ j ∈ s, x i * (fun a b => v a * v b) i j * x j
  refine (mul_self_nonneg (∑ i ∈ s, x i * v i)).trans_eq ?_
  --> ⊢ (∑ i ∈ s, x i * v i) * ∑ i ∈ s, x i * v i = ∑ i ∈ s, ∑ j ∈ s, x i * (fun a b => v a * v b) i j * x j
  rw [sum_mul_sum]; /-> ⊢ ∑ i ∈ s, ∑ j ∈ s, x i * v i * (x j * v j) = ∑ i ∈ s, ∑ j ∈ s, x i * (fun a b => v a * v b) i j * x j -/ exact sum_congr rfl fun _ _ => sum_congr rfl fun _ _ => by ring
lemma PDM.gram {ι κ W : Type} [AddCommGroup W] [Module ℝ W] {M : ι → ι → ℝ} (h : PDM M) (C : CAR κ W) (n) (s : Finset ι) (X : ι → W) :
    0 ≤ ∑ i ∈ s, ∑ j ∈ s, M i j * C.B n (X i) (X j) := by
  classical
  have : (Matrix.of fun i j : s => C.B n (X i) (X j)).PosSemidef := by
    refine Matrix.PosSemidef.of_dotProduct_mulVec_nonneg (by ext i j; exact C.symm _ _ _) fun x => (C.pos n (∑ i, x i • X i)).trans_eq ?_
    --> x : ↥s → ℝ  ⊢ ((C.B n) (∑ i, x i • X ↑i)) (∑ i, x i • X ↑i) = star x ⬝ᵥ ….mulVec x
    simp only [map_sum, LinearMap.sum_apply, map_smul, LinearMap.smul_apply, smul_eq_mul, dotProduct, Matrix.mulVec, star_trivial, Matrix.of_apply]
    --> ⊢ ∑ x_1, x x_1 * ∑ x_2, x x_2 * ((C.B n) (X ↑x_2)) (X ↑x_1) = ∑ i, x i * ∑ i_1, ((C.B n) (X ↑i)) (X ↑i_1) * x i_1
    exact sum_congr rfl fun _ _ => congrArg _ (sum_congr rfl fun _ _ => by rw [C.symm, mul_comm])
  obtain ⟨m, v, hv⟩ := Matrix.posSemidef_iff_eq_sum_vecMulVec.1 this
  --> m : ℕ;  v : Fin m → ↥s → ℝ
  --> hv : (Matrix.of fun i j => ((C.B n) (X ↑i)) (X ↑j)) = ∑ i, Matrix.vecMulVec (v i) (star (v i))
  refine (sum_nonneg (s := univ) fun k _ => h s fun i => if e : i ∈ s then v k ⟨i, e⟩ else 0).trans_eq ?_
  --> ⊢ (∑ i, ∑ i_1 ∈ s, ∑ j ∈ s, (if e : i_1 ∈ s then v i ⟨i_1, e⟩ else 0) * M i_1 j * if e : j ∈ s then v i ⟨j, e⟩ else 0) = …
  rw [← sum3_comm]
  --> ⊢ (∑ i ∈ s, ∑ j ∈ s, ∑ k, (if e : i ∈ s then v k ⟨i, e⟩ else 0) * M i j * if e : j ∈ s then v k ⟨j, e⟩ else 0) = …
  refine sum_congr rfl fun i hi => sum_congr rfl fun j hj => ?_
  --> i : ι;  hi : i ∈ s;  j : ι;  hj : j ∈ s  ⊢ (∑ k, …) = M i j * ((C.B n) (X i)) (X j)
  have := congrFun₂ hv ⟨i, hi⟩ ⟨j, hj⟩
  --> this : Matrix.of (fun i j => ((C.B n) (X ↑i)) (X ↑j)) ⟨i, hi⟩ ⟨j, hj⟩ = (∑ i, Matrix.vecMulVec (v i) (star (v i))) ⟨i, hi⟩ ⟨j, hj⟩
  simp only [Matrix.of_apply, Matrix.sum_apply, Matrix.vecMulVec_apply, star_trivial] at this
  --> this : ((C.B n) (X i)) (X j) = ∑ c, v c ⟨i, hi⟩ * v c ⟨j, hj⟩
  rw [this, mul_sum]; /-> ⊢ … = ∑ i_1, M i j * (v i_1 ⟨i, hi⟩ * v i_1 ⟨j, hj⟩) -/ exact sum_congr rfl fun _ _ => by simp only [dif_pos hi, dif_pos hj]; /-> x✝¹ : Fin m;  x✝ : x✝¹ ∈ univ  ⊢ v x✝¹ ⟨i, hi⟩ * M i j * v x✝¹ ⟨j, hj⟩ = M i j * (v x✝¹ ⟨i, hi⟩ * v x✝¹ ⟨j, hj⟩) -/ ring
lemma CAR.adj' {ι W : Type} [AddCommGroup W] [Module ℝ W] (C : CAR ι W) (n i F H) : C.B (n + 1) F (C.c i H) = C.B n (C.a i F) H := by
  rw [C.symm, C.adj, C.symm]
end

end

-- MODULE Cid
section
noncomputable section
open Finset

def dlt {α : Type} [DecidableEq α] (i j : α) : ℝ := if i = j then 1 else 0
lemma dlt_comm {α : Type} [DecidableEq α] (i j : α) : dlt i j = dlt j i := by simp only [dlt, eq_comm]
@[simp] lemma dlt_ll {α β : Type} [DecidableEq α] [DecidableEq β] (i j : α) : dlt (Sum.inl i : α ⊕ β) (Sum.inl j) = dlt i j := by simp [dlt]
@[simp] lemma dlt_rr {α β : Type} [DecidableEq α] [DecidableEq β] (i j : β) : dlt (Sum.inr i : α ⊕ β) (Sum.inr j) = dlt i j := by simp [dlt]
@[simp] lemma dlt_lr {α β : Type} [DecidableEq α] [DecidableEq β] (i j) : dlt (Sum.inl i : α ⊕ β) (Sum.inr j) = 0 := by simp [dlt]
@[simp] lemma dlt_rl {α β : Type} [DecidableEq α] [DecidableEq β] (i j) : dlt (Sum.inr i : α ⊕ β) (Sum.inl j) = 0 := by simp [dlt]

structure CID (O V W : Type) [DecidableEq O] [DecidableEq V] [AddCommGroup W] [Module ℝ W] where
  E : O ⊕ V → O ⊕ V → W →ₗ[ℝ] W
  B : W →ₗ[ℝ] W →ₗ[ℝ] ℝ
  Φ : W
  U : O → O → V → V → ℝ
  com : ∀ p q r s X, E p q (E r s X) = E r s (E p q X) + dlt q r • E p s X - dlt p s • E r q X
  adj : ∀ p q X Y, B (E p q X) Y = B X (E q p Y)
  symm : ∀ X Y, B X Y = B Y X
  one : B Φ Φ = 1
  oo : ∀ i j, E (.inl i) (.inl j) Φ = (2 * dlt i j) • Φ
  pv : ∀ p a, E p (.inr a) Φ = 0
  us : ∀ i j a b, U i j a b = U j i b a

namespace CID
open Sum
variable {O V W : Type} [DecidableEq O] [DecidableEq V] [AddCommGroup W] [Module ℝ W] (C : CID O V W)
lemma w_oo (i j X) : C.B C.Φ (C.E (inl i) (inl j) X) = 2 * dlt i j * C.B C.Φ X := by
  rw [← C.adj, C.oo, dlt_comm]; /-> ⊢ (C.B ((2 * dlt i j) • C.Φ)) X = 2 * dlt i j * (C.B C.Φ) X -/ simp
lemma w_v (a p X) : C.B C.Φ (C.E (inr a) p X) = 0 := by rw [← C.adj, C.pv]; /-> ⊢ (C.B 0) X = 0 -/ simp
lemma c_oo (i a k l X) : C.E (inl i) (inr a) (C.E (inl k) (inl l) X) = C.E (inl k) (inl l) (C.E (inl i) (inr a) X) - dlt i l • C.E (inl k) (inr a) X := by
  rw [C.com]; /-> ⊢ … + dlt (inr a) (inl k) • (C.E (inl i) (inl l)) X - dlt (inl i) (inl l) • (C.E (inl k) (inr a)) X = (C.E (inl k) (inl l)) ((C.E (inl i) (inr a)) X) - dlt i l • (C.E (inl k) (inr a)) X -/ simp
lemma c_vv (i a c d X) : C.E (inl i) (inr a) (C.E (inr c) (inr d) X) = C.E (inr c) (inr d) (C.E (inl i) (inr a) X) + dlt a c • C.E (inl i) (inr d) X := by
  rw [C.com]; /-> ⊢ … + dlt (inr a) (inr c) • (C.E (inl i) (inr d)) X - dlt (inl i) (inr d) • (C.E (inr c) (inr a)) X = (C.E (inr c) (inr d)) ((C.E (inl i) (inr a)) X) + dlt a c • (C.E (inl i) (inr d)) X -/ simp
lemma c_vo (i a c k X) : C.E (inl i) (inr a) (C.E (inr c) (inl k) X) =
    C.E (inr c) (inl k) (C.E (inl i) (inr a) X) + dlt a c • C.E (inl i) (inl k) X - dlt i k • C.E (inr c) (inr a) X := by
  rw [C.com]; /-> ⊢ … + dlt (inr a) (inr c) • (C.E (inl i) (inl k)) X - dlt (inl i) (inl k) • (C.E (inr c) (inr a)) X = (C.E (inr c) (inl k)) ((C.E (inl i) (inr a)) X) + dlt a c • (C.E (inl i) (inl k)) X - dlt i k • (C.E (inr c) (inr a)) X -/ simp
def w1 (i : O) (a : V) (X : W) : ℝ := C.B C.Φ (C.E (inl i) (inr a) X)
def w2 (i j : O) (a b : V) (X : W) : ℝ := C.B C.Φ (C.E (inl i) (inr a) (C.E (inl j) (inr b) X))
lemma w2_s (i j a b X) : C.w2 i j a b X = C.w2 j i b a X := by unfold w2; rw [C.com]; /-> ⊢ (C.B C.Φ) ((C.E (inl j) (inr b)) ((C.E (inl i) (inr a)) X) + dlt (inr a) (inl j) • (C.E (inl i) (inr b)) X - dlt (inl i) (inr b) • (C.E (inl j) (inr a)) X) = (C.B C.Φ) ((C.E (inl j) (inr b)) ((C.E (inl i) (inr a)) X)) -/ simp
local macro "nord" : tactic => `(tactic| (simp only [w1, w2, c_oo, c_vv, c_vo, w_oo, w_v, map_add, map_sub, map_smul, smul_eq_mul] <;> ring))
lemma w1_oo (i a k l X) : C.w1 i a (C.E (inl k) (inl l) X) = 2 * dlt k l * C.w1 i a X - dlt i l * C.w1 k a X := by nord
lemma w1_vv (i a c d X) : C.w1 i a (C.E (inr c) (inr d) X) = dlt a c * C.w1 i d X := by nord
lemma w1_vo (i a c k X) : C.w1 i a (C.E (inr c) (inl k) X) = dlt a c * (dlt i k * (2 * C.B C.Φ X)) := by nord
lemma w2_oo (i j a b k l X) : C.w2 i j a b (C.E (inl k) (inl l) X) =
    2 * dlt k l * C.w2 i j a b X - dlt i l * C.w2 k j a b X - dlt j l * C.w2 i k a b X := by nord
lemma w2_vv (i j a b c d X) : C.w2 i j a b (C.E (inr c) (inr d) X) = dlt a c * C.w2 i j d b X + dlt b c * C.w2 i j a d X := by nord
lemma w2_vo (i j a b c k X) : C.w2 i j a b (C.E (inr c) (inl k) X) =
    dlt a c * (dlt i k * (2 * C.w1 j b X) - dlt j k * C.w1 i b X) + dlt b c * (dlt j k * (2 * C.w1 i a X) - dlt i k * C.w1 j a X) := by nord
variable [Fintype O] [Fintype V]
def Ψ : W := C.Φ + ∑ i, ∑ j, ∑ a, ∑ b, (C.U i j a b / 2) • C.E (inr b) (inl j) (C.E (inr a) (inl i) C.Φ)
def T (i j : O) (a b : V) : ℝ := 2 * C.U i j a b - C.U j i a b
omit [Fintype O] [Fintype V] in
lemma ts (i j a b) : C.T i j a b = C.T j i b a := by unfold T; /-> ⊢ 2 * C.U i j a b - C.U j i a b = 2 * C.U j i b a - C.U i j b a -/ rw [C.us i j a b, C.us j i a b]
lemma be (X) (Y : O → O → V → V → ℝ) (h : ∀ i j a b, C.w2 i j a b X = Y i j a b + Y j i b a) :
    C.B C.Ψ X = C.B C.Φ X + ∑ i, ∑ j, ∑ a, ∑ b, C.U i j a b * Y i j a b := by
  have e : ∑ i, ∑ j, ∑ a, ∑ b, C.U i j a b * Y j i b a = ∑ i, ∑ j, ∑ a, ∑ b, C.U i j a b * Y i j a b := by
    rw [sum_comm]; congr! 2 with i _ j; rw [sum_comm]; congr! 2; /-> i : O;  a✝³ : i ∈ univ;  j : O;  a✝² : j ∈ univ;  x✝¹ : V;  a✝¹ : x✝¹ ∈ univ;  x✝ : V;  a✝ : x✝ ∈ univ  ⊢ C.U j i x✝ x✝¹ * Y i j x✝¹ x✝ = C.U i j x✝¹ x✝ * Y i j x✝¹ x✝ -/ rw [C.us]
  unfold w2 at h
  --> h : ∀ (i j : O) (a b : V), (C.B C.Φ) ((C.E (inl i) (inr a)) ((C.E (inl j) (inr b)) X)) = Y i j a b + Y j i b a
  simp only [Ψ, map_add, map_sum, map_smul, LinearMap.add_apply, LinearMap.sum_apply, LinearMap.smul_apply, C.adj, h, smul_eq_mul,
    div_mul_eq_mul_div, ← sum_div, mul_add, sum_add_distrib, e]
  --> ⊢ (C.B C.Φ) X + ((∑ i, ∑ i_1, ∑ i_2, ∑ i_3, C.U i i_1 i_2 i_3 * Y i i_1 i_2 i_3) / 2 + (∑ i, …) / 2) = (C.B C.Φ) X + ∑ i, ∑ j, ∑ a, ∑ b, C.U i j a b * Y i j a b
  ring
lemma b0 (X) : C.B C.Ψ X = C.B C.Φ X + (∑ i, ∑ j, ∑ a, ∑ b, C.U i j a b * C.w2 i j a b X) / 2 := by
  rw [C.be X (fun i j a b => C.w2 i j a b X / 2) fun i j a b => by rw [C.w2_s j i]; /-> i j : O;  a b : V  ⊢ C.w2 i j a b X = C.w2 i j a b X / 2 + C.w2 i j a b X / 2 -/ ring]
  --> ⊢ (C.B C.Φ) X + ∑ i, ∑ j, ∑ a, ∑ b, C.U i j a b * (C.w2 i j a b X / 2) = …
  simp only [sum_div, mul_div_assoc]
lemma b_oo (k l X) : C.B C.Ψ (C.E (inl k) (inl l) X) = 2 * dlt k l * C.B C.Ψ X - ∑ j, ∑ a, ∑ b, C.U l j a b * C.w2 k j a b X := by
  rw [C.b0 X, C.be _ (fun i j a b => dlt k l * C.w2 i j a b X - dlt i l * C.w2 k j a b X) fun i j a b => by
    --> i j : O;  a b : V
    --> ⊢ C.w2 i j a b ((C.E (inl k) (inl l)) X) = dlt k l * C.w2 i j a b X - dlt i l * C.w2 k j a b X + (dlt k l * C.w2 j i b a X - dlt j l * C.w2 k i b a X)
    rw [w2_oo, C.w2_s j i, C.w2_s k i]; ring, w_oo]
  --> ⊢ 2 * dlt k l * (C.B C.Φ) X + ∑ i, ∑ j, ∑ a, ∑ b, C.U i j a b * (dlt k l * C.w2 i j a b X - dlt i l * C.w2 k j a b X) = 2 * dlt k l * ((C.B C.Φ) X + (∑ i, ∑ j, ∑ a, ∑ b, C.U i j a b * C.w2 i j a b X) / 2) - …
  by_cases h : k = l <;> simp [dlt, mul_sub, h]
  --> h : k = l
  --> ⊢ 2 * (C.B C.Φ) X + (∑ x, ∑ x_1, ∑ x_2, ∑ x_3, C.U x x_1 x_2 x_3 * C.w2 x x_1 x_2 x_3 X - ∑ x, ∑ x_1, ∑ x_2, C.U l x x_1 x_2 * C.w2 l x x_1 x_2 X) = 2 * … - ∑ x, ∑ x_1, ∑ x_2, C.U l x x_1 x_2 * C.w2 l x x_1 x_2 X
  ring
lemma b_vv (c d X) : C.B C.Ψ (C.E (inr c) (inr d) X) = ∑ i, ∑ j, ∑ b, C.U i j c b * C.w2 i j d b X := by
  rw [C.be _ (fun i j a b => dlt a c * C.w2 i j d b X) fun i j a b => by rw [w2_vv, C.w2_s j i], w_v]
  --> ⊢ 0 + ∑ i, ∑ j, ∑ a, ∑ b, C.U i j a b * (dlt a c * C.w2 i j d b X) = ∑ i, ∑ j, ∑ b, C.U i j c b * C.w2 i j d b X
  simp [dlt]
lemma b_vo (c k X) : C.B C.Ψ (C.E (inr c) (inl k) X) = ∑ j, ∑ b, C.T k j c b * C.w1 j b X := by
  rw [C.be _ (fun i j a b => dlt a c * (dlt i k * (2 * C.w1 j b X) - dlt j k * C.w1 i b X)) fun i j a b => by rw [w2_vo], w_v]
  --> ⊢ 0 + ∑ i, ∑ j, ∑ a, ∑ b, C.U i j a b * (dlt a c * (dlt i k * (2 * C.w1 j b X) - dlt j k * C.w1 i b X)) = ∑ j, ∑ b, C.T k j c b * C.w1 j b X
  have this (i j a b) : C.U i j a b * (dlt a c * (dlt i k * (2 * C.w1 j b X) - dlt j k * C.w1 i b X)) =
    dlt a c * (dlt i k * (2 * C.U i j a b * C.w1 j b X)) - dlt a c * (dlt j k * (C.U i j a b * C.w1 i b X)) := by ring
  simp only [this, T, sub_mul]; /-> ⊢ 0 + ∑ x, ∑ x_1, ∑ x_2, ∑ x_3, (dlt x_2 c * (dlt x k * (2 * C.U x x_1 x_2 x_3 * C.w1 x_1 x_3 X)) - dlt x_2 c * (dlt x_1 k * (C.U x x_1 x_2 x_3 * C.w1 x x_3 X))) = ∑ x, ∑ b, (2 * C.U k x c b * C.w1 x b X - C.U x k c b * C.w1 x b X) -/ simp [dlt]
lemma p0 : C.B C.Φ C.Ψ = 1 := by simp [Ψ, w_v, C.one]
lemma p1 (i a) : C.w1 i a C.Ψ = 0 := by
  rw [w1, ← C.adj, C.symm, b_vo]; /-> ⊢ ∑ j, ∑ b, C.T i j a b * C.w1 j b C.Φ = 0 -/ simp [w1, C.pv]
lemma p2 (i j a b) : C.w2 i j a b C.Ψ = 2 * C.T i j a b := by
  rw [w2, ← C.adj, ← C.adj, C.symm, b_vo]; simp [w1_vo, C.one, dlt]
  --> ⊢ C.T j i b a * 2 = 2 * C.T i j a b
  rw [C.ts]; /-> ⊢ C.T i j a b * 2 = 2 * C.T i j a b -/ ring
def N : ℝ := 1 + ∑ i, ∑ j, ∑ a, ∑ b, C.T i j a b * C.U i j a b
def Q (i k : O) : ℝ := ∑ j, ∑ a, ∑ b, C.U i j a b * (2 * C.T k j a b)
def P (c d : V) : ℝ := ∑ i, ∑ j, ∑ b, C.U i j c b * (2 * C.T i j d b)
def R (i j : O) (a b : V) : ℝ := ∑ k, ∑ c, C.T i k a c * C.T j k b c
def X (i j : O) (a b : V) : ℝ := C.R i j a b + 3 * ∑ k, ∑ c, C.U k i a c * C.U k j b c
lemma X_eq (i j a b) : C.X i j a b = ∑ k, ∑ c, C.U i k a c * (2 * C.T j k b c) + ∑ k, ∑ c, C.U k i a c * (2 * C.T k j b c) := by
  simp only [X, R, T, mul_sum, ← sum_add_distrib]; congr! 2; /-> a✝¹ : x✝¹ ∈ univ;  a✝ : x✝ ∈ univ  ⊢ (2 * C.U i x✝¹ a x✝ - C.U x✝¹ i a x✝) * (2 * C.U j x✝¹ b x✝ - C.U x✝¹ j b x✝) + 3 * (C.U x✝¹ i a x✝ * C.U x✝¹ j b x✝) = C.U i x✝¹ a x✝ * (2 * (2 * C.U j x✝¹ b x✝ - C.U x✝¹ j b x✝)) + C.U x✝¹ i a x✝ * (2 * (2 * C.U x✝¹ j b x✝ - C.U j x✝¹ b x✝)) -/ ring
lemma nrm : C.B C.Ψ C.Ψ = C.N := by
  rw [b0, p0]; simp only [p2, N, sum_div]; congr! 5; /-> x✝³ : O;  a✝³ : x✝³ ∈ univ;  x✝² : O;  a✝² : x✝² ∈ univ;  x✝¹ : V;  a✝¹ : x✝¹ ∈ univ;  x✝ : V;  a✝ : x✝ ∈ univ  ⊢ C.U x✝³ x✝² x✝¹ x✝ * (2 * C.T x✝³ x✝² x✝¹ x✝) / 2 = C.T x✝³ x✝² x✝¹ x✝ * C.U x✝³ x✝² x✝¹ x✝ -/ ring
lemma N_pos : 0 < C.N := by
  have : 0 ≤ ∑ i, ∑ j, ∑ a, ∑ b, C.T i j a b * C.U i j a b + ∑ i, ∑ j, ∑ a, ∑ b, C.T j i a b * C.U j i a b := by
    simp only [← sum_add_distrib, T]
    --> ⊢ 0 ≤ ∑ x, ∑ x_1, ∑ x_2, ∑ x_3, ((2 * C.U x x_1 x_2 x_3 - C.U x_1 x x_2 x_3) * C.U x x_1 x_2 x_3 + (2 * C.U x_1 x x_2 x_3 - C.U x x_1 x_2 x_3) * C.U x_1 x x_2 x_3)
    refine sum_nonneg fun i _ => sum_nonneg fun j _ => sum_nonneg fun a _ => sum_nonneg fun b _ => ?_
    --> i : O;  x✝³ : i ∈ univ;  j : O;  x✝² : j ∈ univ;  a : V;  x✝¹ : a ∈ univ;  b : V;  x✝ : b ∈ univ
    --> ⊢ 0 ≤ (2 * C.U i j a b - C.U j i a b) * C.U i j a b + (2 * C.U j i a b - C.U i j a b) * C.U j i a b
    nlinarith [sq_nonneg (C.U i j a b - C.U j i a b), sq_nonneg (C.U i j a b), sq_nonneg (C.U j i a b)]
  rw [sum_comm (f := fun i j => ∑ a, ∑ b, C.T j i a b * C.U j i a b)] at this
  --> this : 0 ≤ ∑ i, ∑ j, ∑ a, ∑ b, C.T i j a b * C.U i j a b + ∑ y, ∑ x, ∑ a, ∑ b, C.T y x a b * C.U y x a b
  unfold N; /-> ⊢ 0 < 1 + ∑ i, ∑ j, ∑ a, ∑ b, C.T i j a b * C.U i j a b -/ linarith
def d1 (p q : O ⊕ V) : ℝ := C.B C.Ψ (C.E p q C.Ψ)
def d2 (p q r s : O ⊕ V) : ℝ := C.B C.Ψ (C.E p q (C.E r s C.Ψ)) - dlt q r * C.d1 p s
lemma d1_s (p q) : C.d1 p q = C.d1 q p := by rw [d1, C.symm, C.adj, d1]
lemma d2_s (p q r s) : C.d2 p q r s = C.d2 r s p q := by
  rw [d2, d2, C.com, dlt_comm s p]; simp only [d1, map_add, map_sub, map_smul, smul_eq_mul]; /-> ⊢ (C.B C.Ψ) ((C.E r s) ((C.E p q) C.Ψ)) + dlt q r * (C.B C.Ψ) ((C.E p s) C.Ψ) - dlt p s * (C.B C.Ψ) ((C.E r q) C.Ψ) - dlt q r * (C.B C.Ψ) ((C.E p s) C.Ψ) = (C.B C.Ψ) ((C.E r s) ((C.E p q) C.Ψ)) - dlt p s * (C.B C.Ψ) ((C.E r q) C.Ψ) -/ ring
lemma d2_t (p q r s) : C.d2 p q r s = C.d2 q p s r := by
  rw [C.d2_s q p, d2, d2, C.symm, C.adj, C.adj, dlt_comm, C.d1_s]
lemma d1_oo (k l) : C.d1 (inl k) (inl l) = 2 * dlt k l * C.N - C.Q k l := by
  rw [d1_s, d1, b_oo, nrm, dlt_comm]; /-> ⊢ 2 * dlt k l * C.N - ∑ j, ∑ a, ∑ b, C.U k j a b * C.w2 l j a b C.Ψ = 2 * dlt k l * C.N - C.Q k l -/ simp only [p2, Q]
lemma d1_vv (c d) : C.d1 (inr c) (inr d) = C.P c d := by rw [d1, b_vv]; /-> ⊢ ∑ i, ∑ j, ∑ b, C.U i j c b * C.w2 i j d b C.Ψ = C.P c d -/ simp only [p2, P]
lemma d1_vo (c k) : C.d1 (inr c) (inl k) = 0 := by rw [d1, b_vo]; /-> ⊢ ∑ j, ∑ b, C.T k j c b * C.w1 j b C.Ψ = 0 -/ simp [p1]
lemma d1_ov (c k) : C.d1 (inl k) (inr c) = 0 := by rw [d1_s, d1_vo]
lemma d2_vooo (c k l m) : C.d2 (inr c) (inl k) (inl l) (inl m) = 0 := by simp [d2, b_vo, w1_oo, p1, d1_vo]
lemma d2_vovv (c k l m) : C.d2 (inr c) (inl k) (inr l) (inr m) = 0 := by simp [d2, b_vo, w1_vv, p1]
lemma d2_vovo (c k d l) : C.d2 (inr c) (inl k) (inr d) (inl l) = C.T k l c d * 2 := by simp [d2, b_vo, w1_vo, p0, dlt]
lemma d2_voov (c k d l) : C.d2 (inr c) (inl k) (inl l) (inr d) = 2 * C.R k l c d - dlt k l * C.P c d := by
  simp only [d2, b_vo, d1_vv, dlt_ll, R, mul_sum]; congr! 3 with j _ b
  --> j : O;  a✝¹ : j ∈ univ;  b : V;  a✝ : b ∈ univ
  --> ⊢ C.T k j c b * C.w1 j b ((C.E (inl l) (inr d)) C.Ψ) = 2 * (C.T k j c b * C.T l j d b)
  rw [w1, ← w2, p2, C.ts j l]; /-> ⊢ C.T k j c b * (2 * C.T l j d b) = 2 * (C.T k j c b * C.T l j d b) -/ ring
lemma d2_vvoo (c d k l) : C.d2 (inr c) (inr d) (inl k) (inl l) = 2 * dlt k l * C.P c d - C.X l k c d := by
  simp only [d2, b_vv, w2_oo, p2, dlt_rl, X_eq, P, mul_sub, sum_sub_distrib, mul_left_comm (C.U _ _ _ _) (2 * dlt k l), ← mul_sum _ _ (2 * dlt k l)]
  generalize 2 * dlt k l = z
  --> z : ℝ
  --> ⊢ z * ∑ i, ∑ i_1, ∑ i_2, C.U i i_1 c i_2 * (2 * C.T i i_1 d i_2) - ∑ x, ∑ x_1, ∑ x_2, C.U x x_1 c x_2 * (dlt x l * (2 * C.T k x_1 d x_2)) - ∑ x, ∑ x_1, ∑ x_2, C.U x x_1 c x_2 * (dlt x_1 l * (2 * C.T x k d x_2)) - 0 * C.d1 (inr c) (inl l) = z * ∑ i, ∑ j, ∑ b, C.U i j c b * (2 * C.T i j d b) - (∑ k_1, ∑ c_1, C.U l k_1 c c_1 * (2 * C.T k k_1 d c_1) + ∑ k_1, ∑ c_1, C.U k_1 l c c_1 * (2 * C.T k_1 k d c_1))
  simp [dlt]; /-> ⊢ … - ∑ x, ∑ x_1, C.U l x c x_1 * (2 * C.T k x d x_1) - ∑ x, ∑ x_1, C.U x l c x_1 * (2 * C.T x k d x_1) = … -/ ring
lemma d2_vvvv (a c b d) : C.d2 (inr a) (inr c) (inr b) (inr d) = ∑ i, ∑ j, C.U i j c d * (2 * C.T i j a b) := by
  rw [d2_t]
  --> ⊢ C.d2 (inr c) (inr a) (inr d) (inr b) = ∑ i, ∑ j, C.U i j c d * (2 * C.T i j a b)
  simp only [d2, b_vv, w2_vv, p2, dlt_rr, d1_vv, P, mul_add, sum_add_distrib]
  --> ⊢ ∑ x, ∑ x_1, ∑ x_2, C.U x x_1 c x_2 * (dlt a d * (2 * C.T x x_1 b x_2)) + ∑ x, ∑ x_1, ∑ x_2, C.U x x_1 c x_2 * (dlt x_2 d * (2 * C.T x x_1 a b)) - dlt a d * ∑ i, ∑ j, ∑ b_1, C.U i j c b_1 * (2 * C.T i j b b_1) = …
  simp [dlt]
lemma d2_oooo (k l m n) : C.d2 (inl k) (inl l) (inl m) (inl n) = dlt k l * (2 * C.d1 (inl m) (inl n)) - dlt l m * C.d1 (inl k) (inl n) -
    (dlt m n * (2 * C.Q l k) - dlt k n * C.Q l m) + ∑ a, ∑ b, C.U l n a b * (2 * C.T k m a b) := by
  rw [d2, b_oo, ← d1]
  --> ⊢ 2 * dlt k l * C.d1 (inl m) (inl n) - ∑ j, ∑ a, ∑ b, C.U l j a b * C.w2 k j a b ((C.E (inl m) (inl n)) C.Ψ) - dlt (inl l) (inl m) * C.d1 (inl k) (inl n) = …
  simp only [w2_oo, p2, dlt_ll, Q, mul_sub, sum_sub_distrib, mul_left_comm (C.U _ _ _ _) (2 * dlt m n), ← mul_sum _ _ (2 * dlt m n),
    mul_left_comm (C.U _ _ _ _) (dlt k n), ← mul_sum _ _ (dlt k n)]
  generalize dlt k l = z; generalize dlt m n = z1; generalize dlt k n = z2; generalize dlt l m = z3
  --> z z1 z2 z3 : ℝ  ⊢ (long)
  simp [dlt]; ring

def Gm (g : O ⊕ V → O ⊕ V → O ⊕ V → O ⊕ V → ℝ) (p q : O ⊕ V) : ℝ := ∑ k : O, (2 * g p q (inl k) (inl k) - g p (inl k) q (inl k))
theorem energy (h f : O ⊕ V → O ⊕ V → ℝ) (g : O ⊕ V → O ⊕ V → O ⊕ V → O ⊕ V → ℝ) (hf : ∀ p q, f p q = h p q + Gm g p q)
    (g1 : ∀ p q r s, g p q r s = g q p r s) (gs : ∀ p q r s, g p q r s = g r s p q) :
    ∑ p, ∑ q, h p q * C.d1 p q + (∑ p, ∑ q, ∑ r, ∑ s, g p q r s * C.d2 p q r s) / 2 =
    C.N * ∑ i, (h (inl i) (inl i) + f (inl i) (inl i)) + ∑ i, ∑ j, ∑ a, ∑ b, (2 * g (inr a) (inl i) (inr b) (inl j) * (C.T i j a b + C.R i j a b) +
      (((if i = j then f (inr a) (inr b) else 0) - (if a = b then f (inl i) (inl j) else 0)) / 2 - g (inr a) (inr b) (inl i) (inl j)) * C.X i j a b +
      C.T i j a b * (∑ c, ∑ d, C.U i j c d * g (inr a) (inr c) (inr b) (inr d) + ∑ k, ∑ l, g (inl i) (inl k) (inl j) (inl l) * C.U k l a b)) := by
  have g2 (p q r s) : g p q r s = g p q s r := by rw [gs, g1, gs]
  have vo (F : V → O → ℝ) : ∑ a, ∑ i, F a i = ∑ i, ∑ a, F a i := sum_comm
  have key (F : O ⊕ V → O ⊕ V → O ⊕ V → O ⊕ V → ℝ) (s : ∀ p q r s, F p q r s = F r s p q) (t : ∀ p q r s, F p q r s = F q p s r)
      (z1 : ∀ c k l m, F (inr c) (inl k) (inl l) (inl m) = 0) (z2 : ∀ c k l m, F (inr c) (inl k) (inr l) (inr m) = 0) :
      ∑ p, ∑ q, ∑ r, ∑ s, F p q r s = ∑ k, ∑ l, ∑ m, ∑ n, F (inl k) (inl l) (inl m) (inl n) + ∑ k, ∑ l, ∑ m, ∑ n, F (inr k) (inr l) (inr m) (inr n) +
      2 * ∑ k, ∑ l, ∑ c, ∑ d, F (inr c) (inr d) (inl k) (inl l) + 2 * ∑ k, ∑ l, ∑ c, ∑ d, (F (inr c) (inl k) (inr d) (inl l) + F (inr c) (inl k) (inl l) (inr d)) := by
    have s1 (k c r s) := t (inl k) (inr c) r s
    --> s1 : ∀ (k : O) (c : V) (r s : O ⊕ V), F (inl k) (inr c) r s = F (inr c) (inl k) s r
    have s2 (k l c q) := s (inl k) (inl l) (inr c) q
    --> s2 : ∀ (k l : O) (c : V) (q : O ⊕ V), F (inl k) (inl l) (inr c) q = F (inr c) q (inl k) (inl l)
    have s3 (k l m c) := s (inl k) (inl l) (inl m) (inr c)
    --> s3 : ∀ (k l m : O) (c : V), F (inl k) (inl l) (inl m) (inr c) = F (inl m) (inr c) (inl k) (inl l)
    have s4 (k l m c) := s (inr k) (inr l) (inl m) (inr c)
    --> s4 : ∀ (k l : V) (m : O) (c : V), F (inr k) (inr l) (inl m) (inr c) = F (inl m) (inr c) (inr k) (inr l)
    have s5 (k l m c) := s (inr k) (inr l) (inr m) (inl c)
    --> s5 : ∀ (k l m : V) (c : O), F (inr k) (inr l) (inr m) (inl c) = F (inr m) (inl c) (inr k) (inr l)
    simp only [Fintype.sum_sum_type, s1, s2, s3, s4, s5, z1, z2, sum_const_zero, add_zero, zero_add, sum_add_distrib, vo]
    ring
  rw [key (fun p q r s => g p q r s * C.d2 p q r s) (fun p q r s => by rw [gs, C.d2_s]) (fun p q r s => by rw [g1, g2, C.d2_t])
    (by simp [d2_vooo]) (by simp [d2_vovv])]
  have oo (x : O → O → ℝ) : ∑ i, ∑ j, x i j * C.d1 (inl i) (inl j) = (∑ i, x i i) * (2 * C.N) - ∑ i, ∑ j, x i j * C.Q i j := by
    simp [d1_oo, mul_sub, dlt, sum_mul]
  have e1 : ∑ p, ∑ q, h p q * C.d1 p q = ∑ i, ∑ j, h (inl i) (inl j) * C.d1 (inl i) (inl j) + ∑ a, ∑ b, h (inr a) (inr b) * C.P a b := by
    simp [d1_vo, d1_ov, d1_vv]
  have c1 (x : O → O → ℝ) : ∑ k, ∑ l, ∑ m, ∑ n, g (inl k) (inl l) (inl m) (inl n) * (dlt k l * (2 * x m n) - dlt l m * x k n) = ∑ i, ∑ j, Gm g (inl i) (inl j) * x i j := by
    simp only [Gm, sum_mul, mul_sub, sub_mul, sum_sub_distrib]; congr 1
    --> ⊢ ∑ x_1, ∑ x_2, ∑ x_3, ∑ x_4, g (inl x_1) (inl x_2) (inl x_3) (inl x_4) * (dlt x_1 x_2 * (2 * x x_3 x_4)) = ∑ x_1, ∑ x_2, ∑ i, 2 * g (inl x_1) (inl x_2) (inl i) (inl i) * x x_1 x_2
    · simp [dlt]; rw [sum_comm]; congr! 1; rw [sum_comm]; congr! 2; rw [gs]; /-> x✝² : O;  a✝² : x✝² ∈ univ;  x✝¹ : O;  a✝¹ : x✝¹ ∈ univ;  x✝ : O;  a✝ : x✝ ∈ univ  ⊢ g (inl x✝²) (inl x✝¹) (inl x✝) (inl x✝) * (2 * x x✝² x✝¹) = 2 * g (inl x✝²) (inl x✝¹) (inl x✝) (inl x✝) * x x✝² x✝¹ -/ ring
    --> ⊢ ∑ x_1, ∑ x_2, ∑ x_3, ∑ x_4, g (inl x_1) (inl x_2) (inl x_3) (inl x_4) * (dlt x_2 x_3 * x x_1 x_4) = ∑ x_1, ∑ x_2, ∑ i, g (inl x_1) (inl i) (inl x_2) (inl i) * x x_1 x_2
    · simp [dlt]; congr! 1; rw [sum_comm]; congr! 2; /-> x✝² : O;  a✝² : x✝² ∈ univ;  x✝¹ : O;  a✝¹ : x✝¹ ∈ univ;  x✝ : O;  a✝ : x✝ ∈ univ  ⊢ g (inl x✝²) (inl x✝) (inl x✝) (inl x✝¹) * x x✝² x✝¹ = g (inl x✝²) (inl x✝) (inl x✝¹) (inl x✝) * x x✝² x✝¹ -/ rw [g2]
  have c2 (x : O → O → ℝ) : ∑ k, ∑ l, ∑ m, ∑ n, g (inl k) (inl l) (inl m) (inl n) * (dlt m n * (2 * x l k) - dlt k n * x l m) = ∑ i, ∑ j, Gm g (inl i) (inl j) * x i j := by
    simp only [Gm, sum_mul, mul_sub, sub_mul, sum_sub_distrib]; congr 1
    --> ⊢ ∑ x_1, ∑ x_2, ∑ x_3, ∑ x_4, g (inl x_1) (inl x_2) (inl x_3) (inl x_4) * (dlt x_3 x_4 * (2 * x x_2 x_1)) = ∑ x_1, ∑ x_2, ∑ i, 2 * g (inl x_1) (inl x_2) (inl i) (inl i) * x x_1 x_2
    · simp [dlt]; rw [sum_comm]; congr! 3; rw [g1]; ring
    --> ⊢ ∑ x_1, ∑ x_2, ∑ x_3, ∑ x_4, g (inl x_1) (inl x_2) (inl x_3) (inl x_4) * (dlt x_1 x_4 * x x_2 x_3) = ∑ x_1, ∑ x_2, ∑ i, g (inl x_1) (inl i) (inl x_2) (inl i) * x x_1 x_2
    · simp [dlt]; rw [sum_comm]; congr! 1; rw [sum_comm]; congr! 2; /-> x✝² : O;  a✝² : x✝² ∈ univ;  x✝¹ : O;  a✝¹ : x✝¹ ∈ univ;  x✝ : O;  a✝ : x✝ ∈ univ  ⊢ g (inl x✝) (inl x✝²) (inl x✝¹) (inl x✝) * x x✝² x✝¹ = g (inl x✝²) (inl x✝) (inl x✝¹) (inl x✝) * x x✝² x✝¹ -/ rw [g1]
  have e2 : ∑ k, ∑ l, ∑ m, ∑ n, g (inl k) (inl l) (inl m) (inl n) * C.d2 (inl k) (inl l) (inl m) (inl n) =
      ∑ i, ∑ j, Gm g (inl i) (inl j) * C.d1 (inl i) (inl j) - ∑ i, ∑ j, Gm g (inl i) (inl j) * C.Q i j +
      2 * ∑ i, ∑ j, ∑ a, ∑ b, C.T i j a b * ∑ k, ∑ l, g (inl i) (inl k) (inl j) (inl l) * C.U k l a b := by
    rw [← c1, ← c2]; simp only [d2_oooo, mul_add, sum_add_distrib]; congr 1
    · simp only [← sum_sub_distrib, ← mul_sub]
    --> ⊢ ∑ x, ∑ x_1, ∑ x_2, ∑ x_3, g (inl x) (inl x_1) (inl x_2) (inl x_3) * ∑ a, ∑ b, C.U x_1 x_3 a b * (2 * C.T x x_2 a b) = …
    simp only [mul_sum, vo]; congr! 1; rw [sum_comm]; congr! 5; /-> x✝⁵ : O;  a✝⁵ : x✝⁵ ∈ univ;  x✝⁴ : O;  a✝⁴ : x✝⁴ ∈ univ;  x✝³ : O;  a✝³ : x✝³ ∈ univ;  x✝² : O;  a✝² : x✝² ∈ univ;  x✝¹ : V;  a✝¹ : x✝¹ ∈ univ;  x✝ : V;  a✝ : x✝ ∈ univ  ⊢ g (inl x✝⁵) (inl x✝³) (inl x✝⁴) (inl x✝²) * (C.U x✝³ x✝² x✝¹ x✝ * (2 * C.T x✝⁵ x✝⁴ x✝¹ x✝)) = 2 * (C.T x✝⁵ x✝⁴ x✝¹ x✝ * (g (inl x✝⁵) (inl x✝³) (inl x✝⁴) (inl x✝²) * C.U x✝³ x✝² x✝¹ x✝)) -/ ring
  have e3 : ∑ k, ∑ l, ∑ m, ∑ n, g (inr k) (inr l) (inr m) (inr n) * C.d2 (inr k) (inr l) (inr m) (inr n) =
      2 * ∑ i, ∑ j, ∑ a, ∑ b, C.T i j a b * ∑ c, ∑ d, C.U i j c d * g (inr a) (inr c) (inr b) (inr d) := by
    simp only [d2_vvvv, mul_sum, vo]; congr! 3; rw [sum_comm]; congr! 3; /-> x✝⁵ : O;  a✝⁵ : x✝⁵ ∈ univ;  x✝⁴ : O;  a✝⁴ : x✝⁴ ∈ univ;  x✝³ : V;  a✝³ : x✝³ ∈ univ;  x✝² : V;  a✝² : x✝² ∈ univ;  x✝¹ : V;  a✝¹ : x✝¹ ∈ univ;  x✝ : V;  a✝ : x✝ ∈ univ  ⊢ g (inr x✝³) (inr x✝¹) (inr x✝²) (inr x✝) * (C.U x✝⁵ x✝⁴ x✝¹ x✝ * (2 * C.T x✝⁵ x✝⁴ x✝³ x✝²)) = 2 * (C.T x✝⁵ x✝⁴ x✝³ x✝² * (C.U x✝⁵ x✝⁴ x✝¹ x✝ * g (inr x✝³) (inr x✝¹) (inr x✝²) (inr x✝))) -/ ring
  have e4 : ∑ k, ∑ l, ∑ c, ∑ d, g (inr c) (inr d) (inl k) (inl l) * C.d2 (inr c) (inr d) (inl k) (inl l) +
      ∑ k, ∑ l, ∑ c, ∑ d, (g (inr c) (inl k) (inr d) (inl l) * C.d2 (inr c) (inl k) (inr d) (inl l) + g (inr c) (inl k) (inl l) (inr d) * C.d2 (inr c) (inl k) (inl l) (inr d)) =
      ∑ a, ∑ b, Gm g (inr a) (inr b) * C.P a b - ∑ i, ∑ j, ∑ a, ∑ b, g (inr a) (inr b) (inl i) (inl j) * C.X i j a b +
      ∑ i, ∑ j, ∑ a, ∑ b, 2 * g (inr a) (inl i) (inr b) (inl j) * (C.T i j a b + C.R i j a b) := by
    have : ∑ a, ∑ b, Gm g (inr a) (inr b) * C.P a b = ∑ i : O, ∑ j, ∑ a, ∑ b, dlt i j * ((2 * g (inr a) (inr b) (inl i) (inl j) - g (inr a) (inl i) (inr b) (inl j)) * C.P a b) := by
      simp only [Gm, sum_mul, vo]; /-> ⊢ ∑ i, ∑ a, ∑ a_1, (2 * g (inr a) (inr a_1) (inl i) (inl i) - g (inr a) (inl i) (inr a_1) (inl i)) * C.P a a_1 = … -/ simp [dlt]
    rw [this, sum_comm]; simp only [← sum_sub_distrib, ← sum_add_distrib]
    congr! 4 with i _ j _ a _ b
    --> i : O;  a✝³ : i ∈ univ;  j : O;  a✝² : j ∈ univ;  a : V;  a✝¹ : a ∈ univ;  b : V;  a✝ : b ∈ univ
    --> ⊢ g (inr a) (inr b) (inl j) (inl i) * C.d2 (inr a) (inr b) (inl j) (inl i) + (g (inr a) (inl i) (inr b) (inl j) * C.d2 (inr a) (inl i) (inr b) (inl j) + g (inr a) (inl i) (inl j) (inr b) * C.d2 (inr a) (inl i) (inl j) (inr b)) = dlt i j * ((2 * g (inr a) (inr b) (inl i) (inl j) - g (inr a) (inl i) (inr b) (inl j)) * C.P a b) - … + …
    rw [d2_vvoo, d2_vovo, d2_voov, dlt_comm j i, g2 (inr a) (inr b), g2 _ _ (inl j) (inr b)]; /-> ⊢ g (inr a) (inr b) (inl i) (inl j) * (2 * dlt i j * C.P a b - C.X i j a b) + (g (inr a) (inl i) (inr b) (inl j) * (C.T i j a b * 2) + g (inr a) (inl i) (inr b) (inl j) * (2 * C.R i j a b - dlt i j * C.P a b)) = … -/ ring
  have e5 : ∑ i, ∑ j, ∑ a, ∑ b, (((if i = j then f (inr a) (inr b) else 0) - (if a = b then f (inl i) (inl j) else 0)) / 2 - g (inr a) (inr b) (inl i) (inl j)) * C.X i j a b =
      ∑ a, ∑ b, f (inr a) (inr b) * C.P a b - ∑ i, ∑ j, f (inl i) (inl j) * C.Q i j - ∑ i, ∑ j, ∑ a, ∑ b, g (inr a) (inr b) (inl i) (inl j) * C.X i j a b := by
    have p (a b) : C.P a b = (∑ i, C.X i i a b) / 2 := by
      simp only [X_eq, sum_add_distrib]; rw [sum_comm (f := fun i k => ∑ c, C.U k i a c * (2 * C.T k i b c)), P]; /-> ⊢ ∑ i, ∑ j, ∑ b_1, C.U i j a b_1 * (2 * C.T i j b b_1) = (∑ x, ∑ k, ∑ c, C.U x k a c * (2 * C.T x k b c) + ∑ y, ∑ x, ∑ c, C.U y x a c * (2 * C.T y x b c)) / 2 -/ ring
    have q (i j) : C.Q i j = (∑ a, C.X i j a a) / 2 := by
      have : ∑ k, ∑ a, ∑ c, C.U k i a c * (2 * C.T k j a c) = C.Q i j := by
        unfold Q; congr! 1; rw [sum_comm]; congr! 2; /-> a✝² : x✝² ∈ univ;  x✝¹ : V;  a✝¹ : x✝¹ ∈ univ;  x✝ : V;  a✝ : x✝ ∈ univ  ⊢ C.U x✝² i x✝ x✝¹ * (2 * C.T x✝² j x✝ x✝¹) = C.U i x✝² x✝¹ x✝ * (2 * C.T j x✝² x✝¹ x✝) -/ rw [C.us, C.ts]
      simp only [X_eq, sum_add_distrib, vo]; rw [this, Q]; /-> ⊢ ∑ j_1, ∑ a, ∑ b, C.U i j_1 a b * (2 * C.T j j_1 a b) = (∑ i_1, ∑ a, ∑ c, C.U i i_1 a c * (2 * C.T j i_1 a c) + ∑ j_1, ∑ a, ∑ b, C.U i j_1 a b * (2 * C.T j j_1 a b)) / 2 -/ ring
    simp only [sub_div, sub_mul, sum_sub_distrib, p, q, div_mul_eq_mul_div, ← mul_div_assoc, ← sum_div, mul_sum, vo]
    --> ⊢ (∑ i, ∑ i_1, ∑ i_2, ∑ i_3, (if i = i_1 then f (inr i_2) (inr i_3) else 0) * C.X i i_1 i_2 i_3) / 2 - (∑ i, ∑ i_1, ∑ i_2, ∑ i_3, (if i_2 = i_3 then f (inl i) (inl i_1) else 0) * C.X i i_1 i_2 i_3) / 2 - ∑ x, ∑ x_1, ∑ x_2, ∑ x_3, g (inr x_2) (inr x_3) (inl x) (inl x_1) * C.X x x_1 x_2 x_3 = (∑ i, ∑ a, ∑ a_1, f (inr a) (inr a_1) * C.X i i a a_1) / 2 - (∑ i, ∑ i_1, ∑ i_2, f (inl i) (inl i_1) * C.X i i_1 i_2 i_2) / 2 - …
    simp
  have e6 (x y z w : O → O → V → V → ℝ) : ∑ i, ∑ j, ∑ a, ∑ b, (x i j a b + y i j a b + C.T i j a b * (z i j a b + w i j a b)) =
      ∑ i, ∑ j, ∑ a, ∑ b, x i j a b + ∑ i, ∑ j, ∑ a, ∑ b, y i j a b + (∑ i, ∑ j, ∑ a, ∑ b, C.T i j a b * z i j a b + ∑ i, ∑ j, ∑ a, ∑ b, C.T i j a b * w i j a b) := by
    simp only [mul_add, sum_add_distrib]
  rw [e6, e5, e1, e2, e3, oo, oo]
  simp only [hf, add_mul (h _ _), sum_add_distrib] at e4 ⊢
  --> e4 : … + (∑ x, ∑ x_1, ∑ x_2, ∑ x_3, g (inr x_2) (inl x) (inr x_3) (inl x_1) * C.d2 (inr x_2) (inl x) (inr x_3) (inl x_1) + ∑ x, ∑ x_1, ∑ x_2, ∑ x_3, g (inr x_2) (inl x) (inl x_1) (inr x_3) * C.d2 (inr x_2) (inl x) (inl x_1) (inr x_3)) = …
  --> ⊢ (long)
  linear_combination e4
end CID
end

end

-- MODULE UpA
section
noncomputable section
open MeasureTheory Finset

lemma Reg.zero' : Reg fun _ => 0 := ⟨contDiff_const, MemLp.zero', fun i k => by
  --> ⊢ MemLp (pdv (fun x => 0) i k) 2 volume
  have : pdv (fun _ : XN => (0 : ℝ)) i k = fun _ => 0 := by ext x; /-> x : Fin 14 → Space  ⊢ pdv (fun x => 0) i k x = 0 -/ simp [pdv]
  --> this : pdv (fun x => 0) i k = fun x => 0
  rw [this]; /-> ⊢ MemLp (fun x => 0) 2 volume -/ exact MemLp.zero'⟩
lemma Reg.lin {ψ χ} (a : Reg ψ) (b : Reg χ) (c : ℝ) : Reg fun x => c * ψ x + χ x :=
  ⟨(contDiff_const.mul a.smo).add b.smo, (a.l2.const_mul c).add b.l2, fun i k => by
    --> ⊢ MemLp (pdv (fun x => c * ψ x + χ x) i k) 2 volume
    have : pdv (fun x => c * ψ x + χ x) i k = fun x => c * pdv ψ i k x + pdv χ i k x := by
      ext x; unfold pdv
      --> x : Fin 14 → Space
      --> ⊢ (fderiv ℝ (fun x => c * ψ x + χ x) x) (Pi.single i (EuclideanSpace.single k 1)) = c * (fderiv ℝ ψ x) (Pi.single i (EuclideanSpace.single k 1)) + (fderiv ℝ χ x) (Pi.single i (EuclideanSpace.single k 1))
      rw [((((a.smo.differentiable (by simp)) x).hasFDerivAt.const_mul c).fun_add ((b.smo.differentiable (by simp)) x).hasFDerivAt).fderiv]; /-> ⊢ (c • fderiv ℝ ψ x + fderiv ℝ χ x) … = … -/ simp
    rw [this]; /-> ⊢ MemLp (fun x => c * pdv ψ i k x + pdv χ i k x) 2 volume -/ exact ((a.d2 i k).const_mul c).add (b.d2 i k)⟩
lemma prod_smo {f : Fin 14 → Fn} (h : ∀ i, Sm (f i)) : ContDiff ℝ (⊤ : ℕ∞) fun x : XN => ∏ i, f i (x i) :=
  contDiff_prod fun i _ => (h i).mu.smooth.comp (contDiff_apply ℝ Space i)
lemma prod_l2 {f : Fin 14 → Fn} (h : ∀ i, Sm (f i)) : MemLp (fun x : XN => ∏ i, f i (x i)) 2 := by
  rw [memLp_two_iff_integrable_sq (prod_smo h).continuous.aestronglyMeasurable]
  --> ⊢ Integrable (fun x => (∏ i, f i (x i)) ^ 2) volume
  simp only [← prod_pow]
  --> ⊢ Integrable (fun x => ∏ x_1, f x_1 (x x_1) ^ 2) volume
  exact Integrable.fintype_prod (f := fun i y => f i y ^ 2) fun i => (h i).l2.integrable_sq
lemma Reg.prod {f : Fin 14 → Fn} (h : ∀ i, Sm (f i)) : Reg fun x => ∏ i, f i (x i) := ⟨prod_smo h, prod_l2 h, fun i k => by
  --> ⊢ MemLp (pdv (fun x => ∏ i, f i (x i)) i k) 2 volume
  have : pdv (fun x : XN => ∏ i, f i (x i)) i k = fun x => ∏ j, Function.update f i (D k (f i)) j (x j) := by
    ext x; unfold pdv
    --> x : Fin 14 → Space
    --> ⊢ (fderiv ℝ (fun x => ∏ i, f i (x i)) x) (Pi.single i (EuclideanSpace.single k 1)) = …
    have d := HasFDerivAt.finset_prod (u := univ) (x := x) (g := fun j (x : XN) => f j (x j)) fun j _ =>
      (((h j).mu.smooth.differentiable (by simp)) (x j)).hasFDerivAt.comp x (hasFDerivAt_apply (𝕜 := ℝ) j x)
    --> d : HasFDerivAt (fun x => ∏ i, f i (x i)) (∑ i, (∏ j ∈ univ.erase i, f j (x j)) • fderiv ℝ (f i) (x i) ∘SL ContinuousLinearMap.proj i) x
    rw [d.fderiv, ContinuousLinearMap.sum_apply, sum_eq_single i (fun j _ n => by simp [n]) (by simp), ← prod_erase_mul _ _ (mem_univ i)]
    --> ⊢ ((∏ j ∈ univ.erase i, f j (x j)) • fderiv ℝ (f i) (x i) ∘SL ContinuousLinearMap.proj i) … = (∏ x_1 ∈ univ.erase i, Function.update f i (D k (f i)) x_1 (x x_1)) * Function.update f i (D k (f i)) i (x i)
    simp only [ContinuousLinearMap.smul_apply, smul_eq_mul]
    --> ⊢ (∏ j ∈ univ.erase i, f j (x j)) * (fderiv ℝ (f i) (x i) ∘SL ContinuousLinearMap.proj i) … = …
    congr 1
    --> ⊢ ∏ j ∈ univ.erase i, f j (x j) = ∏ x_1 ∈ univ.erase i, Function.update f i (D k (f i)) x_1 (x x_1)
    · exact prod_congr rfl fun j n => by rw [Function.update_of_ne (ne_of_mem_erase n)]
    --> ⊢ (fderiv ℝ (f i) (x i) ∘SL ContinuousLinearMap.proj i) (Pi.single i (EuclideanSpace.single k 1)) = Function.update f i (D k (f i)) i (x i)
    · simp [D]
  rw [this]; refine prod_l2 fun j => ?_
  --> j : Fin 14  ⊢ Sm (Function.update f i (D k (f i)) j)
  by_cases e : j = i
  --> e : j = i
  · subst e; rw [Function.update_self]; /-> this : pdv (fun x => ∏ i, f i (x i)) j k = fun x => ∏ j_1, Function.update f j (D k (f j)) j_1 (x j_1)  ⊢ Sm (D k (f j)) -/ exact (h j).d _
  --> e : ¬j = i
  · rw [Function.update_of_ne e]; /-> ⊢ Sm (f j) -/ exact h j⟩
lemma Reg.sum {ι : Type} (s : Finset ι) (c : ι → ℝ) {f : ι → XN → ℝ} (h : ∀ i, Reg (f i)) : Reg fun x => ∑ i ∈ s, c i * f i x := by
  classical
  induction s using Finset.induction with
  --> ⊢ Reg fun x => ∑ i ∈ ∅, c i * f i x
  | empty => simpa using Reg.zero'
  --> a : ι;  n : a ∉ s;  ih : Reg fun x => ∑ i ∈ s, c i * f i x
  --> ⊢ Reg fun x => ∑ i ∈ insert a s, c i * f i x
  | insert a s n ih => simp only [sum_insert n]; /-> ⊢ Reg fun x => c a * f a x + ∑ i ∈ s, c i * f i x -/ exact (h a).lin ih _

lemma spin_perm (s : Fin 14 → Fin 2) (h : ∑ i, ((s i).val : ℤ) = 7) : ∃ π : P14, ∀ i, s (π i) = s0 i := by
  have a : (univ.filter fun i => s i = 1).card = 7 := by
    zify; rw [← h, card_filter]; push_cast; refine sum_congr rfl fun i _ => ?_
    --> i : Fin 14;  x✝ : i ∈ univ  ⊢ (if s i = 1 then 1 else 0) = ↑↑(s i)
    generalize s i = σ; /-> σ : Fin 2  ⊢ (if σ = 1 then 1 else 0) = ↑↑σ -/ fin_cases σ <;> simp
  have b : (univ.filter fun i => s i = 0).card = 7 := by
    have := card_filter_add_card_filter_not (s := univ) fun i => s i = 1
    --> this : #{i | s i = 1} + #{a | ¬s a = 1} = #univ
    simp only [show ∀ σ : Fin 2, ¬σ = 1 ↔ σ = 0 by decide, card_univ, Fintype.card_fin] at this; /-> this : #{i | s i = 1} + #{x | s x = 0} = 14 -/ omega
  have e (c : Fin 2) : {i // s0 i = c} ≃ {i // s i = c} := Fintype.equivOfCardEq (by
    --> c : Fin 2  ⊢ Fintype.card { i // s0 i = c } = Fintype.card { i // s i = c }
    rw [show Fintype.card {i // s0 i = c} = 7 by revert c; decide, Fintype.card_subtype]
    --> ⊢ 7 = #{x | s x = c}
    fin_cases c; /-> ⊢ 7 = #{x | s x = (fun i => i) ⟨0, ⋯⟩} -/ exacts [b.symm, a.symm])
  exact ⟨Equiv.ofFiberEquiv e, Equiv.ofFiberEquiv_map e⟩

def vac : NW := ⟨fun l => if l = [] then 1 else 0, fun n => by
  --> ⊢ (Measurable fun z => (fun l => if l = [] then 1 else 0) (List.ofFn z)) ∧ ∃ C, ∀ (z : Fin n → Space × Fin 2), |(fun l => if l = [] then 1 else 0) (List.ofFn z)| ≤ C * ∏ i, wt (z i).1
  cases n with
  --> ⊢ … ∧ ∃ C, ∀ (z : Fin 0 → Space × Fin 2), …
  | zero => exact ⟨by simp, 1, by simp⟩
  --> ⊢ … ∧ ∃ C, ∀ (z : Fin (n + 1) → Space × Fin 2), …
  | succ n => exact ⟨by simp, 0, by simp⟩, fun k y z l => by simp⟩

structure ONB (I : Type) [DecidableEq I] where
  φ : ℕ → Fn
  ι : I → ℕ
  hs : ∀ p, Sm (φ p)
  ho : ∀ p q, ip (φ (ι p)) (φ (ι q)) = dlt p q

namespace ONB
variable {I : Type} [DecidableEq I] (b : ONB I)
def f (p : I) : Fn := b.φ (b.ι p)
lemma fs (p) : Sm (b.f p) := b.hs _
def a (p : I) (σ : Fin 2) : NW →ₗ[ℝ] NW := (fock b.φ b.hs).a (b.ι p, σ)
def c (p : I) (σ : Fin 2) : NW →ₗ[ℝ] NW := (fock b.φ b.hs).c (b.ι p, σ)
lemma ac (p σ q τ F) : b.a p σ (b.c q τ F) = (dlt σ τ * dlt p q) • F - b.c q τ (b.a p σ F) := by
  unfold a c; rw [CAR.ac]; congr 2
  --> ⊢ (fock b.φ ⋯).S (b.ι p, σ) (b.ι q, τ) = dlt σ τ * dlt p q
  show (if σ = τ then ip (b.φ (b.ι p)) (b.φ (b.ι q)) else 0) = _
  --> ⊢ (if σ = τ then (ip (b.φ (b.ι p))) (b.φ (b.ι q)) else 0) = dlt σ τ * dlt p q
  rw [b.ho]; /-> ⊢ (if σ = τ then dlt p q else 0) = dlt σ τ * dlt p q -/ by_cases e : σ = τ <;> simp [dlt, e]
lemma aa (p σ q τ F) : b.a p σ (b.a q τ F) = -b.a q τ (b.a p σ F) := CAR.aa _ _ _ _
lemma cc (p σ q τ F) : b.c p σ (b.c q τ F) = -b.c q τ (b.c p σ F) := CAR.cc _ _ _ _
lemma adj (n p σ F H) : BB (n + 1) (b.c p σ F) H = BB n F (b.a p σ H) := (fock b.φ b.hs).adj _ _ _ _
lemma bs (n F H) : BB n F H = BB n H F := In_congr fun _ => mul_comm _ _
lemma adj' (n p σ F H) : BB (n + 1) H (b.c p σ F) = BB n (b.a p σ H) F := by rw [bs, adj, bs]
lemma a_vac (p σ) : b.a p σ vac = 0 := by
  ext l; show LI (fun x => b.f p x * (if (x, σ) :: l = [] then 1 else 0)) = 0
  --> l : List (Space × Fin 2)
  simp only [List.cons_ne_nil, if_false, mul_zero]; rw [LI_eq (by simp)]; /-> ⊢ ∫ (x : Space), 0 = 0 -/ simp

inductive Gen : ℤ → NW → Prop
  | vac : Gen 0 _root_.vac
  | zero (k) : Gen k 0
  | lin {k F H} (x : ℝ) : Gen k F → Gen k H → Gen k (x • F + H)
  | cr {k F} (p : I) (σ : Fin 2) : Gen k F → Gen (k + σ.val) (b.c p σ F)
variable {b} {k : ℤ} {F H : NW}
lemma Gen.smul (x : ℝ) (h : b.Gen k F) : b.Gen k (x • F) := by simpa using h.lin x (.zero k)
lemma Gen.add (h : b.Gen k F) (g : b.Gen k H) : b.Gen k (F + H) := by simpa using h.lin 1 g
lemma Gen.sub (h : b.Gen k F) (g : b.Gen k H) : b.Gen k (F - H) := by
  have := g.lin (-1) h; /-> this : b.Gen k (-1 • H + F) -/ rwa [show (-1 : ℝ) • H + F = F - H by module] at this
lemma Gen.sum {ι : Type} {s : Finset ι} {F : ι → NW} (h : ∀ i, b.Gen k (F i)) : b.Gen k (∑ i ∈ s, F i) :=
  sum_induction _ _ (fun _ _ => Gen.add) (.zero k) fun i _ => h i
lemma Gen.an (h : b.Gen k F) (p) (σ : Fin 2) : b.Gen (k - σ.val) (b.a p σ F) := by
  induction h with
  --> ⊢ b.Gen (0 - ↑↑σ) ((b.a p σ) _root_.vac)
  | vac => rw [a_vac]; /-> ⊢ b.Gen (0 - ↑↑σ) 0 -/ exact .zero _
  --> ⊢ b.Gen (k - ↑↑σ) ((b.a p σ) 0)
  | zero k => rw [map_zero]; /-> ⊢ b.Gen (k - ↑↑σ) 0 -/ exact .zero _
  --> x : ℝ;  a✝¹ : b.Gen k✝ F✝;  a✝ : b.Gen k✝ H✝;  i : b.Gen (k✝ - ↑↑σ) ((b.a p σ) F✝)
  --> j : b.Gen (k✝ - ↑↑σ) ((b.a p σ) H✝)  ⊢ b.Gen (k✝ - ↑↑σ) ((b.a p σ) (x • F✝ + H✝))
  | lin x _ _ i j => rw [map_add, map_smul]; /-> ⊢ b.Gen (k✝ - ↑↑σ) (x • (b.a p σ) F✝ + (b.a p σ) H✝) -/ exact i.lin x j
  | cr q τ h i =>
    --> q : I;  τ : Fin 2;  h : b.Gen k✝ F✝;  i : b.Gen (k✝ - ↑↑σ) ((b.a p σ) F✝)
    --> ⊢ b.Gen (k✝ + ↑↑τ - ↑↑σ) ((b.a p σ) ((b.c q τ) F✝))
    rw [ac]; refine Gen.sub ?_ (by rw [add_sub_right_comm]; /-> ⊢ b.Gen (k✝ - ↑↑σ + ↑↑τ) ((b.c q τ) ((b.a p σ) F✝)) -/ exact i.cr q τ)
    --> ⊢ b.Gen (k✝ + ↑↑τ - ↑↑σ) ((dlt σ τ * dlt p q) • F✝)
    by_cases e : σ = τ
    --> e : σ = τ
    · rw [e, add_sub_cancel_right]; /-> ⊢ b.Gen k✝ ((dlt τ τ * dlt p q) • F✝) -/ exact h.smul _
    --> e : ¬σ = τ
    · rw [dlt, if_neg e, zero_mul, zero_smul]; /-> ⊢ b.Gen (k✝ + ↑↑τ - ↑↑σ) 0 -/ exact .zero _
def sd (b : ONB I) : List (I × Fin 2) → NW
  | [] => _root_.vac
  | i :: l => b.c i.1 i.2 (sd b l)
lemma sd_a {p σ l} (h : (p, σ) ∉ l) : b.a p σ (b.sd l) = 0 := by
  induction l with
  --> h : (p, σ) ∉ []  ⊢ (b.a p σ) (b.sd []) = 0
  | nil => exact a_vac _ _ _
  | cons i l ih =>
    --> i : I × Fin 2;  ih : (p, σ) ∉ l → (b.a p σ) (b.sd l) = 0;  h : (p, σ) ∉ i :: l
    --> ⊢ (b.a p σ) (b.sd (i :: l)) = 0
    rw [List.mem_cons, not_or] at h
    --> h : ¬(p, σ) = i ∧ (p, σ) ∉ l
    have : dlt σ i.2 * dlt p i.1 = 0 := by
      unfold dlt; split_ifs with x y <;> try simp
      --> x : σ = i.2;  y : p = i.1  ⊢ False
      exact h.1 (by rw [x, y])
    rw [sd, ac, ih h.2, this]; /-> ⊢ 0 • b.sd l - (b.c i.1 i.2) 0 = 0 -/ simp
lemma sd_c {p σ l} (h : (p, σ) ∈ l) : b.c p σ (b.sd l) = 0 := by
  induction l with
  --> h : (p, σ) ∈ []  ⊢ (b.c p σ) (b.sd []) = 0
  | nil => simp at h
  | cons i l ih =>
    --> i : I × Fin 2;  ih : (p, σ) ∈ l → (b.c p σ) (b.sd l) = 0;  h : (p, σ) ∈ i :: l
    --> ⊢ (b.c p σ) (b.sd (i :: l)) = 0
    rcases List.mem_cons.1 h with rfl | h
    --> h : (p, σ) ∈ (p, σ) :: l  ⊢ (b.c p σ) (b.sd ((p, σ) :: l)) = 0
    · have := b.cc p σ p σ (b.sd l)
      --> this : (b.c p σ) ((b.c p σ) (b.sd l)) = -(b.c p σ) ((b.c p σ) (b.sd l))
      rw [sd]; /-> ⊢ (b.c p σ) ((b.c (p, σ).1 (p, σ).2) (b.sd l)) = 0 -/ linear_combination (norm := module) (1 / 2 : ℝ) • this
    --> h : (p, σ) ∈ l
    · rw [sd, cc, ih h]; /-> ⊢ -(b.c i.1 i.2) 0 = 0 -/ simp
lemma sd_n {l : List (I × Fin 2)} (h : l.Nodup) : BB l.length (b.sd l) (b.sd l) = 1 := by
  induction l with
  | nil =>
    --> h : [].Nodup  ⊢ ((BB [].length) (b.sd [])) (b.sd []) = 1
    show In 0 (fun l => (if l = [] then 1 else 0) * (if l = [] then 1 else 0)) = 1
    simp only [In, List.ofFn_zero, if_true, mul_one, Nat.factorial_zero, Nat.cast_one, div_one]
    --> ⊢ (LI fun z => 1) = 1
    have e : (volume : Measure (Fin 0 → Yy)) = Measure.dirac isEmptyElim := Measure.volume_pi_eq_dirac _
    rw [LI_eq (by rw [e]; exact integrable_const _), e]; /-> ⊢ (∫ (x : Fin 0 → Space × Fin 2), 1 ∂Measure.dirac fun a => isEmptyElim a) = 1 -/ simp
  | cons i l ih =>
    --> i : I × Fin 2;  ih : l.Nodup → ((BB l.length) (b.sd l)) (b.sd l) = 1;  h : (i :: l).Nodup
    --> ⊢ ((BB (i :: l).length) (b.sd (i :: l))) (b.sd (i :: l)) = 1
    rw [List.nodup_cons] at h
    --> h : i ∉ l ∧ l.Nodup
    rw [sd, List.length_cons, adj, ac, sd_a h.1]; /-> ⊢ ((BB l.length) (b.sd l)) ((dlt i.2 i.2 * dlt i.1 i.1) • b.sd l - (b.c i.1 i.2) 0) = 1 -/ simp [dlt, ih h.2]
lemma sd_g (l : List (I × Fin 2)) : b.Gen (l.map fun i => (i.2.val : ℤ)).sum (b.sd l) := by
  induction l with
  --> ⊢ b.Gen (List.map (fun i => ↑↑i.2) []).sum (b.sd [])
  | nil => exact .vac
  --> i : I × Fin 2;  ih : b.Gen (List.map (fun i => ↑↑i.2) l).sum (b.sd l)
  --> ⊢ b.Gen (List.map (fun i => ↑↑i.2) (i :: l)).sum (b.sd (i :: l))
  | cons i l ih => rw [List.map_cons, List.sum_cons, add_comm]; /-> ⊢ b.Gen ((List.map (fun i => ↑↑i.2) l).sum + ↑↑i.2) (b.sd (i :: l)) -/ exact ih.cr _ _
def E (b : ONB I) (p q : I) : NW →ₗ[ℝ] NW := ∑ σ, (b.c p σ).comp (b.a q σ)
lemma E_ap (p q) : b.E p q F = ∑ σ, b.c p σ (b.a q σ F) := by simp only [E, LinearMap.sum_apply, LinearMap.comp_apply]
lemma Gen.E (h : b.Gen k F) (p q) : b.Gen k (b.E p q F) := by
  rw [E_ap]; /-> ⊢ b.Gen k (∑ σ, (b.c p σ) ((b.a q σ) F)) -/ exact Gen.sum fun σ => by simpa using (h.an q σ).cr p σ
lemma a_E (q σ r s) : b.a q σ (b.E r s F) = dlt q r • b.a s σ F + b.E r s (b.a q σ F) := by
  simp only [E_ap, map_sum, ac, b.aa q σ s, map_neg, sub_neg_eq_add, sum_add_distrib]
  --> ⊢ ∑ x, (dlt σ x * dlt q r) • (b.a s x) F + ∑ x, (b.c r x) ((b.a s x) ((b.a q σ) F)) = dlt q r • (b.a s σ) F + ∑ x, (b.c r x) ((b.a s x) ((b.a q σ) F))
  congr 1; rw [sum_eq_single σ (fun τ _ n => by simp [dlt, n.symm]) (by simp)]; /-> ⊢ (dlt σ σ * dlt q r) • (b.a s σ) F = dlt q r • (b.a s σ) F -/ simp [dlt]
lemma E_c (p σ r s) : b.E r s (b.c p σ F) = dlt p s • b.c r σ F + b.c p σ (b.E r s F) := by
  simp only [E_ap, map_sum, ac, map_sub, map_smul, b.cc r _ p σ, sub_neg_eq_add, sum_add_distrib]
  --> ⊢ ∑ x, (dlt x σ * dlt s p) • (b.c r x) F + ∑ x, (b.c p σ) ((b.c r x) ((b.a s x) F)) = dlt p s • (b.c r σ) F + ∑ x, (b.c p σ) ((b.c r x) ((b.a s x) F))
  congr 1; rw [sum_eq_single σ (fun τ _ n => by simp [dlt, n]) (by simp), dlt_comm p]; /-> ⊢ (dlt σ σ * dlt s p) • (b.c r σ) F = dlt s p • (b.c r σ) F -/ simp [dlt]
lemma B_E (n p q) : BB (n + 1) H (b.E p q F) = ∑ σ, BB n (b.a p σ H) (b.a q σ F) := by simp only [E_ap, map_sum, adj']

variable [Fintype I]
lemma Gen.exp (h : b.Gen k F) (x σ l) : F.1 ((x, σ) :: l) = ∑ p, b.f p x * (b.a p σ F).1 l := by
  induction h generalizing l with
  --> ⊢ ↑_root_.vac ((x, σ) :: l) = ∑ p, b.f p x * ↑((b.a p σ) _root_.vac) l
  | vac => simp only [a_vac]; /-> ⊢ ↑_root_.vac ((x, σ) :: l) = ∑ x_1, b.f x_1 x * ↑0 l -/ simp [_root_.vac]
  --> ⊢ ↑0 ((x, σ) :: l) = ∑ p, b.f p x * ↑((b.a p σ) 0) l
  | zero k => simp
  --> x : ℝ;  a✝¹ : b.Gen k✝ F✝;  a✝ : b.Gen k✝ H✝
  --> i : ∀ (l : List (Space × Fin 2)), ↑F✝ ((x✝, σ) :: l) = ∑ p, b.f p x✝ * ↑((b.a p σ) F✝) l
  --> j : ∀ (l : List (Space × Fin 2)), ↑H✝ ((x✝, σ) :: l) = ∑ p, b.f p x✝ * ↑((b.a p σ) H✝) l
  --> ⊢ ↑(x • F✝ + H✝) ((x✝, σ) :: l) = ∑ p, b.f p x✝ * ↑((b.a p σ) (x • F✝ + H✝)) l
  | lin x _ _ i j => simp [i, j, mul_add, sum_add_distrib, mul_sum, mul_left_comm]
  | @cr k F q τ h i =>
    --> q : I;  τ : Fin 2
    --> i : ∀ (l : List (Space × Fin 2)), ↑F ((x, σ) :: l) = ∑ p, b.f p x * ↑((b.a p σ) F) l
    --> ⊢ ↑((b.c q τ) F) ((x, σ) :: l) = ∑ p, b.f p x * ↑((b.a p σ) ((b.c q τ) F)) l
    have e : (fun l => F.1 ((x, σ) :: l)) = (∑ p, b.f p x • b.a p σ F).1 := by ext l; /-> ⊢ ↑F ((x, σ) :: l) = ↑(∑ p, b.f p x • (b.a p σ) F) l -/ simp [i]
    have : (b.c q τ F).1 ((x, σ) :: l) = dlt σ τ * b.f q x * F.1 l - (b.c q τ (∑ p, b.f p x • b.a p σ F)).1 l := by
      show crY (sorb (b.f q) τ) F.1 _ = _ - crY (sorb (b.f q) τ) _ l
      --> ⊢ crY (sorb (b.f q) τ) (↑F) ((x, σ) :: l) = dlt σ τ * b.f q x * ↑F l - crY (sorb (b.f q) τ) (↑(∑ p, b.f p x • (b.a p σ) F)) l
      rw [crY, e]; /-> ⊢ sorb (b.f q) τ (x, σ) * ↑F l - … = dlt σ τ * b.f q x * ↑F l - crY (sorb (b.f q) τ) (↑(∑ p, b.f p x • (b.a p σ) F)) l -/ rfl
    rw [this]; simp only [ac, map_sum, map_smul]
    --> ⊢ dlt σ τ * b.f q x * ↑F l - ↑(∑ x_1, b.f x_1 x • (b.c q τ) ((b.a x_1 σ) F)) l = ∑ x_1, b.f x_1 x * ↑((dlt σ τ * dlt x_1 q) • F - (b.c q τ) ((b.a x_1 σ) F)) l
    generalize dlt σ τ = z
    --> z : ℝ
    --> ⊢ z * b.f q x * ↑F l - … = ∑ x_1, b.f x_1 x * ↑((z * dlt x_1 q) • F - (b.c q τ) ((b.a x_1 σ) F)) l
    simp only [Submodule.coe_sub, Submodule.coe_smul, Submodule.coe_sum, Finset.sum_apply, Pi.sub_apply, Pi.smul_apply, smul_eq_mul, mul_sub, sum_sub_distrib]
    --> ⊢ z * b.f q x * ↑F l - ∑ x_1, b.f x_1 x * ↑((b.c q τ) ((b.a x_1 σ) F)) l = ∑ x_1, b.f x_1 x * (z * dlt x_1 q * ↑F l) - ∑ x_1, b.f x_1 x * ↑((b.c q τ) ((b.a x_1 σ) F)) l
    congr 1; rw [sum_eq_single q (fun τ _ n => by simp [dlt, n]) (by simp)]; simp only [dlt, if_true]; /-> ⊢ z * b.f q x * ↑F l = b.f q x * (z * 1 * ↑F l) -/ ring
lemma Gen.sz (h : b.Gen k F) (l : List Yy) (n : (l.map fun i => (i.2.val : ℤ)).sum ≠ k) : F.1 l = 0 := by
  induction l generalizing k F with
  | nil =>
    --> n : (List.map (fun i => ↑↑i.2) []).sum ≠ k  ⊢ ↑F [] = 0
    induction h with
    --> n : (List.map (fun i => ↑↑i.2) []).sum ≠ 0  ⊢ ↑_root_.vac [] = 0
    | vac => simp at n
    --> ⊢ ↑0 [] = 0
    | zero k => rfl
    --> x : ℝ;  a✝¹ : b.Gen k✝ F✝;  a✝ : b.Gen k✝ H✝
    --> i : (List.map (fun i => ↑↑i.2) []).sum ≠ k✝ → ↑F✝ [] = 0
    --> j : (List.map (fun i => ↑↑i.2) []).sum ≠ k✝ → ↑H✝ [] = 0;  n : (List.map (fun i => ↑↑i.2) []).sum ≠ k✝
    --> ⊢ ↑(x • F✝ + H✝) [] = 0
    | lin x _ _ i j => simp [i n, j n]
    --> q : I;  τ : Fin 2;  h : b.Gen k✝ F✝;  i : (List.map (fun i => ↑↑i.2) []).sum ≠ k✝ → ↑F✝ [] = 0
    --> n : (List.map (fun i => ↑↑i.2) []).sum ≠ k✝ + ↑↑τ  ⊢ ↑((b.c q τ) F✝) [] = 0
    | cr q τ h i => rfl
  | cons y l ih =>
    --> y : Space × Fin 2
    --> ih : ∀ {k : ℤ} {F : ↥NW}, b.Gen k F → (List.map (fun i => ↑↑i.2) l).sum ≠ k → ↑F l = 0
    --> n : (List.map (fun i => ↑↑i.2) (y :: l)).sum ≠ k  ⊢ ↑F (y :: l) = 0
    rw [h.exp y.1 y.2]; refine sum_eq_zero fun p _ => ?_
    --> p : I;  x✝ : p ∈ univ  ⊢ b.f p y.1 * ↑((b.a p y.2) F) l = 0
    rw [List.map_cons, List.sum_cons] at n
    --> n : ↑↑y.2 + (List.map (fun i => ↑↑i.2) l).sum ≠ k
    rw [ih (h.an p y.2) (by omega), mul_zero]
lemma Gen.prod (h : b.Gen k F) {m} (s : Fin m → Fin 2) : ∃ c : (Fin m → I) → ℝ, ∀ x : Fin m → Space,
    F.1 (List.ofFn fun i => (x i, s i)) = ∑ P, c P * ∏ i, b.f (P i) (x i) := by
  induction m generalizing k F with
  --> s : Fin 0 → Fin 2
  --> ⊢ ∃ c, ∀ (x : Fin 0 → Space), ↑F (List.ofFn fun i => (x i, s i)) = ∑ P, c P * ∏ i, b.f (P i) (x i)
  | zero => exact ⟨fun _ => F.1 [], by simp⟩
  | succ m ih =>
    --> ih : ∀ {k : ℤ} {F : ↥NW}, b.Gen k F → ∀ (s : Fin m → Fin 2), ∃ c, ∀ (x : Fin m → Space), ↑F (List.ofFn fun i => (x i, s i)) = ∑ P, c P * ∏ i, b.f (P i) (x i)
    --> s : Fin (m + 1) → Fin 2
    --> ⊢ ∃ c, ∀ (x : Fin (m + 1) → Space), ↑F (List.ofFn fun i => (x i, s i)) = ∑ P, c P * ∏ i, b.f (P i) (x i)
    choose c hc using fun p => ih (h.an p (s 0)) fun i => s i.succ
    --> c : I → (Fin m → I) → ℝ
    --> hc : ∀ (p : I) (x : Fin m → Space), ↑((b.a p (s 0)) F) (List.ofFn fun i => (x i, s i.succ)) = ∑ P, c p P * ∏ i, b.f (P i) (x i)
    refine ⟨fun P => c (P 0) fun i => P i.succ, fun x => ?_⟩
    --> x : Fin (m + 1) → Space
    --> ⊢ ↑F (List.ofFn fun i => (x i, s i)) = ∑ P, (fun P => c (P 0) fun i => P i.succ) P * ∏ i, b.f (P i) (x i)
    rw [List.ofFn_succ, h.exp, ← (Fin.consEquiv fun _ => I).sum_comp, Fintype.sum_prod_type]
    --> ⊢ ∑ p, b.f p (x 0) * ↑((b.a p (s 0)) F) (List.ofFn fun i => (x i.succ, s i.succ)) = ∑ x_1, ∑ y, … ((Fin.consEquiv fun x => I) (x_1, y)) * ∏ i, b.f ((Fin.consEquiv fun x => I) (x_1, y) i) (x i)
    refine sum_congr rfl fun p _ => ?_
    --> p : I;  x✝ : p ∈ univ
    --> ⊢ … = ∑ y, … ((Fin.consEquiv fun x => I) (p, y)) * ∏ i, b.f ((Fin.consEquiv fun x => I) (p, y) i) (x i)
    rw [hc p fun i => x i.succ, mul_sum]; refine sum_congr rfl fun P _ => ?_
    --> P : Fin m → I;  x✝ : P ∈ univ
    --> ⊢ b.f p (x 0) * (c p P * ∏ i, b.f (P i) (x i.succ)) = … ((Fin.consEquiv fun x => I) (p, P)) * ∏ i, b.f ((Fin.consEquiv fun x => I) (p, P) i) (x i)
    simp [Fin.prod_univ_succ, mul_left_comm]
lemma Gen.sl_eq (h : b.Gen k F) (σ l) : sl F.1 σ l = fun x => ∑ p, (b.a p σ F).1 l * b.f p x := by
  ext x; /-> x : Space  ⊢ sl (↑F) σ l x = ∑ p, ↑((b.a p σ) F) l * b.f p x -/ simp only [sl, h.exp, mul_comm]
lemma Gen.e1 (h : b.Gen k F) (Q : Fn → ℝ) (M : I → I → ℝ) (q : ∀ y : I → ℝ, Q (fun x => ∑ p, y p * b.f p x) = ∑ p, ∑ q, M p q * (y p * y q)) :
    E1 F.1 Q = ∑ p, ∑ q, M p q * BB 14 F (b.E p q F) := by
  simp only [E1, h.sl_eq, q, In_sum, In_mul, B_E 13, mul_sum]
  --> ⊢ (∑ x, ∑ x_1, ∑ x_2, M x_1 x_2 * In 13 fun l => ↑((b.a x_1 x) F) l * ↑((b.a x_2 x) F) l) = ∑ x, ∑ x_1, ∑ i, M x x_1 * ((BB 13) ((b.a x i) F)) ((b.a x_1 i) F)
  rw [sum_comm]; refine sum_congr rfl fun p _ => ?_
  --> p : I;  x✝ : p ∈ univ
  --> ⊢ (∑ x, ∑ x_1, M p x_1 * In 13 fun l => ↑((b.a p x) F) l * ↑((b.a x_1 x) F) l) = ∑ x, ∑ i, M p x * ((BB 13) ((b.a p i) F)) ((b.a x i) F)
  rw [sum_comm]; /-> ⊢ (∑ y, ∑ x, M p y * In 13 fun l => ↑((b.a p x) F) l * ↑((b.a y x) F) l) = … -/ rfl
lemma quad (v : Fn) (g : I → Fn) (y : I → ℝ) : (LI fun x => v x * ((∑ p, y p * g p x) * ∑ p, y p * g p x)) =
    ∑ p, ∑ q, (LI fun x => v x * (g p x * g q x)) * (y p * y q) := by
  simp only [mul_comm (LI _), ← LI_mul, ← LI_sum]; congr 1; ext x
  --> x : Space
  --> ⊢ v x * ((∑ p, y p * g p x) * ∑ p, y p * g p x) = ∑ i, ∑ i_1, y i * y i_1 * (v x * (g i x * g i_1 x))
  rw [sum_mul_sum, mul_sum]; refine sum_congr rfl fun p _ => ?_
  --> p : I;  x✝ : p ∈ univ
  --> ⊢ v x * ∑ j, y p * g p x * (y j * g j x) = ∑ i, y p * y i * (v x * (g p x * g i x))
  rw [mul_sum]; /-> ⊢ ∑ i, v x * (y p * g p x * (y i * g i x)) = ∑ i, y p * y i * (v x * (g p x * g i x)) -/ exact sum_congr rfl fun q _ => by ring
lemma Gen.e2 (h : b.Gen k F) {K} (hK : Ker K) (bk : BK K) : E2 F.1 K = ∑ p, ∑ q, ∑ r, ∑ s, c4 K (b.f p) (b.f q) (b.f r) (b.f s) *
    (BB 14 F (b.E p q (b.E r s F)) - dlt q r * BB 14 F (b.E p s F)) := by
  have e (p q r s) : BB 14 F (b.E p q (b.E r s F)) - dlt q r * BB 14 F (b.E p s F) = ∑ σ, ∑ τ, BB 12 (b.a r τ (b.a p σ F)) (b.a s τ (b.a q σ F)) := by
    simp only [B_E 13, a_E, map_add, map_smul, B_E 12, sum_add_distrib, mul_sum, smul_eq_mul, add_sub_cancel_left]
  have ii (p q) : Integrable fun x => b.f p x * b.f q x := ((b.fs p).mulr (b.fs q).mu).int
  have m (σ τ l) : ∫ p : Space × Space, K p.1 p.2 * (F.1 ((p.1, σ) :: (p.2, τ) :: l) * F.1 ((p.1, σ) :: (p.2, τ) :: l)) =
      ∑ P : I × I × I × I, c4 K (b.f P.1) (b.f P.2.1) (b.f P.2.2.1) (b.f P.2.2.2) * ((b.a P.2.2.1 τ (b.a P.1 σ F)).1 l * (b.a P.2.2.2 τ (b.a P.2.1 σ F)).1 l) := by
    simp only [c4, hK.cou_eq (ii _ _) (ii _ _), ← integral_mul_const]
    --> ⊢ … = ∑ x, ∫ (a : Space × Space), b.f x.1 a.1 * b.f x.2.1 a.1 * (b.f x.2.2.1 a.2 * b.f x.2.2.2 a.2) * K a.1 a.2 * (↑((b.a x.2.2.1 τ) ((b.a x.1 σ) F)) l * ↑((b.a x.2.2.2 τ) ((b.a x.2.1 σ) F)) l)
    rw [← integral_finset_sum _ fun P _ => (hK.int (ii _ _) (ii _ _)).mul_const _]
    --> ⊢ … = ∫ (a : Space × Space), ∑ i, b.f i.1 a.1 * b.f i.2.1 a.1 * (b.f i.2.2.1 a.2 * b.f i.2.2.2 a.2) * K a.1 a.2 * (↑((b.a i.2.2.1 τ) ((b.a i.1 σ) F)) l * ↑((b.a i.2.2.2 τ) ((b.a i.2.1 σ) F)) l)
    congr 1; ext z
    --> z : Space × Space
    --> ⊢ K z.1 z.2 * (↑F ((z.1, σ) :: (z.2, τ) :: l) * ↑F ((z.1, σ) :: (z.2, τ) :: l)) = ∑ i, b.f i.1 z.1 * b.f i.2.1 z.1 * (b.f i.2.2.1 z.2 * b.f i.2.2.2 z.2) * K z.1 z.2 * …
    simp only [h.exp, (h.an _ _).exp, Fintype.sum_prod_type]
    --> ⊢ K z.1 z.2 * ((∑ x, b.f x z.1 * ∑ p, b.f p z.2 * ↑((b.a p τ) ((b.a x σ) F)) l) * ∑ x, b.f x z.1 * ∑ p, b.f p z.2 * ↑((b.a p τ) ((b.a x σ) F)) l) = ∑ x, ∑ x_1, ∑ x_2, ∑ x_3, b.f x z.1 * b.f x_1 z.1 * (b.f x_2 z.2 * b.f x_3 z.2) * K z.1 z.2 * (↑((b.a x_2 τ) ((b.a x σ) F)) l * ↑((b.a x_3 τ) ((b.a x_1 σ) F)) l)
    rw [sum_mul_sum, mul_sum]; refine sum_congr rfl fun p _ => ?_
    --> p : I;  x✝ : p ∈ univ
    --> ⊢ K z.1 z.2 * ∑ j, (b.f p z.1 * ∑ p_1, b.f p_1 z.2 * ↑((b.a p_1 τ) ((b.a p σ) F)) l) * (b.f j z.1 * ∑ p, b.f p z.2 * ↑((b.a p τ) ((b.a j σ) F)) l) = ∑ x, ∑ x_1, ∑ x_2, b.f p z.1 * b.f x z.1 * (b.f x_1 z.2 * b.f x_2 z.2) * K z.1 z.2 * (↑((b.a x_1 τ) ((b.a p σ) F)) l * ↑((b.a x_2 τ) ((b.a x σ) F)) l)
    rw [mul_sum]; refine sum_congr rfl fun q _ => ?_
    --> q : I;  x✝ : q ∈ univ
    --> ⊢ K z.1 z.2 * (… * (b.f q z.1 * ∑ p, b.f p z.2 * ↑((b.a p τ) ((b.a q σ) F)) l)) = ∑ x, ∑ x_1, b.f p z.1 * b.f q z.1 * (b.f x z.2 * b.f x_1 z.2) * K z.1 z.2 * (↑((b.a x τ) ((b.a p σ) F)) l * ↑((b.a x_1 τ) ((b.a q σ) F)) l)
    rw [mul_mul_mul_comm, sum_mul_sum]; simp only [mul_sum]
    --> ⊢ ∑ x, ∑ i, K z.1 z.2 * (b.f p z.1 * b.f q z.1 * (b.f x z.2 * ↑((b.a x τ) ((b.a p σ) F)) l * (b.f i z.2 * ↑((b.a i τ) ((b.a q σ) F)) l))) = …
    exact sum_congr rfl fun r _ => sum_congr rfl fun s _ => by ring
  rw [(E2_eq F.2.1 bk).2]; simp only [m, e, In_sum, In_mul]
  --> ⊢ (∑ x, ∑ x_1, ∑ x_2, c4 K (b.f x_2.1) (b.f x_2.2.1) (b.f x_2.2.2.1) (b.f x_2.2.2.2) * In 12 fun l => ↑((b.a x_2.2.2.1 x_1) ((b.a x_2.1 x) F)) l * ↑((b.a x_2.2.2.2 x_1) ((b.a x_2.2.1 x) F)) l) = ∑ x, ∑ x_1, ∑ x_2, ∑ x_3, c4 K (b.f x) (b.f x_1) (b.f x_2) (b.f x_3) * ∑ σ, ∑ τ, ((BB 12) ((b.a x_2 τ) ((b.a x σ) F))) ((b.a x_3 τ) ((b.a x_1 σ) F))
  rw [sum_congr rfl fun σ _ => sum_comm, sum_comm]
  --> ⊢ (∑ y, ∑ x, ∑ x_1, c4 K (b.f y.1) (b.f y.2.1) (b.f y.2.2.1) (b.f y.2.2.2) * In 12 fun l => ↑((b.a y.2.2.1 x_1) ((b.a y.1 x) F)) l * ↑((b.a y.2.2.2 x_1) ((b.a y.2.1 x) F)) l) = …
  simp only [Fintype.sum_prod_type, mul_sum]; /-> ⊢ (∑ x, ∑ x_1, ∑ x_2, ∑ x_3, ∑ x_4, ∑ x_5, … * In 12 fun l => ↑((b.a x_2 x_5) ((b.a x x_4) F)) l * ↑((b.a x_3 x_5) ((b.a x_1 x_4) F)) l) = ∑ x, ∑ x_1, ∑ x_2, ∑ x_3, ∑ x_4, ∑ i, c4 K (b.f x) (b.f x_1) (b.f x_2) (b.f x_3) * ((BB 12) ((b.a x_2 i) ((b.a x x_4) F))) ((b.a x_3 i) ((b.a x_1 x_4) F)) -/ rfl

variable {V : Type} [DecidableEq V]
def occ (V : Type) : List ((Fin 7 ⊕ V) × Fin 2) := (List.finRange 7 ×ˢ List.finRange 2).map (Prod.map Sum.inl id)
def cid (b : ONB (Fin 7 ⊕ V)) (U : Fin 7 → Fin 7 → V → V → ℝ) (us : ∀ i j a b, U i j a b = U j i b a) : CID (Fin 7) V NW where
  E := b.E
  B := BB 14
  Φ := b.sd (occ V)
  U := U
  us := us
  com p q r s X := by
    --> ⊢ (b.E p q) ((b.E r s) X) = (b.E r s) ((b.E p q) X) + dlt q r • (b.E p s) X - dlt p s • (b.E r q) X
    rw [E_ap p q, E_ap p q, E_ap p s, E_ap r q]
    --> ⊢ ∑ σ, (b.c p σ) ((b.a q σ) ((b.E r s) X)) = (b.E r s) (∑ σ, (b.c p σ) ((b.a q σ) X)) + dlt q r • ∑ σ, (b.c p σ) ((b.a s σ) X) - dlt p s • ∑ σ, (b.c r σ) ((b.a q σ) X)
    simp only [a_E, map_sum, E_c, map_add, map_smul, sum_add_distrib, ← smul_sum]; /-> ⊢ dlt q r • ∑ x, (b.c p x) ((b.a s x) X) + ∑ x, (b.c p x) ((b.E r s) ((b.a q x) X)) = dlt p s • ∑ x, (b.c r x) ((b.a q x) X) + ∑ x, (b.c p x) ((b.E r s) ((b.a q x) X)) + dlt q r • ∑ x, (b.c p x) ((b.a s x) X) - dlt p s • ∑ x, (b.c r x) ((b.a q x) X) -/ abel
  adj p q X Y := by rw [bs, B_E 13, B_E 13]; /-> ⊢ ∑ σ, ((BB 13) ((b.a p σ) Y)) ((b.a q σ) X) = ∑ σ, ((BB 13) ((b.a q σ) X)) ((b.a p σ) Y) -/ exact sum_congr rfl fun _ _ => bs _ _ _
  symm := bs 14
  one := by
    --> ⊢ ((BB 14) (b.sd (occ V))) (b.sd (occ V)) = 1
    have := sd_n (b := b) (l := occ V) (List.Nodup.map (Sum.inl_injective.prodMap Function.injective_id) (by decide))
    --> this : ((BB (occ V).length) (b.sd (occ V))) (b.sd (occ V)) = 1
    rwa [show (occ V).length = 14 by rw [occ, List.length_map]; decide] at this
  oo i j := by
    --> ⊢ (b.E (Sum.inl i) (Sum.inl j)) (b.sd (occ V)) = (2 * dlt i j) • b.sd (occ V)
    have this (σ) : b.c (.inl i) σ (b.a (.inl j) σ (b.sd (occ V))) = dlt i j • b.sd (occ V) := by
      have := b.ac (.inl j) σ (.inl i) σ (b.sd (occ V))
      --> this : (b.a (Sum.inl j) σ) ((b.c (Sum.inl i) σ) (b.sd (occ V))) = (dlt σ σ * dlt (Sum.inl j) (Sum.inl i)) • b.sd (occ V) - (b.c (Sum.inl i) σ) ((b.a (Sum.inl j) σ) (b.sd (occ V)))
      rw [sd_c (by simp [occ]), map_zero, eq_comm, sub_eq_zero] at this
      --> this : (dlt σ σ * dlt (Sum.inl j) (Sum.inl i)) • b.sd (occ V) = (b.c (Sum.inl i) σ) ((b.a (Sum.inl j) σ) (b.sd (occ V)))
      rw [← this, dlt_ll, dlt_comm j]; /-> ⊢ (dlt σ σ * dlt i j) • b.sd (occ V) = dlt i j • b.sd (occ V) -/ simp [dlt]
    simp only [E_ap, this, Fin.sum_univ_two]; /-> ⊢ dlt i j • b.sd (occ V) + dlt i j • b.sd (occ V) = (2 * dlt i j) • b.sd (occ V) -/ module
  pv p a := by rw [E_ap]; /-> ⊢ ∑ σ, (b.c p σ) ((b.a (Sum.inr a) σ) (b.sd (occ V))) = 0 -/ exact sum_eq_zero fun σ _ => by rw [sd_a (by simp [occ]), map_zero]

theorem trial [Fintype V] (b : ONB (Fin 7 ⊕ V)) (U : Fin 7 → Fin 7 → V → V → ℝ) (us : ∀ i j a b, U i j a b = U j i b a) :
    ∃ (C : CID (Fin 7) V NW) (ψ : XN → ℝ) (Z : ℝ), C.U = U ∧ Reg ψ ∧ Pauli 7 ψ ∧ 0 < Z ∧ C.N = Z * (∫ x, ψ x ^ 2) ∧
      Z * KN ψ = ∑ p, ∑ q, Kin (b.f p) (b.f q) * C.d1 p q ∧
      (∀ v, BM v → Z * (∫ x, (∑ i, v (x i)) * ψ x ^ 2) = ∑ p, ∑ q, (LI fun x => v x * (b.f p x * b.f q x)) * C.d1 p q) ∧
      ∀ K c, Ker K → BK K → (∀ x, K x x = c) → Z * (∫ x, (∑ i, ∑ j ∈ Iio i, K (x i) (x j)) * ψ x ^ 2) =
        (∑ p, ∑ q, ∑ r, ∑ s, c4 K (b.f p) (b.f q) (b.f r) (b.f s) * C.d2 p q r s) / 2 := by
  have g0 : b.Gen 7 (b.sd (occ V)) := by
    have := sd_g (b := b) (occ V)
    --> this : b.Gen (List.map (fun i => ↑↑i.2) (occ V)).sum (b.sd (occ V))
    rwa [show ((occ V).map fun i => (i.2.val : ℤ)).sum = 7 by rw [occ, List.map_map]; simp only [Function.comp_def, Prod.map_snd]; decide] at this
  have g : b.Gen 7 (b.cid U us).Ψ := g0.add (.sum fun _ => .sum fun _ => .sum fun _ => .sum fun _ => ((g0.E _ _).E _ _).smul _)
  obtain ⟨F, hF⟩ : ∃ F, (b.cid U us).Ψ = F := ⟨_, rfl⟩
  rw [hF] at g
  --> g : b.Gen 7 F
  obtain ⟨ψ, hψ⟩ : ∃ ψ : XN → ℝ, ∀ x, ψ x = F.1 (List.ofFn fun i => (x i, s0 i)) := ⟨_, fun _ => rfl⟩
  have r : Reg ψ := by
    obtain ⟨c, hc⟩ := g.prod s0
    --> c : (Fin 14 → Fin 7 ⊕ V) → ℝ
    --> hc : ∀ (x : Fin 14 → Space), ↑F (List.ofFn fun i => (x i, s0 i)) = ∑ P, c P * ∏ i, b.f (P i) (x i)
    rw [funext fun x => (hψ x).trans (hc x)]; /-> ⊢ Reg fun x => ∑ P, c P * ∏ i, b.f (P i) (x i) -/ exact Reg.sum _ _ fun P => Reg.prod fun i => b.fs _
  have sr : SRel F.1 ψ := fun s => by
    --> s : Fin 14 → Fin 2
    --> ⊢ ∃ c π, (s = s0 → c ≠ 0) ∧ ∀ (x : Fin 14 → Space), ↑F (List.ofFn fun i => (x i, s i)) = c * ψ (x ∘ ⇑π)
    by_cases e : ∑ i, ((s i).val : ℤ) = 7
    --> e : ∑ i, ↑↑(s i) = 7
    · obtain ⟨π, hπ⟩ := spin_perm s e
      --> π : Equiv.Perm (Fin 14);  hπ : ∀ (i : Fin 14), s (π i) = s0 i
      have q := sg_sq π
      --> q : sg π * sg π = 1
      refine ⟨sg π, π, fun _ z => by simp [z] at q, fun x => ?_⟩
      --> x : Fin 14 → Space  ⊢ ↑F (List.ofFn fun i => (x i, s i)) = sg π * ψ (x ∘ ⇑π)
      have := F.2.2.perm π fun i => (x i, s i)
      --> this : ↑F (List.ofFn ((fun i => (x i, s i)) ∘ ⇑π)) = sg π * ↑F (List.ofFn fun i => (x i, s i))
      simp only [Function.comp_def, hπ] at this
      --> this : ↑F (List.ofFn fun x_1 => (x (π x_1), s0 x_1)) = sg π * ↑F (List.ofFn fun i => (x i, s i))
      simp only [hψ, Function.comp_def]; rw [this]; /-> ⊢ ↑F (List.ofFn fun i => (x i, s i)) = sg π * (sg π * ↑F (List.ofFn fun i => (x i, s i))) -/ linear_combination (-F.1 (List.ofFn fun i => (x i, s i))) * q
    --> e : ¬∑ i, ↑↑(s i) = 7
    · refine ⟨0, 1, fun z => (e (by rw [z]; decide)).elim, fun x => ?_⟩
      --> x : Fin 14 → Space  ⊢ ↑F (List.ofFn fun i => (x i, s i)) = 0 * ψ (x ∘ ⇑1)
      rw [zero_mul]; apply g.sz; /-> ⊢ (List.map (fun i => ↑↑i.2) (List.ofFn fun i => (x i, s i))).sum ≠ 7 -/ rwa [List.map_ofFn, List.sum_ofFn]
  obtain ⟨Z, z0, n, -, k, v, w⟩ := spin_core F.2.1 F.2.2 (fun σ l => by rw [g.sl_eq]; have := b.fs; sm) sr r
  --> Z : ℝ;  z0 : 0 < Z;  n : (In 14 fun l => ↑F l * ↑F l) = Z * ∫ (x : Fin 14 → Space), ψ x ^ 2
  --> k : (E1 ↑F fun u => Kin u u) = Z * KN ψ
  --> v : ∀ (v : Space → ℝ), BM v → E1 (↑F) (PV v) = Z * ∫ (x : Fin 14 → Space), (∑ i, v (x i)) * ψ x ^ 2
  --> w : ∀ (K : Space → Space → ℝ) (c : ℝ), BK K → (∀ (x : Space), K x x = c) → (∀ (x y : Space), K x y = K y x) → E2 (↑F) K / 2 = Z * ∫ (x : Fin 14 → Space), (∑ i, ∑ j < i, K (x i) (x j)) * ψ x ^ 2
  refine ⟨b.cid U us, ψ, Z, rfl, r, fun i j n e x => ?_, z0, by rw [← CID.nrm, hF]; exact n, ?_, fun u hu => ?_, fun K c hK bk d => ?_⟩
  --> i j : Fin 14;  n : i ≠ j;  e : ↑i < 7 ↔ ↑j < 7;  x : Fin 14 → Space
  --> ⊢ ψ (x ∘ ⇑(Equiv.swap i j)) = -ψ x
  · have := F.2.2.perm (Equiv.swap i j) fun i => (x i, s0 i)
    --> this : ↑F (List.ofFn ((fun i => (x i, s0 i)) ∘ ⇑(Equiv.swap i j))) = sg (Equiv.swap i j) * ↑F (List.ofFn fun i => (x i, s0 i))
    have q (k) : s0 (Equiv.swap i j k) = s0 k := by
      have := (s0_iff i j).2 e
      --> this : s0 i = s0 j
      rw [Equiv.swap_apply_def]; split_ifs with a b; /-> a : k = i  ⊢ s0 j = s0 k -/ exacts [by rw [a, this], by rw [b, this], rfl]
    simp only [Function.comp_def, q] at this
    --> this : ↑F (List.ofFn fun x_1 => (x ((Equiv.swap i j) x_1), s0 x_1)) = …
    simp only [hψ, Function.comp_def]; rw [this, sg, Equiv.Perm.sign_swap n]; push_cast; /-> ⊢ -1 * ↑F (List.ofFn fun i => (x i, s0 i)) = -↑F (List.ofFn fun i => (x i, s0 i)) -/ ring
  --> ⊢ Z * KN ψ = ∑ p, ∑ q, Kin (b.f p) (b.f q) * (b.cid U us).d1 p q
  · rw [← k]; simp only [CID.d1, hF]; refine g.e1 _ _ fun y => ?_
    --> y : Fin 7 ⊕ V → ℝ
    --> ⊢ (Kin (fun x => ∑ p, y p * b.f p x) fun x => ∑ p, y p * b.f p x) = ∑ p, ∑ q, Kin (b.f p) (b.f q) * (y p * y q)
    have m (p) : Mu fun x => y p * b.f p x := (Mu.const _).mul (b.fs p).mu
    simp only [Kin, D_sum _ _ m, D_cmul, ip_def]
    --> ⊢ (∑ i, LI fun x => (∑ x_1, y x_1 * D i (b.f x_1) x) * ∑ x_1, y x_1 * D i (b.f x_1) x) = ∑ p, ∑ q, (∑ i, LI fun x => D i (b.f p) x * D i (b.f q) x) * (y p * y q)
    have this (i) := quad (fun _ => 1) (fun p => D i (b.f p)) y
    --> this : ∀ (i : Fin 3), (LI fun x => 1 * ((∑ p, y p * D i (b.f p) x) * ∑ p, y p * D i (b.f p) x)) = ∑ p, ∑ q, (LI fun x => 1 * (D i (b.f p) x * D i (b.f q) x)) * (y p * y q)
    simp only [one_mul] at this
    --> this : ∀ (i : Fin 3), (LI fun x => (∑ p, y p * D i (b.f p) x) * ∑ p, y p * D i (b.f p) x) = ∑ x, ∑ x_1, (LI fun x_2 => D i (b.f x) x_2 * D i (b.f x_1) x_2) * (y x * y x_1)
    simp only [this]; simp only [sum_mul]
    --> ⊢ ∑ x, ∑ x_1, ∑ x_2, (LI fun x_3 => D x (b.f x_1) x_3 * D x (b.f x_2) x_3) * (y x_1 * y x_2) = ∑ x, ∑ x_1, ∑ i, (LI fun x_2 => D i (b.f x) x_2 * D i (b.f x_1) x_2) * (y x * y x_1)
    rw [sum_comm]; /-> ⊢ ∑ y_1, ∑ x, ∑ x_1, (LI fun x_2 => D x (b.f y_1) x_2 * D x (b.f x_1) x_2) * (y y_1 * y x_1) = … -/ exact sum_congr rfl fun _ _ => sum_comm
  --> u : Space → ℝ;  hu : BM u
  --> ⊢ Z * ∫ (x : Fin 14 → Space), (∑ i, u (x i)) * ψ x ^ 2 = ∑ p, ∑ q, (LI fun x => u x * (b.f p x * b.f q x)) * (b.cid U us).d1 p q
  · rw [← v u hu]; simp only [CID.d1, hF]; /-> ⊢ E1 (↑F) (PV u) = ∑ x, ∑ x_1, (LI fun x_2 => u x_2 * (b.f x x_2 * b.f x_1 x_2)) * ((b.cid U us).B F) (((b.cid U us).E x x_1) F) -/ exact g.e1 _ _ fun y => quad u _ y
  --> K : Space → Space → ℝ;  c : ℝ;  hK : Ker K;  bk : BK K;  d : ∀ (x : Space), K x x = c
  --> ⊢ … = (∑ p, ∑ q, ∑ r, ∑ s, … * (b.cid U us).d2 p q r s) / 2
  · rw [← w K c bk d hK.symm, g.e2 hK bk]; simp only [CID.d2, CID.d1, hF]; /-> ⊢ (∑ p, ∑ q, ∑ r, ∑ s, … * (((BB 14) F) ((b.E p q) ((b.E r s) F)) - dlt q r * ((BB 14) F) ((b.E p s) F))) / 2 = (∑ x, ∑ x_1, ∑ x_2, ∑ x_3, c4 K (b.f x) (b.f x_1) (b.f x_2) (b.f x_3) * (((b.cid U us).B F) (((b.cid U us).E x x_1) (((b.cid U us).E x_2 x_3) F)) - dlt x_1 x_2 * ((b.cid U us).B F) (((b.cid U us).E x x_3) F))) / 2 -/ rfl
end ONB
end

end

-- MODULE Sym
section
noncomputable section
open MeasureTheory Finset Numerics

def WLin (m1 m2 m3 m4 : ℕ) (F : ℕ → ℕ → ℕ → ℕ → ℝ) : Prop := ∃ L : ℕ → ℝ, ∀ t u v w, mm t = m1 → mm u = m2 → mm v = m3 → mm w = m4 →
  F t u v w = ∑ e ∈ range (m3 + m4 + 1), W5 t u v w e * L e

lemma WLin.sum {m1 m2 m3 m4} (n) (c : ℕ → ℝ) {F : ℕ → ℕ → ℕ → ℕ → ℕ → ℝ} (h : ∀ i, WLin m1 m2 m3 m4 (F i)) :
    WLin m1 m2 m3 m4 fun t u v w => ∑ i ∈ range n, c i * F i t u v w := by
  choose L hL using h
  --> L : ℕ → ℕ → ℝ
  --> hL : ∀ (i t u v w : ℕ), mm t = m1 → mm u = m2 → mm v = m3 → mm w = m4 → F i t u v w = ∑ e ∈ range (m3 + m4 + 1), W5 t u v w e * L i e
  refine ⟨fun e => ∑ i ∈ range n, c i * L i e, fun t u v w a b d f => ?_⟩
  --> t u v w : ℕ;  a : mm t = m1;  b : mm u = m2;  d : mm v = m3;  f : mm w = m4
  --> ⊢ (fun t u v w => ∑ i ∈ range n, c i * F i t u v w) t u v w = ∑ e ∈ range (m3 + m4 + 1), W5 t u v w e * (fun e => ∑ i ∈ range n, c i * L i e) e
  simp only [hL _ t u v w a b d f, mul_sum]
  --> ⊢ ∑ x ∈ range n, ∑ i ∈ range (m3 + m4 + 1), c x * (W5 t u v w i * L x i) = ∑ x ∈ range (m3 + m4 + 1), ∑ i ∈ range n, W5 t u v w x * (c i * L i x)
  rw [sum_comm]; /-> ⊢ ∑ y ∈ range (m3 + m4 + 1), ∑ x ∈ range n, c x * (W5 t u v w y * L x y) = … -/ exact sum_congr rfl fun _ _ => sum_congr rfl fun _ _ => by ring

def Fam (m : ℕ) (f : ℕ → Fn) : Prop := ∃ (n : ℕ) (c a z : ℕ → ℝ), (∀ k, 0 < a k) ∧ ∀ t, mm t = m → f t = lc n c fun k => prim t (a k) (z k)

lemma c4_WLin (n) (b : ℕ → ℝ) {a : ℕ → ℝ} (ha : ∀ g, 0 ≤ a g) {m1 m2 m3 m4 f g h k} (h1 : Fam m1 f) (h2 : Fam m2 g) (h3 : Fam m3 h) (h4 : Fam m4 k) :
    WLin m1 m2 m3 m4 fun t u v w => c4 (KS_ n b a) (f t) (g u) (h v) (k w) := by
  obtain ⟨n1, c1, a1, z1, h1, e1⟩ := h1
  --> n1 : ℕ;  c1 a1 z1 : ℕ → ℝ;  h1 : ∀ (k : ℕ), 0 < a1 k
  --> e1 : ∀ (t : ℕ), mm t = m1 → f t = lc n1 c1 fun k => prim t (a1 k) (z1 k)
  obtain ⟨n2, c2, a2, z2, h2, e2⟩ := h2
  --> n2 : ℕ;  c2 a2 z2 : ℕ → ℝ;  h2 : ∀ (k : ℕ), 0 < a2 k
  --> e2 : ∀ (t : ℕ), mm t = m2 → g t = lc n2 c2 fun k => prim t (a2 k) (z2 k)
  obtain ⟨n3, c3, a3, z3, h3, e3⟩ := h3
  --> n3 : ℕ;  c3 a3 z3 : ℕ → ℝ;  h3 : ∀ (k : ℕ), 0 < a3 k
  --> e3 : ∀ (t : ℕ), mm t = m3 → h t = lc n3 c3 fun k => prim t (a3 k) (z3 k)
  obtain ⟨n4, c5, a4, z4, h4, e4⟩ := h4
  --> n4 : ℕ;  c5 a4 z4 : ℕ → ℝ;  h4 : ∀ (k : ℕ), 0 < a4 k
  --> e4 : ∀ (t : ℕ), mm t = m4 → k t = lc n4 c5 fun k => prim t (a4 k) (z4 k)
  have key : WLin m1 m2 m3 m4 fun t u v w => c4 (KS_ n b a) (lc n1 c1 fun k => prim t (a1 k) (z1 k)) (lc n2 c2 fun k => prim u (a2 k) (z2 k))
      (lc n3 c3 fun k => prim v (a3 k) (z3 k)) (lc n4 c5 fun k => prim w (a4 k) (z4 k)) := by
    simp only [c4_l1]; refine WLin.sum _ _ fun i => ?_
    --> i : ℕ  ⊢ WLin m1 m2 m3 m4 fun t u v w => c4 (KS_ n b a) (prim t (a1 i) (z1 i)) … … …
    simp only [c4_l2]; refine WLin.sum _ _ fun j => ?_
    --> j : ℕ
    --> ⊢ WLin m1 m2 m3 m4 fun t u v w => c4 (KS_ n b a) (prim t (a1 i) (z1 i)) (prim u (a2 j) (z2 j)) … …
    simp only [c4_l3]; refine WLin.sum _ _ fun k => ?_
    --> e4 : ∀ (t : ℕ), mm t = m4 → k✝ t = lc n4 c5 fun k => prim t (a4 k) (z4 k);  k : ℕ
    --> ⊢ WLin m1 m2 m3 m4 fun t u v w => c4 (KS_ n b a) (prim t (a1 i) (z1 i)) (prim u (a2 j) (z2 j)) (prim v (a3 k) (z3 k)) …
    simp only [c4_l4]; refine WLin.sum _ _ fun l => ?_
    --> l : ℕ
    --> ⊢ WLin m1 m2 m3 m4 fun t u v w => c4 (KS_ n b a) (prim t (a1 i) (z1 i)) (prim u (a2 j) (z2 j)) (prim v (a3 k) (z3 k)) (prim w (a4 l) (z4 l))
    simp only [c4, cou_ks]; refine WLin.sum _ _ fun g => ?_
    --> e2 : ∀ (t : ℕ), mm t = m2 → g✝ t = lc n2 c2 fun k => prim t (a2 k) (z2 k);  g : ℕ
    --> ⊢ WLin m1 m2 m3 m4 fun t u v w => cou (Kg (a g)) (fun x => prim t (a1 i) (z1 i) x * prim u (a2 j) (z2 j) x) fun x => prim v (a3 k) (z3 k) x * prim w (a4 l) (z4 l) x
    have p := add_pos (h1 i) (h2 j)
    --> p : 0 < a1 i + a2 j
    have q := add_pos (h3 k) (h4 l)
    --> q : 0 < a3 k + a4 l
    simp only [prim2 p, prim2 q, cou_sc, cou_prim p q (ha g)]
    --> ⊢ WLin m1 m2 m3 m4 fun t u v w => gpre (a1 i) (z1 i) (a2 j) (z2 j) * gpre (a3 k) (z3 k) (a4 l) (z4 l) * (gpre (a1 i + a2 j) (gcen (a1 i) (z1 i) (a2 j) (z2 j)) ((a3 k + a4 l) * (a g / (a3 k + a4 l + a g))) (gcen (a3 k) (z3 k) (a4 l) (z4 l)) * xy2 t u v w (a1 i + a2 j) (a3 k + a4 l) (a g))
    have lin : ∀ (c : ℝ) (F : ℕ → ℕ → ℕ → ℕ → ℝ), WLin m1 m2 m3 m4 F → WLin m1 m2 m3 m4 fun t u v w => c * F t u v w := fun c F h => by
      --> e3 : ∀ (t : ℕ), mm t = m3 → h✝ t = lc n3 c3 fun k => prim t (a3 k) (z3 k);  c : ℝ
      --> F : ℕ → ℕ → ℕ → ℕ → ℝ;  h : WLin m1 m2 m3 m4 F  ⊢ WLin m1 m2 m3 m4 fun t u v w => c * F t u v w
      simpa only [sum_range_one] using WLin.sum 1 (fun _ => c) (F := fun _ => F) fun _ => h
    refine lin _ _ (lin _ _ ?_)
    --> ⊢ WLin m1 m2 m3 m4 fun t u v w => xy2 t u v w (a1 i + a2 j) (a3 k + a4 l) (a g)
    simp only [xy2]
    --> ⊢ WLin m1 m2 m3 m4 fun t u v w => (√(Real.pi / (a1 i + a2 j + (a3 k + a4 l) * (a g / (a3 k + a4 l + a g)))) * √(Real.pi / (a3 k + a4 l + a g))) ^ 3 * ∑ i_1 ∈ range (mm v + mm w + 1), W5 t u v w i_1 * ((a g / (a3 k + a4 l + a g)) ^ i_1 * sig (a1 i + a2 j + (a3 k + a4 l) * (a g / (a3 k + a4 l + a g))) ^ (mm t + mm u + i_1) * sig (a3 k + a4 l + a g) ^ (mm v + mm w - i_1))
    refine lin _ _ ?_
    --> ⊢ WLin m1 m2 m3 m4 fun t u v w => …
    exact ⟨_, fun t u v w a b c d => by beta_reduce; /-> ha : ∀ (g : ℕ), 0 ≤ a✝ g;  t u v w : ℕ;  a : mm t = m1;  b : mm u = m2;  c : mm v = m3;  d : mm w = m4  ⊢ ∑ i_1 ∈ range (mm v + mm w + 1), W5 t u v w i_1 * ((a✝ g / (a3 k + a4 l + a✝ g)) ^ i_1 * sig (a1 i + a2 j + (a3 k + a4 l) * (a✝ g / (a3 k + a4 l + a✝ g))) ^ (mm t + mm u + i_1) * sig (a3 k + a4 l + a✝ g) ^ (mm v + mm w - i_1)) = ∑ e ∈ range (m3 + m4 + 1), W5 t u v w e * ?m.293 e -/ rw [show Numerics.mt t = m1 from a, show Numerics.mt u = m2 from b, show Numerics.mt v = m3 from c, show Numerics.mt w = m4 from d]⟩
  obtain ⟨L, hL⟩ := key
  --> L : ℕ → ℝ
  --> hL : ∀ (t u v w : ℕ), mm t = m1 → mm u = m2 → mm v = m3 → mm w = m4 → (fun t u v w => c4 (KS_ n b a) (lc n1 c1 fun k => prim t (a1 k) (z1 k)) (lc n2 c2 fun k => prim u (a2 k) (z2 k)) (lc n3 c3 fun k => prim v (a3 k) (z3 k)) (lc n4 c5 fun k => prim w (a4 k) (z4 k))) t u v w = ∑ e ∈ range (m3 + m4 + 1), W5 t u v w e * L e
  refine ⟨L, fun t u v w a b c d => ?_⟩
  --> ha : ∀ (g : ℕ), 0 ≤ a✝ g
  --> hL : ∀ (t u v w : ℕ), mm t = m1 → mm u = m2 → mm v = m3 → mm w = m4 → (fun t u v w => c4 (KS_ n b✝ a✝) … … … …) t u v w = …
  --> t u v w : ℕ;  a : mm t = m1;  b : mm u = m2;  c : mm v = m3;  d : mm w = m4
  --> ⊢ (fun t u v w => c4 (KS_ n b✝ a✝) (f t) (g u) (h v) (k w)) t u v w = ∑ e ∈ range (m3 + m4 + 1), W5 t u v w e * L e
  beta_reduce
  --> ⊢ c4 (KS_ n b✝ a✝) (f t) (g u) (h v) (k w) = ∑ e ∈ range (m3 + m4 + 1), W5 t u v w e * L e
  rw [e1 t a, e2 u b, e3 v c, e4 w d]; /-> ⊢ c4 (KS_ n b✝ a✝) (lc n1 c1 fun k => prim t (a1 k) (z1 k)) (lc n2 c2 fun k => prim u (a2 k) (z2 k)) (lc n3 c3 fun k => prim v (a3 k) (z3 k)) (lc n4 c5 fun k => prim w (a4 k) (z4 k)) = … -/ exact hL t u v w a b c d

lemma mm_lt13 {t u : ℕ} (h : mm t = mm u) (hu : u < 13) : t < 13 := by
  change (t + 1) / 2 = (u + 1) / 2 at h; omega
lemma mm_swt (t : ℕ) : mm (swt t) = mm t := by
  change (swt t + 1) / 2 = (t + 1) / 2
  unfold swt; /-> ⊢ ((if t = 0 then 0 else if t % 2 = 1 then t + 1 else t - 1) + 1) / 2 = (t + 1) / 2 -/ split_ifs <;> omega
lemma swt_of {t u : ℕ} (h : mm t = mm u) (h2 : u ≠ t) : swt u = t := by
  change (t + 1) / 2 = (u + 1) / 2 at h
  unfold swt; /-> ⊢ (if u = 0 then 0 else if u % 2 = 1 then u + 1 else u - 1) = t -/ split_ifs <;> omega

lemma sum_invol4 {n : ℕ} (s : ℕ → ℕ) (h : ∀ p < n, s p < n ∧ s (s p) = p) (d : ℕ → ℕ → ℝ)
    (hd : ∀ p < n, ∀ q < n, d p q + d (s p) q + d p (s q) + d (s p) (s q) = 0) : ∑ p ∈ range n, ∑ q ∈ range n, d p q = 0 := by
  have k : ∀ f : ℕ → ℝ, ∑ p ∈ range n, f (s p) = ∑ p ∈ range n, f p := fun f =>
    sum_nbij' s s (fun p hp => mem_range.2 (h p (mem_range.1 hp)).1) (fun p hp => mem_range.2 (h p (mem_range.1 hp)).1)
      (fun p hp => (h p (mem_range.1 hp)).2) (fun p hp => (h p (mem_range.1 hp)).2) fun _ _ => rfl
  have e : ∑ p ∈ range n, ∑ q ∈ range n, (d p q + d (s p) q + d p (s q) + d (s p) (s q)) = 0 :=
    sum_eq_zero fun p hp => sum_eq_zero fun q hq => hd p (mem_range.1 hp) q (mem_range.1 hq)
  simp only [sum_add_distrib, fun p => k (d p)] at e
  --> e : ∑ x ∈ range n, ∑ x_1 ∈ range n, d x x_1 + ∑ x ∈ range n, ∑ x_1 ∈ range n, d (s x) x_1 + ∑ x ∈ range n, ∑ x_1 ∈ range n, d x x_1 + ∑ x ∈ range n, ∑ x_1 ∈ range n, d (s x) x_1 = 0
  have := k fun p => ∑ q ∈ range n, d p q
  --> this : ∑ p ∈ range n, ∑ q ∈ range n, d (s p) q = ∑ p ∈ range n, ∑ q ∈ range n, d p q
  linarith

lemma c4_rep [FF] (n) (b : ℕ → ℝ) {a : ℕ → ℝ} (ha : ∀ g, 0 ≤ a g) {t u v w f g h k} (h1 : Fam (mm t) f) (h2 : Fam (mm u) g) (h3 : Fam (mm v) h) (h4 : Fam (mm w) k)
    (ht : t < 13) (hu : u < 13) (hv : v < 13) (hw : w < 13) :
    lam4 t u v w * c4 (KS_ n b a) (f (rp t u v w 0)) (g (rp t u v w 1)) (h (rp t u v w 2)) (k (rp t u v w 3)) = c4 (KS_ n b a) (f t) (g u) (h v) (k w) := by
  obtain ⟨L, hL⟩ := c4_WLin n b ha h1 h2 h3 h4
  --> L : ℕ → ℝ
  --> hL : ∀ (t_1 u_1 v_1 w_1 : ℕ), mm t_1 = mm t → mm u_1 = mm u → mm v_1 = mm v → mm w_1 = mm w → (fun t u v w => c4 (KS_ n b a) (f t) (g u) (h v) (k w)) t_1 u_1 v_1 w_1 = ∑ e ∈ range (mm v + mm w + 1), W5 t_1 u_1 v_1 w_1 e * L e
  obtain ⟨r0, r1, r2, r3, r⟩ := FF.rep t ht u hu v hv w hw
  --> r0 : mm (rp t u v w 0) = mm t;  r1 : mm (rp t u v w 1) = mm u;  r2 : mm (rp t u v w 2) = mm v
  --> r3 : mm (rp t u v w 3) = mm w
  --> r : ∀ k < 13, W5 t u v w k = lam4 t u v w * W5 (rp t u v w 0) (rp t u v w 1) (rp t u v w 2) (rp t u v w 3) k
  beta_reduce at hL
  --> hL : ∀ (t_1 u_1 v_1 w_1 : ℕ), mm t_1 = mm t → mm u_1 = mm u → mm v_1 = mm v → mm w_1 = mm w → c4 (KS_ n b a) (f t_1) (g u_1) (h v_1) (k w_1) = …
  rw [hL _ _ _ _ r0 r1 r2 r3, hL t u v w rfl rfl rfl rfl, mul_sum]
  --> ⊢ ∑ i ∈ range (mm v + mm w + 1), lam4 t u v w * (W5 (rp t u v w 0) (rp t u v w 1) (rp t u v w 2) (rp t u v w 3) i * L i) = ∑ e ∈ range (mm v + mm w + 1), W5 t u v w e * L e
  refine sum_congr rfl fun e he => ?_
  --> e : ℕ;  he : e ∈ range (mm v + mm w + 1)
  --> ⊢ lam4 t u v w * (W5 (rp t u v w 0) (rp t u v w 1) (rp t u v w 2) (rp t u v w 3) e * L e) = W5 t u v w e * L e
  have he : e < (v + 1) / 2 + (w + 1) / 2 + 1 := mem_range.1 he
  rw [r e (by omega), mul_assoc]
end

end

-- MODULE EriU
section
noncomputable section
open MeasureTheory Finset Numerics

def KrU : Space → Space → ℝ := KS_ ngU gbU gaU
def chiU (t k : ℕ) : Fn := prim t (zaU (pzU (mm t) k)) (zcU (pzU (mm t) k))
def chU (i : ℕ) : Fn := prim (tyU i) (zaU (izU i)) (zcU (izU i))
def phiU (p : ℕ) : Fn := lc (olU p) (CU p) (chiU (otU p))
def eriU (p q r s : ℕ) : ℝ := c4 KrU (phiU p) (phiU q) (phiU r) (phiU s)

lemma zaU_pos (z) : 0 < zaU z := lt_max_of_lt_right (by norm_num)
lemma gaU_nn (g) : 0 ≤ gaU g := abs_nonneg _
lemma otU_lt (p) : otU p < 13 := by unfold otU; /-> ⊢ min (otdU p) 12 < 13 -/ omega
lemma tyU_lt (p) : tyU p < 13 := by unfold tyU; /-> ⊢ min (tydU p) 12 < 13 -/ omega
lemma KrU_ker : Ker KrU := Ker.ks _ _ gaU_nn
lemma chU_ty (i) : Ty (tyU i) (chU i) := Ty.pr (tyU_lt i) (zaU_pos _) _
lemma phiU_ty (p) : Ty (otU p) (phiU p) := ⟨otU_lt p, _, _, _, _, fun _ => zaU_pos _, rfl⟩
lemma chiU_sm (t k) : Sm (chiU t k) := Sm.pr _ _ (zaU_pos _)
lemma chU_sm (i) : Sm (chU i) := (chU_ty i).sm
lemma phiU_sm (p) : Sm (phiU p) := (phiU_ty p).sm
lemma eriU_12 (p q r s) : eriU p q r s = eriU q p r s := c4_12 ..
lemma eriU_34 (p q r s) : eriU p q r s = eriU p q s r := c4_34 ..
lemma eriU_sw (p q r s) : eriU p q r s = eriU r s p q := c4_sw KrU_ker (phiU_sm _) (phiU_sm _) (phiU_sm _) (phiU_sm _)

lemma ZlU_eq (x y g) : ZlU x y g = ZfU x y g := by
  unfold ZlU ZtU; dsimp only; split_ifs with h
  --> h : ZaU (ZiU (x / 32) (y / 32)) = x / 32 ∧ ZbU (ZiU (x / 32) (y / 32)) = y / 32
  --> ⊢ ZfU (32 * ZaU (ZiU (x / 32) (y / 32)) + x % 32) (32 * ZbU (ZiU (x / 32) (y / 32)) + y % 32) g = ZfU x y g
  · rw [h.1, h.2, Nat.div_add_mod, Nat.div_add_mod]
  --> h : ¬(ZaU (ZiU (x / 32) (y / 32)) = x / 32 ∧ ZbU (ZiU (x / 32) (y / 32)) = y / 32)
  --> ⊢ ZfU x y g = ZfU x y g
  · rfl
lemma XlU_eq (x y g) : XlU x y g = XfU x y g := by
  unfold XlU XtU; dsimp only; split_ifs with h
  --> h : XaU (XiU (x / 8) (y / 8)) = x / 8 ∧ XbU (XiU (x / 8) (y / 8)) = y / 8
  --> ⊢ XfU (8 * XaU (XiU (x / 8) (y / 8)) + x % 8) (8 * XbU (XiU (x / 8) (y / 8)) + y % 8) g = XfU x y g
  · rw [h.1, h.2, Nat.div_add_mod, Nat.div_add_mod]
  --> h : ¬(XaU (XiU (x / 8) (y / 8)) = x / 8 ∧ XbU (XiU (x / 8) (y / 8)) = y / 8)  ⊢ XfU x y g = XfU x y g
  · rfl
lemma ElU_eq (x y) : ElU x y = EfU x y := by
  unfold ElU EtU; dsimp only; split_ifs with h
  --> h : EaU (EiU (x / 32) (y / 32)) = x / 32 ∧ EbU (EiU (x / 32) (y / 32)) = y / 32
  --> ⊢ EfU (32 * EaU (EiU (x / 32) (y / 32)) + x % 32) (32 * EbU (EiU (x / 32) (y / 32)) + y % 32) = EfU x y
  · rw [h.1, h.2, Nat.div_add_mod, Nat.div_add_mod]
  --> h : ¬(EaU (EiU (x / 32) (y / 32)) = x / 32 ∧ EbU (EiU (x / 32) (y / 32)) = y / 32)
  --> ⊢ EfU x y = EfU x y
  · rfl
lemma QlU_eq (x y) : QlU x y = QfU x y := by
  unfold QlU QtU; dsimp only; split_ifs with h
  --> h : QaU (QiU (x / 32) (y / 32)) = x / 32 ∧ QbU (QiU (x / 32) (y / 32)) = y / 32
  --> ⊢ QfU (32 * QaU (QiU (x / 32) (y / 32)) + x % 32) (32 * QbU (QiU (x / 32) (y / 32)) + y % 32) = QfU x y
  · rw [h.1, h.2, Nat.div_add_mod, Nat.div_add_mod]
  --> h : ¬(QaU (QiU (x / 32) (y / 32)) = x / 32 ∧ QbU (QiU (x / 32) (y / 32)) = y / 32)
  --> ⊢ QfU x y = QfU x y
  · rfl
lemma HlU_eq (x y) : HlU x y = HfU x y := by
  unfold HlU HtU; dsimp only; split_ifs with h
  --> h : HaU (HiU (x / 32) (y / 4)) = x / 32 ∧ HbU (HiU (x / 32) (y / 4)) = y / 4
  --> ⊢ HfU (32 * HaU (HiU (x / 32) (y / 4)) + x % 32) (4 * HbU (HiU (x / 32) (y / 4)) + y % 4) = HfU x y
  · rw [h.1, h.2, Nat.div_add_mod, Nat.div_add_mod]
  --> h : ¬(HaU (HiU (x / 32) (y / 4)) = x / 32 ∧ HbU (HiU (x / 32) (y / 4)) = y / 4)  ⊢ HfU x y = HfU x y
  · rfl

variable [FF]

lemma selU0 {t u v w f g h k} (h1 : Ty t f) (h2 : Ty u g) (h3 : Ty v h) (h4 : Ty w k)
    (hs : ¬ sel t u v w = 1) : c4 KrU f g h k = 0 := c4_sel _ _ gaU_nn h1 h2 h3 h4 hs

lemma eriU_sel {p q r s} (hs : ¬ sel (otU p) (otU q) (otU r) (otU s) = 1) : eriU p q r s = 0 :=
  selU0 (phiU_ty p) (phiU_ty q) (phiU_ty r) (phiU_ty s) hs

lemma chU_lo {t k} (ht : t < 13) (hk : k < lnU (mm t)) : chU (loU t + k) = chiU t k := by
  obtain ⟨_, a, b⟩ := FF.loU t ht k hk
  --> left✝ : loU t + k < npU;  a : tyU (loU t + k) = t;  b : izU (loU t + k) = pzU (mm t) k
  rw [chU, a, b]; /-> ⊢ prim t (zaU (pzU (mm t) k)) (zcU (pzU (mm t) k)) = chiU t k -/ rfl

lemma phiU_eq (p) : phiU p = lc (olU p) (CU p) fun k => chU (obU p + k) := by
  ext x; /-> x : Space  ⊢ phiU p x = lc (olU p) (CU p) (fun k => chU (obU p + k)) x -/ exact sc fun k hk => by beta_reduce; /-> k : ℕ;  hk : k < olU p  ⊢ CU p k * chiU (otU p) k x = CU p k * chU (obU p + k) x -/ rw [obU, chU_lo (otU_lt p) hk]

lemma obU_lt {p k} (h : k < olU p) : obU p + k < npU := (FF.loU _ (otU_lt p) k h).1

lemma pairU {i j} (hi : i < npU) (hj : j < npU) : xeU (pxU (pidU i j)) = zpU (pqU (pidU i j)) ∧ ∀ x, chU i x * chU j x =
    zKU (pqU (pidU i j)) * (Hh (xsU (pxU (pidU i j))) x * (Hh (xtU (pxU (pidU i j))) x * G (zpU (pqU (pidU i j))) (zPU (pqU (pidU i j))) x)) := by
  obtain ⟨a, b, c⟩ := FF.pidU i hi j hj
  --> a : xsU (pxU (pidU i j)) = tyU i ∧ xtU (pxU (pidU i j)) = tyU j ∨ xsU (pxU (pidU i j)) = tyU j ∧ xtU (pxU (pidU i j)) = tyU i
  --> b : xaU (pxU (pidU i j)) = zeU (izU i) ∧ xbU (pxU (pidU i j)) = zeU (izU j) ∨ xaU (pxU (pidU i j)) = zeU (izU j) ∧ xbU (pxU (pidU i j)) = zeU (izU i)
  --> c : qaU (pqU (pidU i j)) = izU i ∧ qbU (pqU (pidU i j)) = izU j ∨ qaU (pqU (pidU i j)) = izU j ∧ qbU (pqU (pidU i j)) = izU i
  generalize pidU i j = P at *
  --> P : ℕ;  a : xsU (pxU P) = tyU i ∧ xtU (pxU P) = tyU j ∨ xsU (pxU P) = tyU j ∧ xtU (pxU P) = tyU i
  --> b : xaU (pxU P) = zeU (izU i) ∧ xbU (pxU P) = zeU (izU j) ∨ xaU (pxU P) = zeU (izU j) ∧ xbU (pxU P) = zeU (izU i)
  --> c : qaU (pqU P) = izU i ∧ qbU (pqU P) = izU j ∨ qaU (pqU P) = izU j ∧ qbU (pqU P) = izU i
  --> ⊢ xeU (pxU P) = zpU (pqU P) ∧ ∀ (x : Space), chU i x * chU j x = zKU (pqU P) * (Hh (xsU (pxU P)) x * (Hh (xtU (pxU P)) x * G (zpU (pqU P)) (zPU (pqU P)) x))
  constructor
  --> ⊢ xeU (pxU P) = zpU (pqU P)
  · unfold xeU zpU zaU
    --> ⊢ exU (xaU (pxU P)) + exU (xbU (pxU P)) = exU (zeU (qaU (pqU P))) + exU (zeU (qbU (pqU P)))
    rcases b with ⟨b, b'⟩ | ⟨b, b'⟩ <;> rcases c with ⟨c, c'⟩ | ⟨c, c'⟩ <;> rw [b, b', c, c'] <;> ring
  --> ⊢ ∀ (x : Space), chU i x * chU j x = zKU (pqU P) * (Hh (xsU (pxU P)) x * (Hh (xtU (pxU P)) x * G (zpU (pqU P)) (zPU (pqU P)) x))
  · intro x
    --> x : Space
    unfold zKU zpU zPU
    --> ⊢ chU i x * chU j x = gpre (zaU (qaU (pqU P))) (zcU (qaU (pqU P))) (zaU (qbU (pqU P))) (zcU (qbU (pqU P))) * (Hh (xsU (pxU P)) x * (Hh (xtU (pxU P)) x * G (zaU (qaU (pqU P)) + zaU (qbU (pqU P))) (gcen (zaU (qaU (pqU P))) (zcU (qaU (pqU P))) (zaU (qbU (pqU P))) (zcU (qbU (pqU P)))) x))
    rw [← prim2 (add_pos (zaU_pos _) (zaU_pos _))]
    --> ⊢ chU i x * chU j x = prim (xsU (pxU P)) (zaU (qaU (pqU P))) (zcU (qaU (pqU P))) x * prim (xtU (pxU P)) (zaU (qbU (pqU P))) (zcU (qbU (pqU P))) x
    unfold chU prim
    --> ⊢ Hh (tyU i) x * G (zaU (izU i)) (zcU (izU i)) x * (Hh (tyU j) x * G (zaU (izU j)) (zcU (izU j)) x) = Hh (xsU (pxU P)) x * G (zaU (qaU (pqU P))) (zcU (qaU (pqU P))) x * (Hh (xtU (pxU P)) x * G (zaU (qbU (pqU P))) (zcU (qbU (pqU P))) x)
    rcases a with ⟨b, b'⟩ | ⟨b, b'⟩ <;> rcases c with ⟨c, c'⟩ | ⟨c, c'⟩ <;> rw [b, b', c, c'] <;> ring

lemma EfU_eq {i j k l} (hi : i < npU) (hj : j < npU) (hk : k < npU) (hl : l < npU) :
    EfU (pidU i j) (pidU k l) = c4 KrU (chU i) (chU j) (chU k) (chU l) := by
  obtain ⟨a, b⟩ := pairU hi hj
  --> a : xeU (pxU (pidU i j)) = zpU (pqU (pidU i j))
  --> b : ∀ (x : Space), chU i x * chU j x = zKU (pqU (pidU i j)) * (Hh (xsU (pxU (pidU i j))) x * (Hh (xtU (pxU (pidU i j))) x * G (zpU (pqU (pidU i j))) (zPU (pqU (pidU i j))) x))
  obtain ⟨c, d⟩ := pairU hk hl
  --> c : xeU (pxU (pidU k l)) = zpU (pqU (pidU k l))
  --> d : ∀ (x : Space), chU k x * chU l x = zKU (pqU (pidU k l)) * (Hh (xsU (pxU (pidU k l))) x * (Hh (xtU (pxU (pidU k l))) x * G (zpU (pqU (pidU k l))) (zPU (pqU (pidU k l))) x))
  generalize pidU i j = P at *
  --> P : ℕ;  a : xeU (pxU P) = zpU (pqU P)
  --> b : ∀ (x : Space), chU i x * chU j x = zKU (pqU P) * (Hh (xsU (pxU P)) x * (Hh (xtU (pxU P)) x * G (zpU (pqU P)) (zPU (pqU P)) x))
  --> ⊢ EfU P (pidU k l) = c4 KrU (chU i) (chU j) (chU k) (chU l)
  generalize pidU k l = Q at *
  --> Q : ℕ;  c : xeU (pxU Q) = zpU (pqU Q)
  --> d : ∀ (x : Space), chU k x * chU l x = zKU (pqU Q) * (Hh (xsU (pxU Q)) x * (Hh (xtU (pxU Q)) x * G (zpU (pqU Q)) (zPU (pqU Q)) x))
  --> ⊢ EfU P Q = c4 KrU (chU i) (chU j) (chU k) (chU l)
  have pp : ∀ z, 0 < zpU z := fun z => add_pos (zaU_pos _) (zaU_pos _)
  have e : EfU P Q = zKU (pqU P) * zKU (pqU Q) * ∑ g ∈ range ngU, XfU (pxU P) (pxU Q) g * ZfU (pqU P) (pqU Q) g := by
    simp only [EfU, XlU_eq, ZlU_eq]
    --> ⊢ zKU (max (pqU P) (pqU Q)) * zKU (min (pqU P) (pqU Q)) * ∑ x ∈ range ngU, XfU (pxU P) (pxU Q) x * ZfU (max (pqU P) (pqU Q)) (min (pqU P) (pqU Q)) x = …
    rcases le_total (pqU P) (pqU Q) with h | h
    --> h : pqU P ≤ pqU Q
    · rw [max_eq_right h, min_eq_left h, mul_comm (zKU _)]
      --> ⊢ zKU (pqU P) * zKU (pqU Q) * ∑ x ∈ range ngU, XfU (pxU P) (pxU Q) x * ZfU (pqU Q) (pqU P) x = …
      congr 1; refine sc fun g _ => ?_
      --> g : ℕ;  x✝ : g < ngU
      --> ⊢ XfU (pxU P) (pxU Q) g * ZfU (pqU Q) (pqU P) g = XfU (pxU P) (pxU Q) g * ZfU (pqU P) (pqU Q) g
      unfold ZfU; /-> ⊢ XfU (pxU P) (pxU Q) g * Real.exp (-(gaU g * (zPU (pqU Q) - zPU (pqU P)) ^ 2 / (1 + gaU g * (ziU (pqU Q) + ziU (pqU P))))) = XfU (pxU P) (pxU Q) g * Real.exp (-(gaU g * (zPU (pqU P) - zPU (pqU Q)) ^ 2 / (1 + gaU g * (ziU (pqU P) + ziU (pqU Q))))) -/ congr 4 <;> ring
    --> h : pqU Q ≤ pqU P
    · rw [max_eq_left h, min_eq_right h]
  simp only [e, c4, b, d]
  --> ⊢ zKU (pqU P) * zKU (pqU Q) * ∑ g ∈ range ngU, XfU (pxU P) (pxU Q) g * ZfU (pqU P) (pqU Q) g = cou KrU (fun x => zKU (pqU P) * (Hh (xsU (pxU P)) x * (Hh (xtU (pxU P)) x * G (zpU (pqU P)) (zPU (pqU P)) x))) fun x => zKU (pqU Q) * (Hh (xsU (pxU Q)) x * (Hh (xtU (pxU Q)) x * G (zpU (pqU Q)) (zPU (pqU Q)) x))
  rw [cou_sc, KrU, cou_ks]
  --> ⊢ … = zKU (pqU P) * zKU (pqU Q) * ∑ i ∈ range ngU, gbU i * cou (Kg (gaU i)) (fun x => Hh (xsU (pxU P)) x * …) fun x => Hh (xsU (pxU Q)) x * …
  congr 1; refine sc fun g _ => ?_
  --> g : ℕ;  x✝ : g < ngU  ⊢ … = gbU g * cou (Kg (gaU g)) … …
  rw [cou_prim (pp _) (pp _) (gaU_nn g), XfU, a, c, mul_assoc, mul_comm (xy2 ..)]
  --> ⊢ gbU g * (ZfU (pqU P) (pqU Q) g * xy2 (xsU (pxU P)) (xtU (pxU P)) (xsU (pxU Q)) (xtU (pxU Q)) (zpU (pqU P)) (zpU (pqU Q)) (gaU g)) = gbU g * (gpre (zpU (pqU P)) (zPU (pqU P)) (zpU (pqU Q) * (gaU g / (zpU (pqU Q) + gaU g))) (zPU (pqU Q)) * xy2 (xsU (pxU P)) (xtU (pxU P)) (xsU (pxU Q)) (xtU (pxU Q)) (zpU (pqU P)) (zpU (pqU Q)) (gaU g))
  congr 2
  --> ⊢ ZfU (pqU P) (pqU Q) g = …
  unfold ZfU gpre ziU
  --> ⊢ Real.exp (-(gaU g * (zPU (pqU P) - zPU (pqU Q)) ^ 2 / (1 + gaU g * (1 / zpU (pqU P) + 1 / zpU (pqU Q))))) = Real.exp (-(zpU (pqU P) * … / (zpU (pqU P) + zpU (pqU Q) * (gaU g / (zpU (pqU Q) + gaU g))) * (zPU (pqU P) - zPU (pqU Q)) ^ 2))
  have := pp (pqU P); have := pp (pqU Q); have := gaU_nn g
  --> this✝¹ : 0 < zpU (pqU P);  this✝ : 0 < zpU (pqU Q);  this : 0 ≤ gaU g
  congr 2; field_simp; /-> ⊢ … * (zpU (pqU P) * (zpU (pqU Q) + gaU g) + gaU g * zpU (pqU Q)) = gaU g * (zPU (pqU P) - zPU (pqU Q)) ^ 2 * (zpU (pqU P) * zpU (pqU Q) + gaU g * (zpU (pqU Q) + zpU (pqU P))) -/ ring

lemma EmU_eq {i j k l} (hi : i < npU) (hj : j < npU) (hk : k < npU) (hl : l < npU) :
    ElU (max (pidU i j) (pidU k l)) (min (pidU i j) (pidU k l)) = c4 KrU (chU i) (chU j) (chU k) (chU l) := by
  rw [ElU_eq]
  --> ⊢ EfU (max (pidU i j) (pidU k l)) (min (pidU i j) (pidU k l)) = c4 KrU (chU i) (chU j) (chU k) (chU l)
  rcases le_total (pidU i j) (pidU k l) with h | h
  --> h : pidU i j ≤ pidU k l
  · rw [max_eq_right h, min_eq_left h, EfU_eq hk hl hi hj]
    --> ⊢ c4 KrU (chU k) (chU l) (chU i) (chU j) = c4 KrU (chU i) (chU j) (chU k) (chU l)
    exact c4_sw KrU_ker (chU_sm _) (chU_sm _) (chU_sm _) (chU_sm _)
  --> h : pidU k l ≤ pidU i j
  · rw [max_eq_left h, min_eq_right h, EfU_eq hi hj hk hl]

lemma QU_eq {i j k s} (hi : i < npU) (hj : j < npU) (hk : k < npU) (hs : s < naU) :
    QlU (pidU i j) (cidU k s) = c4 KrU (chU i) (chU j) (chU k) (phiU s) := by
  obtain ⟨a, b⟩ := FF.cidU k hk s hs
  --> a : ckU (cidU k s) = k;  b : csU (cidU k s) = s
  rw [QlU_eq, phiU_eq, c4_l4]; simp only [QfU, a, b]
  --> ⊢ ∑ x ∈ range (olU s), CU s x * ElU (max (pidU i j) (pidU k (obU s + x))) (min (pidU i j) (pidU k (obU s + x))) = ∑ i_1 ∈ range (olU s), CU s i_1 * c4 KrU (chU i) (chU j) (chU k) (chU (obU s + i_1))
  exact sc fun l hl => by rw [EmU_eq hi hj hk (obU_lt hl)]

lemma BU_eq {i r s} (a) (hi : i < npU) (hr : r < naU) (hs : s < naU) :
    BfU (hidU r s) a i = c4 KrU (chU i) (phiU a) (phiU r) (phiU s) := by
  have k : ∀ c, hsU c < naU → BfU c a i = c4 KrU (chU i) (phiU a) (phiU (hrU c)) (phiU (hsU c)) := by
    intro c hc
    --> c : ℕ;  hc : hsU c < naU
    unfold BfU; split_ifs with h
    --> h : sel (tyU i) (otU a) (otU (hrU c)) (otU (hsU c)) = 1
    --> ⊢ ∑ k ∈ range (olU a), CU a k * HlU (pidU i (obU a + k)) c = …
    · rw [phiU_eq a, c4_l2]; refine sc fun j hj => ?_
      --> j : ℕ;  hj : j < olU a
      --> ⊢ CU a j * HlU (pidU i (obU a + j)) c = CU a j * c4 KrU (chU i) (chU (obU a + j)) (phiU (hrU c)) (phiU (hsU c))
      rw [HlU_eq, phiU_eq (hrU c), c4_l3]; congr 1
      --> ⊢ HfU (pidU i (obU a + j)) c = ∑ i_1 ∈ range (olU (hrU c)), CU (hrU c) i_1 * c4 KrU (chU i) (chU (obU a + j)) (chU (obU (hrU c) + i_1)) (phiU (hsU c))
      exact sc fun k hk => by rw [QU_eq hi (obU_lt hj) (obU_lt hk) hc]
    --> h : ¬sel (tyU i) (otU a) (otU (hrU c)) (otU (hsU c)) = 1
    --> ⊢ 0 = c4 KrU (chU i) (phiU a) (phiU (hrU c)) (phiU (hsU c))
    · exact (selU0 (chU_ty _) (phiU_ty _) (phiU_ty _) (phiU_ty _) h).symm
  rcases FF.hidU r hr s hs with ⟨x, y⟩ | ⟨x, y⟩
  --> x : hrU (hidU r s) = r;  y : hsU (hidU r s) = s
  · rw [k _ (by omega), x, y]
  --> x : hrU (hidU r s) = s;  y : hsU (hidU r s) = r
  · rw [k _ (by omega), x, y, c4_34]

def phU (p t : ℕ) : Fn := lc (olU p) (CU p) (chiU t)
lemma phU_fam (m p) : Fam m (phU p) :=
  ⟨olU p, CU p, fun k => zaU (pzU m k), fun k => zcU (pzU m k), fun _ => zaU_pos _, fun t h => by subst h; /-> ⊢ phU p t = lc (olU p) (CU p) fun k => prim t ((fun k => zaU (pzU (mm t) k)) k) ((fun k => zcU (pzU (mm t) k)) k) -/ rfl⟩
lemma chiU_fam (m k) : Fam m fun t => chiU t k :=
  ⟨1, fun _ => 1, fun _ => zaU (pzU m k), fun _ => zcU (pzU m k), fun _ => zaU_pos _, fun t h => by
    --> ⊢ (fun t => chiU t k) t = lc 1 (fun x => 1) fun k_1 => prim t ((fun x => zaU (pzU m k)) k_1) ((fun x => zcU (pzU m k)) k_1)
    subst h; ext x; simp only [lc, sum_range_one, one_mul]; /-> x : Space  ⊢ chiU t k x = prim t (zaU (pzU (mm t) k)) (zcU (pzU (mm t) k)) x -/ rfl⟩

structure RlU (p q : ℕ) : Prop where
  lt : q < nU
  m : mm (otU q) = mm (otU p)
  i : oiU q = oiU p
  h0 : hbU q 0 = hbU p 0
  h1 : hbU q 1 = hbU p 1
  a : p < naU → q < naU
  o : p < 7 → q < 7
lemma RlU.rf {p} (h : p < nU) : RlU p p := ⟨h, rfl, rfl, rfl, rfl, id, id⟩
lemma RlU.sw {p} (h : p < nU) : RlU p (swU p) := by
  obtain ⟨a, _, c, d, e, f, g, k⟩ := FF.swU p h
  --> a : swU p < nU;  left✝ : swU (swU p) = p;  c : otU (swU p) = swt (otU p);  d : oiU (swU p) = oiU p
  --> e : naU ≤ p ∨ swU p < naU;  f : 7 ≤ p ∨ swU p < 7 ∧ otU p < 3;  g : hbU (swU p) 0 = hbU p 0
  --> k : hbU (swU p) 1 = hbU p 1
  exact ⟨a, by rw [c, mm_swt], d, g, k, by omega, by omega⟩
lemma RlU.ph {p q} (h : RlU p q) : phiU q = phU p (otU q) := by
  have m : Numerics.mt (otU q) = Numerics.mt (otU p) := h.m
  have a : olU q = olU p := by rw [olU, olU, m]
  have b : CU q = CU p := by ext k; /-> k : ℕ  ⊢ CU q k = CU p k -/ rw [CU, CU, m, h.i]
  rw [phiU, a, b, phU]
lemma omU_spec {p t} (h : p < nU) (ht : mm t = mm (otU p)) : RlU p (omU p t) ∧ otU (omU p t) = t ∧ phiU (omU p t) = phU p t := by
  have : RlU p (omU p t) ∧ otU (omU p t) = t := by
    unfold omU; split_ifs with e
    --> e : otU p = t  ⊢ RlU p p ∧ otU p = t
    · exact ⟨.rf h, e⟩
    --> e : ¬otU p = t  ⊢ RlU p (swU p) ∧ otU (swU p) = t
    · exact ⟨.sw h, (FF.swU p h).2.2.1.trans (swt_of ht e)⟩
  exact ⟨this.1, this.2, by rw [this.1.ph, this.2]⟩
lemma mvU_spec {i t} (h : i < npU) (ht : mm t = mm (tyU i)) : mvU i t < npU ∧ tyU (mvU i t) = t ∧ chU (mvU i t) = chiU t (i - loU (tyU i)) := by
  have a := FF.tylU i h
  --> a : loU (tyU i) ≤ i ∧ i < loU (tyU i) + lnU (mm (tyU i))
  have t13 := mm_lt13 ht (tyU_lt i)
  --> t13 : t < 13
  have m : Numerics.mt t = Numerics.mt (tyU i) := ht
  have b : i - loU (tyU i) < lnU (Numerics.mt t) := by rw [m]; /-> ⊢ i - loU (tyU i) < lnU (mm (tyU i)) -/ omega
  exact ⟨(FF.loU t t13 _ b).1, (FF.loU t t13 _ b).2.1, chU_lo t13 b⟩
lemma chU_chi {i} (h : i < npU) : chU i = chiU (tyU i) (i - loU (tyU i)) := by
  rw [← (mvU_spec h rfl).2.2, mvU, Nat.add_sub_cancel' (FF.tylU i h).1]

lemma BgU_eq {i r s a} (hi : i < npU) (ha : a < nU) (hr : r < naU) (hs : s < naU) :
    BgU r s a i = c4 KrU (chU i) (phiU a) (phiU r) (phiU s) := by
  obtain ⟨r0, r1, r2, r3, -⟩ := FF.rep _ (tyU_lt i) _ (otU_lt a) _ (otU_lt r) _ (otU_lt s)
  --> r0 : mm (rp (tyU i) (otU a) (otU r) (otU s) 0) = mm (tyU i)
  --> r1 : mm (rp (tyU i) (otU a) (otU r) (otU s) 1) = mm (otU a)
  --> r2 : mm (rp (tyU i) (otU a) (otU r) (otU s) 2) = mm (otU r)
  --> r3 : mm (rp (tyU i) (otU a) (otU r) (otU s) 3) = mm (otU s)
  obtain ⟨a0, -, b0⟩ := mvU_spec hi r0
  --> a0 : mvU i (rp (tyU i) (otU a) (otU r) (otU s) 0) < npU
  --> b0 : chU (mvU i (rp (tyU i) (otU a) (otU r) (otU s) 0)) = chiU (rp (tyU i) (otU a) (otU r) (otU s) 0) (i - loU (tyU i))
  obtain ⟨a1, -, b1⟩ := omU_spec ha r1
  --> a1 : RlU a (omU a (rp (tyU i) (otU a) (otU r) (otU s) 1))
  --> b1 : phiU (omU a (rp (tyU i) (otU a) (otU r) (otU s) 1)) = phU a (rp (tyU i) (otU a) (otU r) (otU s) 1)
  obtain ⟨a2, -, b2⟩ := omU_spec (hr.trans_le FF.dimU.2) r2
  --> a2 : RlU r (omU r (rp (tyU i) (otU a) (otU r) (otU s) 2))
  --> b2 : phiU (omU r (rp (tyU i) (otU a) (otU r) (otU s) 2)) = phU r (rp (tyU i) (otU a) (otU r) (otU s) 2)
  obtain ⟨a3, -, b3⟩ := omU_spec (hs.trans_le FF.dimU.2) r3
  --> a3 : RlU s (omU s (rp (tyU i) (otU a) (otU r) (otU s) 3))
  --> b3 : phiU (omU s (rp (tyU i) (otU a) (otU r) (otU s) 3)) = phU s (rp (tyU i) (otU a) (otU r) (otU s) 3)
  simp only [BgU]
  --> ⊢ lam4 (tyU i) (otU a) (otU r) (otU s) * BfU (hidU (omU r (rp (tyU i) (otU a) (otU r) (otU s) 2)) (omU s (rp (tyU i) (otU a) (otU r) (otU s) 3))) (omU a (rp (tyU i) (otU a) (otU r) (otU s) 1)) (mvU i (rp (tyU i) (otU a) (otU r) (otU s) 0)) = …
  rw [BU_eq _ a0 (a2.a hr) (a3.a hs), b0, b1, b2, b3, chU_chi hi]
  --> ⊢ … * c4 KrU (chiU … (i - loU (tyU i))) (phU a (rp (tyU i) (otU a) (otU r) (otU s) 1)) (phU r (rp (tyU i) (otU a) (otU r) (otU s) 2)) (phU s (rp (tyU i) (otU a) (otU r) (otU s) 3)) = c4 KrU (chiU (tyU i) (i - loU (tyU i))) (phiU a) (phiU r) (phiU s)
  exact c4_rep _ _ gaU_nn (chiU_fam _ _) (phU_fam _ a) (phU_fam _ r) (phU_fam _ s) (tyU_lt i) (otU_lt a) (otU_lt r) (otU_lt s)

lemma eAU_eq (p a) {r s} (hr : r < naU) (hs : s < naU) : eAU p a r s = eriU p a r s := by
  rw [eriU, phiU_eq p, c4_l1]; refine sc fun k hk => ?_
  --> k : ℕ;  hk : k < olU p
  --> ⊢ CU p k * A1U (hidU r s) (obU p + k) a = CU p k * c4 KrU (chU (obU p + k)) (phiU a) (phiU r) (phiU s)
  rw [A1U]; split_ifs with ha
  --> ha : a < nU  ⊢ CU p k * BgU (hrU (hidU r s)) (hsU (hidU r s)) a (obU p + k) = …
  · rcases FF.hidU r hr s hs with ⟨x, y⟩ | ⟨x, y⟩
    --> x : hrU (hidU r s) = r;  y : hsU (hidU r s) = s
    · rw [x, y, BgU_eq (obU_lt hk) ha hr hs]
    --> x : hrU (hidU r s) = s;  y : hsU (hidU r s) = r
    · rw [x, y, BgU_eq (obU_lt hk) ha hs hr, c4_34]
  --> ha : ¬a < nU
  --> ⊢ CU p k * BfU (hidU r s) a (obU p + k) = CU p k * c4 KrU (chU (obU p + k)) (phiU a) (phiU r) (phiU s)
  · rw [BU_eq a (obU_lt hk) hr hs]

lemma eJU_eq (p a) {r s} (hr : r < 7) (hs : s < 7) : eJU p a r s = eriU p a r s :=
  eAU_eq p a (hr.trans_le FF.dimU.1) (hs.trans_le FF.dimU.1)

lemma KfU_eq {i k s} (r) (hi : i < npU) (hk : k < npU) (hs : s < 7) : KfU i k s r = c4 KrU (chU i) (phiU r) (chU k) (phiU s) := by
  unfold KfU; split_ifs with h
  --> h : sel (tyU i) (otU r) (tyU k) (otU s) = 1
  --> ⊢ ∑ j ∈ range (olU r), CU r j * QlU (pidU i (obU r + j)) (cidU k s) = c4 KrU (chU i) (phiU r) (chU k) (phiU s)
  · rw [phiU_eq r, c4_l2]; refine sc fun j hj => ?_
    --> j : ℕ;  hj : j < olU r
    --> ⊢ CU r j * QlU (pidU i (obU r + j)) (cidU k s) = CU r j * c4 KrU (chU i) (chU (obU r + j)) (chU k) (phiU s)
    rw [QU_eq hi (obU_lt hj) hk (hs.trans_le FF.dimU.1)]
  --> h : ¬sel (tyU i) (otU r) (tyU k) (otU s) = 1  ⊢ 0 = c4 KrU (chU i) (phiU r) (chU k) (phiU s)
  · exact (selU0 (chU_ty _) (phiU_ty _) (chU_ty _) (phiU_ty _) h).symm

lemma KgU_eq {i k s r} (hi : i < npU) (hk : k < npU) (hs : s < 7) (hr : r < nU) : KgU i k s r = c4 KrU (chU i) (phiU r) (chU k) (phiU s) := by
  obtain ⟨r0, r1, r2, r3, -⟩ := FF.rep _ (tyU_lt i) _ (otU_lt r) _ (tyU_lt k) _ (otU_lt s)
  --> r0 : mm (rp (tyU i) (otU r) (tyU k) (otU s) 0) = mm (tyU i)
  --> r1 : mm (rp (tyU i) (otU r) (tyU k) (otU s) 1) = mm (otU r)
  --> r2 : mm (rp (tyU i) (otU r) (tyU k) (otU s) 2) = mm (tyU k)
  --> r3 : mm (rp (tyU i) (otU r) (tyU k) (otU s) 3) = mm (otU s)
  obtain ⟨a0, -, b0⟩ := mvU_spec hi r0
  --> a0 : mvU i (rp (tyU i) (otU r) (tyU k) (otU s) 0) < npU
  --> b0 : chU (mvU i (rp (tyU i) (otU r) (tyU k) (otU s) 0)) = chiU (rp (tyU i) (otU r) (tyU k) (otU s) 0) (i - loU (tyU i))
  obtain ⟨a1, -, b1⟩ := omU_spec hr r1
  --> a1 : RlU r (omU r (rp (tyU i) (otU r) (tyU k) (otU s) 1))
  --> b1 : phiU (omU r (rp (tyU i) (otU r) (tyU k) (otU s) 1)) = phU r (rp (tyU i) (otU r) (tyU k) (otU s) 1)
  obtain ⟨a2, -, b2⟩ := mvU_spec hk r2
  --> a2 : mvU k (rp (tyU i) (otU r) (tyU k) (otU s) 2) < npU
  --> b2 : chU (mvU k (rp (tyU i) (otU r) (tyU k) (otU s) 2)) = chiU (rp (tyU i) (otU r) (tyU k) (otU s) 2) (k - loU (tyU k))
  obtain ⟨a3, -, b3⟩ := omU_spec ((hs.trans_le FF.dimU.1).trans_le FF.dimU.2) r3
  --> a3 : RlU s (omU s (rp (tyU i) (otU r) (tyU k) (otU s) 3))
  --> b3 : phiU (omU s (rp (tyU i) (otU r) (tyU k) (otU s) 3)) = phU s (rp (tyU i) (otU r) (tyU k) (otU s) 3)
  simp only [KgU]
  --> ⊢ lam4 (tyU i) (otU r) (tyU k) (otU s) * KfU (mvU i (rp (tyU i) (otU r) (tyU k) (otU s) 0)) (mvU k (rp (tyU i) (otU r) (tyU k) (otU s) 2)) (omU s (rp (tyU i) (otU r) (tyU k) (otU s) 3)) (omU r (rp (tyU i) (otU r) (tyU k) (otU s) 1)) = …
  rw [KfU_eq _ a0 a2 (a3.o hs), b0, b1, b2, b3, chU_chi hi, chU_chi hk]
  --> ⊢ … * c4 KrU (chiU … (i - loU (tyU i))) (phU r …) (chiU (rp (tyU i) (otU r) (tyU k) (otU s) 2) (k - loU (tyU k))) (phU s (rp (tyU i) (otU r) (tyU k) (otU s) 3)) = c4 KrU (chiU (tyU i) (i - loU (tyU i))) (phiU r) (chiU (tyU k) (k - loU (tyU k))) (phiU s)
  exact c4_rep _ _ gaU_nn (chiU_fam _ _) (phU_fam _ r) (chiU_fam _ _) (phU_fam _ s) (tyU_lt i) (otU_lt r) (tyU_lt k) (otU_lt s)

lemma eKU_eq (p r q) {s} (hs : s < 7) : eKU p r q s = eriU p r q s := by
  rw [eriU, phiU_eq p, c4_l1]; refine sc fun i hi => ?_
  --> i : ℕ;  hi : i < olU p
  --> ⊢ CU p i * K2U r s (obU p + i) q = CU p i * c4 KrU (chU (obU p + i)) (phiU r) (phiU q) (phiU s)
  rw [phiU_eq q, c4_l3]; congr 1; refine sc fun k hk => ?_
  --> k : ℕ;  hk : k < olU q
  --> ⊢ CU q k * K1U (obU p + i) (obU q + k) s r = CU q k * c4 KrU (chU (obU p + i)) (phiU r) (chU (obU q + k)) (phiU s)
  congr 1; unfold K1U; split_ifs with h
  --> h : r < nU
  --> ⊢ KgU (obU p + i) (obU q + k) s r = c4 KrU (chU (obU p + i)) (phiU r) (chU (obU q + k)) (phiU s)
  · exact KgU_eq (obU_lt hi) (obU_lt hk) hs h
  --> h : ¬r < nU
  --> ⊢ KfU (obU p + i) (obU q + k) s r = c4 KrU (chU (obU p + i)) (phiU r) (chU (obU q + k)) (phiU s)
  · exact KfU_eq r (obU_lt hi) (obU_lt hk) hs

lemma XkU_eq {i k r s t u} (hi : i < npU) (hk : k < npU) (hr : r < 7) (hs : s < 7) (ht : t < 13) (hu : u < 13) :
    XkU i k r s t u = ∑ p ∈ range nU, ∑ q ∈ range nU, if otU p = t ∧ otU q = u then UU r s p q * c4 KrU (chU i) (phiU p) (chU k) (phiU q) else 0 := by
  have us := fun p hp q hq => (FF.uselU r hr s hs p hp q hq).resolve_left
  --> us : ∀ p < nU, ∀ q < nU, ¬sel (otU p) (otU r) (otU q) (otU s) = 1 → UU r s p q = 0
  trans ∑ j ∈ range (lnU (mm t)), ∑ l ∈ range (lnU (mm u)), U2U r s (loU t + j) (loU u + l) * c4 KrU (chU i) (chiU t j) (chU k) (chiU u l)
  --> ⊢ XkU i k r s t u = ∑ j ∈ range (lnU (mm t)), ∑ l ∈ range (lnU (mm u)), U2U r s (loU t + j) (loU u + l) * c4 KrU (chU i) (chiU t j) (chU k) (chiU u l)
  · obtain ⟨r0, r1, r2, r3, -⟩ := FF.rep _ (tyU_lt i) _ ht _ (tyU_lt k) _ hu
    --> r0 : mm (rp (tyU i) t (tyU k) u 0) = mm (tyU i);  r1 : mm (rp (tyU i) t (tyU k) u 1) = mm t
    --> r2 : mm (rp (tyU i) t (tyU k) u 2) = mm (tyU k);  r3 : mm (rp (tyU i) t (tyU k) u 3) = mm u
    obtain ⟨a0, -, b0⟩ := mvU_spec hi r0
    --> a0 : mvU i (rp (tyU i) t (tyU k) u 0) < npU
    --> b0 : chU (mvU i (rp (tyU i) t (tyU k) u 0)) = chiU (rp (tyU i) t (tyU k) u 0) (i - loU (tyU i))
    obtain ⟨a2, -, b2⟩ := mvU_spec hk r2
    --> a2 : mvU k (rp (tyU i) t (tyU k) u 2) < npU
    --> b2 : chU (mvU k (rp (tyU i) t (tyU k) u 2)) = chiU (rp (tyU i) t (tyU k) u 2) (k - loU (tyU k))
    simp only [XkU]
    rw [mul_sum]; refine sc fun j hj => ?_
    --> j : ℕ;  hj : j < lnU (mm t)  ⊢ (long)
    rw [mul_sum]; refine sc fun l hl => ?_
    --> l : ℕ;  hl : l < lnU (mm u)
    --> ⊢ lam4 (tyU i) t (tyU k) u * (U2U r s (loU t + j) (loU u + l) * ElU (max (pidU (mvU i (rp (tyU i) t (tyU k) u 0)) (loU (rp (tyU i) t (tyU k) u 1) + j)) (pidU (mvU k (rp (tyU i) t (tyU k) u 2)) (loU (rp (tyU i) t (tyU k) u 3) + l))) (min (pidU (mvU i (rp (tyU i) t (tyU k) u 0)) (loU (rp (tyU i) t (tyU k) u 1) + j)) (pidU (mvU k (rp (tyU i) t (tyU k) u 2)) (loU (rp (tyU i) t (tyU k) u 3) + l)))) = …
    have t1 := mm_lt13 r1 ht
    --> t1 : rp (tyU i) t (tyU k) u 1 < 13
    have t3 := mm_lt13 r3 hu
    --> t3 : rp (tyU i) t (tyU k) u 3 < 13
    have j1 := hj.trans_eq (congrArg lnU r1.symm)
    --> j1 : j < lnU (mm (rp (tyU i) t (tyU k) u 1))
    have j3 := hl.trans_eq (congrArg lnU r3.symm)
    --> j3 : l < lnU (mm (rp (tyU i) t (tyU k) u 3))
    rw [EmU_eq a0 (FF.loU _ t1 j j1).1 a2 (FF.loU _ t3 l j3).1, b0, b2, chU_lo t1 j1, chU_lo t3 j3, chU_chi hi, chU_chi hk, mul_left_comm]
    --> ⊢ U2U r s (loU t + j) (loU u + l) * (lam4 (tyU i) t (tyU k) u * c4 KrU (chiU (rp (tyU i) t (tyU k) u 0) (i - loU (tyU i))) (chiU (rp (tyU i) t (tyU k) u 1) j) (chiU (rp (tyU i) t (tyU k) u 2) (k - loU (tyU k))) (chiU (rp (tyU i) t (tyU k) u 3) l)) = U2U r s (loU t + j) (loU u + l) * c4 KrU (chiU (tyU i) (i - loU (tyU i))) (chiU t j) (chiU (tyU k) (k - loU (tyU k))) (chiU u l)
    exact congrArg _ (c4_rep _ _ gaU_nn (chiU_fam _ _) (chiU_fam _ _) (chiU_fam _ _) (chiU_fam _ _) (tyU_lt i) ht (tyU_lt k) hu)
  --> ⊢ ∑ j ∈ range (lnU (mm t)), ∑ l ∈ range (lnU (mm u)), U2U r s (loU t + j) (loU u + l) * c4 KrU (chU i) (chiU t j) (chU k) (chiU u l) = …
  trans ∑ j ∈ range (lnU (mm t)), ∑ l ∈ range (lnU (mm u)), ∑ p ∈ range nU, ∑ q ∈ range nU,
    if otU p = t ∧ otU q = u then UU r s p q * (CU p j * (CU q l * c4 KrU (chU i) (chiU t j) (chU k) (chiU u l))) else 0
  --> ⊢ … = ∑ j ∈ range (lnU (mm t)), ∑ l ∈ range (lnU (mm u)), ∑ p ∈ range nU, ∑ q ∈ range nU, if otU p = t ∧ otU q = u then UU r s p q * (CU p j * (CU q l * c4 KrU (chU i) (chiU t j) (chU k) (chiU u l))) else 0
  · refine sc fun j hj => sc fun l hl => ?_
    --> j : ℕ;  hj : j < lnU (mm t);  l : ℕ;  hl : l < lnU (mm u)
    --> ⊢ U2U r s (loU t + j) (loU u + l) * c4 KrU (chU i) (chiU t j) (chU k) (chiU u l) = ∑ p ∈ range nU, ∑ q ∈ range nU, if otU p = t ∧ otU q = u then UU r s p q * (CU p j * (CU q l * c4 KrU (chU i) (chiU t j) (chU k) (chiU u l))) else 0
    obtain ⟨a, b, _⟩ := FF.loU t ht j hj
    --> a : loU t + j < npU;  b : tyU (loU t + j) = t;  right✝ : izU (loU t + j) = pzU (mm t) j
    obtain ⟨c, d, _⟩ := FF.loU u hu l hl
    --> c : loU u + l < npU;  d : tyU (loU u + l) = u;  right✝ : izU (loU u + l) = pzU (mm u) l
    rw [U2U, b, d]
    --> ⊢ (if sel t (otU r) u (otU s) = 1 then ∑ p ∈ range nU, if otU p = t then CU p (loU t + j - loU t) * U1U r s (loU u + l) p else 0 else 0) * … = …
    by_cases h : sel t (otU r) u (otU s) = 1
    --> h : sel t (otU r) u (otU s) = 1
    · rw [if_pos h, sum_mul]
      --> ⊢ ∑ i_1 ∈ range nU, (if otU i_1 = t then CU i_1 (loU t + j - loU t) * U1U r s (loU u + l) i_1 else 0) * … = …
      refine sc fun p _ => ?_
      --> p : ℕ;  x✝ : p < nU
      --> ⊢ (if otU p = t then CU p (loU t + j - loU t) * U1U r s (loU u + l) p else 0) * … = …
      by_cases e : otU p = t
      --> e : otU p = t
      · rw [if_pos e, U1U, d, e, if_pos h, mul_sum, sum_mul]
        --> ⊢ ∑ i_1 ∈ range nU, (CU p (loU t + j - loU t) * if otU i_1 = u then CU i_1 (loU u + l - loU u) * UU r s p i_1 else 0) * … = ∑ q ∈ range nU, if t = t ∧ otU q = u then … else 0
        refine sc fun q _ => ?_
        --> q : ℕ;  x✝ : q < nU
        --> ⊢ (CU p (loU t + j - loU t) * if otU q = u then CU q (loU u + l - loU u) * UU r s p q else 0) * … = …
        simp only [true_and, Nat.add_sub_cancel_left]; /-> ⊢ (CU p j * if otU q = u then CU q l * UU r s p q else 0) * … = if otU q = u then … else 0 -/ split_ifs <;> ring
      --> e : ¬otU p = t
      · simp [e]
    --> h : ¬sel t (otU r) u (otU s) = 1
    · rw [if_neg h, zero_mul]
      --> ⊢ 0 = ∑ p ∈ range nU, ∑ q ∈ range nU, if otU p = t ∧ otU q = u then UU r s p q * (CU p j * (CU q l * c4 KrU (chU i) (chiU t j) (chU k) (chiU u l))) else 0
      refine (sz fun p hp => sz fun q hq => ?_).symm
      --> p : ℕ;  hp : p < nU;  q : ℕ;  hq : q < nU  ⊢ (if otU p = t ∧ otU q = u then … else 0) = 0
      split_ifs with e
      --> e : otU p = t ∧ otU q = u
      --> ⊢ UU r s p q * (CU p j * (CU q l * c4 KrU (chU i) (chiU t j) (chU k) (chiU u l))) = 0
      · obtain ⟨rfl, rfl⟩ := e
        --> ht : otU p < 13;  hj : j < lnU (mm (otU p));  a : loU (otU p) + j < npU
        --> b : tyU (loU (otU p) + j) = otU p;  right✝¹ : izU (loU (otU p) + j) = pzU (mm (otU p)) j
        --> hu : otU q < 13;  hl : l < lnU (mm (otU q));  c : loU (otU q) + l < npU
        --> d : tyU (loU (otU q) + l) = otU q;  right✝ : izU (loU (otU q) + l) = pzU (mm (otU q)) l
        --> h : ¬sel (otU p) (otU r) (otU q) (otU s) = 1
        --> ⊢ UU r s p q * (CU p j * (CU q l * c4 KrU (chU i) (chiU (otU p) j) (chU k) (chiU (otU q) l))) = 0
        rw [us p hp q hq h, zero_mul]
      --> e : ¬(otU p = t ∧ otU q = u)  ⊢ 0 = 0
      · rfl
  --> ⊢ (∑ j ∈ range (lnU (mm t)), ∑ l ∈ range (lnU (mm u)), ∑ p ∈ range nU, ∑ q ∈ range nU, if otU p = t ∧ otU q = u then UU r s p q * (CU p j * (CU q l * …)) else 0) = …
  · rw [sum4_comm]; refine sc fun p _ => sc fun q _ => ?_
    --> p : ℕ;  x✝¹ : p < nU;  q : ℕ;  x✝ : q < nU
    --> ⊢ (∑ i_1 ∈ range (lnU (mm t)), ∑ j ∈ range (lnU (mm u)), if otU p = t ∧ otU q = u then UU r s p q * (CU p i_1 * (CU q j * c4 KrU (chU i) (chiU t i_1) (chU k) (chiU u j))) else 0) = …
    split_ifs with e
    --> e : otU p = t ∧ otU q = u
    --> ⊢ ∑ x ∈ range (lnU (mm t)), ∑ x_1 ∈ range (lnU (mm u)), UU r s p q * (CU p x * (CU q x_1 * c4 KrU (chU i) (chiU t x) (chU k) (chiU u x_1))) = …
    · obtain ⟨rfl, rfl⟩ := e
      --> ht : otU p < 13;  hu : otU q < 13
      --> ⊢ ∑ x ∈ range (lnU (mm (otU p))), ∑ x_1 ∈ range (lnU (mm (otU q))), UU r s p q * (CU p x * (CU q x_1 * c4 KrU (chU i) (chiU (otU p) x) (chU k) (chiU (otU q) x_1))) = …
      rw [phiU, c4_l2]; simp only [phiU, c4_l4, mul_sum]; /-> ⊢ … = ∑ x ∈ range (olU p), ∑ i_1 ∈ range (olU q), UU r s p q * (CU p x * (CU q i_1 * c4 KrU (chU i) (chiU (otU p) x) (chU k) (chiU (otU q) i_1))) -/ rfl
    --> e : ¬(otU p = t ∧ otU q = u)  ⊢ ∑ x ∈ range (lnU (mm t)), ∑ x ∈ range (lnU (mm u)), 0 = 0
    · simp

lemma XgU_eq {i k r s} (hi : i < npU) (hk : k < npU) (hr : r < 7) (hs : s < 7) :
    XgU i k r s = ∑ p ∈ range nU, ∑ q ∈ range nU, (wxx (otU r) (otU s) (tyU i) (tyU k) (otU p) (otU q) : ℝ) * (UU r s p q * c4 KrU (chU i) (phiU p) (chU k) (phiU q)) := by
  have e : XgU i k r s = XhU i k r s := by
    unfold XgU X0U; /-> ⊢ (if k ≤ i then if k ≤ i then XhU i k r s else 0 else XhU i k r s) = XhU i k r s -/ split_ifs <;> rfl
  rw [e, XhU, ← sum_ty otU otU_lt (n := nU)]
  --> ⊢ (∑ t ∈ range 13, ∑ u ∈ range 13, if wxx (otU r) (otU s) (tyU i) (tyU k) t u = 0 then 0 else ↑(wxx (otU r) (otU s) (tyU i) (tyU k) t u) * XkU i k r s t u) = ∑ t ∈ range 13, ∑ u ∈ range 13, ∑ p ∈ range nU, ∑ q ∈ range nU, if otU p = t ∧ otU q = u then … else 0
  refine sc fun t ht => sc fun u hu => ?_
  --> t : ℕ;  ht : t < 13;  u : ℕ;  hu : u < 13  ⊢ (if … then 0 else …) = …
  trans (wxx (otU r) (otU s) (tyU i) (tyU k) t u : ℝ) * XkU i k r s t u
  --> ⊢ … = ↑(wxx (otU r) (otU s) (tyU i) (tyU k) t u) * XkU i k r s t u
  · split_ifs with h
    --> h : wxx (otU r) (otU s) (tyU i) (tyU k) t u = 0
    --> ⊢ 0 = ↑(wxx (otU r) (otU s) (tyU i) (tyU k) t u) * XkU i k r s t u
    · rw [h]; /-> ⊢ 0 = ↑0 * XkU i k r s t u -/ simp
    --> h : ¬wxx (otU r) (otU s) (tyU i) (tyU k) t u = 0
    --> ⊢ ↑(wxx (otU r) (otU s) (tyU i) (tyU k) t u) * XkU i k r s t u = ↑(wxx (otU r) (otU s) (tyU i) (tyU k) t u) * XkU i k r s t u
    · rfl
  --> ⊢ ↑(wxx (otU r) (otU s) (tyU i) (tyU k) t u) * XkU i k r s t u = ∑ p ∈ range nU, ∑ q ∈ range nU, if otU p = t ∧ otU q = u then ↑(wxx (otU r) (otU s) (tyU i) (tyU k) (otU p) (otU q)) * (UU r s p q * c4 KrU (chU i) (phiU p) (chU k) (phiU q)) else 0
  rw [XkU_eq hi hk hr hs ht hu, mul_sum]; refine sc fun p _ => ?_
  --> p : ℕ;  x✝ : p < nU
  --> ⊢ (… * ∑ q ∈ range nU, if otU p = t ∧ otU q = u then UU r s p q * … else 0) = ∑ q ∈ range nU, if otU p = t ∧ otU q = u then ↑(wxx (otU r) (otU s) (tyU i) (tyU k) (otU p) (otU q)) * (UU r s p q * c4 KrU (chU i) (phiU p) (chU k) (phiU q)) else 0
  rw [mul_sum]; refine sc fun q _ => ?_
  --> q : ℕ;  x✝ : q < nU
  --> ⊢ (↑(wxx (otU r) (otU s) (tyU i) (tyU k) t u) * if otU p = t ∧ otU q = u then UU r s p q * c4 KrU (chU i) (phiU p) (chU k) (phiU q) else 0) = if otU p = t ∧ otU q = u then ↑(wxx (otU r) (otU s) (tyU i) (tyU k) (otU p) (otU q)) * (UU r s p q * c4 KrU (chU i) (phiU p) (chU k) (phiU q)) else 0
  split_ifs with h
  --> h : otU p = t ∧ otU q = u
  --> ⊢ … * … = ↑(wxx (otU r) (otU s) (tyU i) (tyU k) (otU p) (otU q)) * (UU r s p q * c4 KrU (chU i) (phiU p) (chU k) (phiU q))
  · rw [h.1, h.2]
  --> h : ¬(otU p = t ∧ otU q = u)  ⊢ ↑(wxx (otU r) (otU s) (tyU i) (tyU k) t u) * 0 = 0
  · exact mul_zero _

lemma XmU_eq {i k r s} (hi : i < npU) (hk : k < npU) (hr : r < 7) (hs : s < 7) :
    XmU i k r s = ∑ p ∈ range nU, ∑ q ∈ range nU, UU r s p q * c4 KrU (chU i) (phiU p) (chU k) (phiU q) := by
  have rn := (hr.trans_le FF.dimU.1).trans_le FF.dimU.2
  --> rn : r < nU
  have sn := (hs.trans_le FF.dimU.1).trans_le FF.dimU.2
  --> sn : s < nU
  have r3 : otU r < 3 := by have := (FF.swU r rn).2.2.2.2.2.1; /-> this : 7 ≤ r ∨ swU r < 7 ∧ otU r < 3 -/ omega
  have s3 : otU s < 3 := by have := (FF.swU s sn).2.2.2.2.2.1; /-> this : 7 ≤ s ∨ swU s < 7 ∧ otU s < 3 -/ omega
  obtain ⟨m0, m1, m2, m3, sg⟩ := FF.sigx _ r3 _ s3 _ (tyU_lt i) _ (tyU_lt k)
  --> m0 : mm (xrp (otU r) (otU s) (tyU i) (tyU k) 0) = mm (otU r)
  --> m1 : mm (xrp (otU r) (otU s) (tyU i) (tyU k) 1) = mm (otU s)
  --> m2 : mm (xrp (otU r) (otU s) (tyU i) (tyU k) 2) = mm (tyU i)
  --> m3 : mm (xrp (otU r) (otU s) (tyU i) (tyU k) 3) = mm (tyU k)
  --> sg : ∀ t < 13, ∀ u < 13, ∀ x < 4, ∀ e < mm (tyU k) + mm u + 1, kvx (otU r) (otU s) (tyU i) (tyU k) t u x e + kvx (otU r) (otU s) (tyU i) (tyU k) (swt t) u x e + kvx (otU r) (otU s) (tyU i) (tyU k) t (swt u) x e + kvx (otU r) (otU s) (tyU i) (tyU k) (swt t) (swt u) x e = 0
  obtain ⟨a0, b0, -⟩ := omU_spec rn m0
  --> a0 : RlU r (omU r (xrp (otU r) (otU s) (tyU i) (tyU k) 0))
  --> b0 : otU (omU r (xrp (otU r) (otU s) (tyU i) (tyU k) 0)) = xrp (otU r) (otU s) (tyU i) (tyU k) 0
  obtain ⟨a1, b1, -⟩ := omU_spec sn m1
  --> a1 : RlU s (omU s (xrp (otU r) (otU s) (tyU i) (tyU k) 1))
  --> b1 : otU (omU s (xrp (otU r) (otU s) (tyU i) (tyU k) 1)) = xrp (otU r) (otU s) (tyU i) (tyU k) 1
  obtain ⟨a2, b2, e2⟩ := mvU_spec hi m2
  --> a2 : mvU i (xrp (otU r) (otU s) (tyU i) (tyU k) 2) < npU
  --> b2 : tyU (mvU i (xrp (otU r) (otU s) (tyU i) (tyU k) 2)) = xrp (otU r) (otU s) (tyU i) (tyU k) 2
  --> e2 : chU (mvU i (xrp (otU r) (otU s) (tyU i) (tyU k) 2)) = chiU (xrp (otU r) (otU s) (tyU i) (tyU k) 2) (i - loU (tyU i))
  obtain ⟨a3, b3, e3⟩ := mvU_spec hk m3
  --> a3 : mvU k (xrp (otU r) (otU s) (tyU i) (tyU k) 3) < npU
  --> b3 : tyU (mvU k (xrp (otU r) (otU s) (tyU i) (tyU k) 3)) = xrp (otU r) (otU s) (tyU i) (tyU k) 3
  --> e3 : chU (mvU k (xrp (otU r) (otU s) (tyU i) (tyU k) 3)) = chiU (xrp (otU r) (otU s) (tyU i) (tyU k) 3) (k - loU (tyU k))
  simp only [XmU]
  --> ⊢ xmu (otU r) (otU s) (tyU i) (tyU k) * XgU (mvU i (xrp (otU r) (otU s) (tyU i) (tyU k) 2)) (mvU k (xrp (otU r) (otU s) (tyU i) (tyU k) 3)) (omU r (xrp (otU r) (otU s) (tyU i) (tyU k) 0)) (omU s (xrp (otU r) (otU s) (tyU i) (tyU k) 1)) = …
  rw [XgU_eq a2 a3 (a0.o hr) (a1.o hs), b0, b1, b2, b3, e2, e3, eq_comm, ← sub_eq_zero]
  simp only [mul_sum, ← sum_sub_distrib]
  generalize omU r _ = r' at *
  --> r' : ℕ;  a0 : RlU r r';  b0 : otU r' = xrp (otU r) (otU s) (tyU i) (tyU k) 0  ⊢ (long)
  generalize omU s _ = s' at *
  --> s' : ℕ;  a1 : RlU s s';  b1 : otU s' = xrp (otU r) (otU s) (tyU i) (tyU k) 1  ⊢ (long)
  refine sum_invol4 swU (fun p h => ⟨(FF.swU p h).1, (FF.swU p h).2.1⟩) _ fun p hp q hq => ?_
  --> p : ℕ;  hp : p < nU;  q : ℕ;  hq : q < nU  ⊢ (long)
  obtain ⟨L, hL⟩ := c4_WLin ngU gbU gaU_nn (chiU_fam (mm (tyU i)) (i - loU (tyU i))) (phU_fam (mm (otU p)) p) (chiU_fam (mm (tyU k)) (k - loU (tyU k))) (phU_fam (mm (otU q)) q)
  --> L : ℕ → ℝ
  --> hL : ∀ (t u v w : ℕ), mm t = mm (tyU i) → mm u = mm (otU p) → mm v = mm (tyU k) → mm w = mm (otU q) → (fun t u v w => c4 (KS_ ngU gbU gaU) (chiU t (i - loU (tyU i))) (phU p u) (chiU v (k - loU (tyU k))) (phU q w)) t u v w = ∑ e ∈ range (mm (tyU k) + mm (otU q) + 1), W5 t u v w e * L e
  --> ⊢ (long)
  beta_reduce at hL
  --> hL : ∀ (t u v w : ℕ), mm t = mm (tyU i) → mm u = mm (otU p) → mm v = mm (tyU k) → mm w = mm (otU q) → … = …
  --> ⊢ (long)
  have key : ∀ p' q', RlU p p' → RlU q q' → UU r s p' q' * c4 KrU (chU i) (phiU p') (chU k) (phiU q') -
      xmu (otU r) (otU s) (tyU i) (tyU k) * ((wxx (xrp (otU r) (otU s) (tyU i) (tyU k) 0) (xrp (otU r) (otU s) (tyU i) (tyU k) 1) (xrp (otU r) (otU s) (tyU i) (tyU k) 2) (xrp (otU r) (otU s) (tyU i) (tyU k) 3) (otU p') (otU q') : ℝ) *
        (UU r' s' p' q' * c4 KrU (chiU (xrp (otU r) (otU s) (tyU i) (tyU k) 2) (i - loU (tyU i))) (phiU p') (chiU (xrp (otU r) (otU s) (tyU i) (tyU k) 3) (k - loU (tyU k))) (phiU q'))) =
      ∑ x ∈ range 4, ∑ e ∈ range (mm (tyU k) + mm (otU q) + 1), UrU r s p q x * L e * kvx (otU r) (otU s) (tyU i) (tyU k) (otU p') (otU q') x e := by
    intro p' q' h1 h2
    --> p' q' : ℕ;  h1 : RlU p p';  h2 : RlU q q'
    rw [chU_chi hi, chU_chi hk, h1.ph, h2.ph, KrU, hL _ _ _ _ rfl h1.m rfl h2.m, hL _ _ _ _ m2 h1.m m3 h2.m,
      FF.usymU r hr s hs p' h1.lt q' h2.lt, FF.usymU r' (a0.o hr) s' (a1.o hs) p' h1.lt q' h2.lt, sum_mul_sum, sum_mul_sum]
    --> ⊢ ∑ i_1 ∈ range 4, ∑ j ∈ range (mm (tyU k) + mm (otU q) + 1), kpx (otU r) (otU s) (otU p') (otU q') i_1 * UrU r s p' q' i_1 * (W5 (tyU i) (otU p') (tyU k) (otU q') j * L j) - xmu (otU r) (otU s) (tyU i) (tyU k) * (… * ∑ i_1 ∈ range 4, ∑ j ∈ range (mm (tyU k) + mm (otU q) + 1), kpx (otU r') (otU s') (otU p') (otU q') i_1 * UrU r' s' p' q' i_1 * (W5 … (otU p') … (otU q') j * L j)) = …
    simp only [mul_sum, ← sum_sub_distrib]
    --> ⊢ ∑ x ∈ range 4, ∑ x_1 ∈ range (mm (tyU k) + mm (otU q) + 1), (kpx (otU r) (otU s) (otU p') (otU q') x * UrU r s p' q' x * (W5 (tyU i) (otU p') (tyU k) (otU q') x_1 * L x_1) - xmu (otU r) (otU s) (tyU i) (tyU k) * (… * (kpx (otU r') (otU s') (otU p') (otU q') x * UrU r' s' p' q' x * (W5 … (otU p') … (otU q') x_1 * L x_1)))) = …
    refine sc fun x _ => sc fun e _ => ?_
    --> x : ℕ;  x✝¹ : x < 4;  e : ℕ;  x✝ : e < mm (tyU k) + mm (otU q) + 1
    --> ⊢ … * (W5 (tyU i) (otU p') (tyU k) (otU q') e * L e) - xmu (otU r) (otU s) (tyU i) (tyU k) * (… * (… * (W5 … (otU p') … (otU q') e * L e))) = …
    have u1 : UrU r s p' q' x = UrU r s p q x := by simp only [UrU, h1.h0, h1.h1, h2.h0, h2.h1]
    have u2 : UrU r' s' p' q' x = UrU r s p q x := by simp only [UrU, h1.h0, h1.h1, h2.h0, h2.h1, a0.h0, a1.h0, a1.h1]
    rw [u1, u2, kvx, b0, b1]; ring
  rw [key _ _ (.rf hp) (.rf hq), key _ _ (.sw hp) (.rf hq), key _ _ (.rf hp) (.sw hq), key _ _ (.sw hp) (.sw hq), (FF.swU p hp).2.2.1, (FF.swU q hq).2.2.1]
  simp only [← sum_add_distrib, ← mul_add]
  --> ⊢ ∑ x ∈ range 4, ∑ x_1 ∈ range (mm (tyU k) + mm (otU q) + 1), UrU r s p q x * L x_1 * (kvx (otU r) (otU s) (tyU i) (tyU k) (otU p) (otU q) x x_1 + kvx (otU r) (otU s) (tyU i) (tyU k) (swt (otU p)) (otU q) x x_1 + kvx (otU r) (otU s) (tyU i) (tyU k) (otU p) (swt (otU q)) x x_1 + kvx (otU r) (otU s) (tyU i) (tyU k) (swt (otU p)) (swt (otU q)) x x_1) = 0
  refine sz fun x hx => sz fun e he => mul_eq_zero_of_right _ ?_
  --> x : ℕ;  hx : x < 4;  e : ℕ;  he : e < mm (tyU k) + mm (otU q) + 1
  --> ⊢ kvx (otU r) (otU s) (tyU i) (tyU k) (otU p) (otU q) x e + kvx (otU r) (otU s) (tyU i) (tyU k) (swt (otU p)) (otU q) x e + kvx (otU r) (otU s) (tyU i) (tyU k) (otU p) (swt (otU q)) x e + kvx (otU r) (otU s) (tyU i) (tyU k) (swt (otU p)) (swt (otU q)) x e = 0
  exact sg _ (otU_lt p) _ (otU_lt q) x hx e he

lemma eXU_eq {r s} (hr : r < 7) (hs : s < 7) (hU : ∀ p q, UU s r q p = UU r s p q) (a b) :
    eXU r s b a = ∑ p ∈ range nU, ∑ q ∈ range nU, UU r s p q * eriU a p b q := by
  trans ∑ i ∈ range (olU a), ∑ k ∈ range (olU b), ∑ p ∈ range nU, ∑ q ∈ range nU,
    CU a i * (CU b k * (UU r s p q * c4 KrU (chU (obU a + i)) (phiU p) (chU (obU b + k)) (phiU q)))
  --> ⊢ eXU r s b a = ∑ i ∈ range (olU a), ∑ k ∈ range (olU b), ∑ p ∈ range nU, ∑ q ∈ range nU, CU a i * (CU b k * (UU r s p q * c4 KrU (chU (obU a + i)) (phiU p) (chU (obU b + k)) (phiU q)))
  · refine sc fun i hi => ?_
    --> i : ℕ;  hi : i < olU a  ⊢ CU a i * X1U r s (obU a + i) b = …
    rw [X1U, mul_sum]; refine sc fun k hk => ?_
    --> k : ℕ;  hk : k < olU b
    --> ⊢ CU a i * (CU b k * if obU b + k ≤ obU a + i then XmU (obU a + i) (obU b + k) r s else XmU (obU b + k) (obU a + i) s r) = …
    simp only [← mul_sum]; congr 2
    --> ⊢ (if obU b + k ≤ obU a + i then XmU (obU a + i) (obU b + k) r s else XmU (obU b + k) (obU a + i) s r) = ∑ i_1 ∈ range nU, ∑ i_2 ∈ range nU, UU r s i_1 i_2 * c4 KrU (chU (obU a + i)) (phiU i_1) (chU (obU b + k)) (phiU i_2)
    split_ifs with h
    --> h : obU b + k ≤ obU a + i  ⊢ XmU (obU a + i) (obU b + k) r s = …
    · exact XmU_eq (obU_lt hi) (obU_lt hk) hr hs
    --> h : ¬obU b + k ≤ obU a + i  ⊢ XmU (obU b + k) (obU a + i) s r = …
    · rw [XmU_eq (obU_lt hk) (obU_lt hi) hs hr, sum_comm]
      --> ⊢ ∑ y ∈ range nU, ∑ x ∈ range nU, UU s r x y * c4 KrU (chU (obU b + k)) (phiU x) (chU (obU a + i)) (phiU y) = …
      refine sc fun p _ => sc fun q _ => ?_
      --> p : ℕ;  x✝¹ : p < nU;  q : ℕ;  x✝ : q < nU
      --> ⊢ UU s r q p * c4 KrU (chU (obU b + k)) (phiU q) (chU (obU a + i)) (phiU p) = UU r s p q * c4 KrU (chU (obU a + i)) (phiU p) (chU (obU b + k)) (phiU q)
      rw [hU, c4_sw KrU_ker (chU_sm _) (phiU_sm _) (chU_sm _) (phiU_sm _)]
  --> ⊢ ∑ i ∈ range (olU a), ∑ k ∈ range (olU b), ∑ p ∈ range nU, ∑ q ∈ range nU, CU a i * (CU b k * (UU r s p q * c4 KrU (chU (obU a + i)) (phiU p) (chU (obU b + k)) (phiU q))) = …
  · rw [sum4_comm]; refine sc fun p _ => sc fun q _ => ?_
    --> p : ℕ;  x✝¹ : p < nU;  q : ℕ;  x✝ : q < nU
    --> ⊢ ∑ i ∈ range (olU a), ∑ j ∈ range (olU b), CU a i * (CU b j * (UU r s p q * c4 KrU (chU (obU a + i)) (phiU p) (chU (obU b + j)) (phiU q))) = UU r s p q * eriU a p b q
    rw [eriU, phiU_eq a, c4_l1, mul_sum]; refine sc fun i _ => ?_
    --> i : ℕ;  x✝ : i < olU a
    --> ⊢ … = UU r s p q * (CU a i * c4 KrU (chU (obU a + i)) (phiU p) (phiU b) (phiU q))
    rw [phiU_eq b, c4_l3, mul_sum, mul_sum]; /-> ⊢ … = ∑ i_1 ∈ range (olU b), UU r s p q * (CU a i * (CU b i_1 * c4 KrU (chU (obU a + i)) (phiU p) (chU (obU b + i_1)) (phiU q))) -/ exact sc fun k _ => by ring

lemma chiU_ip {t u} (ht : t < 13) (hu : u < 13) (k l) : ip (chiU t k) (chiU u l) = if t = u then cw t * SpU (mm t) k l else 0 := by
  rw [chiU, chiU, ip_prim ht hu (add_pos (zaU_pos _) (zaU_pos _)), dw]
  --> ⊢ (if t = u then cw t else 0) * ovl (mm t) (zaU (pzU (mm t) k)) (zcU (pzU (mm t) k)) (zaU (pzU (mm u) l)) (zcU (pzU (mm u) l)) = …
  split_ifs with h
  --> h : t = u  ⊢ cw t * … = cw t * SpU (mm t) k l
  · subst h; /-> hu : t < 13  ⊢ cw t * ovl (mm t) (zaU (pzU (mm t) k)) (zcU (pzU (mm t) k)) (zaU (pzU (mm t) l)) (zcU (pzU (mm t) l)) = cw t * SpU (mm t) k l -/ rfl
  --> h : ¬t = u
  --> ⊢ 0 * ovl (mm t) (zaU (pzU (mm t) k)) (zcU (pzU (mm t) k)) (zaU (pzU (mm u) l)) (zcU (pzU (mm u) l)) = 0
  · simp
end

end

-- MODULE Sos
section
noncomputable section
open MeasureTheory Finset Numerics
lemma GM_pd [FF] (f) : PDM fun a b : ℕ × ℕ => GM f a.1 a.2 b.1 b.2 := by
  have := PDM.sum (n := nM) fun b hb => PDM.pull (FF.mm b hb) fun (a : ℕ × ℕ) i =>
    if Numerics.sup f a.1 a.2 = 1 then ∑ e ∈ range (nsl f), (if si (f % 6) a.1 a.2 e = i then (if sb (f % 6) a.1 a.2 e = b then Numerics.sc (f % 6) a.1 a.2 e else 0) else 0) else 0
  convert this using 3 with a b
  --> a b : ℕ × ℕ  ⊢ (long)
  unfold GM
  by_cases h1 : Numerics.sup f a.1 a.2 = 1
  swap; /-> h1 : ¬Numerics.sup f a.1 a.2 = 1  ⊢ (long) -/ · simp [h1]
  --> h1 : Numerics.sup f a.1 a.2 = 1  ⊢ (long)
  by_cases h2 : Numerics.sup f b.1 b.2 = 1
  swap; /-> h2 : ¬Numerics.sup f b.1 b.2 = 1  ⊢ (long) -/ · simp [h2]
  --> h2 : Numerics.sup f b.1 b.2 = 1  ⊢ (long)
  have key (u v i j : ℕ) (x y : ℝ) : (if u = v ∧ u < nM ∧ i < md u ∧ j < md u then x * y * MM u i j else 0) =
      ∑ k ∈ range nM, ∑ p ∈ range (md k), ∑ q ∈ range (md k), (if i = p then if u = k then x else 0 else 0) * MM k p q * (if j = q then if v = k then y else 0 else 0) := by
    have this (k) : ∑ p ∈ range (md k), ∑ q ∈ range (md k), (if i = p then if u = k then x else 0 else 0) * MM k p q * (if j = q then if v = k then y else 0 else 0)
        = if u = k then (if v = u ∧ i < md u ∧ j < md u then x * MM u i j * y else 0) else 0 := by
      by_cases h : u = k
      --> h : u = k
      · subst h; /-> ⊢ (∑ p ∈ range (md u), ∑ q ∈ range (md u), (if i = p then if u = u then x else 0 else 0) * MM u p q * if j = q then if v = u then y else 0 else 0) = if u = u then … else 0 -/ by_cases h : v = u <;> by_cases j < md u <;> simp [*]
      --> h : ¬u = k
      · simp [h]
    simp only [this, sum_ite_eq, mem_range]; /-> ⊢ … = if u < nM then if v = u ∧ i < md u ∧ j < md u then x * MM u i j * y else 0 else 0 -/ split_ifs <;> first | omega | ring
  have hn : nsl f = 4 ∨ nsl f = 2 := by unfold nsl; /-> ⊢ (if f = 4 then 4 else 2) = 4 ∨ (if f = 4 then 4 else 2) = 2 -/ split_ifs <;> simp
  rcases hn with hn | hn
  --> hn : nsl f = 4  ⊢ (long)
  · simp only [hn, h1, h2, and_self, if_true, sum_range_succ _ 3, sum_range_succ _ 2, sum_range_succ _ 1, sum_range_one, key, add_mul, mul_add, sum_add_distrib]
    ring
  --> hn : nsl f = 2  ⊢ (long)
  · simp only [hn, h1, h2, and_self, if_true, sum_range_succ _ 1, sum_range_one, key, add_mul, mul_add, sum_add_distrib]
    ring
lemma kp_symm (a b) : kp a b = kp b a := by unfold kp; /-> ⊢ (if a < 7 ∨ b < 7 ∨ a < naL ∧ b < naL then 1 else 0) = if b < 7 ∨ a < 7 ∨ b < naL ∧ a < naL then 1 else 0 -/ split_ifs <;> omega
lemma kp_iff (a b) : kp a b = 1 ↔ a < 7 ∨ b < 7 ∨ (a < naL ∧ b < naL) := by unfold kp; /-> ⊢ (if a < 7 ∨ b < 7 ∨ a < naL ∧ b < naL then 1 else 0) = 1 ↔ a < 7 ∨ b < 7 ∨ a < naL ∧ b < naL -/ split_ifs <;> simp [*]
lemma GM_even {f p r q s} (hf : f % 2 + f / 6 = 0) (h : ¬(p < naL ∧ r < naL ∧ q < naL ∧ s < naL)) : GM f p r q s = 0 := by
  unfold GM; apply if_neg; unfold Numerics.sup; /-> ⊢ ¬((if f % 2 = 1 then if p < 7 ∨ r < 7 then 1 else 0 else if p < naL ∧ r < naL ∨ f = 6 ∧ p = nL then 1 else 0) = 1 ∧ (if f % 2 = 1 then if q < 7 ∨ s < 7 then 1 else 0 else if q < naL ∧ s < naL ∨ f = 6 ∧ q = nL then 1 else 0) = 1) -/ split_ifs <;> first | omega | simp
lemma GM_odd {f p r q s} (hf : f % 2 = 1) (h : ¬((p < 7 ∨ r < 7) ∧ (q < 7 ∨ s < 7))) : GM f p r q s = 0 := by
  unfold GM; apply if_neg; unfold Numerics.sup; split_ifs <;> first | omega | simp
lemma Gs_zero {p r q s} (h : ¬(p < naL ∧ r < naL ∧ q < naL ∧ s < naL)) (k : ¬((p < 7 ∨ r < 7) ∧ (q < 7 ∨ s < 7))) : Gs p r q s = 0 := by
  rw [Gs, GM_even rfl h, GM_odd rfl k, AA, if_neg k]; /-> ⊢ 0 + 0 + 0 = 0 -/ ring
lemma Gt_zero {p r q s} (h : ¬(p < naL ∧ r < naL ∧ q < naL ∧ s < naL)) (k : ¬((p < 7 ∨ r < 7) ∧ (q < 7 ∨ s < 7))) : Gt p r q s = 0 := by
  rw [Gt, GM_even rfl h, GM_odd rfl k]; /-> ⊢ 0 + 0 = 0 -/ ring
lemma KK_eq (r s) : KK0 r s = ∑ p ∈ range nL, ∑ q ∈ range nL, SL p q * (Gs p r q s + 3 * Gt p r q s - 2 * GM 4 p r q s - 2 * GM 4 r p s q + GM 4 p r s q + GM 4 r p q s) := by
  have z (p q) (h : ¬(kp p r = 1 ∧ kp q s = 1)) : SL p q * (Gs p r q s + 3 * Gt p r q s - 2 * GM 4 p r q s - 2 * GM 4 r p s q + GM 4 p r s q + GM 4 r p q s) = 0 := by
    simp only [kp_iff] at h
    --> h : ¬((p < 7 ∨ r < 7 ∨ p < naL ∧ r < naL) ∧ (q < 7 ∨ s < 7 ∨ q < naL ∧ s < naL))
    rw [Gs_zero, Gt_zero, GM_even, GM_even, GM_even, GM_even]; ring; /-> ⊢ 4 % 2 + 4 / 6 = 0 -/ all_goals omega
  unfold KK0; refine sum_congr rfl fun p _ => ?_
  --> p : ℕ;  x✝ : p ∈ range nL
  --> ⊢ (if kp p r = 1 then ∑ q ∈ range nL, if kp q s = 1 then if SL p q = 0 then 0 else … else 0 else 0) = ∑ q ∈ range nL, SL p q * (Gs p r q s + 3 * Gt p r q s - 2 * GM 4 p r q s - 2 * GM 4 r p s q + GM 4 p r s q + GM 4 r p q s)
  by_cases h : kp p r = 1
  --> h : kp p r = 1
  · rw [if_pos h]; refine sum_congr rfl fun q _ => ?_
    --> q : ℕ;  x✝ : q ∈ range nL  ⊢ (if kp q s = 1 then … else 0) = …
    by_cases k : kp q s = 1
    --> k : kp q s = 1
    · rw [if_pos k]; /-> ⊢ (if SL p q = 0 then 0 else …) = … -/ try (split_ifs <;> simp [*])
    --> k : ¬kp q s = 1
    · rw [if_neg k, z]; /-> ⊢ ¬(kp p r = 1 ∧ kp q s = 1) -/ tauto
  --> h : ¬kp p r = 1
  · rw [if_neg h, sum_eq_zero fun q _ => z p q (by tauto)]
namespace CAR
variable {W : Type} [AddCommGroup W] [Module ℝ W] (C : CAR (ℕ × Fin 2) W) (Ψ : W)
def gam (p q : ℕ) : ℝ := ∑ σ, C.B 13 (C.a (p, σ) Ψ) (C.a (q, σ) Ψ)
def Gam (p q r s : ℕ) : ℝ := ∑ σ, ∑ τ, C.B 12 (C.a (q, τ) (C.a (p, σ) Ψ)) (C.a (s, τ) (C.a (r, σ) Ψ))
def EE (p r : ℕ) : W := ∑ σ, C.c (p, σ) (C.a (r, σ) Ψ)
lemma gam_symm (p q) : C.gam Ψ p q = C.gam Ψ q p := sum_congr rfl fun _ _ => C.symm _ _ _
lemma ee (i j k l) : C.B 14 (C.c i (C.a j Ψ)) (C.c k (C.a l Ψ)) = C.S i k * C.B 13 (C.a j Ψ) (C.a l Ψ) + C.B 12 (C.a k (C.a j Ψ)) (C.a l (C.a i Ψ)) := by
  rw [C.adj 13, C.ac, map_sub, C.adj' 12, C.aa i l]; /-> ⊢ ((C.B 13) ((C.a j) Ψ)) (C.S i k • (C.a l) Ψ) - ((C.B 12) ((C.a k) ((C.a j) Ψ))) (-(C.a l) ((C.a i) Ψ)) = … -/ simp
lemma qq (i j k l) : C.B 16 (C.c i (C.c j Ψ)) (C.c k (C.c l Ψ)) = (C.S i k * C.S j l - C.S i l * C.S j k) * C.B 14 Ψ Ψ
    - C.S i k * C.B 13 (C.a j Ψ) (C.a l Ψ) - C.S j l * C.B 13 (C.a i Ψ) (C.a k Ψ) + C.S i l * C.B 13 (C.a j Ψ) (C.a k Ψ) + C.S j k * C.B 13 (C.a i Ψ) (C.a l Ψ)
    + C.B 12 (C.a j (C.a i Ψ)) (C.a l (C.a k Ψ)) := by
  rw [C.adj 15, C.adj 14, C.symm 14]
  --> ⊢ ((C.B 14) ((C.a j) ((C.a i) ((C.c k) ((C.c l) Ψ))))) Ψ = …
  simp only [C.ac, map_sub, map_smul, LinearMap.sub_apply, LinearMap.smul_apply, smul_eq_mul, C.adj 13, C.adj 12]; ring
lemma EE_one (p r) : C.B 14 Ψ (C.EE Ψ p r) = C.gam Ψ p r := by simp only [EE, gam, map_sum, C.adj' 13]
variable (hS : ∀ p σ q τ, C.S (p, σ) (q, τ) = if σ = τ then SL p q else 0)
include hS
lemma pauli (j) : Su2 nL (fun p q => NN j p q * C.gam Ψ p q) ≤ 2 * (∑ p ∈ range nL, ∑ q ∈ range nL, NN j p q * SL p q) * C.B 14 Ψ Ψ := by
  have h : PDM (NN j) := PDM.sum (n := nN) fun k _ => PDM.one fun p => NT j p k
  have a (σ) := h.gram C 15 (range nL) fun p => C.c (p, σ) Ψ
  --> a : ∀ (σ : Fin 2), 0 ≤ ∑ i ∈ range nL, ∑ j_1 ∈ range nL, NN j i j_1 * ((C.B 15) ((C.c (i, σ)) Ψ)) ((C.c (j_1, σ)) Ψ)
  have e (p q σ) : C.B 15 (C.c (p, σ) Ψ) (C.c (q, σ) Ψ) = SL p q * C.B 14 Ψ Ψ - C.B 13 (C.a (p, σ) Ψ) (C.a (q, σ) Ψ) := by
    rw [C.adj 14, C.ac, map_sub, C.adj' 13, C.symm 13]; /-> ⊢ ((C.B 14) Ψ) (C.S (p, σ) (q, σ) • Ψ) - … = SL p q * ((C.B 14) Ψ) Ψ - ((C.B 13) ((C.a (p, σ)) Ψ)) ((C.a (q, σ)) Ψ) -/ simp [hS]
  simp only [e, mul_sub, sum_sub_distrib, ← mul_assoc, ← sum_mul] at a
  --> a : ∀ (σ : Fin 2), 0 ≤ (∑ i ∈ range nL, ∑ i_1 ∈ range nL, NN j i i_1 * SL i i_1) * ((C.B 14) Ψ) Ψ - ∑ x ∈ range nL, ∑ x_1 ∈ range nL, NN j x x_1 * ((C.B 13) ((C.a (x, σ)) Ψ)) ((C.a (x_1, σ)) Ψ)
  simp only [Su2, gam, Fin.sum_univ_two, mul_add, sum_add_distrib]; /-> ⊢ ∑ x ∈ range nL, ∑ x_1 ∈ range nL, NN j x x_1 * ((C.B 13) ((C.a (x, 0)) Ψ)) ((C.a (x_1, 0)) Ψ) + ∑ x ∈ range nL, ∑ x_1 ∈ range nL, NN j x x_1 * ((C.B 13) ((C.a (x, 1)) Ψ)) ((C.a (x_1, 1)) Ψ) ≤ … -/ linarith [a 0, a 1]
set_option maxHeartbeats 2000000 in
lemma sos [FF] (hc : Su4 nL (fun a b c d => Cx a c * Sx b d * C.Gam Ψ a b c d) ≤ Su2 nL fun q s => 13 * Cx q s * C.gam Ψ q s) : Su4 nL (fun p r q s => AA p r q s * C.B 14 (C.EE Ψ p r) (C.EE Ψ q s)) ≤ K0 0 * C.B 14 Ψ Ψ
    + Su2 nL (fun q s => (KK q s + GM 1 nL 0 q s + GM 1 q s nL 0) * C.gam Ψ q s) + Su4 nL (fun a b c d => YY a b c d * C.Gam Ψ a b c d) / 2 := by
  have g (f n) (X : ℕ → ℕ → W) : 0 ≤ Su4 nL fun p r q s => GM f p r q s * C.B n (X p r) (X q s) := by
    simpa only [sum_product, Su4] using (GM_pd f).gram C n (range nL ×ˢ range nL) fun a => X a.1 a.2
  have gf (f) : 0 ≤ GM f nL 0 nL 0 * C.B 14 Ψ Ψ + Su2 nL (fun q s => GM f nL 0 q s * C.gam Ψ q s) + (Su2 nL (fun q s => GM f q s nL 0 * C.gam Ψ q s)
      + Su4 nL fun p r q s => GM f p r q s * C.B 14 (C.EE Ψ p r) (C.EE Ψ q s)) := by
    have := (GM_pd f).gram C 14 (insert (nL, 0) (range nL ×ˢ range nL)) fun a => if a.1 ∈ range nL then C.EE Ψ a.1 a.2 else Ψ
    --> this : 0 ≤ ∑ i ∈ insert (nL, 0) (range nL ×ˢ range nL), ∑ j ∈ insert (nL, 0) (range nL ×ˢ range nL), GM f i.1 i.2 j.1 j.2 * ((C.B 14) (if i.1 ∈ range nL then C.EE Ψ i.1 i.2 else Ψ)) (if j.1 ∈ range nL then C.EE Ψ j.1 j.2 else Ψ)
    simp only [sum_insert (show (nL, 0) ∉ range nL ×ˢ range nL by simp), sum_product] at this
    simp +contextual only [if_true, notMem_range_self, if_false] at this
    --> this : 0 ≤ GM f nL 0 nL 0 * ((C.B 14) Ψ) Ψ + ∑ x ∈ range nL, ∑ x_1 ∈ range nL, GM f nL 0 x x_1 * ((C.B 14) Ψ) (C.EE Ψ x x_1) + ∑ x ∈ range nL, ∑ x_1 ∈ range nL, (GM f x x_1 nL 0 * ((C.B 14) (C.EE Ψ x x_1)) Ψ + ∑ x_2 ∈ range nL, ∑ x_3 ∈ range nL, GM f x x_1 x_2 x_3 * ((C.B 14) (C.EE Ψ x x_1)) (C.EE Ψ x_2 x_3))
    simp only [sum_add_distrib, C.symm 14 (C.EE Ψ _ _) Ψ, EE_one] at this; /-> this : 0 ≤ GM f nL 0 nL 0 * ((C.B 14) Ψ) Ψ + ∑ x ∈ range nL, ∑ x_1 ∈ range nL, GM f nL 0 x x_1 * C.gam Ψ x x_1 + (∑ x ∈ range nL, ∑ x_1 ∈ range nL, GM f x x_1 nL 0 * C.gam Ψ x x_1 + ∑ x ∈ range nL, ∑ x_1 ∈ range nL, …) -/ exact this
  have gt (X : ℕ → ℕ → W) : 0 ≤ Su4 nL fun p r q s => Gt p r q s * C.B 14 (X p r) (X q s) := by
    simp only [Gt, add_mul, Su4_add]; /-> ⊢ 0 ≤ (Su4 nL fun a b c d => GM 2 a b c d * ((C.B 14) (X a b)) (X c d)) + Su4 nL fun a b c d => GM 3 a b c d * ((C.B 14) (X a b)) (X c d) -/ exact add_nonneg (g _ _ _) (g _ _ _)
  have t1 := gt fun p r => C.c (p, 0) (C.a (r, 1) Ψ)
  --> t1 : 0 ≤ Su4 nL fun p r q s => Gt p r q s * ((C.B 14) ((C.c (p, 0)) ((C.a (r, 1)) Ψ))) ((C.c (q, 0)) ((C.a (s, 1)) Ψ))
  have t2 := gt fun p r => C.c (p, 1) (C.a (r, 0) Ψ)
  --> t2 : 0 ≤ Su4 nL fun p r q s => Gt p r q s * ((C.B 14) ((C.c (p, 1)) ((C.a (r, 0)) Ψ))) ((C.c (q, 1)) ((C.a (s, 0)) Ψ))
  have t3 := gt fun p r => C.c (p, 0) (C.a (r, 0) Ψ) - C.c (p, 1) (C.a (r, 1) Ψ)
  --> t3 : 0 ≤ Su4 nL fun p r q s => Gt p r q s * ((C.B 14) ((C.c (p, 0)) ((C.a (r, 0)) Ψ) - (C.c (p, 1)) ((C.a (r, 1)) Ψ))) ((C.c (q, 0)) ((C.a (s, 0)) Ψ) - (C.c (q, 1)) ((C.a (s, 1)) Ψ))
  have q (σ τ) := g 4 16 fun p r => C.c (p, σ) (C.c (r, τ) Ψ)
  --> q : ∀ (σ τ : Fin 2), 0 ≤ Su4 nL fun p r q s => GM 4 p r q s * ((C.B 16) ((C.c (p, σ)) ((C.c (r, τ)) Ψ))) ((C.c (q, σ)) ((C.c (s, τ)) Ψ))
  have ht : 0 ≤ Su4 nL fun p r q s => Gt p r q s * (3 * SL p q * C.gam Ψ r s - 2 * C.Gam Ψ r q s p - C.Gam Ψ r q p s) := by
    refine (add_nonneg (add_nonneg (add_nonneg t1 t1) (add_nonneg t2 t2)) t3).trans_eq ?_
    simp only [← Su4_add]; refine Su4_congr fun p _ r _ q _ s _ => ?_
    --> p : ℕ;  x✝³ : p < nL;  r : ℕ;  x✝² : r < nL;  q : ℕ;  x✝¹ : q < nL;  s : ℕ;  x✝ : s < nL  ⊢ (long)
    simp only [gam, Gam, Fin.sum_univ_two, map_sub, LinearMap.sub_apply, ee, hS, C.aa (p, _) (s, _), map_neg]; norm_num; ring
  have hq : 0 ≤ Su4 nL (fun p q r s => GM 4 p q r s * (4 * SL p r * SL q s - 2 * SL p s * SL q r) * C.B 14 Ψ Ψ) +
      Su4 nL fun p q r s => GM 4 p q r s * (C.Gam Ψ p q r s - 2 * SL p r * C.gam Ψ q s - 2 * SL q s * C.gam Ψ p r + SL p s * C.gam Ψ q r + SL q r * C.gam Ψ p s) := by
    refine (add_nonneg (add_nonneg (q 0 0) (q 0 1)) (add_nonneg (q 1 0) (q 1 1))).trans_eq ?_
    simp only [← Su4_add]; refine Su4_congr fun p _ r _ q _ s _ => ?_
    --> p : ℕ;  x✝³ : p < nL;  r : ℕ;  x✝² : r < nL;  q : ℕ;  x✝¹ : q < nL;  s : ℕ;  x✝ : s < nL  ⊢ (long)
    simp only [gam, Gam, Fin.sum_univ_two, qq, hS]; norm_num; ring
  have es (p r q s) : C.B 14 (C.EE Ψ p r) (C.EE Ψ q s) = SL p q * C.gam Ψ r s + C.Gam Ψ r q p s := by
    simp only [EE, gam, Gam, Fin.sum_univ_two, map_add, LinearMap.add_apply, ee, hS]; norm_num; ring
  have g1 := gf 1
  --> g1 : 0 ≤ (GM 1 nL 0 nL 0 * ((C.B 14) Ψ) Ψ + Su2 nL fun q s => GM 1 nL 0 q s * C.gam Ψ q s) + ((Su2 nL fun q s => GM 1 q s nL 0 * C.gam Ψ q s) + Su4 nL fun p r q s => GM 1 p r q s * ((C.B 14) (C.EE Ψ p r)) (C.EE Ψ q s))
  have g0 := gf 6
  --> g0 : 0 ≤ (GM 6 nL 0 nL 0 * ((C.B 14) Ψ) Ψ + Su2 nL fun q s => GM 6 nL 0 q s * C.gam Ψ q s) + ((Su2 nL fun q s => GM 6 q s nL 0 * C.gam Ψ q s) + Su4 nL fun p r q s => GM 6 p r q s * ((C.B 14) (C.EE Ψ p r)) (C.EE Ψ q s))
  have g6 : Su4 nL (fun p r q s => GM 6 p r q s * C.B 14 (C.EE Ψ p r) (C.EE Ψ q s)) = Su4 nL fun p r q s => GM 0 p r q s * C.B 14 (C.EE Ψ p r) (C.EE Ψ q s) :=
    Su4_congr fun p hp r _ q hq s _ => by
      --> p : ℕ;  hp : p < nL;  r : ℕ;  x✝¹ : r < nL;  q : ℕ;  hq : q < nL;  s : ℕ;  x✝ : s < nL
      --> ⊢ GM 6 p r q s * ((C.B 14) (C.EE Ψ p r)) (C.EE Ψ q s) = GM 0 p r q s * ((C.B 14) (C.EE Ψ p r)) (C.EE Ψ q s)
      have u (p r) (h : p < nL) : Numerics.sup 6 p r = Numerics.sup 0 p r := by simp [Numerics.sup, h.ne]
      congr 1; unfold GM; rw [u p r (by simpa using hp), u q s (by simpa using hq)]; rfl
  rw [g6] at g0; clear g6 gf
  --> g0 : 0 ≤ … + (… + Su4 nL fun p r q s => GM 0 p r q s * …)
  have k0 : K0 0 * C.B 14 Ψ Ψ = GM 6 nL 0 nL 0 * C.B 14 Ψ Ψ + GM 1 nL 0 nL 0 * C.B 14 Ψ Ψ + Su4 nL (fun p q r s => GM 4 p q r s * (4 * SL p r * SL q s - 2 * SL p s * SL q r) * C.B 14 Ψ Ψ) := by
    simp only [Su4, ← sum_mul, ← add_mul, K0]; congr 2
    --> ⊢ ∑ p ∈ range naL, ∑ q ∈ range naL, ∑ r ∈ range naL, ∑ s ∈ range naL, … = ∑ i ∈ range nL, ∑ i_1 ∈ range nL, ∑ i_2 ∈ range nL, ∑ i_3 ∈ range nL, GM 4 i i_1 i_2 i_3 * (4 * SL i i_2 * SL i_1 i_3 - 2 * SL i i_3 * SL i_1 i_2)
    have h := range_subset_range.2 FF.dimL.2
    --> h : range naL ⊆ range nL
    have := sum_subset (f := fun a : ℕ × ℕ × ℕ × ℕ => GM 4 a.1 a.2.1 a.2.2.1 a.2.2.2 * (4 * SL a.1 a.2.2.1 * SL a.2.1 a.2.2.2 - 2 * SL a.1 a.2.2.2 * SL a.2.1 a.2.2.1))
      (product_subset_product h (product_subset_product h (product_subset_product h h))) fun a _ k => by rw [GM_even rfl (by simpa only [mem_product, mem_range] using k), zero_mul]
    --> this : ∑ x ∈ range naL ×ˢ range naL ×ˢ range naL ×ˢ range naL, GM 4 x.1 x.2.1 x.2.2.1 x.2.2.2 * (4 * SL x.1 x.2.2.1 * SL x.2.1 x.2.2.2 - 2 * SL x.1 x.2.2.2 * SL x.2.1 x.2.2.1) = ∑ x ∈ range nL ×ˢ range nL ×ˢ range nL ×ˢ range nL, GM 4 x.1 x.2.1 x.2.2.1 x.2.2.2 * (4 * SL x.1 x.2.2.1 * SL x.2.1 x.2.2.2 - 2 * SL x.1 x.2.2.2 * SL x.2.1 x.2.2.1)
    simpa only [sum_product] using this
  have k1 : Su2 nL (fun q s => (KK q s + GM 1 nL 0 q s + GM 1 q s nL 0) * C.gam Ψ q s) = Su4 nL (fun r s p q => SL p q * (Gs p r q s + 3 * Gt p r q s - 2 * GM 4 p r q s - 2 * GM 4 r p s q + GM 4 p r s q + GM 4 r p q s) * C.gam Ψ r s)
      + Su2 nL (fun q s => GM 1 nL 0 q s * C.gam Ψ q s) + Su2 nL (fun q s => GM 1 q s nL 0 * C.gam Ψ q s) + Su2 nL (fun q s => 13 * Cx q s * C.gam Ψ q s)
      + Su2 nL (fun q s => GM 6 nL 0 q s * C.gam Ψ q s) + Su2 nL (fun q s => GM 6 q s nL 0 * C.gam Ψ q s) := by
    simp only [KK, Su2, Su4, add_mul, sum_add_distrib, KK_eq, sum_mul]; ring
  have k3 : Su4 nL (fun a b c d => Y0 a b c d * C.Gam Ψ a b c d) + Su4 nL (fun a b c d => Cx a c * Sx b d * C.Gam Ψ a b c d) = Su4 nL (fun a b c d => Y00 a b c d * C.Gam Ψ a b c d) := by
    rw [← Su4_add]; /-> ⊢ (Su4 nL fun a b c d => Y0 a b c d * C.Gam Ψ a b c d + Cx a c * Sx b d * C.Gam Ψ a b c d) = … -/ exact Su4_congr fun a _ b _ c _ d _ => by unfold Y0; /-> a : ℕ;  x✝³ : a < nL;  b : ℕ;  x✝² : b < nL;  c : ℕ;  x✝¹ : c < nL;  d : ℕ;  x✝ : d < nL  ⊢ (Y00 a b c d - Cx a c * Sx b d) * C.Gam Ψ a b c d + Cx a c * Sx b d * C.Gam Ψ a b c d = Y00 a b c d * C.Gam Ψ a b c d -/ ring
  have k2 : Su4 nL (fun a b c d => YY a b c d * C.Gam Ψ a b c d) = 2 * Su4 nL (fun a b c d => Y0 a b c d * C.Gam Ψ a b c d) := by
    have s1 (a b c d) : C.Gam Ψ c d a b = C.Gam Ψ a b c d := sum_congr rfl fun _ _ => sum_congr rfl fun _ _ => C.symm _ _ _
    have s2 (a b c d) : C.Gam Ψ b a d c = C.Gam Ψ a b c d := sum_comm.trans (sum_congr rfl fun _ _ => sum_congr rfl fun _ _ => by rw [C.aa (a, _), C.aa (c, _) (d, _)]; /-> a b c d : ℕ;  x✝³ : Fin 2;  x✝² : x✝³ ∈ univ;  x✝¹ : Fin 2;  x✝ : x✝¹ ∈ univ  ⊢ ((C.B 12) (-(C.a (b, x✝¹)) ((C.a (a, x✝³)) Ψ))) (-(C.a (d, x✝¹)) ((C.a (c, x✝³)) Ψ)) = ((C.B 12) ((C.a (b, x✝¹)) ((C.a (a, x✝³)) Ψ))) ((C.a (d, x✝¹)) ((C.a (c, x✝³)) Ψ)) -/ simp)
    set f := fun a b c d => Y0 a b c d * C.Gam Ψ a b c d
    --> ⊢ (Su4 nL fun a b c d => YY a b c d * C.Gam Ψ a b c d) = 2 * Su4 nL f
    have : Su4 nL (fun a b c d => YY a b c d * C.Gam Ψ a b c d + YY a b c d * C.Gam Ψ a b c d) = Su4 nL fun a b c d => f a b c d + f b a d c + f c d a b + f d c b a :=
      Su4_congr fun a _ b _ c _ d _ => by simp only [f, YY, s2 c d a b, s1 a b c d, s2 a b c d]; /-> a : ℕ;  x✝³ : a < nL;  b : ℕ;  x✝² : b < nL;  c : ℕ;  x✝¹ : c < nL;  d : ℕ;  x✝ : d < nL  ⊢ (Y0 a b c d + Y0 b a d c + Y0 c d a b + Y0 d c b a) / 2 * C.Gam Ψ a b c d + (Y0 a b c d + Y0 b a d c + Y0 c d a b + Y0 d c b a) / 2 * C.Gam Ψ a b c d = Y0 a b c d * C.Gam Ψ a b c d + Y0 b a d c * C.Gam Ψ a b c d + Y0 c d a b * C.Gam Ψ a b c d + Y0 d c b a * C.Gam Ψ a b c d -/ ring
    simp only [Su4_add] at this
    --> this : ((Su4 nL fun a b c d => YY a b c d * C.Gam Ψ a b c d) + Su4 nL fun a b c d => YY a b c d * C.Gam Ψ a b c d) = ((Su4 nL f + Su4 nL fun a b c d => f b a d c) + Su4 nL fun a b c d => f c d a b) + Su4 nL fun a b c d => f d c b a
    linarith [Su4_sw nL f, Su4_12 nL f, Su4_34 nL fun a b c d => f b a c d, Su4_sw nL fun a b c d => f b a d c]
  have fin : Su4 nL (fun p r q s => AA p r q s * C.B 14 (C.EE Ψ p r) (C.EE Ψ q s)) + Su4 nL (fun p r q s => GM 0 p r q s * C.B 14 (C.EE Ψ p r) (C.EE Ψ q s))
      + Su4 nL (fun p r q s => GM 1 p r q s * C.B 14 (C.EE Ψ p r) (C.EE Ψ q s)) + Su4 nL (fun p r q s => Gt p r q s * (3 * SL p q * C.gam Ψ r s - 2 * C.Gam Ψ r q s p - C.Gam Ψ r q p s))
      + Su4 nL (fun p q r s => GM 4 p q r s * (C.Gam Ψ p q r s - 2 * SL p r * C.gam Ψ q s - 2 * SL q s * C.gam Ψ p r + SL p s * C.gam Ψ q r + SL q r * C.gam Ψ p s))
      = Su4 nL (fun r s p q => SL p q * (Gs p r q s + 3 * Gt p r q s - 2 * GM 4 p r q s - 2 * GM 4 r p s q + GM 4 p r s q + GM 4 r p q s) * C.gam Ψ r s) + Su4 nL (fun a b c d => Y00 a b c d * C.Gam Ψ a b c d) := by
    simp only [← Su4_add, es]; refine Su4_sym fun a b c d => ?_
    --> a b c d : ℕ  ⊢ (long)
    simp only [sy4, sy3, sy2, Y00, Gs]; ring
  linarith
end CAR
end

end

-- MODULE EriL
section
noncomputable section
open MeasureTheory Finset Numerics

def KrL : Space → Space → ℝ := KS_ ngL gbL gaL
def chiL (t k : ℕ) : Fn := prim t (zaL (pzL (mm t) k)) (zcL (pzL (mm t) k))
def chL (i : ℕ) : Fn := prim (tyL i) (zaL (izL i)) (zcL (izL i))
def phiL (p : ℕ) : Fn := lc (olL p) (CL p) (chiL (otL p))
def eriL (p q r s : ℕ) : ℝ := c4 KrL (phiL p) (phiL q) (phiL r) (phiL s)

lemma zaL_pos (z) : 0 < zaL z := lt_max_of_lt_right (by norm_num)
lemma gaL_nn (g) : 0 ≤ gaL g := abs_nonneg _
lemma otL_lt (p) : otL p < 13 := by unfold otL; /-> ⊢ min (otdL p) 12 < 13 -/ omega
lemma tyL_lt (p) : tyL p < 13 := by unfold tyL; /-> ⊢ min (tydL p) 12 < 13 -/ omega
lemma KrL_ker : Ker KrL := Ker.ks _ _ gaL_nn
lemma chL_ty (i) : Ty (tyL i) (chL i) := Ty.pr (tyL_lt i) (zaL_pos _) _
lemma phiL_ty (p) : Ty (otL p) (phiL p) := ⟨otL_lt p, _, _, _, _, fun _ => zaL_pos _, rfl⟩
lemma chiL_sm (t k) : Sm (chiL t k) := Sm.pr _ _ (zaL_pos _)
lemma chL_sm (i) : Sm (chL i) := (chL_ty i).sm
lemma phiL_sm (p) : Sm (phiL p) := (phiL_ty p).sm
lemma eriL_12 (p q r s) : eriL p q r s = eriL q p r s := c4_12 ..
lemma eriL_34 (p q r s) : eriL p q r s = eriL p q s r := c4_34 ..
lemma eriL_sw (p q r s) : eriL p q r s = eriL r s p q := c4_sw KrL_ker (phiL_sm _) (phiL_sm _) (phiL_sm _) (phiL_sm _)

lemma ZlL_eq (x y g) : ZlL x y g = ZfL x y g := by
  unfold ZlL ZtL; dsimp only; split_ifs with h
  --> h : ZaL (ZiL (x / 32) (y / 32)) = x / 32 ∧ ZbL (ZiL (x / 32) (y / 32)) = y / 32
  --> ⊢ ZfL (32 * ZaL (ZiL (x / 32) (y / 32)) + x % 32) (32 * ZbL (ZiL (x / 32) (y / 32)) + y % 32) g = ZfL x y g
  · rw [h.1, h.2, Nat.div_add_mod, Nat.div_add_mod]
  --> h : ¬(ZaL (ZiL (x / 32) (y / 32)) = x / 32 ∧ ZbL (ZiL (x / 32) (y / 32)) = y / 32)
  --> ⊢ ZfL x y g = ZfL x y g
  · rfl
lemma XlL_eq (x y g) : XlL x y g = XfL x y g := by
  unfold XlL XtL; dsimp only; split_ifs with h
  --> h : XaL (XiL (x / 8) (y / 8)) = x / 8 ∧ XbL (XiL (x / 8) (y / 8)) = y / 8
  --> ⊢ XfL (8 * XaL (XiL (x / 8) (y / 8)) + x % 8) (8 * XbL (XiL (x / 8) (y / 8)) + y % 8) g = XfL x y g
  · rw [h.1, h.2, Nat.div_add_mod, Nat.div_add_mod]
  --> h : ¬(XaL (XiL (x / 8) (y / 8)) = x / 8 ∧ XbL (XiL (x / 8) (y / 8)) = y / 8)  ⊢ XfL x y g = XfL x y g
  · rfl
lemma ElL_eq (x y) : ElL x y = EfL x y := by
  unfold ElL EtL; dsimp only; split_ifs with h
  --> h : EaL (EiL (x / 32) (y / 32)) = x / 32 ∧ EbL (EiL (x / 32) (y / 32)) = y / 32
  --> ⊢ EfL (32 * EaL (EiL (x / 32) (y / 32)) + x % 32) (32 * EbL (EiL (x / 32) (y / 32)) + y % 32) = EfL x y
  · rw [h.1, h.2, Nat.div_add_mod, Nat.div_add_mod]
  --> h : ¬(EaL (EiL (x / 32) (y / 32)) = x / 32 ∧ EbL (EiL (x / 32) (y / 32)) = y / 32)
  --> ⊢ EfL x y = EfL x y
  · rfl
lemma QlL_eq (x y) : QlL x y = QfL x y := by
  unfold QlL QtL; dsimp only; split_ifs with h
  --> h : QaL (QiL (x / 32) (y / 32)) = x / 32 ∧ QbL (QiL (x / 32) (y / 32)) = y / 32
  --> ⊢ QfL (32 * QaL (QiL (x / 32) (y / 32)) + x % 32) (32 * QbL (QiL (x / 32) (y / 32)) + y % 32) = QfL x y
  · rw [h.1, h.2, Nat.div_add_mod, Nat.div_add_mod]
  --> h : ¬(QaL (QiL (x / 32) (y / 32)) = x / 32 ∧ QbL (QiL (x / 32) (y / 32)) = y / 32)
  --> ⊢ QfL x y = QfL x y
  · rfl
lemma HlL_eq (x y) : HlL x y = HfL x y := by
  unfold HlL HtL; dsimp only; split_ifs with h
  --> h : HaL (HiL (x / 32) (y / 4)) = x / 32 ∧ HbL (HiL (x / 32) (y / 4)) = y / 4
  --> ⊢ HfL (32 * HaL (HiL (x / 32) (y / 4)) + x % 32) (4 * HbL (HiL (x / 32) (y / 4)) + y % 4) = HfL x y
  · rw [h.1, h.2, Nat.div_add_mod, Nat.div_add_mod]
  --> h : ¬(HaL (HiL (x / 32) (y / 4)) = x / 32 ∧ HbL (HiL (x / 32) (y / 4)) = y / 4)  ⊢ HfL x y = HfL x y
  · rfl

variable [FF]

lemma selL0 {t u v w f g h k} (h1 : Ty t f) (h2 : Ty u g) (h3 : Ty v h) (h4 : Ty w k)
    (hs : ¬ sel t u v w = 1) : c4 KrL f g h k = 0 := c4_sel _ _ gaL_nn h1 h2 h3 h4 hs

lemma eriL_sel {p q r s} (hs : ¬ sel (otL p) (otL q) (otL r) (otL s) = 1) : eriL p q r s = 0 :=
  selL0 (phiL_ty p) (phiL_ty q) (phiL_ty r) (phiL_ty s) hs

lemma chL_lo {t k} (ht : t < 13) (hk : k < lnL (mm t)) : chL (loL t + k) = chiL t k := by
  obtain ⟨_, a, b⟩ := FF.loL t ht k hk
  --> left✝ : loL t + k < npL;  a : tyL (loL t + k) = t;  b : izL (loL t + k) = pzL (mm t) k
  rw [chL, a, b]; /-> ⊢ prim t (zaL (pzL (mm t) k)) (zcL (pzL (mm t) k)) = chiL t k -/ rfl

lemma phiL_eq (p) : phiL p = lc (olL p) (CL p) fun k => chL (obL p + k) := by
  ext x; /-> x : Space  ⊢ phiL p x = lc (olL p) (CL p) (fun k => chL (obL p + k)) x -/ exact sc fun k hk => by beta_reduce; /-> k : ℕ;  hk : k < olL p  ⊢ CL p k * chiL (otL p) k x = CL p k * chL (obL p + k) x -/ rw [obL, chL_lo (otL_lt p) hk]

lemma obL_lt {p k} (h : k < olL p) : obL p + k < npL := (FF.loL _ (otL_lt p) k h).1

lemma pairL {i j} (hi : i < npL) (hj : j < npL) : xeL (pxL (pidL i j)) = zpL (pqL (pidL i j)) ∧ ∀ x, chL i x * chL j x =
    zKL (pqL (pidL i j)) * (Hh (xsL (pxL (pidL i j))) x * (Hh (xtL (pxL (pidL i j))) x * G (zpL (pqL (pidL i j))) (zPL (pqL (pidL i j))) x)) := by
  obtain ⟨a, b, c⟩ := FF.pidL i hi j hj
  --> a : xsL (pxL (pidL i j)) = tyL i ∧ xtL (pxL (pidL i j)) = tyL j ∨ xsL (pxL (pidL i j)) = tyL j ∧ xtL (pxL (pidL i j)) = tyL i
  --> b : xaL (pxL (pidL i j)) = zeL (izL i) ∧ xbL (pxL (pidL i j)) = zeL (izL j) ∨ xaL (pxL (pidL i j)) = zeL (izL j) ∧ xbL (pxL (pidL i j)) = zeL (izL i)
  --> c : qaL (pqL (pidL i j)) = izL i ∧ qbL (pqL (pidL i j)) = izL j ∨ qaL (pqL (pidL i j)) = izL j ∧ qbL (pqL (pidL i j)) = izL i
  generalize pidL i j = P at *
  --> P : ℕ;  a : xsL (pxL P) = tyL i ∧ xtL (pxL P) = tyL j ∨ xsL (pxL P) = tyL j ∧ xtL (pxL P) = tyL i
  --> b : xaL (pxL P) = zeL (izL i) ∧ xbL (pxL P) = zeL (izL j) ∨ xaL (pxL P) = zeL (izL j) ∧ xbL (pxL P) = zeL (izL i)
  --> c : qaL (pqL P) = izL i ∧ qbL (pqL P) = izL j ∨ qaL (pqL P) = izL j ∧ qbL (pqL P) = izL i
  --> ⊢ xeL (pxL P) = zpL (pqL P) ∧ ∀ (x : Space), chL i x * chL j x = zKL (pqL P) * (Hh (xsL (pxL P)) x * (Hh (xtL (pxL P)) x * G (zpL (pqL P)) (zPL (pqL P)) x))
  constructor
  --> ⊢ xeL (pxL P) = zpL (pqL P)
  · unfold xeL zpL zaL
    --> ⊢ exL (xaL (pxL P)) + exL (xbL (pxL P)) = exL (zeL (qaL (pqL P))) + exL (zeL (qbL (pqL P)))
    rcases b with ⟨b, b'⟩ | ⟨b, b'⟩ <;> rcases c with ⟨c, c'⟩ | ⟨c, c'⟩ <;> rw [b, b', c, c'] <;> ring
  --> ⊢ ∀ (x : Space), chL i x * chL j x = zKL (pqL P) * (Hh (xsL (pxL P)) x * (Hh (xtL (pxL P)) x * G (zpL (pqL P)) (zPL (pqL P)) x))
  · intro x
    --> x : Space
    unfold zKL zpL zPL
    --> ⊢ chL i x * chL j x = gpre (zaL (qaL (pqL P))) (zcL (qaL (pqL P))) (zaL (qbL (pqL P))) (zcL (qbL (pqL P))) * (Hh (xsL (pxL P)) x * (Hh (xtL (pxL P)) x * G (zaL (qaL (pqL P)) + zaL (qbL (pqL P))) (gcen (zaL (qaL (pqL P))) (zcL (qaL (pqL P))) (zaL (qbL (pqL P))) (zcL (qbL (pqL P)))) x))
    rw [← prim2 (add_pos (zaL_pos _) (zaL_pos _))]
    --> ⊢ chL i x * chL j x = prim (xsL (pxL P)) (zaL (qaL (pqL P))) (zcL (qaL (pqL P))) x * prim (xtL (pxL P)) (zaL (qbL (pqL P))) (zcL (qbL (pqL P))) x
    unfold chL prim
    --> ⊢ Hh (tyL i) x * G (zaL (izL i)) (zcL (izL i)) x * (Hh (tyL j) x * G (zaL (izL j)) (zcL (izL j)) x) = Hh (xsL (pxL P)) x * G (zaL (qaL (pqL P))) (zcL (qaL (pqL P))) x * (Hh (xtL (pxL P)) x * G (zaL (qbL (pqL P))) (zcL (qbL (pqL P))) x)
    rcases a with ⟨b, b'⟩ | ⟨b, b'⟩ <;> rcases c with ⟨c, c'⟩ | ⟨c, c'⟩ <;> rw [b, b', c, c'] <;> ring

lemma EfL_eq {i j k l} (hi : i < npL) (hj : j < npL) (hk : k < npL) (hl : l < npL) :
    EfL (pidL i j) (pidL k l) = c4 KrL (chL i) (chL j) (chL k) (chL l) := by
  obtain ⟨a, b⟩ := pairL hi hj
  --> a : xeL (pxL (pidL i j)) = zpL (pqL (pidL i j))
  --> b : ∀ (x : Space), chL i x * chL j x = zKL (pqL (pidL i j)) * (Hh (xsL (pxL (pidL i j))) x * (Hh (xtL (pxL (pidL i j))) x * G (zpL (pqL (pidL i j))) (zPL (pqL (pidL i j))) x))
  obtain ⟨c, d⟩ := pairL hk hl
  --> c : xeL (pxL (pidL k l)) = zpL (pqL (pidL k l))
  --> d : ∀ (x : Space), chL k x * chL l x = zKL (pqL (pidL k l)) * (Hh (xsL (pxL (pidL k l))) x * (Hh (xtL (pxL (pidL k l))) x * G (zpL (pqL (pidL k l))) (zPL (pqL (pidL k l))) x))
  generalize pidL i j = P at *
  --> P : ℕ;  a : xeL (pxL P) = zpL (pqL P)
  --> b : ∀ (x : Space), chL i x * chL j x = zKL (pqL P) * (Hh (xsL (pxL P)) x * (Hh (xtL (pxL P)) x * G (zpL (pqL P)) (zPL (pqL P)) x))
  --> ⊢ EfL P (pidL k l) = c4 KrL (chL i) (chL j) (chL k) (chL l)
  generalize pidL k l = Q at *
  --> Q : ℕ;  c : xeL (pxL Q) = zpL (pqL Q)
  --> d : ∀ (x : Space), chL k x * chL l x = zKL (pqL Q) * (Hh (xsL (pxL Q)) x * (Hh (xtL (pxL Q)) x * G (zpL (pqL Q)) (zPL (pqL Q)) x))
  --> ⊢ EfL P Q = c4 KrL (chL i) (chL j) (chL k) (chL l)
  have pp : ∀ z, 0 < zpL z := fun z => add_pos (zaL_pos _) (zaL_pos _)
  have e : EfL P Q = zKL (pqL P) * zKL (pqL Q) * ∑ g ∈ range ngL, XfL (pxL P) (pxL Q) g * ZfL (pqL P) (pqL Q) g := by
    simp only [EfL, XlL_eq, ZlL_eq]
    --> ⊢ zKL (max (pqL P) (pqL Q)) * zKL (min (pqL P) (pqL Q)) * ∑ x ∈ range ngL, XfL (pxL P) (pxL Q) x * ZfL (max (pqL P) (pqL Q)) (min (pqL P) (pqL Q)) x = …
    rcases le_total (pqL P) (pqL Q) with h | h
    --> h : pqL P ≤ pqL Q
    · rw [max_eq_right h, min_eq_left h, mul_comm (zKL _)]
      --> ⊢ zKL (pqL P) * zKL (pqL Q) * ∑ x ∈ range ngL, XfL (pxL P) (pxL Q) x * ZfL (pqL Q) (pqL P) x = …
      congr 1; refine sc fun g _ => ?_
      --> g : ℕ;  x✝ : g < ngL
      --> ⊢ XfL (pxL P) (pxL Q) g * ZfL (pqL Q) (pqL P) g = XfL (pxL P) (pxL Q) g * ZfL (pqL P) (pqL Q) g
      unfold ZfL; /-> ⊢ XfL (pxL P) (pxL Q) g * Real.exp (-(gaL g * (zPL (pqL Q) - zPL (pqL P)) ^ 2 / (1 + gaL g * (ziL (pqL Q) + ziL (pqL P))))) = XfL (pxL P) (pxL Q) g * Real.exp (-(gaL g * (zPL (pqL P) - zPL (pqL Q)) ^ 2 / (1 + gaL g * (ziL (pqL P) + ziL (pqL Q))))) -/ congr 4 <;> ring
    --> h : pqL Q ≤ pqL P
    · rw [max_eq_left h, min_eq_right h]
  simp only [e, c4, b, d]
  --> ⊢ zKL (pqL P) * zKL (pqL Q) * ∑ g ∈ range ngL, XfL (pxL P) (pxL Q) g * ZfL (pqL P) (pqL Q) g = cou KrL (fun x => zKL (pqL P) * (Hh (xsL (pxL P)) x * (Hh (xtL (pxL P)) x * G (zpL (pqL P)) (zPL (pqL P)) x))) fun x => zKL (pqL Q) * (Hh (xsL (pxL Q)) x * (Hh (xtL (pxL Q)) x * G (zpL (pqL Q)) (zPL (pqL Q)) x))
  rw [cou_sc, KrL, cou_ks]
  --> ⊢ … = zKL (pqL P) * zKL (pqL Q) * ∑ i ∈ range ngL, gbL i * cou (Kg (gaL i)) (fun x => Hh (xsL (pxL P)) x * …) fun x => Hh (xsL (pxL Q)) x * …
  congr 1; refine sc fun g _ => ?_
  --> g : ℕ;  x✝ : g < ngL  ⊢ … = gbL g * cou (Kg (gaL g)) … …
  rw [cou_prim (pp _) (pp _) (gaL_nn g), XfL, a, c, mul_assoc, mul_comm (xy2 ..)]
  --> ⊢ gbL g * (ZfL (pqL P) (pqL Q) g * xy2 (xsL (pxL P)) (xtL (pxL P)) (xsL (pxL Q)) (xtL (pxL Q)) (zpL (pqL P)) (zpL (pqL Q)) (gaL g)) = gbL g * (gpre (zpL (pqL P)) (zPL (pqL P)) (zpL (pqL Q) * (gaL g / (zpL (pqL Q) + gaL g))) (zPL (pqL Q)) * xy2 (xsL (pxL P)) (xtL (pxL P)) (xsL (pxL Q)) (xtL (pxL Q)) (zpL (pqL P)) (zpL (pqL Q)) (gaL g))
  congr 2
  --> ⊢ ZfL (pqL P) (pqL Q) g = …
  unfold ZfL gpre ziL
  --> ⊢ Real.exp (-(gaL g * (zPL (pqL P) - zPL (pqL Q)) ^ 2 / (1 + gaL g * (1 / zpL (pqL P) + 1 / zpL (pqL Q))))) = Real.exp (-(zpL (pqL P) * … / (zpL (pqL P) + zpL (pqL Q) * (gaL g / (zpL (pqL Q) + gaL g))) * (zPL (pqL P) - zPL (pqL Q)) ^ 2))
  have := pp (pqL P); have := pp (pqL Q); have := gaL_nn g
  --> this✝¹ : 0 < zpL (pqL P);  this✝ : 0 < zpL (pqL Q);  this : 0 ≤ gaL g
  congr 2; field_simp; /-> ⊢ … * (zpL (pqL P) * (zpL (pqL Q) + gaL g) + gaL g * zpL (pqL Q)) = gaL g * (zPL (pqL P) - zPL (pqL Q)) ^ 2 * (zpL (pqL P) * zpL (pqL Q) + gaL g * (zpL (pqL Q) + zpL (pqL P))) -/ ring

lemma EmL_eq {i j k l} (hi : i < npL) (hj : j < npL) (hk : k < npL) (hl : l < npL) :
    ElL (max (pidL i j) (pidL k l)) (min (pidL i j) (pidL k l)) = c4 KrL (chL i) (chL j) (chL k) (chL l) := by
  rw [ElL_eq]
  --> ⊢ EfL (max (pidL i j) (pidL k l)) (min (pidL i j) (pidL k l)) = c4 KrL (chL i) (chL j) (chL k) (chL l)
  rcases le_total (pidL i j) (pidL k l) with h | h
  --> h : pidL i j ≤ pidL k l
  · rw [max_eq_right h, min_eq_left h, EfL_eq hk hl hi hj]
    --> ⊢ c4 KrL (chL k) (chL l) (chL i) (chL j) = c4 KrL (chL i) (chL j) (chL k) (chL l)
    exact c4_sw KrL_ker (chL_sm _) (chL_sm _) (chL_sm _) (chL_sm _)
  --> h : pidL k l ≤ pidL i j
  · rw [max_eq_left h, min_eq_right h, EfL_eq hi hj hk hl]

lemma QL_eq {i j k s} (hi : i < npL) (hj : j < npL) (hk : k < npL) (hs : s < naL) :
    QlL (pidL i j) (cidL k s) = c4 KrL (chL i) (chL j) (chL k) (phiL s) := by
  obtain ⟨a, b⟩ := FF.cidL k hk s hs
  --> a : ckL (cidL k s) = k;  b : csL (cidL k s) = s
  rw [QlL_eq, phiL_eq, c4_l4]; simp only [QfL, a, b]
  --> ⊢ ∑ x ∈ range (olL s), CL s x * ElL (max (pidL i j) (pidL k (obL s + x))) (min (pidL i j) (pidL k (obL s + x))) = ∑ i_1 ∈ range (olL s), CL s i_1 * c4 KrL (chL i) (chL j) (chL k) (chL (obL s + i_1))
  exact sc fun l hl => by rw [EmL_eq hi hj hk (obL_lt hl)]

lemma BL_eq {i r s} (a) (hi : i < npL) (hr : r < naL) (hs : s < naL) :
    BfL (hidL r s) a i = c4 KrL (chL i) (phiL a) (phiL r) (phiL s) := by
  have k : ∀ c, hsL c < naL → BfL c a i = c4 KrL (chL i) (phiL a) (phiL (hrL c)) (phiL (hsL c)) := by
    intro c hc
    --> c : ℕ;  hc : hsL c < naL
    unfold BfL; split_ifs with h
    --> h : sel (tyL i) (otL a) (otL (hrL c)) (otL (hsL c)) = 1
    --> ⊢ ∑ k ∈ range (olL a), CL a k * HlL (pidL i (obL a + k)) c = …
    · rw [phiL_eq a, c4_l2]; refine sc fun j hj => ?_
      --> j : ℕ;  hj : j < olL a
      --> ⊢ CL a j * HlL (pidL i (obL a + j)) c = CL a j * c4 KrL (chL i) (chL (obL a + j)) (phiL (hrL c)) (phiL (hsL c))
      rw [HlL_eq, phiL_eq (hrL c), c4_l3]; congr 1
      --> ⊢ HfL (pidL i (obL a + j)) c = ∑ i_1 ∈ range (olL (hrL c)), CL (hrL c) i_1 * c4 KrL (chL i) (chL (obL a + j)) (chL (obL (hrL c) + i_1)) (phiL (hsL c))
      exact sc fun k hk => by rw [QL_eq hi (obL_lt hj) (obL_lt hk) hc]
    --> h : ¬sel (tyL i) (otL a) (otL (hrL c)) (otL (hsL c)) = 1
    --> ⊢ 0 = c4 KrL (chL i) (phiL a) (phiL (hrL c)) (phiL (hsL c))
    · exact (selL0 (chL_ty _) (phiL_ty _) (phiL_ty _) (phiL_ty _) h).symm
  rcases FF.hidL r hr s hs with ⟨x, y⟩ | ⟨x, y⟩
  --> x : hrL (hidL r s) = r;  y : hsL (hidL r s) = s
  · rw [k _ (by omega), x, y]
  --> x : hrL (hidL r s) = s;  y : hsL (hidL r s) = r
  · rw [k _ (by omega), x, y, c4_34]

def phL (p t : ℕ) : Fn := lc (olL p) (CL p) (chiL t)
lemma phL_fam (m p) : Fam m (phL p) :=
  ⟨olL p, CL p, fun k => zaL (pzL m k), fun k => zcL (pzL m k), fun _ => zaL_pos _, fun t h => by subst h; /-> ⊢ phL p t = lc (olL p) (CL p) fun k => prim t ((fun k => zaL (pzL (mm t) k)) k) ((fun k => zcL (pzL (mm t) k)) k) -/ rfl⟩
lemma chiL_fam (m k) : Fam m fun t => chiL t k :=
  ⟨1, fun _ => 1, fun _ => zaL (pzL m k), fun _ => zcL (pzL m k), fun _ => zaL_pos _, fun t h => by
    --> ⊢ (fun t => chiL t k) t = lc 1 (fun x => 1) fun k_1 => prim t ((fun x => zaL (pzL m k)) k_1) ((fun x => zcL (pzL m k)) k_1)
    subst h; ext x; simp only [lc, sum_range_one, one_mul]; /-> x : Space  ⊢ chiL t k x = prim t (zaL (pzL (mm t) k)) (zcL (pzL (mm t) k)) x -/ rfl⟩

structure RlL (p q : ℕ) : Prop where
  lt : q < nL
  m : mm (otL q) = mm (otL p)
  i : oiL q = oiL p
  h0 : hbL q 0 = hbL p 0
  h1 : hbL q 1 = hbL p 1
  a : p < naL → q < naL
  o : p < 7 → q < 7
lemma RlL.rf {p} (h : p < nL) : RlL p p := ⟨h, rfl, rfl, rfl, rfl, id, id⟩
lemma RlL.sw {p} (h : p < nL) : RlL p (swL p) := by
  obtain ⟨a, _, c, d, e, f, g, k⟩ := FF.swL p h
  --> a : swL p < nL;  left✝ : swL (swL p) = p;  c : otL (swL p) = swt (otL p);  d : oiL (swL p) = oiL p
  --> e : naL ≤ p ∨ swL p < naL;  f : 7 ≤ p ∨ swL p < 7 ∧ otL p < 3;  g : hbL (swL p) 0 = hbL p 0
  --> k : hbL (swL p) 1 = hbL p 1
  exact ⟨a, by rw [c, mm_swt], d, g, k, by omega, by omega⟩
lemma RlL.ph {p q} (h : RlL p q) : phiL q = phL p (otL q) := by
  have m : Numerics.mt (otL q) = Numerics.mt (otL p) := h.m
  have a : olL q = olL p := by rw [olL, olL, m]
  have b : CL q = CL p := by ext k; /-> k : ℕ  ⊢ CL q k = CL p k -/ rw [CL, CL, m, h.i]
  rw [phiL, a, b, phL]
lemma omL_spec {p t} (h : p < nL) (ht : mm t = mm (otL p)) : RlL p (omL p t) ∧ otL (omL p t) = t ∧ phiL (omL p t) = phL p t := by
  have : RlL p (omL p t) ∧ otL (omL p t) = t := by
    unfold omL; split_ifs with e
    --> e : otL p = t  ⊢ RlL p p ∧ otL p = t
    · exact ⟨.rf h, e⟩
    --> e : ¬otL p = t  ⊢ RlL p (swL p) ∧ otL (swL p) = t
    · exact ⟨.sw h, (FF.swL p h).2.2.1.trans (swt_of ht e)⟩
  exact ⟨this.1, this.2, by rw [this.1.ph, this.2]⟩
lemma mvL_spec {i t} (h : i < npL) (ht : mm t = mm (tyL i)) : mvL i t < npL ∧ tyL (mvL i t) = t ∧ chL (mvL i t) = chiL t (i - loL (tyL i)) := by
  have a := FF.tylL i h
  --> a : loL (tyL i) ≤ i ∧ i < loL (tyL i) + lnL (mm (tyL i))
  have t13 := mm_lt13 ht (tyL_lt i)
  --> t13 : t < 13
  have m : Numerics.mt t = Numerics.mt (tyL i) := ht
  have b : i - loL (tyL i) < lnL (Numerics.mt t) := by rw [m]; /-> ⊢ i - loL (tyL i) < lnL (mm (tyL i)) -/ omega
  exact ⟨(FF.loL t t13 _ b).1, (FF.loL t t13 _ b).2.1, chL_lo t13 b⟩
lemma chL_chi {i} (h : i < npL) : chL i = chiL (tyL i) (i - loL (tyL i)) := by
  rw [← (mvL_spec h rfl).2.2, mvL, Nat.add_sub_cancel' (FF.tylL i h).1]

lemma BgL_eq {i r s a} (hi : i < npL) (ha : a < nL) (hr : r < naL) (hs : s < naL) :
    BgL r s a i = c4 KrL (chL i) (phiL a) (phiL r) (phiL s) := by
  obtain ⟨r0, r1, r2, r3, -⟩ := FF.rep _ (tyL_lt i) _ (otL_lt a) _ (otL_lt r) _ (otL_lt s)
  --> r0 : mm (rp (tyL i) (otL a) (otL r) (otL s) 0) = mm (tyL i)
  --> r1 : mm (rp (tyL i) (otL a) (otL r) (otL s) 1) = mm (otL a)
  --> r2 : mm (rp (tyL i) (otL a) (otL r) (otL s) 2) = mm (otL r)
  --> r3 : mm (rp (tyL i) (otL a) (otL r) (otL s) 3) = mm (otL s)
  obtain ⟨a0, -, b0⟩ := mvL_spec hi r0
  --> a0 : mvL i (rp (tyL i) (otL a) (otL r) (otL s) 0) < npL
  --> b0 : chL (mvL i (rp (tyL i) (otL a) (otL r) (otL s) 0)) = chiL (rp (tyL i) (otL a) (otL r) (otL s) 0) (i - loL (tyL i))
  obtain ⟨a1, -, b1⟩ := omL_spec ha r1
  --> a1 : RlL a (omL a (rp (tyL i) (otL a) (otL r) (otL s) 1))
  --> b1 : phiL (omL a (rp (tyL i) (otL a) (otL r) (otL s) 1)) = phL a (rp (tyL i) (otL a) (otL r) (otL s) 1)
  obtain ⟨a2, -, b2⟩ := omL_spec (hr.trans_le FF.dimL.2) r2
  --> a2 : RlL r (omL r (rp (tyL i) (otL a) (otL r) (otL s) 2))
  --> b2 : phiL (omL r (rp (tyL i) (otL a) (otL r) (otL s) 2)) = phL r (rp (tyL i) (otL a) (otL r) (otL s) 2)
  obtain ⟨a3, -, b3⟩ := omL_spec (hs.trans_le FF.dimL.2) r3
  --> a3 : RlL s (omL s (rp (tyL i) (otL a) (otL r) (otL s) 3))
  --> b3 : phiL (omL s (rp (tyL i) (otL a) (otL r) (otL s) 3)) = phL s (rp (tyL i) (otL a) (otL r) (otL s) 3)
  simp only [BgL]
  --> ⊢ lam4 (tyL i) (otL a) (otL r) (otL s) * BfL (hidL (omL r (rp (tyL i) (otL a) (otL r) (otL s) 2)) (omL s (rp (tyL i) (otL a) (otL r) (otL s) 3))) (omL a (rp (tyL i) (otL a) (otL r) (otL s) 1)) (mvL i (rp (tyL i) (otL a) (otL r) (otL s) 0)) = …
  rw [BL_eq _ a0 (a2.a hr) (a3.a hs), b0, b1, b2, b3, chL_chi hi]
  --> ⊢ … * c4 KrL (chiL … (i - loL (tyL i))) (phL a (rp (tyL i) (otL a) (otL r) (otL s) 1)) (phL r (rp (tyL i) (otL a) (otL r) (otL s) 2)) (phL s (rp (tyL i) (otL a) (otL r) (otL s) 3)) = c4 KrL (chiL (tyL i) (i - loL (tyL i))) (phiL a) (phiL r) (phiL s)
  exact c4_rep _ _ gaL_nn (chiL_fam _ _) (phL_fam _ a) (phL_fam _ r) (phL_fam _ s) (tyL_lt i) (otL_lt a) (otL_lt r) (otL_lt s)

lemma eAL_eq (p a) {r s} (hr : r < naL) (hs : s < naL) : eAL p a r s = eriL p a r s := by
  rw [eriL, phiL_eq p, c4_l1]; refine sc fun k hk => ?_
  --> k : ℕ;  hk : k < olL p
  --> ⊢ CL p k * A1L (hidL r s) (obL p + k) a = CL p k * c4 KrL (chL (obL p + k)) (phiL a) (phiL r) (phiL s)
  rw [A1L]; split_ifs with ha
  --> ha : a < nL  ⊢ CL p k * BgL (hrL (hidL r s)) (hsL (hidL r s)) a (obL p + k) = …
  · rcases FF.hidL r hr s hs with ⟨x, y⟩ | ⟨x, y⟩
    --> x : hrL (hidL r s) = r;  y : hsL (hidL r s) = s
    · rw [x, y, BgL_eq (obL_lt hk) ha hr hs]
    --> x : hrL (hidL r s) = s;  y : hsL (hidL r s) = r
    · rw [x, y, BgL_eq (obL_lt hk) ha hs hr, c4_34]
  --> ha : ¬a < nL
  --> ⊢ CL p k * BfL (hidL r s) a (obL p + k) = CL p k * c4 KrL (chL (obL p + k)) (phiL a) (phiL r) (phiL s)
  · rw [BL_eq a (obL_lt hk) hr hs]

lemma eJL_eq (p a) {r s} (hr : r < 7) (hs : s < 7) : eJL p a r s = eriL p a r s :=
  eAL_eq p a (hr.trans_le FF.dimL.1) (hs.trans_le FF.dimL.1)

lemma KfL_eq {i k s} (r) (hi : i < npL) (hk : k < npL) (hs : s < 7) : KfL i k s r = c4 KrL (chL i) (phiL r) (chL k) (phiL s) := by
  unfold KfL; split_ifs with h
  --> h : sel (tyL i) (otL r) (tyL k) (otL s) = 1
  --> ⊢ ∑ j ∈ range (olL r), CL r j * QlL (pidL i (obL r + j)) (cidL k s) = c4 KrL (chL i) (phiL r) (chL k) (phiL s)
  · rw [phiL_eq r, c4_l2]; refine sc fun j hj => ?_
    --> j : ℕ;  hj : j < olL r
    --> ⊢ CL r j * QlL (pidL i (obL r + j)) (cidL k s) = CL r j * c4 KrL (chL i) (chL (obL r + j)) (chL k) (phiL s)
    rw [QL_eq hi (obL_lt hj) hk (hs.trans_le FF.dimL.1)]
  --> h : ¬sel (tyL i) (otL r) (tyL k) (otL s) = 1  ⊢ 0 = c4 KrL (chL i) (phiL r) (chL k) (phiL s)
  · exact (selL0 (chL_ty _) (phiL_ty _) (chL_ty _) (phiL_ty _) h).symm

lemma KgL_eq {i k s r} (hi : i < npL) (hk : k < npL) (hs : s < 7) (hr : r < nL) : KgL i k s r = c4 KrL (chL i) (phiL r) (chL k) (phiL s) := by
  obtain ⟨r0, r1, r2, r3, -⟩ := FF.rep _ (tyL_lt i) _ (otL_lt r) _ (tyL_lt k) _ (otL_lt s)
  --> r0 : mm (rp (tyL i) (otL r) (tyL k) (otL s) 0) = mm (tyL i)
  --> r1 : mm (rp (tyL i) (otL r) (tyL k) (otL s) 1) = mm (otL r)
  --> r2 : mm (rp (tyL i) (otL r) (tyL k) (otL s) 2) = mm (tyL k)
  --> r3 : mm (rp (tyL i) (otL r) (tyL k) (otL s) 3) = mm (otL s)
  obtain ⟨a0, -, b0⟩ := mvL_spec hi r0
  --> a0 : mvL i (rp (tyL i) (otL r) (tyL k) (otL s) 0) < npL
  --> b0 : chL (mvL i (rp (tyL i) (otL r) (tyL k) (otL s) 0)) = chiL (rp (tyL i) (otL r) (tyL k) (otL s) 0) (i - loL (tyL i))
  obtain ⟨a1, -, b1⟩ := omL_spec hr r1
  --> a1 : RlL r (omL r (rp (tyL i) (otL r) (tyL k) (otL s) 1))
  --> b1 : phiL (omL r (rp (tyL i) (otL r) (tyL k) (otL s) 1)) = phL r (rp (tyL i) (otL r) (tyL k) (otL s) 1)
  obtain ⟨a2, -, b2⟩ := mvL_spec hk r2
  --> a2 : mvL k (rp (tyL i) (otL r) (tyL k) (otL s) 2) < npL
  --> b2 : chL (mvL k (rp (tyL i) (otL r) (tyL k) (otL s) 2)) = chiL (rp (tyL i) (otL r) (tyL k) (otL s) 2) (k - loL (tyL k))
  obtain ⟨a3, -, b3⟩ := omL_spec ((hs.trans_le FF.dimL.1).trans_le FF.dimL.2) r3
  --> a3 : RlL s (omL s (rp (tyL i) (otL r) (tyL k) (otL s) 3))
  --> b3 : phiL (omL s (rp (tyL i) (otL r) (tyL k) (otL s) 3)) = phL s (rp (tyL i) (otL r) (tyL k) (otL s) 3)
  simp only [KgL]
  --> ⊢ lam4 (tyL i) (otL r) (tyL k) (otL s) * KfL (mvL i (rp (tyL i) (otL r) (tyL k) (otL s) 0)) (mvL k (rp (tyL i) (otL r) (tyL k) (otL s) 2)) (omL s (rp (tyL i) (otL r) (tyL k) (otL s) 3)) (omL r (rp (tyL i) (otL r) (tyL k) (otL s) 1)) = …
  rw [KfL_eq _ a0 a2 (a3.o hs), b0, b1, b2, b3, chL_chi hi, chL_chi hk]
  --> ⊢ … * c4 KrL (chiL … (i - loL (tyL i))) (phL r …) (chiL (rp (tyL i) (otL r) (tyL k) (otL s) 2) (k - loL (tyL k))) (phL s (rp (tyL i) (otL r) (tyL k) (otL s) 3)) = c4 KrL (chiL (tyL i) (i - loL (tyL i))) (phiL r) (chiL (tyL k) (k - loL (tyL k))) (phiL s)
  exact c4_rep _ _ gaL_nn (chiL_fam _ _) (phL_fam _ r) (chiL_fam _ _) (phL_fam _ s) (tyL_lt i) (otL_lt r) (tyL_lt k) (otL_lt s)

lemma eKL_eq (p r q) {s} (hs : s < 7) : eKL p r q s = eriL p r q s := by
  rw [eriL, phiL_eq p, c4_l1]; refine sc fun i hi => ?_
  --> i : ℕ;  hi : i < olL p
  --> ⊢ CL p i * K2L r s (obL p + i) q = CL p i * c4 KrL (chL (obL p + i)) (phiL r) (phiL q) (phiL s)
  rw [phiL_eq q, c4_l3]; congr 1; refine sc fun k hk => ?_
  --> k : ℕ;  hk : k < olL q
  --> ⊢ CL q k * K1L (obL p + i) (obL q + k) s r = CL q k * c4 KrL (chL (obL p + i)) (phiL r) (chL (obL q + k)) (phiL s)
  congr 1; unfold K1L; split_ifs with h
  --> h : r < nL
  --> ⊢ KgL (obL p + i) (obL q + k) s r = c4 KrL (chL (obL p + i)) (phiL r) (chL (obL q + k)) (phiL s)
  · exact KgL_eq (obL_lt hi) (obL_lt hk) hs h
  --> h : ¬r < nL
  --> ⊢ KfL (obL p + i) (obL q + k) s r = c4 KrL (chL (obL p + i)) (phiL r) (chL (obL q + k)) (phiL s)
  · exact KfL_eq r (obL_lt hi) (obL_lt hk) hs

lemma XkL_eq {i k r s t u} (hi : i < npL) (hk : k < npL) (hr : r < 7) (hs : s < 7) (ht : t < 13) (hu : u < 13) :
    XkL i k r s t u = ∑ p ∈ range nL, ∑ q ∈ range nL, if otL p = t ∧ otL q = u then UL r s p q * c4 KrL (chL i) (phiL p) (chL k) (phiL q) else 0 := by
  have us := fun p hp q hq => (FF.uselL r hr s hs p hp q hq).resolve_left
  --> us : ∀ p < nL, ∀ q < nL, ¬sel (otL p) (otL r) (otL q) (otL s) = 1 → UL r s p q = 0
  trans ∑ j ∈ range (lnL (mm t)), ∑ l ∈ range (lnL (mm u)), U2L r s (loL t + j) (loL u + l) * c4 KrL (chL i) (chiL t j) (chL k) (chiL u l)
  --> ⊢ XkL i k r s t u = ∑ j ∈ range (lnL (mm t)), ∑ l ∈ range (lnL (mm u)), U2L r s (loL t + j) (loL u + l) * c4 KrL (chL i) (chiL t j) (chL k) (chiL u l)
  · obtain ⟨r0, r1, r2, r3, -⟩ := FF.rep _ (tyL_lt i) _ ht _ (tyL_lt k) _ hu
    --> r0 : mm (rp (tyL i) t (tyL k) u 0) = mm (tyL i);  r1 : mm (rp (tyL i) t (tyL k) u 1) = mm t
    --> r2 : mm (rp (tyL i) t (tyL k) u 2) = mm (tyL k);  r3 : mm (rp (tyL i) t (tyL k) u 3) = mm u
    obtain ⟨a0, -, b0⟩ := mvL_spec hi r0
    --> a0 : mvL i (rp (tyL i) t (tyL k) u 0) < npL
    --> b0 : chL (mvL i (rp (tyL i) t (tyL k) u 0)) = chiL (rp (tyL i) t (tyL k) u 0) (i - loL (tyL i))
    obtain ⟨a2, -, b2⟩ := mvL_spec hk r2
    --> a2 : mvL k (rp (tyL i) t (tyL k) u 2) < npL
    --> b2 : chL (mvL k (rp (tyL i) t (tyL k) u 2)) = chiL (rp (tyL i) t (tyL k) u 2) (k - loL (tyL k))
    simp only [XkL]
    rw [mul_sum]; refine sc fun j hj => ?_
    --> j : ℕ;  hj : j < lnL (mm t)  ⊢ (long)
    rw [mul_sum]; refine sc fun l hl => ?_
    --> l : ℕ;  hl : l < lnL (mm u)
    --> ⊢ lam4 (tyL i) t (tyL k) u * (U2L r s (loL t + j) (loL u + l) * ElL (max (pidL (mvL i (rp (tyL i) t (tyL k) u 0)) (loL (rp (tyL i) t (tyL k) u 1) + j)) (pidL (mvL k (rp (tyL i) t (tyL k) u 2)) (loL (rp (tyL i) t (tyL k) u 3) + l))) (min (pidL (mvL i (rp (tyL i) t (tyL k) u 0)) (loL (rp (tyL i) t (tyL k) u 1) + j)) (pidL (mvL k (rp (tyL i) t (tyL k) u 2)) (loL (rp (tyL i) t (tyL k) u 3) + l)))) = …
    have t1 := mm_lt13 r1 ht
    --> t1 : rp (tyL i) t (tyL k) u 1 < 13
    have t3 := mm_lt13 r3 hu
    --> t3 : rp (tyL i) t (tyL k) u 3 < 13
    have j1 := hj.trans_eq (congrArg lnL r1.symm)
    --> j1 : j < lnL (mm (rp (tyL i) t (tyL k) u 1))
    have j3 := hl.trans_eq (congrArg lnL r3.symm)
    --> j3 : l < lnL (mm (rp (tyL i) t (tyL k) u 3))
    rw [EmL_eq a0 (FF.loL _ t1 j j1).1 a2 (FF.loL _ t3 l j3).1, b0, b2, chL_lo t1 j1, chL_lo t3 j3, chL_chi hi, chL_chi hk, mul_left_comm]
    --> ⊢ U2L r s (loL t + j) (loL u + l) * (lam4 (tyL i) t (tyL k) u * c4 KrL (chiL (rp (tyL i) t (tyL k) u 0) (i - loL (tyL i))) (chiL (rp (tyL i) t (tyL k) u 1) j) (chiL (rp (tyL i) t (tyL k) u 2) (k - loL (tyL k))) (chiL (rp (tyL i) t (tyL k) u 3) l)) = U2L r s (loL t + j) (loL u + l) * c4 KrL (chiL (tyL i) (i - loL (tyL i))) (chiL t j) (chiL (tyL k) (k - loL (tyL k))) (chiL u l)
    exact congrArg _ (c4_rep _ _ gaL_nn (chiL_fam _ _) (chiL_fam _ _) (chiL_fam _ _) (chiL_fam _ _) (tyL_lt i) ht (tyL_lt k) hu)
  --> ⊢ ∑ j ∈ range (lnL (mm t)), ∑ l ∈ range (lnL (mm u)), U2L r s (loL t + j) (loL u + l) * c4 KrL (chL i) (chiL t j) (chL k) (chiL u l) = …
  trans ∑ j ∈ range (lnL (mm t)), ∑ l ∈ range (lnL (mm u)), ∑ p ∈ range nL, ∑ q ∈ range nL,
    if otL p = t ∧ otL q = u then UL r s p q * (CL p j * (CL q l * c4 KrL (chL i) (chiL t j) (chL k) (chiL u l))) else 0
  --> ⊢ … = ∑ j ∈ range (lnL (mm t)), ∑ l ∈ range (lnL (mm u)), ∑ p ∈ range nL, ∑ q ∈ range nL, if otL p = t ∧ otL q = u then UL r s p q * (CL p j * (CL q l * c4 KrL (chL i) (chiL t j) (chL k) (chiL u l))) else 0
  · refine sc fun j hj => sc fun l hl => ?_
    --> j : ℕ;  hj : j < lnL (mm t);  l : ℕ;  hl : l < lnL (mm u)
    --> ⊢ U2L r s (loL t + j) (loL u + l) * c4 KrL (chL i) (chiL t j) (chL k) (chiL u l) = ∑ p ∈ range nL, ∑ q ∈ range nL, if otL p = t ∧ otL q = u then UL r s p q * (CL p j * (CL q l * c4 KrL (chL i) (chiL t j) (chL k) (chiL u l))) else 0
    obtain ⟨a, b, _⟩ := FF.loL t ht j hj
    --> a : loL t + j < npL;  b : tyL (loL t + j) = t;  right✝ : izL (loL t + j) = pzL (mm t) j
    obtain ⟨c, d, _⟩ := FF.loL u hu l hl
    --> c : loL u + l < npL;  d : tyL (loL u + l) = u;  right✝ : izL (loL u + l) = pzL (mm u) l
    rw [U2L, b, d]
    --> ⊢ (if sel t (otL r) u (otL s) = 1 then ∑ p ∈ range nL, if otL p = t then CL p (loL t + j - loL t) * U1L r s (loL u + l) p else 0 else 0) * … = …
    by_cases h : sel t (otL r) u (otL s) = 1
    --> h : sel t (otL r) u (otL s) = 1
    · rw [if_pos h, sum_mul]
      --> ⊢ ∑ i_1 ∈ range nL, (if otL i_1 = t then CL i_1 (loL t + j - loL t) * U1L r s (loL u + l) i_1 else 0) * … = …
      refine sc fun p _ => ?_
      --> p : ℕ;  x✝ : p < nL
      --> ⊢ (if otL p = t then CL p (loL t + j - loL t) * U1L r s (loL u + l) p else 0) * … = …
      by_cases e : otL p = t
      --> e : otL p = t
      · rw [if_pos e, U1L, d, e, if_pos h, mul_sum, sum_mul]
        --> ⊢ ∑ i_1 ∈ range nL, (CL p (loL t + j - loL t) * if otL i_1 = u then CL i_1 (loL u + l - loL u) * UL r s p i_1 else 0) * … = ∑ q ∈ range nL, if t = t ∧ otL q = u then … else 0
        refine sc fun q _ => ?_
        --> q : ℕ;  x✝ : q < nL
        --> ⊢ (CL p (loL t + j - loL t) * if otL q = u then CL q (loL u + l - loL u) * UL r s p q else 0) * … = …
        simp only [true_and, Nat.add_sub_cancel_left]; /-> ⊢ (CL p j * if otL q = u then CL q l * UL r s p q else 0) * … = if otL q = u then … else 0 -/ split_ifs <;> ring
      --> e : ¬otL p = t
      · simp [e]
    --> h : ¬sel t (otL r) u (otL s) = 1
    · rw [if_neg h, zero_mul]
      --> ⊢ 0 = ∑ p ∈ range nL, ∑ q ∈ range nL, if otL p = t ∧ otL q = u then UL r s p q * (CL p j * (CL q l * c4 KrL (chL i) (chiL t j) (chL k) (chiL u l))) else 0
      refine (sz fun p hp => sz fun q hq => ?_).symm
      --> p : ℕ;  hp : p < nL;  q : ℕ;  hq : q < nL  ⊢ (if otL p = t ∧ otL q = u then … else 0) = 0
      split_ifs with e
      --> e : otL p = t ∧ otL q = u
      --> ⊢ UL r s p q * (CL p j * (CL q l * c4 KrL (chL i) (chiL t j) (chL k) (chiL u l))) = 0
      · obtain ⟨rfl, rfl⟩ := e
        --> ht : otL p < 13;  hj : j < lnL (mm (otL p));  a : loL (otL p) + j < npL
        --> b : tyL (loL (otL p) + j) = otL p;  right✝¹ : izL (loL (otL p) + j) = pzL (mm (otL p)) j
        --> hu : otL q < 13;  hl : l < lnL (mm (otL q));  c : loL (otL q) + l < npL
        --> d : tyL (loL (otL q) + l) = otL q;  right✝ : izL (loL (otL q) + l) = pzL (mm (otL q)) l
        --> h : ¬sel (otL p) (otL r) (otL q) (otL s) = 1
        --> ⊢ UL r s p q * (CL p j * (CL q l * c4 KrL (chL i) (chiL (otL p) j) (chL k) (chiL (otL q) l))) = 0
        rw [us p hp q hq h, zero_mul]
      --> e : ¬(otL p = t ∧ otL q = u)  ⊢ 0 = 0
      · rfl
  --> ⊢ (∑ j ∈ range (lnL (mm t)), ∑ l ∈ range (lnL (mm u)), ∑ p ∈ range nL, ∑ q ∈ range nL, if otL p = t ∧ otL q = u then UL r s p q * (CL p j * (CL q l * …)) else 0) = …
  · rw [sum4_comm]; refine sc fun p _ => sc fun q _ => ?_
    --> p : ℕ;  x✝¹ : p < nL;  q : ℕ;  x✝ : q < nL
    --> ⊢ (∑ i_1 ∈ range (lnL (mm t)), ∑ j ∈ range (lnL (mm u)), if otL p = t ∧ otL q = u then UL r s p q * (CL p i_1 * (CL q j * c4 KrL (chL i) (chiL t i_1) (chL k) (chiL u j))) else 0) = …
    split_ifs with e
    --> e : otL p = t ∧ otL q = u
    --> ⊢ ∑ x ∈ range (lnL (mm t)), ∑ x_1 ∈ range (lnL (mm u)), UL r s p q * (CL p x * (CL q x_1 * c4 KrL (chL i) (chiL t x) (chL k) (chiL u x_1))) = …
    · obtain ⟨rfl, rfl⟩ := e
      --> ht : otL p < 13;  hu : otL q < 13
      --> ⊢ ∑ x ∈ range (lnL (mm (otL p))), ∑ x_1 ∈ range (lnL (mm (otL q))), UL r s p q * (CL p x * (CL q x_1 * c4 KrL (chL i) (chiL (otL p) x) (chL k) (chiL (otL q) x_1))) = …
      rw [phiL, c4_l2]; simp only [phiL, c4_l4, mul_sum]; /-> ⊢ … = ∑ x ∈ range (olL p), ∑ i_1 ∈ range (olL q), UL r s p q * (CL p x * (CL q i_1 * c4 KrL (chL i) (chiL (otL p) x) (chL k) (chiL (otL q) i_1))) -/ rfl
    --> e : ¬(otL p = t ∧ otL q = u)  ⊢ ∑ x ∈ range (lnL (mm t)), ∑ x ∈ range (lnL (mm u)), 0 = 0
    · simp

lemma XgL_eq {i k r s} (hi : i < npL) (hk : k < npL) (hr : r < 7) (hs : s < 7) :
    XgL i k r s = ∑ p ∈ range nL, ∑ q ∈ range nL, (wxx (otL r) (otL s) (tyL i) (tyL k) (otL p) (otL q) : ℝ) * (UL r s p q * c4 KrL (chL i) (phiL p) (chL k) (phiL q)) := by
  have e : XgL i k r s = XhL i k r s := by
    unfold XgL X0L; /-> ⊢ (if k ≤ i then if k ≤ i then XhL i k r s else 0 else XhL i k r s) = XhL i k r s -/ split_ifs <;> rfl
  rw [e, XhL, ← sum_ty otL otL_lt (n := nL)]
  --> ⊢ (∑ t ∈ range 13, ∑ u ∈ range 13, if wxx (otL r) (otL s) (tyL i) (tyL k) t u = 0 then 0 else ↑(wxx (otL r) (otL s) (tyL i) (tyL k) t u) * XkL i k r s t u) = ∑ t ∈ range 13, ∑ u ∈ range 13, ∑ p ∈ range nL, ∑ q ∈ range nL, if otL p = t ∧ otL q = u then … else 0
  refine sc fun t ht => sc fun u hu => ?_
  --> t : ℕ;  ht : t < 13;  u : ℕ;  hu : u < 13  ⊢ (if … then 0 else …) = …
  trans (wxx (otL r) (otL s) (tyL i) (tyL k) t u : ℝ) * XkL i k r s t u
  --> ⊢ … = ↑(wxx (otL r) (otL s) (tyL i) (tyL k) t u) * XkL i k r s t u
  · split_ifs with h
    --> h : wxx (otL r) (otL s) (tyL i) (tyL k) t u = 0
    --> ⊢ 0 = ↑(wxx (otL r) (otL s) (tyL i) (tyL k) t u) * XkL i k r s t u
    · rw [h]; /-> ⊢ 0 = ↑0 * XkL i k r s t u -/ simp
    --> h : ¬wxx (otL r) (otL s) (tyL i) (tyL k) t u = 0
    --> ⊢ ↑(wxx (otL r) (otL s) (tyL i) (tyL k) t u) * XkL i k r s t u = ↑(wxx (otL r) (otL s) (tyL i) (tyL k) t u) * XkL i k r s t u
    · rfl
  --> ⊢ ↑(wxx (otL r) (otL s) (tyL i) (tyL k) t u) * XkL i k r s t u = ∑ p ∈ range nL, ∑ q ∈ range nL, if otL p = t ∧ otL q = u then ↑(wxx (otL r) (otL s) (tyL i) (tyL k) (otL p) (otL q)) * (UL r s p q * c4 KrL (chL i) (phiL p) (chL k) (phiL q)) else 0
  rw [XkL_eq hi hk hr hs ht hu, mul_sum]; refine sc fun p _ => ?_
  --> p : ℕ;  x✝ : p < nL
  --> ⊢ (… * ∑ q ∈ range nL, if otL p = t ∧ otL q = u then UL r s p q * … else 0) = ∑ q ∈ range nL, if otL p = t ∧ otL q = u then ↑(wxx (otL r) (otL s) (tyL i) (tyL k) (otL p) (otL q)) * (UL r s p q * c4 KrL (chL i) (phiL p) (chL k) (phiL q)) else 0
  rw [mul_sum]; refine sc fun q _ => ?_
  --> q : ℕ;  x✝ : q < nL
  --> ⊢ (↑(wxx (otL r) (otL s) (tyL i) (tyL k) t u) * if otL p = t ∧ otL q = u then UL r s p q * c4 KrL (chL i) (phiL p) (chL k) (phiL q) else 0) = if otL p = t ∧ otL q = u then ↑(wxx (otL r) (otL s) (tyL i) (tyL k) (otL p) (otL q)) * (UL r s p q * c4 KrL (chL i) (phiL p) (chL k) (phiL q)) else 0
  split_ifs with h
  --> h : otL p = t ∧ otL q = u
  --> ⊢ … * … = ↑(wxx (otL r) (otL s) (tyL i) (tyL k) (otL p) (otL q)) * (UL r s p q * c4 KrL (chL i) (phiL p) (chL k) (phiL q))
  · rw [h.1, h.2]
  --> h : ¬(otL p = t ∧ otL q = u)  ⊢ ↑(wxx (otL r) (otL s) (tyL i) (tyL k) t u) * 0 = 0
  · exact mul_zero _

lemma XmL_eq {i k r s} (hi : i < npL) (hk : k < npL) (hr : r < 7) (hs : s < 7) :
    XmL i k r s = ∑ p ∈ range nL, ∑ q ∈ range nL, UL r s p q * c4 KrL (chL i) (phiL p) (chL k) (phiL q) := by
  have rn := (hr.trans_le FF.dimL.1).trans_le FF.dimL.2
  --> rn : r < nL
  have sn := (hs.trans_le FF.dimL.1).trans_le FF.dimL.2
  --> sn : s < nL
  have r3 : otL r < 3 := by have := (FF.swL r rn).2.2.2.2.2.1; /-> this : 7 ≤ r ∨ swL r < 7 ∧ otL r < 3 -/ omega
  have s3 : otL s < 3 := by have := (FF.swL s sn).2.2.2.2.2.1; /-> this : 7 ≤ s ∨ swL s < 7 ∧ otL s < 3 -/ omega
  obtain ⟨m0, m1, m2, m3, sg⟩ := FF.sigx _ r3 _ s3 _ (tyL_lt i) _ (tyL_lt k)
  --> m0 : mm (xrp (otL r) (otL s) (tyL i) (tyL k) 0) = mm (otL r)
  --> m1 : mm (xrp (otL r) (otL s) (tyL i) (tyL k) 1) = mm (otL s)
  --> m2 : mm (xrp (otL r) (otL s) (tyL i) (tyL k) 2) = mm (tyL i)
  --> m3 : mm (xrp (otL r) (otL s) (tyL i) (tyL k) 3) = mm (tyL k)
  --> sg : ∀ t < 13, ∀ u < 13, ∀ x < 4, ∀ e < mm (tyL k) + mm u + 1, kvx (otL r) (otL s) (tyL i) (tyL k) t u x e + kvx (otL r) (otL s) (tyL i) (tyL k) (swt t) u x e + kvx (otL r) (otL s) (tyL i) (tyL k) t (swt u) x e + kvx (otL r) (otL s) (tyL i) (tyL k) (swt t) (swt u) x e = 0
  obtain ⟨a0, b0, -⟩ := omL_spec rn m0
  --> a0 : RlL r (omL r (xrp (otL r) (otL s) (tyL i) (tyL k) 0))
  --> b0 : otL (omL r (xrp (otL r) (otL s) (tyL i) (tyL k) 0)) = xrp (otL r) (otL s) (tyL i) (tyL k) 0
  obtain ⟨a1, b1, -⟩ := omL_spec sn m1
  --> a1 : RlL s (omL s (xrp (otL r) (otL s) (tyL i) (tyL k) 1))
  --> b1 : otL (omL s (xrp (otL r) (otL s) (tyL i) (tyL k) 1)) = xrp (otL r) (otL s) (tyL i) (tyL k) 1
  obtain ⟨a2, b2, e2⟩ := mvL_spec hi m2
  --> a2 : mvL i (xrp (otL r) (otL s) (tyL i) (tyL k) 2) < npL
  --> b2 : tyL (mvL i (xrp (otL r) (otL s) (tyL i) (tyL k) 2)) = xrp (otL r) (otL s) (tyL i) (tyL k) 2
  --> e2 : chL (mvL i (xrp (otL r) (otL s) (tyL i) (tyL k) 2)) = chiL (xrp (otL r) (otL s) (tyL i) (tyL k) 2) (i - loL (tyL i))
  obtain ⟨a3, b3, e3⟩ := mvL_spec hk m3
  --> a3 : mvL k (xrp (otL r) (otL s) (tyL i) (tyL k) 3) < npL
  --> b3 : tyL (mvL k (xrp (otL r) (otL s) (tyL i) (tyL k) 3)) = xrp (otL r) (otL s) (tyL i) (tyL k) 3
  --> e3 : chL (mvL k (xrp (otL r) (otL s) (tyL i) (tyL k) 3)) = chiL (xrp (otL r) (otL s) (tyL i) (tyL k) 3) (k - loL (tyL k))
  simp only [XmL]
  --> ⊢ xmu (otL r) (otL s) (tyL i) (tyL k) * XgL (mvL i (xrp (otL r) (otL s) (tyL i) (tyL k) 2)) (mvL k (xrp (otL r) (otL s) (tyL i) (tyL k) 3)) (omL r (xrp (otL r) (otL s) (tyL i) (tyL k) 0)) (omL s (xrp (otL r) (otL s) (tyL i) (tyL k) 1)) = …
  rw [XgL_eq a2 a3 (a0.o hr) (a1.o hs), b0, b1, b2, b3, e2, e3, eq_comm, ← sub_eq_zero]
  simp only [mul_sum, ← sum_sub_distrib]
  generalize omL r _ = r' at *
  --> r' : ℕ;  a0 : RlL r r';  b0 : otL r' = xrp (otL r) (otL s) (tyL i) (tyL k) 0  ⊢ (long)
  generalize omL s _ = s' at *
  --> s' : ℕ;  a1 : RlL s s';  b1 : otL s' = xrp (otL r) (otL s) (tyL i) (tyL k) 1  ⊢ (long)
  refine sum_invol4 swL (fun p h => ⟨(FF.swL p h).1, (FF.swL p h).2.1⟩) _ fun p hp q hq => ?_
  --> p : ℕ;  hp : p < nL;  q : ℕ;  hq : q < nL  ⊢ (long)
  obtain ⟨L, hL⟩ := c4_WLin ngL gbL gaL_nn (chiL_fam (mm (tyL i)) (i - loL (tyL i))) (phL_fam (mm (otL p)) p) (chiL_fam (mm (tyL k)) (k - loL (tyL k))) (phL_fam (mm (otL q)) q)
  --> L : ℕ → ℝ
  --> hL : ∀ (t u v w : ℕ), mm t = mm (tyL i) → mm u = mm (otL p) → mm v = mm (tyL k) → mm w = mm (otL q) → (fun t u v w => c4 (KS_ ngL gbL gaL) (chiL t (i - loL (tyL i))) (phL p u) (chiL v (k - loL (tyL k))) (phL q w)) t u v w = ∑ e ∈ range (mm (tyL k) + mm (otL q) + 1), W5 t u v w e * L e
  --> ⊢ (long)
  beta_reduce at hL
  --> hL : ∀ (t u v w : ℕ), mm t = mm (tyL i) → mm u = mm (otL p) → mm v = mm (tyL k) → mm w = mm (otL q) → … = …
  --> ⊢ (long)
  have key : ∀ p' q', RlL p p' → RlL q q' → UL r s p' q' * c4 KrL (chL i) (phiL p') (chL k) (phiL q') -
      xmu (otL r) (otL s) (tyL i) (tyL k) * ((wxx (xrp (otL r) (otL s) (tyL i) (tyL k) 0) (xrp (otL r) (otL s) (tyL i) (tyL k) 1) (xrp (otL r) (otL s) (tyL i) (tyL k) 2) (xrp (otL r) (otL s) (tyL i) (tyL k) 3) (otL p') (otL q') : ℝ) *
        (UL r' s' p' q' * c4 KrL (chiL (xrp (otL r) (otL s) (tyL i) (tyL k) 2) (i - loL (tyL i))) (phiL p') (chiL (xrp (otL r) (otL s) (tyL i) (tyL k) 3) (k - loL (tyL k))) (phiL q'))) =
      ∑ x ∈ range 4, ∑ e ∈ range (mm (tyL k) + mm (otL q) + 1), UrL r s p q x * L e * kvx (otL r) (otL s) (tyL i) (tyL k) (otL p') (otL q') x e := by
    intro p' q' h1 h2
    --> p' q' : ℕ;  h1 : RlL p p';  h2 : RlL q q'
    rw [chL_chi hi, chL_chi hk, h1.ph, h2.ph, KrL, hL _ _ _ _ rfl h1.m rfl h2.m, hL _ _ _ _ m2 h1.m m3 h2.m,
      FF.usymL r hr s hs p' h1.lt q' h2.lt, FF.usymL r' (a0.o hr) s' (a1.o hs) p' h1.lt q' h2.lt, sum_mul_sum, sum_mul_sum]
    --> ⊢ ∑ i_1 ∈ range 4, ∑ j ∈ range (mm (tyL k) + mm (otL q) + 1), kpx (otL r) (otL s) (otL p') (otL q') i_1 * UrL r s p' q' i_1 * (W5 (tyL i) (otL p') (tyL k) (otL q') j * L j) - xmu (otL r) (otL s) (tyL i) (tyL k) * (… * ∑ i_1 ∈ range 4, ∑ j ∈ range (mm (tyL k) + mm (otL q) + 1), kpx (otL r') (otL s') (otL p') (otL q') i_1 * UrL r' s' p' q' i_1 * (W5 … (otL p') … (otL q') j * L j)) = …
    simp only [mul_sum, ← sum_sub_distrib]
    --> ⊢ ∑ x ∈ range 4, ∑ x_1 ∈ range (mm (tyL k) + mm (otL q) + 1), (kpx (otL r) (otL s) (otL p') (otL q') x * UrL r s p' q' x * (W5 (tyL i) (otL p') (tyL k) (otL q') x_1 * L x_1) - xmu (otL r) (otL s) (tyL i) (tyL k) * (… * (kpx (otL r') (otL s') (otL p') (otL q') x * UrL r' s' p' q' x * (W5 … (otL p') … (otL q') x_1 * L x_1)))) = …
    refine sc fun x _ => sc fun e _ => ?_
    --> x : ℕ;  x✝¹ : x < 4;  e : ℕ;  x✝ : e < mm (tyL k) + mm (otL q) + 1
    --> ⊢ … * (W5 (tyL i) (otL p') (tyL k) (otL q') e * L e) - xmu (otL r) (otL s) (tyL i) (tyL k) * (… * (… * (W5 … (otL p') … (otL q') e * L e))) = …
    have u1 : UrL r s p' q' x = UrL r s p q x := by simp only [UrL, h1.h0, h1.h1, h2.h0, h2.h1]
    have u2 : UrL r' s' p' q' x = UrL r s p q x := by simp only [UrL, h1.h0, h1.h1, h2.h0, h2.h1, a0.h0, a1.h0, a1.h1]
    rw [u1, u2, kvx, b0, b1]; ring
  rw [key _ _ (.rf hp) (.rf hq), key _ _ (.sw hp) (.rf hq), key _ _ (.rf hp) (.sw hq), key _ _ (.sw hp) (.sw hq), (FF.swL p hp).2.2.1, (FF.swL q hq).2.2.1]
  simp only [← sum_add_distrib, ← mul_add]
  --> ⊢ ∑ x ∈ range 4, ∑ x_1 ∈ range (mm (tyL k) + mm (otL q) + 1), UrL r s p q x * L x_1 * (kvx (otL r) (otL s) (tyL i) (tyL k) (otL p) (otL q) x x_1 + kvx (otL r) (otL s) (tyL i) (tyL k) (swt (otL p)) (otL q) x x_1 + kvx (otL r) (otL s) (tyL i) (tyL k) (otL p) (swt (otL q)) x x_1 + kvx (otL r) (otL s) (tyL i) (tyL k) (swt (otL p)) (swt (otL q)) x x_1) = 0
  refine sz fun x hx => sz fun e he => mul_eq_zero_of_right _ ?_
  --> x : ℕ;  hx : x < 4;  e : ℕ;  he : e < mm (tyL k) + mm (otL q) + 1
  --> ⊢ kvx (otL r) (otL s) (tyL i) (tyL k) (otL p) (otL q) x e + kvx (otL r) (otL s) (tyL i) (tyL k) (swt (otL p)) (otL q) x e + kvx (otL r) (otL s) (tyL i) (tyL k) (otL p) (swt (otL q)) x e + kvx (otL r) (otL s) (tyL i) (tyL k) (swt (otL p)) (swt (otL q)) x e = 0
  exact sg _ (otL_lt p) _ (otL_lt q) x hx e he

lemma eXL_eq {r s} (hr : r < 7) (hs : s < 7) (hU : ∀ p q, UL s r q p = UL r s p q) (a b) :
    eXL r s b a = ∑ p ∈ range nL, ∑ q ∈ range nL, UL r s p q * eriL a p b q := by
  trans ∑ i ∈ range (olL a), ∑ k ∈ range (olL b), ∑ p ∈ range nL, ∑ q ∈ range nL,
    CL a i * (CL b k * (UL r s p q * c4 KrL (chL (obL a + i)) (phiL p) (chL (obL b + k)) (phiL q)))
  --> ⊢ eXL r s b a = ∑ i ∈ range (olL a), ∑ k ∈ range (olL b), ∑ p ∈ range nL, ∑ q ∈ range nL, CL a i * (CL b k * (UL r s p q * c4 KrL (chL (obL a + i)) (phiL p) (chL (obL b + k)) (phiL q)))
  · refine sc fun i hi => ?_
    --> i : ℕ;  hi : i < olL a  ⊢ CL a i * X1L r s (obL a + i) b = …
    rw [X1L, mul_sum]; refine sc fun k hk => ?_
    --> k : ℕ;  hk : k < olL b
    --> ⊢ CL a i * (CL b k * if obL b + k ≤ obL a + i then XmL (obL a + i) (obL b + k) r s else XmL (obL b + k) (obL a + i) s r) = …
    simp only [← mul_sum]; congr 2
    --> ⊢ (if obL b + k ≤ obL a + i then XmL (obL a + i) (obL b + k) r s else XmL (obL b + k) (obL a + i) s r) = ∑ i_1 ∈ range nL, ∑ i_2 ∈ range nL, UL r s i_1 i_2 * c4 KrL (chL (obL a + i)) (phiL i_1) (chL (obL b + k)) (phiL i_2)
    split_ifs with h
    --> h : obL b + k ≤ obL a + i  ⊢ XmL (obL a + i) (obL b + k) r s = …
    · exact XmL_eq (obL_lt hi) (obL_lt hk) hr hs
    --> h : ¬obL b + k ≤ obL a + i  ⊢ XmL (obL b + k) (obL a + i) s r = …
    · rw [XmL_eq (obL_lt hk) (obL_lt hi) hs hr, sum_comm]
      --> ⊢ ∑ y ∈ range nL, ∑ x ∈ range nL, UL s r x y * c4 KrL (chL (obL b + k)) (phiL x) (chL (obL a + i)) (phiL y) = …
      refine sc fun p _ => sc fun q _ => ?_
      --> p : ℕ;  x✝¹ : p < nL;  q : ℕ;  x✝ : q < nL
      --> ⊢ UL s r q p * c4 KrL (chL (obL b + k)) (phiL q) (chL (obL a + i)) (phiL p) = UL r s p q * c4 KrL (chL (obL a + i)) (phiL p) (chL (obL b + k)) (phiL q)
      rw [hU, c4_sw KrL_ker (chL_sm _) (phiL_sm _) (chL_sm _) (phiL_sm _)]
  --> ⊢ ∑ i ∈ range (olL a), ∑ k ∈ range (olL b), ∑ p ∈ range nL, ∑ q ∈ range nL, CL a i * (CL b k * (UL r s p q * c4 KrL (chL (obL a + i)) (phiL p) (chL (obL b + k)) (phiL q))) = …
  · rw [sum4_comm]; refine sc fun p _ => sc fun q _ => ?_
    --> p : ℕ;  x✝¹ : p < nL;  q : ℕ;  x✝ : q < nL
    --> ⊢ ∑ i ∈ range (olL a), ∑ j ∈ range (olL b), CL a i * (CL b j * (UL r s p q * c4 KrL (chL (obL a + i)) (phiL p) (chL (obL b + j)) (phiL q))) = UL r s p q * eriL a p b q
    rw [eriL, phiL_eq a, c4_l1, mul_sum]; refine sc fun i _ => ?_
    --> i : ℕ;  x✝ : i < olL a
    --> ⊢ … = UL r s p q * (CL a i * c4 KrL (chL (obL a + i)) (phiL p) (phiL b) (phiL q))
    rw [phiL_eq b, c4_l3, mul_sum, mul_sum]; /-> ⊢ … = ∑ i_1 ∈ range (olL b), UL r s p q * (CL a i * (CL b i_1 * c4 KrL (chL (obL a + i)) (phiL p) (chL (obL b + i_1)) (phiL q))) -/ exact sc fun k _ => by ring

lemma chiL_ip {t u} (ht : t < 13) (hu : u < 13) (k l) : ip (chiL t k) (chiL u l) = if t = u then cw t * SpL (mm t) k l else 0 := by
  rw [chiL, chiL, ip_prim ht hu (add_pos (zaL_pos _) (zaL_pos _)), dw]
  --> ⊢ (if t = u then cw t else 0) * ovl (mm t) (zaL (pzL (mm t) k)) (zcL (pzL (mm t) k)) (zaL (pzL (mm u) l)) (zcL (pzL (mm u) l)) = …
  split_ifs with h
  --> h : t = u  ⊢ cw t * … = cw t * SpL (mm t) k l
  · subst h; /-> hu : t < 13  ⊢ cw t * ovl (mm t) (zaL (pzL (mm t) k)) (zcL (pzL (mm t) k)) (zaL (pzL (mm t) l)) (zcL (pzL (mm t) l)) = cw t * SpL (mm t) k l -/ rfl
  --> h : ¬t = u
  --> ⊢ 0 * ovl (mm t) (zaL (pzL (mm t) k)) (zcL (pzL (mm t) k)) (zaL (pzL (mm u) l)) (zcL (pzL (mm u) l)) = 0
  · simp
end

end

-- MODULE Baz
section
noncomputable section
open MeasureTheory Finset Numerics
lemma range_sym (n) (A : ℕ → ℕ → ℝ) (d : ℕ → ℝ) (e : ℝ) (h : ∀ b : ℕ → ℝ, 2 * ∑ x ∈ range n, b x * d x - ∑ x ∈ range n, ∑ y ∈ range n, b x * A x y * b y ≤ e) :
    ∃ b : ℕ → ℝ, ∀ x < n, d x = ∑ y ∈ range n, A x y * b y := by
  let M : (ℕ → ℝ) →ₗ[ℝ] (ℕ → ℝ) := ∑ x ∈ range n, ∑ y ∈ range n, A x y • (LinearMap.proj y).smulRight (Pi.single x 1)
  by_cases k : ∑ x ∈ range n, d x • (Pi.single x 1 : ℕ → ℝ) ∈ LinearMap.range M
  --> k : ∑ x ∈ range n, d x • Pi.single x 1 ∈ M.range
  · obtain ⟨b, hb⟩ := k
    --> b : ℕ → ℝ;  hb : M b = ∑ x ∈ range n, d x • Pi.single x 1
    refine ⟨b, fun x hx => ?_⟩
    --> x : ℕ;  hx : x < n
    simpa [M, Pi.single_apply, hx] using congrFun hb.symm x
  --> k : ∑ x ∈ range n, d x • Pi.single x 1 ∉ M.range
  · obtain ⟨f, h1, h2⟩ := Submodule.exists_dual_map_eq_bot_of_notMem k inferInstance
    --> f : Module.Dual ℝ (ℕ → ℝ);  h1 : f (∑ x ∈ range n, d x • Pi.single x 1) ≠ 0
    --> h2 : Submodule.map f M.range = ⊥
    have h3 (b) : f (M b) = 0 := by rw [← Submodule.mem_bot ℝ, ← h2]; /-> ⊢ f (M b) ∈ Submodule.map f M.range -/ exact ⟨_, ⟨b, rfl⟩, rfl⟩
    set t := (e + 1) / 2 / f (∑ x ∈ range n, d x • (Pi.single x 1 : ℕ → ℝ))
    set b := fun x => t * f (Pi.single x 1)
    have a1 : ∑ x ∈ range n, b x * d x = (e + 1) / 2 := by
      rw [← div_mul_cancel₀ ((e + 1) / 2) h1]; change _ = t * _
      --> ⊢ ∑ x ∈ range n, b x * d x = t * f (∑ x ∈ range n, d x • Pi.single x 1)
      rw [map_sum, mul_sum]; /-> ⊢ ∑ x ∈ range n, b x * d x = ∑ i ∈ range n, t * f (d i • Pi.single i 1) -/ exact sum_congr rfl fun _ _ => by simp only [b, map_smul, smul_eq_mul]; /-> x✝ : x✝¹ ∈ range n  ⊢ t * f (Pi.single x✝¹ 1) * d x✝¹ = t * (d x✝¹ * f (Pi.single x✝¹ 1)) -/ ring
    have a2 : ∑ x ∈ range n, ∑ y ∈ range n, b x * A x y * b y = t * f (M b) := by
      simp only [M, LinearMap.sum_apply, map_sum, mul_sum]
      --> ⊢ … = ∑ x ∈ range n, ∑ i ∈ range n, t * f ((A x i • (LinearMap.proj i).smulRight (Pi.single x 1)) b)
      exact sum_congr rfl fun _ _ => sum_congr rfl fun _ _ => by simp [b]; /-> x✝² : x✝³ ∈ range n;  x✝ : x✝¹ ∈ range n  ⊢ t * f (Pi.single x✝³ 1) * A x✝³ x✝¹ * (t * f (Pi.single x✝¹ 1)) = t * (A x✝³ x✝¹ * (t * f (Pi.single x✝¹ 1) * f (Pi.single x✝³ 1))) -/ ring
    have := h b; rw [a1, a2, h3] at this; /-> this : 2 * ((e + 1) / 2) - t * 0 ≤ e -/ linarith
lemma psd_tri {n} {A : ℕ → ℕ → ℝ} (s : ∀ x < n, ∀ y < n, A x y = A y x) (h : psd n fun x y => if y ≤ x then ((if y = x then 1 else 2 : ℕ) : ℝ) * A x y else 0) : psd n A := fun b => by
  have a := h b; have c := h b; rw [sum_comm] at c
  have := add_nonneg a c; simp only [← sum_add_distrib] at this
  refine (mul_nonneg_iff_of_pos_left two_pos).1 (this.trans_eq ?_); simp only [mul_sum]
  refine _root_.sc fun x hx => _root_.sc fun y hy => ?_
  rw [s y hy x hx]; split_ifs <;> first | omega | (push_cast; ring)
lemma baz_blk (n) (A Y : ℕ → ℕ → ℝ) (hA : ∀ x y, A x y = A y x) (hY : ∀ x y, Y x y = Y y x) (d : ℕ → ℝ) (e : ℝ)
    (h : ∀ b : ℕ → ℝ, 2 * ∑ x ∈ range n, b x * d x - ∑ x ∈ range n, ∑ y ∈ range n, b x * A x y * b y ≤ e)
    (p : psd n fun x y => if y ≤ x then ((if y = x then 1 else 2 : ℕ) : ℝ) * (A x y - ∑ z ∈ range n, A y z * ∑ w ∈ range n, Y z w * A x w) else 0) :
    ∃ b : ℕ → ℝ, ∑ x ∈ range n, ∑ y ∈ range n, d x * Y x y * d y ≤ 2 * ∑ x ∈ range n, b x * d x - ∑ x ∈ range n, ∑ y ∈ range n, b x * A x y * b y := by
  obtain ⟨b, hb⟩ := range_sym n A d e h
  --> b : ℕ → ℝ;  hb : ∀ x < n, d x = ∑ y ∈ range n, A x y * b y
  refine ⟨b, ?_⟩
  --> ⊢ ∑ x ∈ range n, ∑ y ∈ range n, d x * Y x y * d y ≤ 2 * ∑ x ∈ range n, b x * d x - ∑ x ∈ range n, ∑ y ∈ range n, b x * A x y * b y
  have := psd_tri (fun x _ y _ => by
    --> x : ℕ;  x✝¹ : x < n;  y : ℕ;  x✝ : y < n
    --> ⊢ A x y - ∑ z ∈ range n, A y z * ∑ w ∈ range n, Y z w * A x w = A y x - ∑ z ∈ range n, A x z * ∑ w ∈ range n, Y z w * A y w
    simp only [mul_sum]; rw [hA x y, sum_comm]; congr 1; exact sum_congr rfl fun z _ => sum_congr rfl fun w _ => by rw [hY z w]; ring) p b
  simp only [mul_sub, sub_mul, sum_sub_distrib] at this
  have a1 : ∑ x ∈ range n, b x * d x = ∑ x ∈ range n, ∑ y ∈ range n, b x * A x y * b y := _root_.sc fun x hx => by simp only [hb x hx, mul_sum, mul_assoc]
  have a2 : ∑ x ∈ range n, ∑ y ∈ range n, b x * (∑ z ∈ range n, A y z * ∑ w ∈ range n, Y z w * A x w) * b y = ∑ x ∈ range n, ∑ y ∈ range n, d x * Y x y * d y := by
    simp only [mul_sum, sum_mul]; rw [sum4_comm]; refine _root_.sc fun z hz => _root_.sc fun w hw => ?_
    --> z : ℕ;  hz : z < n;  w : ℕ;  hw : w < n
    --> ⊢ ∑ i ∈ range n, ∑ j ∈ range n, b i * (A j z * (Y z w * A i w)) * b j = d z * Y z w * d w
    simp only [hb z hz, hb w hw, mul_sum, sum_mul]; /-> ⊢ … = ∑ x ∈ range n, ∑ i ∈ range n, A z i * b i * Y z w * (A w x * b x) -/ exact sum_congr rfl fun x _ => sum_congr rfl fun y _ => by rw [hA y z, hA x w]; /-> x : ℕ;  x✝¹ : x ∈ range n;  y : ℕ;  x✝ : y ∈ range n  ⊢ b x * (A z y * (Y z w * A w x)) * b y = A z y * b y * Y z w * (A w x * b x) -/ ring
  linarith
lemma YY_sw (a b c d) : YY b a d c = YY a b c d := by unfold YY; /-> ⊢ (Y0 b a d c + Y0 a b c d + Y0 d c b a + Y0 c d a b) / 2 = (Y0 a b c d + Y0 b a d c + Y0 c d a b + Y0 d c b a) / 2 -/ ring
lemma YY_tr (a b c d) : YY c d a b = YY a b c d := by unfold YY; /-> ⊢ (Y0 c d a b + Y0 d c b a + Y0 a b c d + Y0 b a d c) / 2 = (Y0 a b c d + Y0 b a d c + Y0 c d a b + Y0 d c b a) / 2 -/ ring
lemma YY_zero {a b c d} (h : ¬ kp a b = 1) (k : ¬(c < 7 ∧ d < 7)) : YY a b c d = 0 := by
  have z (a b c d) (h : (¬ kp a b = 1 ∧ ¬(c < 7 ∧ d < 7)) ∨ (¬ kp c d = 1 ∧ ¬(a < 7 ∧ b < 7))) : Y0 a b c d = 0 := by
    simp only [kp_iff] at h
    --> h : ¬(a < 7 ∨ b < 7 ∨ a < naL ∧ b < naL) ∧ ¬(c < 7 ∧ d < 7) ∨ ¬(c < 7 ∨ d < 7 ∨ c < naL ∧ d < naL) ∧ ¬(a < 7 ∧ b < 7)
    have cz : Cx a c * Sx b d = 0 := by
      by_cases h1 : a < naL ∧ c < naL
      --> h1 : a < naL ∧ c < naL
      · rw [Sx, if_neg (by omega), mul_zero]
      --> h1 : ¬(a < naL ∧ c < naL)
      · rw [Cx, if_neg h1, zero_mul]
    rw [Y0, cz, Y00, Gs_zero, Gt_zero, Gt_zero, GM_even]; ring; all_goals omega
  have := kp_symm a b
  --> this : kp a b = kp b a
  rw [YY, z, z, z, z]; ring; /-> ⊢ ¬kp d c = 1 ∧ ¬(b < 7 ∧ a < 7) ∨ ¬kp b a = 1 ∧ ¬(d < 7 ∧ c < 7) -/ all_goals omega
def Wg (e a b p q : ℕ) : ℝ := if e = 0 then if q = b then if p = a then 1 else 0 else 0 else UL a b p q
def Gok (e a b : ℕ) : Prop := a < nL ∧ b < nL ∧ ((e = 0 ∧ kp a b = 1) ∨ (e = 1 ∧ a < 7 ∧ b < 7))
lemma Gok.sw {e a b} (h : Gok e a b) : Gok e b a := by have := kp_symm a b; unfold Gok at *; /-> h : a < nL ∧ b < nL ∧ (e = 0 ∧ kp a b = 1 ∨ e = 1 ∧ a < 7 ∧ b < 7);  this : kp a b = kp b a  ⊢ b < nL ∧ a < nL ∧ (e = 0 ∧ kp b a = 1 ∨ e = 1 ∧ b < 7 ∧ a < 7) -/ omega
def gFm : (ℕ → ℕ → ℝ) →ₗ[ℝ] (ℕ → ℕ → ℝ) →ₗ[ℝ] ℝ := LinearMap.mk₂ ℝ (fun v w => Su2 nL fun a b => v a b * Su2 nL fun c d => w c d * eriL a c b d)
  (fun _ _ _ => by simp [Su2, add_mul, sum_add_distrib]) (fun _ _ _ => by simp [Su2, mul_sum, mul_assoc])
  (fun _ _ _ => by simp [Su2, add_mul, mul_add, sum_add_distrib]) (fun c _ _ => by simp [Su2, mul_sum, mul_assoc, mul_left_comm _ c])
def lF (c : ℕ → ℕ → ℝ) : (ℕ → ℕ → ℝ) →ₗ[ℝ] ℝ where
  toFun v := Su2 nL fun a b => v a b * c a b
  map_add' _ _ := by simp [Su2, add_mul, sum_add_distrib]
  map_smul' _ _ := by simp [Su2, mul_sum, mul_assoc]
lemma gF_eq (v w) : gFm v w = Su4 nL fun a b c d => v a b * (w c d * eriL a c b d) := by simp [gFm, Su2, Su4, mul_sum]
lemma gF_symm [FF] (v w) : gFm v w = gFm w v := by
  rw [gF_eq, gF_eq, ← Su4_sw]; /-> ⊢ (Su4 nL fun a b c d => v c d * (w a b * eriL c a d b)) = Su4 nL fun a b c d => w a b * (v c d * eriL a c b d) -/ exact Su4_congr fun a _ b _ c _ d _ => by rw [eriL_12, eriL_34]; /-> a : ℕ;  x✝³ : a < nL;  b : ℕ;  x✝² : b < nL;  c : ℕ;  x✝¹ : c < nL;  d : ℕ;  x✝ : d < nL  ⊢ v c d * (w a b * eriL a c b d) = w a b * (v c d * eriL a c b d) -/ ring
lemma UL_sw (r s p q) : UL s r q p = UL r s p q := by unfold UL; /-> ⊢ (if kp q p = 1 then 0 else YY q p s r) = if kp p q = 1 then 0 else YY p q r s -/ rw [kp_symm, YY_sw]
lemma Wg_sw (e a b p q) : Wg e b a q p = Wg e a b p q := by unfold Wg; rw [UL_sw]; /-> ⊢ (if e = 0 then if p = a then if q = b then 1 else 0 else 0 else UL a b p q) = if e = 0 then if q = b then if p = a then 1 else 0 else 0 else UL a b p q -/ split_ifs <;> rfl
lemma lF_W (c) {a b} (ha : a < nL) (hb : b < nL) : lF c (Wg 0 a b) = c a b := by simp [lF, Su2, Wg, ha, hb]
lemma YE_sw (e a b f c d) : YE e b a f d c = YE e a b f c d := by unfold YE; rw [YY_sw]; /-> ⊢ (if e = 0 ∧ f = 0 then YY a b c d else ↑(if e ≠ f ∧ b = d ∧ a = c then 1 else 0)) = if e = 0 ∧ f = 0 then YY a b c d else ↑(if e ≠ f ∧ a = c ∧ b = d then 1 else 0) -/ simp only [and_comm (a := b = d)]
lemma YE_tr (e a b f c d) : YE f c d e a b = YE e a b f c d := by unfold YE; rw [YY_tr]; /-> ⊢ (if f = 0 ∧ e = 0 then YY a b c d else ↑(if f ≠ e ∧ c = a ∧ d = b then 1 else 0)) = if e = 0 ∧ f = 0 then YY a b c d else ↑(if e ≠ f ∧ a = c ∧ b = d then 1 else 0) -/ split_ifs <;> first | rfl | omega
variable [FF]
lemma gF_sw (e a b f c d) : gFm (Wg e b a) (Wg f d c) = gFm (Wg e a b) (Wg f c d) := by
  rw [gF_eq, gF_eq, ← Su4_12, ← Su4_34]; /-> ⊢ (Su4 nL fun a_1 b_1 c_1 d_1 => Wg e b a b_1 a_1 * (Wg f d c d_1 c_1 * eriL b_1 d_1 a_1 c_1)) = Su4 nL fun a_1 b_1 c_1 d_1 => Wg e a b a_1 b_1 * (Wg f c d c_1 d_1 * eriL a_1 c_1 b_1 d_1) -/ exact Su4_congr fun p _ q _ r _ s _ => by rw [Wg_sw e a b, Wg_sw f c d, eriL_sw]
lemma gE_eq {e a b f c d} (h : Gok e a b) (k : Gok f c d) : gE e a b f c d = gFm (Wg e a b) (Wg f c d) := by
  have e0 (v w) : gFm v w = lF (fun a b => lF (fun c d => eriL a c b d) w) v := rfl
  have x {r s} (hr : r < 7) (hs : s < 7) (a b) : eXL r s b a = lF (fun c d => eriL a c b d) (Wg 1 r s) := eXL_eq hr hs (UL_sw r s) a b
  obtain ⟨ha, hb, ⟨rfl, h⟩ | ⟨rfl, h⟩⟩ := h <;> obtain ⟨hc, hd, ⟨rfl, k⟩ | ⟨rfl, k⟩⟩ := k <;> simp only [gE, if_true, one_ne_zero, if_false]
  --> ha : a < nL;  hb : b < nL;  h : kp a b = 1;  hc : c < nL;  hd : d < nL;  k : kp c d = 1
  --> ⊢ gK a b c d = (gFm (Wg 0 a b)) (Wg 0 c d)
  · rw [e0, lF_W _ ha hb, lF_W _ hc hd]; rw [kp_iff] at h k; have := FF.dimL.1
    --> h : a < 7 ∨ b < 7 ∨ a < naL ∧ b < naL;  k : c < 7 ∨ d < 7 ∨ c < naL ∧ d < naL;  this : 7 ≤ naL
    --> ⊢ gK a b c d = eriL a c b d
    have := eriL_12 a c b d; have := eriL_sw a c b d; have := eriL_34 a c b d; have := eriL_12 b d a c
    --> this✝² : eriL a c b d = eriL c a b d;  this✝¹ : eriL a c b d = eriL b d a c
    --> this✝ : eriL a c b d = eriL a c d b;  this : eriL b d a c = eriL d b a c
    unfold gK; /-> ⊢ (if b < naL ∧ d < naL then if c < naL then eAL a c b d else if a < naL then eAL c a b d else eJL a c b d else if a < naL ∧ c < naL then if d < naL then eAL b d a c else if b < naL then eAL d b a c else eJL b d a c else if a < naL then eKL c a b d else eKL a c d b) = eriL a c b d -/ split_ifs <;> (first | rw [eAL_eq _ _ (by omega) (by omega)] | rw [eJL_eq _ _ (by omega) (by omega)] | rw [eKL_eq _ _ _ (by omega)]) <;> linarith
  --> ha : a < nL;  hb : b < nL;  h : kp a b = 1;  hc : c < nL;  hd : d < nL;  k : c < 7 ∧ d < 7
  --> ⊢ eXL c d b a = (gFm (Wg 0 a b)) (Wg 1 c d)
  · rw [e0, lF_W _ ha hb, x k.1 k.2]
  --> ha : a < nL;  hb : b < nL;  h : a < 7 ∧ b < 7;  hc : c < nL;  hd : d < nL;  k : kp c d = 1
  --> ⊢ eXL a b d c = (gFm (Wg 1 a b)) (Wg 0 c d)
  · rw [gF_symm, e0, lF_W _ hc hd, x h.1 h.2]
  --> ha : a < nL;  hb : b < nL;  h : a < 7 ∧ b < 7;  hc : c < nL;  hd : d < nL;  k : c < 7 ∧ d < 7
  --> ⊢ eUL a b c d = (gFm (Wg 1 a b)) (Wg 1 c d)
  · simp only [eUL, x k.1 k.2]; /-> ⊢ ∑ x ∈ range nL, ∑ x_1 ∈ range nL, UL a b x x_1 * (lF fun c d => eriL x c x_1 d) (Wg 1 c d) = (gFm (Wg 1 a b)) (Wg 1 c d) -/ rfl
lemma gF_zero {e a b f c d} (h : Gok e a b) (k : Gok f c d) (n : blk (otL a) (otL b) ≠ blk (otL c) (otL d)) : gFm (Wg e a b) (Wg f c d) = 0 := by
  have B (p q r s) := (FF.blk _ (otL_lt p) _ (otL_lt q) _ (otL_lt r) _ (otL_lt s)).2
  --> B : ∀ (p q r s : ℕ), sel (otL p) (otL q) (otL r) (otL s) ≠ 1 ∨ blk (otL p) (otL r) = blk (otL q) (otL s)
  have w {e a b p q} (h : Gok e a b) (hp : p < nL) (hq : q < nL) (z : Wg e a b p q ≠ 0) : blk (otL p) (otL q) = blk (otL a) (otL b) := by
    obtain ⟨ha, hb, ⟨rfl, h⟩ | ⟨rfl, h⟩⟩ := h
    --> h✝ : Gok e a✝ b✝;  ha : a < nL;  hb : b < nL;  h : kp a b = 1;  z : Wg 0 a b p q ≠ 0
    · simp [Wg] at z; /-> z : q = b ∧ p = a -/ rw [z.1, z.2]
    --> h✝ : Gok e a✝ b✝;  ha : a < nL;  hb : b < nL;  h : a < 7 ∧ b < 7;  z : Wg 1 a b p q ≠ 0
    · have := (FF.uselL a h.1 b h.2 p hp q hq).resolve_right z; have := B p a q b; /-> this✝ : sel (otL p) (otL a) (otL q) (otL b) = 1;  this : sel (otL p) (otL a) (otL q) (otL b) ≠ 1 ∨ blk (otL p) (otL q) = blk (otL a) (otL b) -/ tauto
  rw [gF_eq]; refine sz fun p hp => sz fun q hq => sz fun r hr => sz fun s hs => ?_
  --> p : ℕ;  hp : p < nL;  q : ℕ;  hq : q < nL;  r : ℕ;  hr : r < nL;  s : ℕ;  hs : s < nL
  --> ⊢ (fun a_1 b_1 c_1 d_1 => Wg e a b a_1 b_1 * (Wg f c d c_1 d_1 * eriL a_1 c_1 b_1 d_1)) p q r s = 0
  by_contra z; simp only [mul_eq_zero, not_or] at z
  --> z : ¬Wg e a b p q = 0 ∧ ¬Wg f c d r s = 0 ∧ ¬eriL p r q s = 0  ⊢ False
  have := w h hp hq z.1; have := w k hr hs z.2.1; have := B p r q s
  --> this✝¹ : blk (otL p) (otL q) = blk (otL a) (otL b);  this✝ : blk (otL r) (otL s) = blk (otL c) (otL d)
  --> this : sel (otL p) (otL r) (otL q) (otL s) ≠ 1 ∨ blk (otL p) (otL q) = blk (otL r) (otL s)
  exact z.2.2 (eriL_sel (by omega))
lemma baz_T (h : ℕ → ℕ → ℕ → ℝ) : ∑ k ∈ range 4, ∑ x ∈ range (vn k), (vw k x : ℝ) / 2 * (h (ve k x) (va k x) (vb k x) + h (ve k x) (vb k x) (va k x))
    = Su2 nL fun a b => kp a b * h 0 a b + (if a < 7 ∧ b < 7 then 1 else 0) * h 1 a b := by
  let S := range nL ×ˢ range nL ×ˢ range 2
  have k1 {e a b} (o : Gok e a b) : h e a b = ∑ i ∈ S, (if e = i.2.2 ∧ a = i.1 ∧ b = i.2.1 then 1 else 0) * h i.2.2 i.1 i.2.1 := by
    rw [sum_eq_single_of_mem (a, b, e)]; /-> ⊢ h e a b = (if e = (a, b, e).2.2 ∧ a = (a, b, e).1 ∧ b = (a, b, e).2.1 then 1 else 0) * h (a, b, e).2.2 (a, b, e).1 (a, b, e).2.1 -/ simp
    --> ⊢ (a, b, e) ∈ S
    · unfold Gok at o; simp only [S, mem_product, mem_range]; /-> o : a < nL ∧ b < nL ∧ (e = 0 ∧ kp a b = 1 ∨ e = 1 ∧ a < 7 ∧ b < 7)  ⊢ a < nL ∧ b < nL ∧ e < 2 -/ omega
    --> ⊢ ∀ b_1 ∈ S, b_1 ≠ (a, b, e) → (if e = b_1.2.2 ∧ a = b_1.1 ∧ b = b_1.2.1 then 1 else 0) * h b_1.2.2 b_1.1 b_1.2.1 = 0
    · rintro ⟨p, q, f⟩ _ n; rw [if_neg, zero_mul]; simp at n ⊢; /-> p q f : ℕ;  a✝ : (p, q, f) ∈ S;  n : p = a → q = b → ¬f = e  ⊢ e = f → a = p → ¬b = q -/ omega
  trans ∑ k ∈ range 4, ∑ x ∈ range (vn k), ∑ i ∈ S, (vw k x : ℝ) * ((if ve k x = i.2.2 ∧ va k x = i.1 ∧ vb k x = i.2.1 then 1 else 0) + (if ve k x = i.2.2 ∧ vb k x = i.1 ∧ va k x = i.2.1 then 1 else 0)) * (h i.2.2 i.1 i.2.1 / 2)
  --> ⊢ … = ∑ k ∈ range 4, ∑ x ∈ range (vn k), ∑ i ∈ S, ↑(vw k x) * ((if ve k x = i.2.2 ∧ va k x = i.1 ∧ vb k x = i.2.1 then 1 else 0) + if ve k x = i.2.2 ∧ vb k x = i.1 ∧ va k x = i.2.1 then 1 else 0) * (h i.2.2 i.1 i.2.1 / 2)
  · refine _root_.sc fun k hk => _root_.sc fun x hx => ?_
    --> k : ℕ;  hk : k < 4;  x : ℕ;  hx : x < vn k
    --> ⊢ ↑(vw k x) / 2 * (h (ve k x) (va k x) (vb k x) + h (ve k x) (vb k x) (va k x)) = ∑ i ∈ S, ↑(vw k x) * ((if ve k x = i.2.2 ∧ va k x = i.1 ∧ vb k x = i.2.1 then 1 else 0) + if ve k x = i.2.2 ∧ vb k x = i.1 ∧ va k x = i.2.1 then 1 else 0) * (h i.2.2 i.1 i.2.1 / 2)
    have o : Gok _ _ _ := (FF.vv k hk x hx).2
    --> o : Gok (ve k x) (va k x) (vb k x)
    rw [k1 o, k1 o.sw, ← sum_add_distrib, mul_sum]; /-> ⊢ ∑ i ∈ S, ↑(vw k x) / 2 * (… * h i.2.2 i.1 i.2.1 + (if … then 1 else 0) * h i.2.2 i.1 i.2.1) = ∑ i ∈ S, ↑(vw k x) * ((if ve k x = i.2.2 ∧ va k x = i.1 ∧ vb k x = i.2.1 then 1 else 0) + if ve k x = i.2.2 ∧ vb k x = i.1 ∧ va k x = i.2.1 then 1 else 0) * (h i.2.2 i.1 i.2.1 / 2) -/ exact sum_congr rfl fun _ _ => by ring
  --> ⊢ ∑ k ∈ range 4, ∑ x ∈ range (vn k), ∑ i ∈ S, ↑(vw k x) * ((if ve k x = i.2.2 ∧ va k x = i.1 ∧ vb k x = i.2.1 then 1 else 0) + if ve k x = i.2.2 ∧ vb k x = i.1 ∧ va k x = i.2.1 then 1 else 0) * (h i.2.2 i.1 i.2.1 / 2) = …
  rw [sum_congr rfl fun k _ => sum_comm, sum_comm]; simp only [← sum_mul, S, sum_product]
  --> ⊢ ∑ x ∈ range nL, ∑ x_1 ∈ range nL, ∑ x_2 ∈ range 2, (∑ x_3 ∈ range 4, ∑ x_4 ∈ range (vn x_3), ↑(vw x_3 x_4) * ((if ve x_3 x_4 = x_2 ∧ va x_3 x_4 = x ∧ vb x_3 x_4 = x_1 then 1 else 0) + if ve x_3 x_4 = x_2 ∧ vb x_3 x_4 = x ∧ va x_3 x_4 = x_1 then 1 else 0)) * (h x_2 x x_1 / 2) = …
  refine _root_.sc fun a ha => _root_.sc fun b hb => ?_
  --> a : ℕ;  ha : a < nL;  b : ℕ;  hb : b < nL
  --> ⊢ ∑ x ∈ range 2, (∑ x_1 ∈ range 4, ∑ x_2 ∈ range (vn x_1), ↑(vw x_1 x_2) * ((if ve x_1 x_2 = x ∧ va x_1 x_2 = a ∧ vb x_1 x_2 = b then 1 else 0) + if ve x_1 x_2 = x ∧ vb x_1 x_2 = a ∧ va x_1 x_2 = b then 1 else 0)) * (h x a b / 2) = (fun a b => …) a b
  have v (e he) := congrArg (Nat.cast : ℕ → ℝ) (FF.vc a ha b hb e he)
  --> v : ∀ e < 2, ↑(∑ k ∈ range 4, ∑ x ∈ range (vn k), vw k x * ((if ve k x = e ∧ va k x = a ∧ vb k x = b then 1 else 0) + if ve k x = e ∧ vb k x = a ∧ va k x = b then 1 else 0)) = ↑(2 * if e = 0 then kp a b else if a < 7 ∧ b < 7 then 1 else 0)
  push_cast at v
  --> v : ∀ e < 2, ∑ x ∈ range 4, ∑ x_1 ∈ range (vn x), ↑(vw x x_1) * ((if ve x x_1 = e ∧ va x x_1 = a ∧ vb x x_1 = b then 1 else 0) + if ve x x_1 = e ∧ vb x x_1 = a ∧ va x x_1 = b then 1 else 0) = 2 * if e = 0 then ↑(kp a b) else if a < 7 ∧ b < 7 then 1 else 0
  rw [sum_range_succ _ 1, sum_range_one, v 0 (by simp), v 1 (by simp)]; simp only [if_true, one_ne_zero, if_false]; /-> ⊢ 2 * ↑(kp a b) * (h 0 a b / 2) + (2 * if a < 7 ∧ b < 7 then 1 else 0) * (h 1 a b / 2) = … -/ ring
theorem bazley (c : ℕ → ℕ → ℝ) (e : ℝ) (h : ∀ v, 2 * lF c v - gFm v v ≤ e) : Su4 nL (fun a b p q => YY a b p q * (c a b * c p q)) ≤ e := by
  let w (k s x) := Wg (ve k x) (va k x) (vb k x) + sgn s • Wg (ve k x) (vb k x) (va k x)
  have o {k x} (hk : k < 4) (hx : x < vn k) : Gok (ve k x) (va k x) (vb k x) := (FF.vv k hk x hx).2
  have gw {k s x l t y} (hk : k < 4) (hs : s < 2) (hx : x < vn k) (hl : l < 4) (ht : t < 2) (hy : y < vn l) :
      gFm (w k s x) (w l t y) = if k = l ∧ s = t then gB k s x y else 0 := by
    simp only [w, map_add, map_smul, LinearMap.add_apply, LinearMap.smul_apply, smul_eq_mul, gF_sw _ (va k x) (vb k x)]
    --> ⊢ (gFm (Wg (ve k x) (va k x) (vb k x))) (Wg (ve l y) (va l y) (vb l y)) + sgn s * (gFm (Wg (ve k x) (va k x) (vb k x))) (Wg (ve l y) (vb l y) (va l y)) + sgn t * ((gFm (Wg (ve k x) (va k x) (vb k x))) (Wg (ve l y) (vb l y) (va l y)) + sgn s * (gFm (Wg (ve k x) (va k x) (vb k x))) (Wg (ve l y) (va l y) (vb l y))) = …
    by_cases q : k = l
    --> q : k = l
    · subst q; rw [gB, gE_eq (o hk hx) (o hk hy), gE_eq (o hk hx) (o hk hy).sw]
      --> hl : k < 4;  hy : y < vn k
      --> ⊢ … (Wg (ve k y) (va k y) (vb k y)) + sgn s * … (Wg (ve k y) (vb k y) (va k y)) + sgn t * (… (Wg (ve k y) (vb k y) (va k y)) + sgn s * … (Wg (ve k y) (va k y) (vb k y))) = if k = k ∧ s = t then 2 * ((gFm (Wg (ve k x) (va k x) (vb k x))) (Wg (ve k y) (va k y) (vb k y)) + sgn s * (gFm (Wg (ve k x) (va k x) (vb k x))) (Wg (ve k y) (vb k y) (va k y))) else 0
      interval_cases s <;> interval_cases t <;> simp [sgn] <;> ring
    --> q : ¬k = l
    · have := (FF.vv k hk x hx).1; have := (FF.vv l hl y hy).1
      --> this✝ : blk (otL (va k x)) (otL (vb k x)) = k;  this : blk (otL (va l y)) (otL (vb l y)) = l
      have := (FF.blk _ (otL_lt (va l y)) _ (otL_lt (vb l y)) 0 (by simp) 0 (by simp)).1
      --> this : blk (otL (va l y)) (otL (vb l y)) = blk (otL (vb l y)) (otL (va l y))
      rw [gF_zero (o hk hx) (o hl hy) (by omega), gF_zero (o hk hx) (o hl hy).sw (by omega)]; /-> ⊢ 0 + sgn s * 0 + sgn t * (0 + sgn s * 0) = if k = l ∧ s = t then gB k s x y else 0 -/ simp [q]
  have Ys (k s x y) : YB k s y x = YB k s x y := by
    unfold YB; rw [YE_tr (ve k x), YE_tr (ve k x) (vb k x), YE_sw (ve k x) (va k x)]; /-> ⊢ ↑(vw k y) * ↑(vw k x) / 8 * (YE (ve k x) (va k x) (vb k x) (ve k y) (va k y) (vb k y) + sgn s * YE (ve k x) (va k x) (vb k x) (ve k y) (vb k y) (va k y)) = ↑(vw k x) * ↑(vw k y) / 8 * (YE (ve k x) (va k x) (vb k x) (ve k y) (va k y) (vb k y) + sgn s * YE (ve k x) (va k x) (vb k x) (ve k y) (vb k y) (va k y)) -/ ring
  have B (k s) : ∃ b : ℕ → ℝ, k < 4 → s < 2 → ∑ x ∈ range (vn k), ∑ y ∈ range (vn k), lF c (w k s x) * YB k s x y * lF c (w k s y) ≤
      2 * lF c (∑ x ∈ range (vn k), b x • w k s x) - gFm (∑ x ∈ range (vn k), b x • w k s x) (∑ x ∈ range (vn k), b x • w k s x) := by
    by_cases z : k < 4 ∧ s < 2
    swap; /-> z : ¬(k < 4 ∧ s < 2) -/ · exact ⟨0, fun a b => (z ⟨a, b⟩).elim⟩
    --> z : k < 4 ∧ s < 2
    obtain ⟨hk, hs⟩ := z
    --> hk : k < 4;  hs : s < 2
    have L (b : ℕ → ℝ) : 2 * ∑ x ∈ range (vn k), b x * lF c (w k s x) - ∑ x ∈ range (vn k), ∑ y ∈ range (vn k), b x * gS k s x y * b y ≤
        2 * lF c (∑ x ∈ range (vn k), b x • w k s x) - gFm (∑ x ∈ range (vn k), b x • w k s x) (∑ x ∈ range (vn k), b x • w k s x) := by
      simp only [map_sum, map_smul, LinearMap.sum_apply, LinearMap.smul_apply, smul_eq_mul]
      --> ⊢ … ≤ 2 * ∑ x ∈ range (vn k), b x * (lF c) (w k s x) - ∑ x ∈ range (vn k), b x * ∑ x_1 ∈ range (vn k), b x_1 * (gFm (w k s x_1)) (w k s x)
      refine sub_le_sub_left (sle fun x hx => ?_) _
      --> x : ℕ;  hx : x < vn k
      --> ⊢ b x * ∑ x_1 ∈ range (vn k), b x_1 * (gFm (w k s x_1)) (w k s x) ≤ ∑ y ∈ range (vn k), b x * gS k s x y * b y
      rw [mul_sum]; refine sle fun y hy => ?_
      --> y : ℕ;  hy : y < vn k  ⊢ b x * (b y * (gFm (w k s y)) (w k s x)) ≤ b x * gS k s x y * b y
      rcases lt_trichotomy x y with q | rfl | q
      --> q : x < y
      · rw [gw hk hs hy hk hs hx]; simp [gS, gT, q.le, q.ne', hy]; /-> ⊢ b x * (b y * gB k s y x) ≤ b x * gB k s y x * b y -/ linarith
      --> hy : x < vn k  ⊢ b x * (b x * (gFm (w k s x)) (w k s x)) ≤ b x * gS k s x x * b x
      · rw [gw hk hs hy hk hs hx]; simp [gS, gT, hy]; /-> ⊢ b x * (b x * gB k s x x) ≤ b x * (gB k s x x + if s = 1 ∧ va k x = vb k x then 1 else 0) * b x -/ split_ifs <;> nlinarith [mul_self_nonneg (b x)]
      --> q : y < x
      · rw [gF_symm, gw hk hs hx hk hs hy]; simp [gS, gT, q.le, q.ne', hx]; /-> ⊢ b x * (b y * gB k s x y) ≤ b x * gB k s x y * b y -/ linarith
    obtain ⟨b, hb⟩ := baz_blk (vn k) (gS k s) (YB k s) (fun x y => by simp only [gS, max_comm, min_comm]) (fun x y => Ys k s y x) _ e (fun b => (L b).trans (h _)) fun b => by
      --> b : ℕ → ℝ
      refine (FF.baz k hk s hs b).trans_eq (_root_.sc fun x hx => _root_.sc fun y hy => ?_)
      --> x : ℕ;  hx : x < vn k;  y : ℕ;  hy : y < vn k
      --> ⊢ b x * (fun x y => if y ≤ x then ↑(if y = x then 1 else 2) * (gS k s x y - ∑ z ∈ range (vn k), gS k s y z * Yg k s z x) else 0) x y * b y = b x * … x y * b y
      beta_reduce; congr 5; refine _root_.sc fun z hz => ?_
      --> z : ℕ;  hz : z < vn k
      --> ⊢ gS k s y z * Yg k s z x = gS k s y z * ∑ w ∈ range (vn k), YB k s z w * gS k s x w
      rw [Yg, if_pos ⟨hz, hx⟩]; congr 1; refine _root_.sc fun u hu => ?_
      --> u : ℕ;  hu : u < vn k  ⊢ YT k s (max z u) (min z u) * gS k s x u = YB k s z u * gS k s x u
      rcases le_total z u with q | q <;> simp [YT, q, hz, hu, Ys k s z u]
    --> b : ℕ → ℝ
    --> hb : ∑ x ∈ range (vn k), ∑ y ∈ range (vn k), (lF c) (w k s x) * YB k s x y * (lF c) (w k s y) ≤ 2 * ∑ x ∈ range (vn k), b x * (lF c) (w k s x) - ∑ x ∈ range (vn k), ∑ y ∈ range (vn k), b x * gS k s x y * b y
    exact ⟨b, fun _ _ => hb.trans (L b)⟩
  choose b hb using B
  --> b : ℕ → ℕ → ℕ → ℝ
  --> hb : ∀ (k s : ℕ), k < 4 → s < 2 → ∑ x ∈ range (vn k), ∑ y ∈ range (vn k), (lF c) (w k s x) * YB k s x y * (lF c) (w k s y) ≤ 2 * (lF c) (∑ x ∈ range (vn k), b k s x • w k s x) - (gFm (∑ x ∈ range (vn k), b k s x • w k s x)) (∑ x ∈ range (vn k), b k s x • w k s x)
  have e1 : Su4 nL (fun a b p q => YY a b p q * (c a b * c p q)) = ∑ k ∈ range 4, ∑ s ∈ range 2, ∑ x ∈ range (vn k), ∑ y ∈ range (vn k), lF c (w k s x) * YB k s x y * lF c (w k s y) := by
    refine Eq.trans ?_ ((baz_T fun e a b => lF c (Wg e a b) * Su2 nL fun p q => kp p q * (YE e a b 0 p q * lF c (Wg 0 p q)) + (if p < 7 ∧ q < 7 then 1 else 0) * (YE e a b 1 p q * lF c (Wg 1 p q))).symm.trans ?_)
    --> ⊢ … = Su2 nL fun a b => ↑(kp a b) * ((lF c) (Wg 0 a b) * Su2 nL fun p q => ↑(kp p q) * (YE 0 a b 0 p q * (lF c) (Wg 0 p q)) + (if p < 7 ∧ q < 7 then 1 else 0) * (YE 0 a b 1 p q * (lF c) (Wg 1 p q))) + (if a < 7 ∧ b < 7 then 1 else 0) * ((lF c) (Wg 1 a b) * Su2 nL fun p q => ↑(kp p q) * (YE 1 a b 0 p q * (lF c) (Wg 0 p q)) + (if p < 7 ∧ q < 7 then 1 else 0) * (YE 1 a b 1 p q * (lF c) (Wg 1 p q)))
    · let f := fun a b p q : ℕ => (if a < 7 ∧ b < 7 then 1 else 0) * c a b * (UL a b p q * c p q)
      trans Su4 nL fun a b p q => (kp a b * c a b) * (kp p q * (YY a b p q * lF c (Wg 0 p q))) + f a b p q + f p q a b
      --> ⊢ … = Su4 nL fun a b p q => ↑(kp a b) * c a b * (↑(kp p q) * (YY a b p q * (lF c) (Wg 0 p q))) + f a b p q + f p q a b
      · refine Su4_congr fun a _ b _ p hp q hq => ?_
        --> hb : ∀ (k s : ℕ), k < 4 → s < 2 → … ≤ 2 * (lF c) (∑ x ∈ range (vn k), b✝ k s x • w k s x) - (gFm (∑ x ∈ range (vn k), b✝ k s x • w k s x)) (∑ x ∈ range (vn k), b✝ k s x • w k s x)
        --> a : ℕ;  x✝¹ : a < nL;  b : ℕ;  x✝ : b < nL;  p : ℕ;  hp : p < nL;  q : ℕ;  hq : q < nL
        --> ⊢ YY a b p q * (c a b * c p q) = …
        have k0 (a b) (h : ¬ kp a b = 1) : kp a b = 0 ∧ ¬(a < 7 ∧ b < 7) := by unfold kp at *; /-> h : ¬(if a < 7 ∨ b < 7 ∨ a < naL ∧ b < naL then 1 else 0) = 1  ⊢ (if a < 7 ∨ b < 7 ∨ a < naL ∧ b < naL then 1 else 0) = 0 ∧ ¬(a < 7 ∧ b < 7) -/ split_ifs at * <;> omega
        simp only [f, UL, lF_W c hp hq, YY_tr a b p q]
        --> ⊢ YY a b p q * (c a b * c p q) = ↑(kp a b) * c a b * (↑(kp p q) * (YY a b p q * c p q)) + (if a < 7 ∧ b < 7 then 1 else 0) * c a b * ((if kp p q = 1 then 0 else YY a b p q) * c p q) + (if p < 7 ∧ q < 7 then 1 else 0) * c p q * ((if kp a b = 1 then 0 else YY a b p q) * c a b)
        by_cases u : kp a b = 1 <;> by_cases v : kp p q = 1
        --> u : kp a b = 1;  v : kp p q = 1
        · simp [u, v]; /-> ⊢ YY a b p q * (c a b * c p q) = c a b * (YY a b p q * c p q) -/ ring
        --> u : kp a b = 1;  v : ¬kp p q = 1
        · by_cases z : a < 7 ∧ b < 7
          --> z : a < 7 ∧ b < 7
          · simp [u, k0 _ _ v, z]; ring
          --> z : ¬(a < 7 ∧ b < 7)
          · simp [(YY_tr a b p q).symm.trans (YY_zero v z)]
        --> u : ¬kp a b = 1;  v : kp p q = 1
        · by_cases z : p < 7 ∧ q < 7
          --> z : p < 7 ∧ q < 7
          · simp [v, k0 _ _ u, z]; /-> ⊢ YY a b p q * (c a b * c p q) = c p q * (YY a b p q * c a b) -/ ring
          --> z : ¬(p < 7 ∧ q < 7)
          · simp [YY_zero u z]
        --> u : ¬kp a b = 1;  v : ¬kp p q = 1
        · simp [YY_zero u (k0 _ _ v).2]
      --> ⊢ (Su4 nL fun a b p q => ↑(kp a b) * c a b * (↑(kp p q) * (YY a b p q * (lF c) (Wg 0 p q))) + f a b p q + f p q a b) = …
      rw [Su4_add, Su4_sw nL f, ← Su4_add]
      --> ⊢ (Su4 nL fun a b c_1 d => ↑(kp a b) * c a b * (↑(kp c_1 d) * (YY a b c_1 d * (lF c) (Wg 0 c_1 d))) + f a b c_1 d + f a b c_1 d) = …
      refine _root_.sc fun a ha => _root_.sc fun b hb => ?_
      --> hb✝ : ∀ (k s : ℕ), k < 4 → s < 2 → ∑ x ∈ range (vn k), ∑ y ∈ range (vn k), (lF c) (w k s x) * YB k s x y * (lF c) (w k s y) ≤ 2 * (lF c) (∑ x ∈ range (vn k), b✝ k s x • w k s x) - (gFm (∑ x ∈ range (vn k), b✝ k s x • w k s x)) (∑ x ∈ range (vn k), b✝ k s x • w k s x)
      --> a : ℕ;  ha : a < nL;  b : ℕ;  hb : b < nL
      --> ⊢ ∑ c_1 ∈ range nL, ∑ d ∈ range nL, (fun a b c_2 d => ↑(kp a b) * c a b * (↑(kp c_2 d) * (YY a b c_2 d * (lF c) (Wg 0 c_2 d))) + f a b c_2 d + f a b c_2 d) a b c_1 d = (fun a b => …) a b
      have y1 (p q) : YE 0 a b 1 p q = if b = q then if a = p then 1 else 0 else 0 := by by_cases a = p <;> by_cases b = q <;> simp [YE, *]
      have y2 (p q) : YE 1 a b 0 p q = if b = q then if a = p then 1 else 0 else 0 := by by_cases a = p <;> by_cases b = q <;> simp [YE, *]
      have y3 (p q) : YE 0 a b 0 p q = YY a b p q := by simp [YE]
      have y4 (p q) : YE 1 a b 1 p q = 0 := by simp [YE]
      have dl (F H : ℕ → ℕ → ℝ) : ∑ p ∈ range nL, ∑ q ∈ range nL, F p q * ((if b = q then if a = p then 1 else 0 else 0) * H p q) = F a b * H a b := by simp [ha, hb]
      have u : ∑ p ∈ range nL, ∑ q ∈ range nL, UL a b p q * c p q = lF c (Wg 1 a b) := rfl
      simp only [Su2, f, sum_add_distrib, ← mul_sum, y1, y2, y3, y4, dl, u, lF_W c ha hb, zero_mul, mul_zero, sum_const_zero]
      split_ifs with z
      --> z : a < 7 ∧ b < 7
      --> ⊢ ↑(kp a b) * c a b * ∑ i ∈ range nL, ∑ i_1 ∈ range nL, ↑(kp i i_1) * (YY a b i i_1 * (lF c) (Wg 0 i i_1)) + 1 * c a b * (lF c) (Wg 1 a b) + 1 * c a b * (lF c) (Wg 1 a b) = ↑(kp a b) * (c a b * (∑ x ∈ range nL, ∑ x_1 ∈ range nL, ↑(kp x x_1) * (YY a b x x_1 * (lF c) (Wg 0 x x_1)) + 1 * (lF c) (Wg 1 a b))) + 1 * ((lF c) (Wg 1 a b) * (↑(kp a b) * c a b + 0))
      · rw [(kp_iff a b).2 (Or.inl z.1)]; push_cast; /-> ⊢ 1 * c a b * … + 1 * c a b * (lF c) (Wg 1 a b) + 1 * c a b * (lF c) (Wg 1 a b) = 1 * … + 1 * ((lF c) (Wg 1 a b) * (1 * c a b + 0)) -/ ring
      --> z : ¬(a < 7 ∧ b < 7)
      --> ⊢ ↑(kp a b) * c a b * ∑ i ∈ range nL, ∑ i_1 ∈ range nL, ↑(kp i i_1) * (YY a b i i_1 * (lF c) (Wg 0 i i_1)) + 0 * c a b * (lF c) (Wg 1 a b) + 0 * c a b * (lF c) (Wg 1 a b) = ↑(kp a b) * (c a b * (∑ x ∈ range nL, ∑ x_1 ∈ range nL, ↑(kp x x_1) * (YY a b x x_1 * (lF c) (Wg 0 x x_1)) + 0 * (lF c) (Wg 1 a b))) + 0 * ((lF c) (Wg 1 a b) * (↑(kp a b) * c a b + 0))
      · ring
    · refine _root_.sc fun k hk => ?_
      --> k : ℕ;  hk : k < 4  ⊢ (long)
      rw [← sum3_comm]; refine _root_.sc fun x hx => ?_
      --> x : ℕ;  hx : x < vn k  ⊢ (long)
      have T (e a b) := baz_T fun f p q => YE e a b f p q * lF c (Wg f p q)
      --> T : ∀ (e a b : ℕ), ∑ k ∈ range 4, ∑ x ∈ range (vn k), ↑(vw k x) / 2 * (YE e a b (ve k x) (va k x) (vb k x) * (lF c) (Wg (ve k x) (va k x) (vb k x)) + YE e a b (ve k x) (vb k x) (va k x) * (lF c) (Wg (ve k x) (vb k x) (va k x))) = Su2 nL fun a_1 b_1 => ↑(kp a_1 b_1) * (YE e a b 0 a_1 b_1 * (lF c) (Wg 0 a_1 b_1)) + (if a_1 < 7 ∧ b_1 < 7 then 1 else 0) * (YE e a b 1 a_1 b_1 * (lF c) (Wg 1 a_1 b_1))
      --> ⊢ (long)
      simp only [← T]; simp only [mul_sum, ← sum_add_distrib, YE_sw _ (va k x) (vb k x)]
      rw [sum_eq_single_of_mem k (mem_range.2 hk)]
      · refine _root_.sc fun y _ => ?_
        --> y : ℕ;  x✝ : y < vn k  ⊢ (long)
        simp [sum_range_succ, w, YB, sgn]; ring
      · intro l hl n; refine sz fun y hy => ?_
        --> l : ℕ;  hl : l ∈ range 4;  n : l ≠ k;  y : ℕ;  hy : y < vn l  ⊢ (long)
        rcases lt_or_gt_of_ne n with q | q
        --> q : l < k  ⊢ (long)
        · have := FF.yoff k hk l q x hx y hy; /-> this : YE (ve k x) (va k x) (vb k x) (ve l y) (va l y) (vb l y) = 0 ∧ YE (ve k x) (va k x) (vb k x) (ve l y) (vb l y) (va l y) = 0  ⊢ (long) -/ simp [this]
        --> q : k < l  ⊢ (long)
        · have := FF.yoff l (mem_range.1 hl) k q y hy x hx
          --> this : YE (ve l y) (va l y) (vb l y) (ve k x) (va k x) (vb k x) = 0 ∧ YE (ve l y) (va l y) (vb l y) (ve k x) (vb k x) (va k x) = 0
          --> ⊢ (long)
          rw [YE_tr (ve k x), YE_tr (ve k x) (vb k x), YE_sw (ve k x) (va k x)] at this; simp [this]
  let v (i : ℕ × ℕ) := ∑ x ∈ range (vn i.1), b i.1 i.2 x • w i.1 i.2 x
  refine le_trans ?_ (h (∑ i ∈ range 4 ×ˢ range 2, v i))
  --> ⊢ … ≤ 2 * (lF c) (∑ i ∈ range 4 ×ˢ range 2, v i) - (gFm (∑ i ∈ range 4 ×ˢ range 2, v i)) (∑ i ∈ range 4 ×ˢ range 2, v i)
  rw [e1, ← sum_product', map_sum, map_sum, mul_sum, ← sum_sub_distrib]
  --> ⊢ ∑ x ∈ range 4 ×ˢ range 2, ∑ x_1 ∈ range (vn x.1), ∑ y ∈ range (vn x.1), (lF c) (w x.1 x.2 x_1) * YB x.1 x.2 x_1 y * (lF c) (w x.1 x.2 y) ≤ ∑ x ∈ range 4 ×ˢ range 2, (2 * (lF c) (v x) - … (v x))
  refine sum_le_sum fun i hi => ?_
  --> i : ℕ × ℕ;  hi : i ∈ range 4 ×ˢ range 2
  --> ⊢ ∑ x ∈ range (vn i.1), ∑ y ∈ range (vn i.1), (lF c) (w i.1 i.2 x) * YB i.1 i.2 x y * (lF c) (w i.1 i.2 y) ≤ 2 * (lF c) (v i) - … (v i)
  have hi' := hi; simp only [mem_product, mem_range] at hi'
  --> hi' : i.1 < 4 ∧ i.2 < 2
  rw [gF_symm, map_sum (gFm (v i)) v, sum_eq_single_of_mem i hi]
  --> ⊢ … ≤ 2 * (lF c) (v i) - (gFm (v i)) (v i)
  · exact hb _ _ hi'.1 hi'.2
  --> ⊢ ∀ b ∈ range 4 ×ˢ range 2, b ≠ i → (gFm (v i)) (v b) = 0
  · intro j hj n; simp only [mem_product, mem_range] at hj
    --> j : ℕ × ℕ;  n : j ≠ i;  hj : j.1 < 4 ∧ j.2 < 2  ⊢ (gFm (v i)) (v j) = 0
    simp only [v, map_sum, map_smul, LinearMap.sum_apply, LinearMap.smul_apply, smul_eq_mul, mul_sum]
    --> ⊢ ∑ x ∈ range (vn j.1), ∑ i_1 ∈ range (vn i.1), b j.1 j.2 x * (b i.1 i.2 i_1 * (gFm (w i.1 i.2 i_1)) (w j.1 j.2 x)) = 0
    refine sz fun y hy => sz fun x hx => ?_
    --> y : ℕ;  hy : y < vn j.1;  x : ℕ;  hx : x < vn i.1
    --> ⊢ b j.1 j.2 y * (b i.1 i.2 x * (gFm (w i.1 i.2 x)) (w j.1 j.2 y)) = 0
    rw [gw hi'.1 hi'.2 hx hj.1 hj.2 hy, if_neg fun q => n (Prod.ext q.1 q.2).symm]; /-> ⊢ b j.1 j.2 y * (b i.1 i.2 x * 0) = 0 -/ ring
end

end

-- MODULE Rdm
section
noncomputable section
open MeasureTheory Finset Numerics
section
variable {F : FV} {Q R : Fn → ℝ}
lemma E1_add (Q R : Fn → ℝ) : E1 F (fun u => Q u + R u) = E1 F Q + E1 F R := by simp only [E1, sum_add_distrib, In_add]
lemma E1_sub (Q R : Fn → ℝ) : E1 F (fun u => Q u - R u) = E1 F Q - E1 F R := by simp only [E1, sum_sub_distrib, In_sub]
lemma E1_mul (c : ℝ) (Q : Fn → ℝ) : E1 F (fun u => c * Q u) = c * E1 F Q := by simp only [E1, ← mul_sum, In_mul]
lemma E1_sum (s : Finset ℕ) (Q : ℕ → Fn → ℝ) : E1 F (fun u => ∑ i ∈ s, Q i u) = ∑ i ∈ s, E1 F (Q i) := by simp only [E1, In_sum]; /-> ⊢ (∑ x, ∑ i ∈ s, In 13 fun l => Q i (sl F x l)) = ∑ i ∈ s, ∑ i_1, In 13 fun l => Q i (sl F i_1 l) -/ exact sum_comm
lemma Ig1.add (h : Ig1 F Q) (k : Ig1 F R) : Ig1 F fun u => Q u + R u := by simp only [Ig1, sum_add_distrib]; /-> ⊢ Ig 13 fun l => ∑ x, Q (sl F x l) + ∑ x, R (sl F x l) -/ exact Integrable.add h k
lemma Ig1.sub (h : Ig1 F Q) (k : Ig1 F R) : Ig1 F fun u => Q u - R u := by simp only [Ig1, sum_sub_distrib]; /-> ⊢ Ig 13 fun l => ∑ x, Q (sl F x l) - ∑ x, R (sl F x l) -/ exact Integrable.sub h k
lemma Ig1.mul (h : Ig1 F Q) (c : ℝ) : Ig1 F fun u => c * Q u := by simp only [Ig1, ← mul_sum]; /-> ⊢ Ig 13 fun l => c * ∑ i, Q (sl F i l) -/ exact Integrable.const_mul h c
lemma Ig1.sum {s : Finset ℕ} {Q : ℕ → Fn → ℝ} (h : ∀ i, Ig1 F (Q i)) : Ig1 F fun u => ∑ i ∈ s, Q i u := by
  simp only [Ig1, sum_comm (s := univ)]; /-> ⊢ Ig 13 fun l => ∑ y ∈ s, ∑ x, Q y (sl F x l) -/ exact integrable_finset_sum _ fun i _ => h i
lemma Ig1.ipip (d : Dom F) {f g : Fn} (h : Sm f) (k : Sm g) : Ig1 F fun u => ip f u * ip g u :=
  (Dom.sum fun σ => (d.an h.bm σ).mul (d.an k.bm σ)).ig
lemma Ig1.pos (h : Ig1 F Q) (hs : ∀ σ l, Sm (sl F σ l)) (p : ∀ u, Sm u → 0 ≤ Q u) : 0 ≤ E1 F Q :=
  In_nonneg h fun _ => sum_nonneg fun _ _ => p _ (hs _ _)
end
def ff (j : ℕ) : Fn := prim (ft j) (fa j) (fz j)
def zet (q : ℕ) : Fn := ∑ j ∈ range nJ, ∑ p ∈ range nL, Af p q j • fun x => ff j x * phiL p x
def Wl (x y : Space) : ℝ := ∑ k ∈ range 4, wb k * Kg (wa k) x y
lemma wa_pos (k) : 0 < wa k := lt_max_of_lt_right (by norm_num)
lemma fe_pos (k) : 0 < fe k := lt_max_of_lt_right (by norm_num)
lemma fg_pos (k) : 0 < fg k := mul_pos two_pos (wa_pos _)
lemma ft_lt (j) : ft j < 13 := by unfold ft; /-> ⊢ (if j < nJ then min (ftd j) 4 else 0) < 13 -/ split_ifs <;> omega
lemma fa_pos {j} (h : j < nJ) : 0 < fa j := by have := fe_pos j; have := fg_pos j; rw [fa, if_pos h]; /-> this✝ : 0 < fe j;  this : 0 < fg j  ⊢ 0 < fe j * fg j / (fg j + fe j) -/ positivity
lemma Kg_bk {a : ℝ} (h : 0 ≤ a) : BK (Kg a) := ⟨by unfold Kg; fun_prop, 1, fun x => by
  --> ⊢ |(fun p => Kg a p.1 p.2) x| ≤ 1
  simp only [Kg, Real.abs_exp, Real.exp_le_one_iff, neg_nonpos]; /-> ⊢ 0 ≤ a * ‖x.1 - x.2‖ ^ 2 -/ positivity⟩
lemma Wl_bk : BK Wl := BM.sum fun k => (BM.const _).mul (Kg_bk (wa_pos k).le)
lemma Wl_diag (x) : Wl x x = ∑ k ∈ range 4, wb k := by simp [Wl, Kg]
lemma Kg_Kg {a : ℝ} (h : 0 < a) (x y : Space) : Integrable (fun z => Kg (2 * a) x z * Kg (2 * a) y z) ∧ ip (Kg (2 * a) x) (Kg (2 * a) y) = bas 0 (2 * a + 2 * a) * Kg a x y := by
  have : ∫ z, Kg (2 * a) x z * Kg (2 * a) y z = bas 0 (2 * a + 2 * a) * Kg a x y := by
    let f (i : Fin 3) (t : ℝ) := Real.exp (-(2 * a + 2 * a) * (t - (x i + y i) / 2) ^ 2)
    have e (z : Space) : Kg (2 * a) x z * Kg (2 * a) y z = f 0 (z 0) * f 1 (z 1) * f 2 (z 2) * Kg a x y := by
      simp only [Kg_eq, G1, f, ← Real.exp_add]; congr 1; ring
    have g (i) : ∫ t, f i t = √(Real.pi / (2 * a + 2 * a)) :=
      (integral_sub_right_eq_self (fun t => Real.exp (-(2 * a + 2 * a) * t ^ 2)) _).trans (integral_gaussian _)
    simp only [e]; rw [integral_mul_const, int3, g, g, g, bas]; /-> ⊢ √(Real.pi / (2 * a + 2 * a)) * √(Real.pi / (2 * a + 2 * a)) * √(Real.pi / (2 * a + 2 * a)) * Kg a x y = √(Real.pi / (2 * a + 2 * a)) ^ 3 / (2 * (2 * a + 2 * a)) ^ 0 * Kg a x y -/ ring
  have i : Integrable (fun z => Kg (2 * a) x z * Kg (2 * a) y z) := .of_integral_ne_zero (by rw [this]; unfold bas Kg; /-> ⊢ √(Real.pi / (2 * a + 2 * a)) ^ 3 / (2 * (2 * a + 2 * a)) ^ 0 * Real.exp (-(a * ‖x - y‖ ^ 2)) ≠ 0 -/ positivity)
  exact ⟨i, (LI_eq i).trans this⟩
def rhO (f : Fn) : FV := fun l => (l.map fun y => f y.1).sum
lemma rho_ofFn (f : Fn) {n} (z : Fin n → Yy) : rhO f (List.ofFn z) = ∑ i, f (z i).1 := by simp [rhO, List.map_ofFn, List.sum_ofFn]
lemma rho_mem {f : Fn} (h : BM f) (F : NW) : (fun l => rhO f l * F.1 l) ∈ NW := by
  refine ⟨Bd.dom (fun n => ?_) F.2.1, fun k y z l => ?_⟩
  --> n : ℕ
  --> ⊢ (Measurable fun z => rhO f (List.ofFn z)) ∧ ∃ C, ∀ (z : Fin n → Space × Fin 2), |rhO f (List.ofFn z)| ≤ C
  · simp only [rho_ofFn]; /-> ⊢ (Measurable fun z => ∑ i, f (z i).1) ∧ ∃ C, ∀ (z : Fin n → Space × Fin 2), |∑ i, f (z i).1| ≤ C -/ exact BM.sum fun i => h.comp (by fun_prop)
  --> k : List (Space × Fin 2);  y z : Space × Fin 2;  l : List (Space × Fin 2)
  --> ⊢ (fun l => rhO f l * ↑F l) (k ++ y :: z :: l) = -(fun l => rhO f l * ↑F l) (k ++ z :: y :: l)
  · simp only [rhO, List.map_append, List.map_cons, List.sum_append, List.sum_cons]; rw [F.2.2]; /-> ⊢ ((List.map (fun y => f y.1) k).sum + (f y.1 + (f z.1 + (List.map (fun y => f y.1) l).sum))) * -↑F (k ++ z :: y :: l) = -(((List.map (fun y => f y.1) k).sum + (f z.1 + (f y.1 + (List.map (fun y => f y.1) l).sum))) * ↑F (k ++ z :: y :: l)) -/ ring
variable [FF]
lemma ff_mu (j) : Mu (ff j) := by
  by_cases h : j < nJ
  --> h : j < nJ
  · exact (Sm.pr _ _ (fa_pos h)).mu
  --> h : ¬j < nJ
  · unfold ff prim; simp only [fa, if_neg h, G, zero_mul, neg_zero, Real.exp_zero, mul_one]; /-> ⊢ Mu fun x => Hh (ft j) x -/ exact Mu.hh _
lemma zet_sm (q) : Sm (zet q) := by
  have : zet q = fun x => ∑ j ∈ range nJ, ∑ p ∈ range nL, Af p q j * (ff j x * phiL p x) := by ext x; /-> x : Space  ⊢ zet q x = ∑ j ∈ range nJ, ∑ p ∈ range nL, Af p q j * (ff j x * phiL p x) -/ simp [zet]
  rw [this]; /-> ⊢ Sm fun x => ∑ j ∈ range nJ, ∑ p ∈ range nL, Af p q j * (ff j x * phiL p x) -/ exact Sm.sum _ fun j => Sm.sum _ fun p => ((phiL_sm p).mull (ff_mu j)).mull (Mu.const _)
lemma SL_eq (p q) : ip (phiL p) (phiL q) = SL p q := by
  rw [phiL, ip_lcl]; simp only [phiL, ip_lcr, chiL_ip (otL_lt p) (otL_lt q), SL]
  --> ⊢ (∑ x ∈ range (olL p), CL p x * ∑ x_1 ∈ range (olL q), CL q x_1 * if otL p = otL q then cw (otL p) * SpL (mm (otL p)) x x_1 else 0) = if otL p = otL q then cw (otL q) * ∑ k ∈ range (olL p), CL p k * S1L q k else 0
  split_ifs with h
  --> h : otL p = otL q
  --> ⊢ ∑ x ∈ range (olL p), CL p x * ∑ x_1 ∈ range (olL q), CL q x_1 * (cw (otL p) * SpL (mm (otL p)) x x_1) = …
  · simp only [S1L, Sq, mul_sum, h]; /-> ⊢ ∑ x ∈ range (olL p), ∑ i ∈ range (olL q), CL p x * (CL q i * (cw (otL q) * SpL (mm (otL q)) x i)) = ∑ x ∈ range (olL p), ∑ i ∈ range (olL q), cw (otL q) * (CL p x * (CL q i * SpL (mm (otL q)) x i)) -/ exact sum_congr rfl fun _ _ => sum_congr rfl fun _ _ => by ring
  --> h : ¬otL p = otL q  ⊢ ∑ x ∈ range (olL p), CL p x * ∑ x ∈ range (olL q), CL q x * 0 = 0
  · simp
lemma lr_point0 (X : Fin 14 → Space) (y : ℕ → ℝ) (u : ℝ) :
    2 * ∑ j ∈ range nJ, y j * ((∑ i, ff j (X i)) * u) - ∑ j ∈ range nJ, ∑ l ∈ range nJ, fO0 j l * (y j * y l) ≤ (∑ i, ∑ j, Wl (X i) (X j)) * (u * u) := by
  have key (k) (hk : k < 4) : 2 * ∑ j ∈ range nJ, (if fk j = k then y j * ((∑ i, ff j (X i)) * u) else 0) - ∑ j ∈ range nJ, (if fk j = k then ∑ l ∈ range nJ, fO0 j l * (y j * y l) else 0)
      ≤ (∑ i, ∑ j, wb k * Kg (wa k) (X i) (X j)) * (u * u) := by
    have w := FF.feat.2.1 k hk; have a := wa_pos k
    --> w : 0 < wb k;  a : 0 < wa k
    have b : 0 < bas 0 (2 * wa k + 2 * wa k) := by unfold bas; /-> ⊢ 0 < √(Real.pi / (2 * wa k + 2 * wa k)) ^ 3 / (2 * (2 * wa k + 2 * wa k)) ^ 0 -/ positivity
    have n (j) : 0 < fn j := by have := fe_pos j; have := fg_pos j; unfold fn; /-> this✝ : 0 < fe j;  this : 0 < fg j  ⊢ 0 < √(Real.pi / (fg j + fe j)) ^ 3 * (fg j / (fg j + fe j)) ^ mm (ft j) -/ positivity
    set L := wb k / bas 0 (2 * wa k + 2 * wa k)
    let R : Fn := ∑ i, Kg (2 * wa k) (X i)
    let h : Fn := ∑ j ∈ range nJ, (if fk j = k then y j / fn j else 0) • prim (ft j) (fe j) (fz j)
    have m : MemLp ((L * u) • R - h) 2 := by
      have m1 (j) : MemLp (prim (ft j) (fe j) (fz j)) 2 volume := (Sm.pr (ft j) (fz j) (fe_pos j)).l2
      have m2 : MemLp h 2 volume := memLp_finset_sum' (range nJ) (f := fun j => (if fk j = k then y j / fn j else 0) • prim (ft j) (fe j) (fz j)) fun j _ => (m1 j).const_smul _
      suffices m3 : ∀ i, MemLp (Kg (2 * wa k) (X i)) 2 volume by
        --> m3 : ∀ (i : Fin 14), MemLp (Kg (2 * wa k) (X i)) 2 volume
        have m4 : MemLp R 2 volume := memLp_finset_sum' univ (f := fun i => Kg (2 * wa k) (X i)) fun i _ => m3 i
        exact (m4.const_smul (L * u)).sub m2
      intro i
      --> i : Fin 14
      refine (memLp_two_iff_integrable_sq (Continuous.aestronglyMeasurable (by unfold Kg; fun_prop))).2 ?_
      --> ⊢ Integrable (fun x => Kg (2 * wa k) (X i) x ^ 2) volume
      simpa only [sq] using (Kg_Kg a (X i) (X i)).1
    have p : 0 ≤ ip ((L * u) • R - h) ((L * u) • R - h) := LI_nonneg (m.integrable_mul m) fun _ => mul_self_nonneg _
    simp only [map_sub, map_smul, LinearMap.sub_apply, LinearMap.smul_apply, smul_eq_mul, ip_comm R h] at p
    --> p : 0 ≤ L * u * (L * u * (ip R) R - (ip h) R) - (L * u * (ip h) R - (ip h) h)
    have e1 : ∑ i, ∑ j, wb k * Kg (wa k) (X i) (X j) = L * ip R R := by
      simp only [R, map_sum, LinearMap.sum_apply, (Kg_Kg a _ _).2, mul_sum]; rw [sum_comm]
      --> ⊢ ∑ y, ∑ x, wb k * Kg (wa k) (X x) (X y) = ∑ x, ∑ i, L * (bas 0 (2 * wa k + 2 * wa k) * Kg (wa k) (X i) (X x))
      exact sum_congr rfl fun _ _ => sum_congr rfl fun _ _ => by simp only [L]; /-> x✝³ : Fin 14;  x✝² : x✝³ ∈ univ;  x✝¹ : Fin 14;  x✝ : x✝¹ ∈ univ  ⊢ wb k * Kg (wa k) (X x✝¹) (X x✝³) = wb k / bas 0 (2 * wa k + 2 * wa k) * (bas 0 (2 * wa k + 2 * wa k) * Kg (wa k) (X x✝¹) (X x✝³)) -/ rw [← mul_assoc, div_mul_cancel₀ _ b.ne']
    have e2 : ∑ j ∈ range nJ, (if fk j = k then y j * ((∑ i, ff j (X i)) * u) else 0) = u * ip h R := by
      simp only [h, map_sum ip, LinearMap.sum_apply, mul_sum, map_smul, LinearMap.smul_apply, smul_eq_mul]
      --> ⊢ … = ∑ i ∈ range nJ, u * ((if fk i = k then y i / fn i else 0) * (ip (prim (ft i) (fe i) (fz i))) R)
      refine sum_congr rfl fun j _ => ?_
      --> j : ℕ;  x✝ : j ∈ range nJ
      --> ⊢ (if fk j = k then y j * ((∑ i, ff j (X i)) * u) else 0) = u * ((if fk j = k then y j / fn j else 0) * (ip (prim (ft j) (fe j) (fz j))) R)
      split_ifs with q
      --> q : fk j = k  ⊢ y j * ((∑ i, ff j (X i)) * u) = u * (y j / fn j * (ip (prim (ft j) (fe j) (fz j))) R)
      · subst q
        --> hk : fk j < 4;  w : 0 < wb (fk j);  a : 0 < wa (fk j);  b : 0 < bas 0 (2 * wa (fk j) + 2 * wa (fk j))
        --> e1 : ∑ i, ∑ j_1, wb (fk j) * Kg (wa (fk j)) (X i) (X j_1) = L * (ip R) R
        have this (x) : ip (prim (ft j) (fe j) (fz j)) (Kg (2 * wa (fk j)) x) = fn j * ff j x := by
          refine (conv_prim (ft_lt j) (fe_pos j) (fg_pos j).le _ x).trans ?_
          --> ⊢ √(Real.pi / (fe j + fg j)) ^ 3 * (fg j / (fe j + fg j)) ^ mm (ft j) * prim (ft j) (fe j * (fg j / (fe j + fg j))) (fz j) x = fn j * ff j x
          rw [ff, fa, if_pos (by simpa using ‹j ∈ range nJ›), mul_div_assoc, fn, add_comm (fe j)]
        simp only [R, map_sum, this, ← mul_sum]; have := n j; /-> this : 0 < fn j  ⊢ y j * ((∑ i, ff j (X i)) * u) = u * (y j / fn j * (fn j * ∑ i, ff j (X i))) -/ field_simp
      --> q : ¬fk j = k  ⊢ 0 = u * (0 * (ip (prim (ft j) (fe j) (fz j))) R)
      · simp
    have e3 : L * ∑ j ∈ range nJ, (if fk j = k then ∑ l ∈ range nJ, fO0 j l * (y j * y l) else 0) = ip h h := by
      simp only [h, map_sum, LinearMap.sum_apply, mul_sum, map_smul, LinearMap.smul_apply, smul_eq_mul]; rw [sum_comm]
      --> ⊢ (∑ i ∈ range nJ, L * if fk i = k then ∑ l ∈ range nJ, fO0 i l * (y i * y l) else 0) = ∑ y_1 ∈ range nJ, ∑ x ∈ range nJ, (if fk x = k then y x / fn x else 0) * ((if fk y_1 = k then y y_1 / fn y_1 else 0) * (ip (prim (ft y_1) (fe y_1) (fz y_1))) (prim (ft x) (fe x) (fz x)))
      refine sum_congr rfl fun j _ => ?_
      --> j : ℕ;  x✝ : j ∈ range nJ
      --> ⊢ (L * if fk j = k then ∑ l ∈ range nJ, fO0 j l * (y j * y l) else 0) = ∑ x ∈ range nJ, … * ((if fk j = k then y j / fn j else 0) * (ip (prim (ft j) (fe j) (fz j))) (prim (ft x) (fe x) (fz x)))
      by_cases q : fk j = k
      swap; /-> q : ¬fk j = k -/ · simp [q]
      --> q : fk j = k
      simp only [if_pos q, mul_sum]; refine sum_congr rfl fun l _ => ?_
      --> l : ℕ;  x✝ : l ∈ range nJ
      --> ⊢ L * (fO0 j l * (y j * y l)) = (if fk l = k then y l / fn l else 0) * (y j / fn j * (ip (prim (ft j) (fe j) (fz j))) (prim (ft l) (fe l) (fz l)))
      rw [ip_prim (ft_lt j) (ft_lt l) (add_pos (fe_pos j) (fe_pos l)), fO0, dw]; have := n j; have := n l
      --> this✝ : 0 < fn j;  this : 0 < fn l
      --> ⊢ L * ((if fk j = fk l ∧ ft j = ft l then bas 0 (fg j + fg j) / wb (fk j) * (cw (ft j) * ovl (mm (ft j)) (fe j) (fz j) (fe l) (fz l) / (fn j * fn l)) else 0) * (y j * y l)) = … * (y j / fn j * ((if ft j = ft l then cw (ft j) else 0) * ovl (mm (ft j)) (fe j) (fz j) (fe l) (fz l)))
      split_ifs <;> first | omega | (simp only [L, fg, q]; generalize bas 0 _ = B at *; field_simp; done) | simp
    rw [e1, e2]; refine le_of_mul_le_mul_left ?_ (show 0 < L by positivity)
    --> ⊢ L * (2 * (u * (ip h) R) - …) ≤ L * (L * (ip R) R * (u * u))
    rw [mul_sub, e3]; /-> ⊢ L * (2 * (u * (ip h) R)) - (ip h) h ≤ L * (L * (ip R) R * (u * u)) -/ linarith
  have := sle key
  --> this : ∑ i ∈ range 4, ((2 * ∑ j ∈ range nJ, if fk j = i then y j * ((∑ i, ff j (X i)) * u) else 0) - ∑ j ∈ range nJ, if fk j = i then ∑ l ∈ range nJ, fO0 j l * (y j * y l) else 0) ≤ ∑ i ∈ range 4, (∑ i_1, ∑ j, wb i * Kg (wa i) (X i_1) (X j)) * (u * u)
  rw [sum_sub_distrib, ← mul_sum, sum_comm, sum_comm (s := range 4), ← sum_mul, ← sum3_comm] at this
  --> this : ((2 * ∑ y_1 ∈ range nJ, ∑ x ∈ range 4, if fk y_1 = x then y y_1 * ((∑ i, ff y_1 (X i)) * u) else 0) - ∑ y_1 ∈ range nJ, ∑ x ∈ range 4, if fk y_1 = x then ∑ l ∈ range nJ, fO0 y_1 l * (y y_1 * y l) else 0) ≤ (∑ i, ∑ j, ∑ k ∈ range 4, wb k * Kg (wa k) (X i) (X j)) * (u * u)
  refine le_trans (le_of_eq ?_) this
  --> ⊢ … = (2 * ∑ y_1 ∈ range nJ, ∑ x ∈ range 4, if fk y_1 = x then y y_1 * ((∑ i, ff y_1 (X i)) * u) else 0) - ∑ y_1 ∈ range nJ, ∑ x ∈ range 4, if fk y_1 = x then ∑ l ∈ range nJ, fO0 y_1 l * (y y_1 * y l) else 0
  congr 1; congr 1
  --> ⊢ ∑ j ∈ range nJ, y j * ((∑ i, ff j (X i)) * u) = ∑ y_1 ∈ range nJ, ∑ x ∈ range 4, if fk y_1 = x then y y_1 * ((∑ i, ff y_1 (X i)) * u) else 0
  all_goals exact _root_.sc fun j hj => by simp [(FF.feat.2.2 j hj).1]
lemma lr_point (X : Fin 14 → Space) (y : ℕ → ℝ) (u : ℝ) :
    2 * ∑ j ∈ range nJ, y j * ((∑ i, ff j (X i)) * u) - ∑ j ∈ range nJ, ∑ l ∈ range nJ, fO j l * (y j * y l) ≤ (∑ i, ∑ j, Wl (X i) (X j)) * (u * u) := by
  have a := lr_point0 X y u
  --> a : 2 * ∑ j ∈ range nJ, y j * ((∑ i, ff j (X i)) * u) - ∑ j ∈ range nJ, ∑ l ∈ range nJ, fO0 j l * (y j * y l) ≤ (∑ i, ∑ j, Wl (X i) (X j)) * (u * u)
  have b := FF.fOp y
  have e (j l) : y j * (fO j l - fO0 j l) * y l = fO j l * (y j * y l) - fO0 j l * (y j * y l) := by ring
  simp only [e, sum_sub_distrib] at b
  --> b : 0 ≤ ∑ x ∈ range nJ, ∑ x_1 ∈ range nJ, fO x x_1 * (y x * y x_1) - ∑ x ∈ range nJ, ∑ x_1 ∈ range nJ, fO0 x x_1 * (y x * y x_1)
  linarith
def CL' : CAR (ℕ × Fin 2) NW := fock phiL phiL_sm
lemma CL_S (p σ q τ) : CL'.S (p, σ) (q, τ) = if σ = τ then SL p q else 0 := by rw [← SL_eq]; /-> ⊢ CL'.S (p, σ) (q, τ) = if σ = τ then (ip (phiL p)) (phiL q) else 0 -/ rfl
lemma gam_eq (Ψ : NW) (p q) : CL'.gam Ψ p q = E1 Ψ.1 fun u => ip (phiL p) u * ip (phiL q) u := by rw [E1, In_sum]; /-> ⊢ CL'.gam Ψ p q = ∑ i, In 13 fun l => (ip (phiL p)) (sl (↑Ψ) i l) * (ip (phiL q)) (sl (↑Ψ) i l) -/ rfl
lemma two_body (Ψ : NW) {K} (h : BK K) (p : ∀ x y, 0 ≤ K x y ∧ 1 ≤ KrL x y * K x y) : Su4 nL (fun a b c d => YY a b c d * CL'.Gam Ψ a b c d) ≤ E2 Ψ.1 K := by
  have d := Ψ.2.1
  --> d : Dom ↑Ψ
  obtain ⟨d2, e⟩ := E2_eq d h
  --> d2 : ∀ (σ τ : Fin 2), Dom fun l => ∫ (p : Space × Space), K p.1 p.2 * (↑Ψ ((p.1, σ) :: (p.2, τ) :: l) * ↑Ψ ((p.1, σ) :: (p.2, τ) :: l))
  --> e : E2 (↑Ψ) K = ∑ σ, ∑ τ, In 12 fun l => ∫ (p : Space × Space), K p.1 p.2 * (↑Ψ ((p.1, σ) :: (p.2, τ) :: l) * ↑Ψ ((p.1, σ) :: (p.2, τ) :: l))
  let c (σ τ l a b) := anX (phiL b) τ (anX (phiL a) σ Ψ.1) l
  have dc (σ τ a b) : Dom fun l => c σ τ l a b := (d.an (phiL_sm a).bm σ).an (phiL_sm b).bm τ
  have : Su4 nL (fun a b c d => YY a b c d * CL'.Gam Ψ a b c d) = ∑ σ, ∑ τ, In 12 fun l => Su4 nL fun a b p q => YY a b p q * (c σ τ l a b * c σ τ l p q) := by
    simp only [Su4, In_sum, In_mul, CAR.Gam, Fin.sum_univ_two, mul_add, sum_add_distrib]; rfl
  rw [this, e]
  --> ⊢ (∑ σ, ∑ τ, In 12 fun l => Su4 nL fun a b p q => YY a b p q * (c σ τ l a b * c σ τ l p q)) ≤ ∑ σ, ∑ τ, In 12 fun l => ∫ (p : Space × Space), K p.1 p.2 * (↑Ψ ((p.1, σ) :: (p.2, τ) :: l) * ↑Ψ ((p.1, σ) :: (p.2, τ) :: l))
  refine sum_le_sum fun σ _ => sum_le_sum fun τ _ => In_mono (Dom.sum fun _ => Dom.sum fun _ => Dom.sum fun _ => Dom.sum fun _ => ((dc _ _ _ _).mul (dc _ _ _ _)).cmul _).ig (d2 σ τ).ig fun l _ => bazley _ _ fun v => ?_
  --> σ : Fin 2;  x✝² : σ ∈ univ;  τ : Fin 2;  x✝¹ : τ ∈ univ;  l : List (Space × Fin 2)
  --> x✝ : l.length = 12;  v : ℕ → ℕ → ℝ  ⊢ 2 * (lF (c σ τ l)) v - (gFm v) v ≤ …
  let u (z : Space × Space) := Ψ.1 ((z.1, σ) :: (z.2, τ) :: l)
  let b (z : Space × Space) := Su2 nL fun a b => v a b * (phiL a z.1 * phiL b z.2)
  have i1 : Integrable fun z => K z.1 z.2 * (u z * u z) := BM.int h ((d.mul d).int2 σ τ l)
  have j2 (a b) : Integrable fun z : Space × Space => phiL b z.2 * (phiL a z.1 * u z) :=
    ((phiL_sm b).bm.comp measurable_snd).int (((phiL_sm a).bm.comp measurable_fst).int (d.int2 σ τ l))
  have pp (a b) : Integrable fun x => phiL a x * phiL b x := ((phiL_sm b).mull (phiL_sm a).mu).int
  have e2 : (fun z => b z * u z) = fun z => Su2 nL fun a b => v a b * (phiL b z.2 * (phiL a z.1 * u z)) := by
    ext z; simp only [b, Su2, sum_mul]; /-> z : Space × Space  ⊢ ∑ x ∈ range nL, ∑ i ∈ range nL, v x i * (phiL x z.1 * phiL i z.2) * u z = ∑ x ∈ range nL, ∑ x_1 ∈ range nL, v x x_1 * (phiL x_1 z.2 * (phiL x z.1 * u z)) -/ exact Su2_congr fun _ _ _ _ => by ring
  have e3 : (fun z => b z * (b z * KrL z.1 z.2)) = fun z => Su4 nL fun a b p q => v a b * (v p q * (phiL a z.1 * phiL p z.1 * (phiL b z.2 * phiL q z.2) * KrL z.1 z.2)) := by
    ext z; simp only [b, Su2, sum_mul]; simp only [mul_sum]; /-> z : Space × Space  ⊢ ∑ x ∈ range nL, ∑ x_1 ∈ range nL, ∑ x_2 ∈ range nL, ∑ i ∈ range nL, v x x_1 * (phiL x z.1 * phiL x_1 z.2) * (v x_2 i * (phiL x_2 z.1 * phiL i z.2) * KrL z.1 z.2) = … -/ exact Su4_congr fun _ _ _ _ _ _ _ _ => by ring
  have i2 : Integrable fun z => b z * u z := by
    rw [e2]; /-> ⊢ Integrable (fun z => Su2 nL fun a b => v a b * (phiL b z.2 * (phiL a z.1 * u z))) volume -/ exact integrable_finset_sum _ fun _ _ => integrable_finset_sum _ fun _ _ => (j2 _ _).const_mul _
  have i3 : Integrable fun z => b z * (b z * KrL z.1 z.2) := by
    rw [e3]; exact integrable_finset_sum _ fun _ _ => integrable_finset_sum _ fun _ _ => integrable_finset_sum _ fun _ _ => integrable_finset_sum _ fun _ _ =>
      ((KrL_ker.int (pp _ _) (pp _ _)).const_mul _).const_mul _
  have l2 : lF (c σ τ l) v = LI fun z => b z * u z := by
    rw [e2]; simp only [Su2, LI_sum, LI_mul (v _ _), LI_eq (j2 _ _)]
    --> ⊢ (lF (c σ τ l)) v = ∑ x ∈ range nL, ∑ x_1 ∈ range nL, v x x_1 * ∫ (x_2 : Space × Space), phiL x_1 x_2.2 * (phiL x x_2.1 * u x_2)
    exact Su2_congr fun a _ b _ => congrArg _ (an_an2 d (phiL_sm a).bm (phiL_sm b).bm σ τ l)
  have l3 : gFm v v = LI fun z => b z * (b z * KrL z.1 z.2) := by
    rw [e3, gF_eq]; simp only [Su4, LI_sum, LI_mul (v _ _)]
    --> ⊢ ∑ x ∈ range nL, ∑ x_1 ∈ range nL, ∑ x_2 ∈ range nL, ∑ x_3 ∈ range nL, v x x_1 * (v x_2 x_3 * eriL x x_2 x_1 x_3) = ∑ x ∈ range nL, ∑ x_1 ∈ range nL, ∑ x_2 ∈ range nL, ∑ x_3 ∈ range nL, v x x_1 * (v x_2 x_3 * LI fun x_4 => phiL x x_4.1 * phiL x_2 x_4.1 * (phiL x_1 x_4.2 * phiL x_3 x_4.2) * KrL x_4.1 x_4.2)
    exact Su4_congr fun a _ b _ p _ q _ => by rw [LI_eq (KrL_ker.int (pp a p) (pp b q)), eriL, c4, KrL_ker.cou_eq (pp _ _) (pp _ _)]
  rw [l2, l3, ← LI_mul, ← LI_sub]
  --> ⊢ (LI fun x => 2 * (b x * u x) - b x * (b x * KrL x.1 x.2)) ≤ …
  refine le_trans (LI_mono ((i2.const_mul 2).sub i3) i1 fun z => ?_) (LI_eq i1).le
  --> z : Space × Space  ⊢ 2 * (b z * u z) - b z * (b z * KrL z.1 z.2) ≤ K z.1 z.2 * (u z * u z)
  obtain ⟨p1, p2⟩ := p z.1 z.2
  --> p1 : 0 ≤ K z.1 z.2;  p2 : 1 ≤ KrL z.1 z.2 * K z.1 z.2
  have g : 0 < KrL z.1 z.2 := by by_contra n; /-> n : ¬0 < KrL z.1 z.2  ⊢ False -/ nlinarith
  refine le_of_mul_le_mul_left ?_ g
  --> ⊢ KrL z.1 z.2 * (2 * (b z * u z) - b z * (b z * KrL z.1 z.2)) ≤ KrL z.1 z.2 * (K z.1 z.2 * (u z * u z))
  try simp only [Pi.sub_apply]
  nlinarith [mul_self_nonneg (u z - KrL z.1 z.2 * b z), mul_le_mul_of_nonneg_right p2 (mul_self_nonneg (u z))]
lemma Af_zero (j) {M : ℕ → ℕ → ℝ} (h : ∀ p q, M p q = M q p) : ∑ p ∈ range nL, ∑ q ∈ range nL, Af p q j * M p q = 0 := by
  have : ∑ p ∈ range nL, ∑ q ∈ range nL, Af p q j * M p q = -∑ p ∈ range nL, ∑ q ∈ range nL, Af p q j * M p q := by
    simp only [← sum_neg_distrib]; rw [sum_comm]; /-> ⊢ ∑ y ∈ range nL, ∑ x ∈ range nL, Af x y j * M x y = ∑ x ∈ range nL, ∑ x_1 ∈ range nL, -(Af x x_1 j * M x x_1) -/ exact sum_congr rfl fun p _ => sum_congr rfl fun q _ => by rw [h p q, Af, Af]; /-> p : ℕ;  x✝¹ : p ∈ range nL;  q : ℕ;  x✝ : q ∈ range nL  ⊢ ((if p < 7 then ad j q p else 0) - if q < 7 then ad j p q else 0) * M q p = -(((if q < 7 then ad j p q else 0) - if p < 7 then ad j q p else 0) * M q p) -/ ring
  linarith
lemma lr_quad {W : Type} [AddCommGroup W] [Module ℝ W] (C : CAR (ℕ × Fin 2) W) (Ψ : W) (A : ℕ → W) (hA : ∀ j, A j = ∑ p ∈ range nL, ∑ q ∈ range nL, Af p q j • C.EE Ψ p q) :
    ∑ j ∈ range nJ, ∑ l ∈ range nJ, fO j l * C.B 14 (fm j • Ψ + A j) (fm l • Ψ + A l) = (∑ i ∈ range nJ, ∑ k ∈ range nJ, fm i * fO i k * fm k) * C.B 14 Ψ Ψ
      + 2 * Su4 nL (fun p r q s => AA p r q s * C.B 14 (C.EE Ψ p r) (C.EE Ψ q s)) := by
  have z (j) : C.B 14 Ψ (A j) = 0 := by simp only [hA, map_sum, map_smul, smul_eq_mul, CAR.EE_one]; /-> ⊢ ∑ x ∈ range nL, ∑ x_1 ∈ range nL, Af x x_1 j * C.gam Ψ x x_1 = 0 -/ exact Af_zero j (C.gam_symm Ψ)
  have a (p r q s) : 2 * AA p r q s = ∑ j ∈ range nJ, ∑ l ∈ range nJ, Af p r j * fO j l * Af q s l := by
    have z {p q} (h : ¬(p < 7 ∨ q < 7)) (j) : Af p q j = 0 := by rw [Af, if_neg (by omega), if_neg (by omega), sub_self]
    by_cases h : p < 7 ∨ r < 7
    swap; /-> h : ¬(p < 7 ∨ r < 7) -/ · simp [AA, z h]
    --> h : p < 7 ∨ r < 7
    by_cases k : q < 7 ∨ s < 7
    swap; /-> k : ¬(q < 7 ∨ s < 7) -/ · simp [AA, z k, k]
    --> k : q < 7 ∨ s < 7
    simp only [AA, OA, h, k, and_self, if_true, mul_sum, sum_div]; /-> ⊢ ∑ x ∈ range nJ, ∑ i ∈ range nJ, 2 * (Af p r x * (fO x i * Af q s i / 2)) = … -/ exact sum_congr rfl fun _ _ => sum_congr rfl fun _ _ => by ring
  have b : 2 * Su4 nL (fun p r q s => AA p r q s * C.B 14 (C.EE Ψ p r) (C.EE Ψ q s)) = ∑ j ∈ range nJ, ∑ l ∈ range nJ, fO j l * C.B 14 (A j) (A l) := by
    rw [← Su4_sw]
    --> ⊢ (2 * Su4 nL fun a b c d => AA c d a b * ((C.B 14) (C.EE Ψ c d)) (C.EE Ψ a b)) = …
    simp only [Su4, mul_sum, ← mul_assoc, a, hA, map_sum, map_smul, LinearMap.sum_apply, LinearMap.smul_apply, smul_eq_mul, sum_mul]
    --> ⊢ ∑ x ∈ range nL, ∑ x_1 ∈ range nL, ∑ x_2 ∈ range nL, ∑ x_3 ∈ range nL, ∑ x_4 ∈ range nJ, ∑ i ∈ range nJ, Af x_2 x_3 x_4 * fO x_4 i * Af x x_1 i * ((C.B 14) (C.EE Ψ x_2 x_3)) (C.EE Ψ x x_1) = ∑ x ∈ range nJ, ∑ x_1 ∈ range nJ, ∑ x_2 ∈ range nL, ∑ x_3 ∈ range nL, ∑ x_4 ∈ range nL, ∑ x_5 ∈ range nL, fO x x_1 * Af x_2 x_3 x_1 * Af x_4 x_5 x * ((C.B 14) (C.EE Ψ x_4 x_5)) (C.EE Ψ x_2 x_3)
    rw [sum4_comm (range nJ)]; refine sum_congr rfl fun _ _ => sum_congr rfl fun _ _ => ?_
    --> x✝³ : ℕ;  x✝² : x✝³ ∈ range nL;  x✝¹ : ℕ;  x✝ : x✝¹ ∈ range nL
    --> ⊢ ∑ x ∈ range nL, ∑ x_1 ∈ range nL, ∑ x_2 ∈ range nJ, ∑ i ∈ range nJ, Af x x_1 x_2 * fO x_2 i * Af x✝³ x✝¹ i * ((C.B 14) (C.EE Ψ x x_1)) (C.EE Ψ x✝³ x✝¹) = ∑ i ∈ range nJ, ∑ j ∈ range nJ, ∑ x ∈ range nL, ∑ x_1 ∈ range nL, fO i j * Af x✝³ x✝¹ j * Af x x_1 i * ((C.B 14) (C.EE Ψ x x_1)) (C.EE Ψ x✝³ x✝¹)
    rw [sum4_comm (range nJ)]; /-> ⊢ … = ∑ k ∈ range nL, ∑ l ∈ range nL, ∑ i ∈ range nJ, ∑ j ∈ range nJ, fO i j * Af x✝³ x✝¹ j * Af k l i * ((C.B 14) (C.EE Ψ k l)) (C.EE Ψ x✝³ x✝¹) -/ exact sum_congr rfl fun _ _ => sum_congr rfl fun _ _ => sum_congr rfl fun _ _ => sum_congr rfl fun _ _ => by ring
  simp only [b, sum_mul, ← sum_add_distrib, map_add, map_smul, LinearMap.add_apply, LinearMap.smul_apply, smul_eq_mul, C.symm 14 (A _) Ψ, z]
  --> ⊢ ∑ x ∈ range nJ, ∑ x_1 ∈ range nJ, fO x x_1 * (fm x_1 * (fm x * ((C.B 14) Ψ) Ψ + 0) + (fm x * 0 + ((C.B 14) (A x)) (A x_1))) = ∑ x ∈ range nJ, ∑ x_1 ∈ range nJ, (fm x * fO x x_1 * fm x_1 * ((C.B 14) Ψ) Ψ + fO x x_1 * ((C.B 14) (A x)) (A x_1))
  exact sum_congr rfl fun _ _ => sum_congr rfl fun _ _ => by ring
lemma long_range (Ψ : NW) : ∑ j ∈ range nJ, fm j * E1 Ψ.1 (PV (ff j)) + ∑ q ∈ range nL, E1 Ψ.1 (fun u => ip (zet q) u * ip (phiL q) u)
    - ((∑ i ∈ range nJ, ∑ k ∈ range nJ, fm i * fO i k * fm k) / 2 + 7 * ∑ k ∈ range 4, wb k) * CL'.B 14 Ψ Ψ
    - Su4 nL (fun p r q s => AA p r q s * CL'.B 14 (CL'.EE Ψ p r) (CL'.EE Ψ q s)) ≤ E2 Ψ.1 Wl / 2 := by
  have d := Ψ.2.1
  --> d : Dom ↑Ψ
  obtain ⟨A, hA⟩ : ∃ A : ℕ → NW, ∀ j, A j = ∑ p ∈ range nL, ∑ q ∈ range nL, Af p q j • CL'.EE Ψ p q := ⟨_, fun _ => rfl⟩
  obtain ⟨Y, hY⟩ : ∃ Y : ℕ → NW, ∀ j, Y j = fm j • Ψ + A j := ⟨_, fun _ => rfl⟩
  have fb {j} (h : j < nJ) : BM (ff j) := (Sm.pr _ _ (fa_pos h)).bm
  obtain ⟨R, hR⟩ : ∃ R : ℕ → NW, ∀ j < nJ, ∀ l, (R j).1 l = rhO (ff j) l * Ψ.1 l :=
    ⟨fun j => if h : j < nJ then ⟨_, rho_mem (fb h) Ψ⟩ else 0, fun j h l => by simp only [dif_pos h]⟩
  have eB (n) (F H : NW) : In n (fun l => F.1 l * H.1 l) = CL'.B n F H := rfl
  have m : In 14 (fun l => 2 * ∑ j ∈ range nJ, (Y j).1 l * (R j).1 l - ∑ j ∈ range nJ, ∑ k ∈ range nJ, fO j k * ((Y j).1 l * (Y k).1 l)) ≤ JJ Ψ.1 fun x => ∑ i, ∑ j, Wl (x i) (x j) := by
    refine In_mono (((Dom.sum fun j => (Y j).2.1.mul (R j).2.1).cmul 2).sub (Dom.sum fun j => Dom.sum fun k => ((Y j).2.1.mul (Y k).2.1).cmul _)).ig
      ((BM.pos (BM.sum fun i => BM.sum fun j => Wl_bk.two i j)).dom (d.mul d)).ig fun l hl => ?_
    --> l : List (Space × Fin 2);  hl : l.length = 14
    --> ⊢ … ≤ ((fun x => ∑ i, ∑ j, Wl (x i) (x j)) fun i => (toFn l i).1) * (↑Ψ l * ↑Ψ l)
    refine le_trans (le_of_eq ?_) (lr_point (fun i => (toFn l i).1) (fun j => (Y j).1 l) (Ψ.1 l))
    --> ⊢ … = 2 * ∑ j ∈ range nJ, ↑(Y j) l * ((∑ i, ff j (toFn l i).1) * ↑Ψ l) - ∑ j ∈ range nJ, ∑ l_1 ∈ range nJ, fO j l_1 * (↑(Y j) l * ↑(Y l_1) l)
    congr 2; refine _root_.sc fun j hj => ?_
    --> j : ℕ;  hj : j < nJ  ⊢ ↑(Y j) l * ↑(R j) l = ↑(Y j) l * ((∑ i, ff j (toFn l i).1) * ↑Ψ l)
    rw [hR j hj, ← rho_ofFn, ofFn_toFn hl]
  rw [JJ_T2 d Ψ.2.2 Wl_bk Wl_diag, In_sub, In_mul] at m
  --> m : ((2 * In 14 fun l => ∑ j ∈ range nJ, ↑(Y j) l * ↑(R j) l) - In 14 fun l => …) ≤ E2 (↑Ψ) Wl + (14 * ∑ k ∈ range 4, wb k) * In 14 fun l => ↑Ψ l * ↑Ψ l
  simp only [In_sum, In_mul (fO _ _), eB] at m
  --> m : 2 * ∑ x ∈ range nJ, ((CL'.B 14) (Y x)) (R x) - ∑ x ∈ range nJ, ∑ x_1 ∈ range nJ, fO x x_1 * ((CL'.B 14) (Y x)) (Y x_1) ≤ E2 (↑Ψ) Wl + (14 * ∑ k ∈ range 4, wb k) * ((CL'.B 14) Ψ) Ψ
  simp only [hY] at m; rw [lr_quad CL' Ψ A hA] at m
  --> m : 2 * ∑ x ∈ range nJ, ((CL'.B 14) (fm x • Ψ + A x)) (R x) - ((∑ i ∈ range nJ, ∑ k ∈ range nJ, fm i * fO i k * fm k) * ((CL'.B 14) Ψ) Ψ + 2 * Su4 nL fun p r q s => AA p r q s * ((CL'.B 14) (CL'.EE Ψ p r)) (CL'.EE Ψ q s)) ≤ …
  have e : ∑ j ∈ range nJ, CL'.B 14 (fm j • Ψ + A j) (R j) = ∑ j ∈ range nJ, (fm j * E1 Ψ.1 (PV (ff j)) +
      ∑ p ∈ range nL, ∑ q ∈ range nL, Af p q j * E1 Ψ.1 fun u => ip (fun x => ff j x * phiL p x) u * ip (phiL q) u) := by
    refine _root_.sc fun j hj => ?_
    --> j : ℕ;  hj : j < nJ  ⊢ ((CL'.B 14) (fm j • Ψ + A j)) (R j) = fm j * E1 (↑Ψ) (PV (ff j)) + …
    have e1 : CL'.B 14 Ψ (R j) = E1 Ψ.1 (PV (ff j)) := by
      rw [← JJ_T1 d Ψ.2.2 (fb hj), ← eB, JJ, In, In]; congr 2; ext z; rw [hR j hj, rho_ofFn, toFn_ofFn]; /-> z : Fin 14 → Space × Fin 2  ⊢ ↑Ψ (List.ofFn z) * ((∑ i, ff j (z i).1) * ↑Ψ (List.ofFn z)) = (∑ i, ff j ((fun i => (z i).1) i)) * (↑Ψ (List.ofFn z) * ↑Ψ (List.ofFn z)) -/ ring
    let M (p q) := ∑ σ, In 13 fun l => rhO (ff j) l * (anX (phiL p) σ Ψ.1 l * anX (phiL q) σ Ψ.1 l)
    have e2 (p q) : CL'.B 14 (CL'.EE Ψ p q) (R j) = (E1 Ψ.1 fun u => ip (fun x => ff j x * phiL p x) u * ip (phiL q) u) + M p q := by
      rw [CAR.EE, map_sum, LinearMap.sum_apply, E1, In_sum, ← sum_add_distrib]
      --> ⊢ ∑ d, ((CL'.B 14) ((CL'.c (p, d)) ((CL'.a (q, d)) Ψ))) (R j) = ∑ x, ((In 13 fun l => (ip fun x => ff j x * phiL p x) (sl (↑Ψ) x l) * (ip (phiL q)) (sl (↑Ψ) x l)) + In 13 fun l => rhO (ff j) l * (anX (phiL p) x (↑Ψ) l * anX (phiL q) x (↑Ψ) l))
      refine sum_congr rfl fun σ _ => ?_
      --> σ : Fin 2;  x✝ : σ ∈ univ
      --> ⊢ ((CL'.B 14) ((CL'.c (p, σ)) ((CL'.a (q, σ)) Ψ))) (R j) = (In 13 fun l => (ip fun x => ff j x * phiL p x) (sl (↑Ψ) σ l) * (ip (phiL q)) (sl (↑Ψ) σ l)) + In 13 fun l => rhO (ff j) l * (anX (phiL p) σ (↑Ψ) l * anX (phiL q) σ (↑Ψ) l)
      rw [CL'.adj 13, ← eB, ← In_add]; refine In_congr fun l => ?_
      --> l : List (Space × Fin 2)  ⊢ ↑((CL'.a (q, σ)) Ψ) l * ↑((CL'.a (p, σ)) (R j)) l = … + …
      have : anX (phiL p) σ (R j).1 l = anX (fun x => ff j x * phiL p x) σ Ψ.1 l + rhO (ff j) l * anX (phiL p) σ Ψ.1 l := by
        unfold anX; rw [← LI_mul, ← LI_add]; congr 1; ext x; rw [hR j hj]; simp only [rhO, List.map_cons, List.sum_cons]; /-> x : Space  ⊢ phiL p x * ((ff j x + (List.map (fun y => ff j y.1) l).sum) * ↑Ψ ((x, σ) :: l)) = ff j x * phiL p x * ↑Ψ ((x, σ) :: l) + (List.map (fun y => ff j y.1) l).sum * (phiL p x * ↑Ψ ((x, σ) :: l)) -/ ring
      change anX (phiL q) σ Ψ.1 l * anX (phiL p) σ (R j).1 l = anX (fun x => ff j x * phiL p x) σ Ψ.1 l * anX (phiL q) σ Ψ.1 l + _
      --> ⊢ anX (phiL q) σ (↑Ψ) l * anX (phiL p) σ (↑(R j)) l = anX (fun x => ff j x * phiL p x) σ (↑Ψ) l * anX (phiL q) σ (↑Ψ) l + …
      rw [this]; /-> ⊢ anX (phiL q) σ (↑Ψ) l * (… + rhO (ff j) l * anX (phiL p) σ (↑Ψ) l) = anX (fun x => ff j x * phiL p x) σ (↑Ψ) l * anX (phiL q) σ (↑Ψ) l + … -/ ring
    simp only [hA, map_add, map_sum, map_smul, LinearMap.add_apply, LinearMap.sum_apply, LinearMap.smul_apply, smul_eq_mul, e1, e2, mul_add, sum_add_distrib]
    --> ⊢ fm j * E1 (↑Ψ) (PV (ff j)) + ((∑ x ∈ range nL, ∑ x_1 ∈ range nL, Af x x_1 j * E1 ↑Ψ fun u => (ip fun x_2 => ff j x_2 * phiL x x_2) u * (ip (phiL x_1)) u) + ∑ x ∈ range nL, ∑ x_1 ∈ range nL, Af x x_1 j * M x x_1) = fm j * E1 (↑Ψ) (PV (ff j)) + ∑ x ∈ range nL, ∑ x_1 ∈ range nL, Af x x_1 j * E1 ↑Ψ fun u => (ip fun x_2 => ff j x_2 * phiL x x_2) u * (ip (phiL x_1)) u
    rw [Af_zero j (M := M) fun p q => sum_congr rfl fun _ _ => In_congr fun _ => by ring, add_zero]
  rw [e, sum_add_distrib, sum3_comm] at m
  --> m : 2 * (∑ x ∈ range nJ, fm x * E1 (↑Ψ) (PV (ff x)) + ∑ k ∈ range nL, ∑ i ∈ range nJ, ∑ j ∈ range nL, Af j k i * E1 ↑Ψ fun u => (ip fun x => ff i x * phiL j x) u * (ip (phiL k)) u) - … ≤ …
  simp only [zet, map_sum, map_smul, LinearMap.sum_apply, LinearMap.smul_apply, smul_eq_mul, sum_mul, mul_assoc (Af _ _ _), E1_sum, E1_mul]
  --> ⊢ ((… + ∑ x ∈ range nL, ∑ x_1 ∈ range nJ, ∑ x_2 ∈ range nL, Af x_2 x x_1 * E1 ↑Ψ fun u => (ip fun x => ff x_1 x * phiL x_2 x) u * (ip (phiL x)) u) - … - …) ≤ E2 (↑Ψ) Wl / 2
  linarith
lemma bessel1 {u : Fn} (h : Integrable u) (k : Integrable fun x => u x * u x) :
    ∑ b ∈ range nL, ∑ d ∈ range nL, Sx b d * (ip (phiL b) u * ip (phiL d) u) ≤ ip u u := by
  let y (b : ℕ) : ℝ := if b < naL then ip (phiL b) u else 0
  let v : Fn := lc nL y phiL
  have sv : Sm v := Sm.lcs (n := nL) (c := y) (f := phiL) fun _ => phiL_sm _
  have iv : Integrable fun x => v x * u x := by
    obtain ⟨m, C, hC⟩ := sv.bm
    --> m : Measurable v;  C : ℝ;  hC : ∀ (x : Space), |v x| ≤ C
    exact h.bdd_mul (c := C) m.aestronglyMeasurable (.of_forall fun x => by simpa using hC x)
  have p : 0 ≤ ip (u - v) (u - v) := by
    have i : Integrable fun x => (u - v) x * (u - v) x :=
      (((k.sub iv).sub iv).add (sv.mull sv.mu).int).congr (.of_forall fun x => by simp only [Pi.add_apply, Pi.sub_apply]; /-> x : Space  ⊢ u x * u x - v x * u x - v x * u x + v x * v x = (u x - v x) * (u x - v x) -/ ring)
    rw [ip_def, LI_eq i]; /-> ⊢ 0 ≤ ∫ (x : Space), (u - v) x * (u - v) x -/ exact integral_nonneg fun x => mul_self_nonneg _
  have e1 : ip v u = ∑ b ∈ range nL, y b * ip (phiL b) u := ip_lcl ..
  have e2 : ip v v = ∑ b ∈ range nL, ∑ d ∈ range nL, y b * (y d * SL b d) := by
    simp only [v]; rw [ip_lcl]; /-> ⊢ ∑ i ∈ range nL, y i * (ip (phiL i)) (lc nL y phiL) = ∑ b ∈ range nL, ∑ d ∈ range nL, y b * (y d * SL b d) -/ simp only [ip_lcr, SL_eq, mul_sum]
  have e3 (b d) : Sx b d * (ip (phiL b) u * ip (phiL d) u) = (if b = d then 2 * (y b * ip (phiL b) u) else 0) - y b * (y d * SL b d) := by
    by_cases h1 : b < naL <;> by_cases h2 : d < naL <;> by_cases h3 : b = d <;> (try subst h3) <;> simp [Sx, y, *] <;> first | ring1 | omega
  simp only [map_sub, LinearMap.sub_apply, ip_comm u v, e1, e2] at p
  --> p : 0 ≤ (ip u) u - ∑ b ∈ range nL, y b * (ip (phiL b)) u - (∑ b ∈ range nL, y b * (ip (phiL b)) u - ∑ b ∈ range nL, ∑ d ∈ range nL, y b * (y d * SL b d))
  simp +contextual only [e3, sum_sub_distrib, sum_ite_eq, if_true]
  --> ⊢ ∑ x ∈ range nL, 2 * (y x * (ip (phiL x)) u) - ∑ x ∈ range nL, ∑ x_1 ∈ range nL, y x * (y x_1 * SL x x_1) ≤ (ip u) u
  rw [← mul_sum]; /-> ⊢ 2 * ∑ i ∈ range nL, y i * (ip (phiL i)) u - … ≤ (ip u) u -/ linarith
lemma bessel13 (Φ : NW) : ∑ b ∈ range nL, ∑ d ∈ range nL, Sx b d * ∑ τ, CL'.B 12 (CL'.a (b, τ) Φ) (CL'.a (d, τ) Φ) ≤ 13 * CL'.B 13 Φ Φ := by
  have d := Φ.2.1
  --> d : Dom ↑Φ
  have e : 13 * CL'.B 13 Φ Φ = ∑ τ, In 12 fun l => LI fun x => Φ.1 ((x, τ) :: l) * Φ.1 ((x, τ) :: l) := by
    rw [← In_sum, ← (d.mul d).fubX (n := 12)]; norm_num; /-> ⊢ ((CL'.B 13) Φ) Φ = In 13 fun l => ↑Φ l * ↑Φ l -/ rfl
  have k (τ) : ∑ b ∈ range nL, ∑ d ∈ range nL, Sx b d * CL'.B 12 (CL'.a (b, τ) Φ) (CL'.a (d, τ) Φ) ≤ In 12 fun l => LI fun x => Φ.1 ((x, τ) :: l) * Φ.1 ((x, τ) :: l) := by
    have := In_mono (n := 12) (F := fun l => ∑ b ∈ range nL, ∑ d ∈ range nL, Sx b d * (anX (phiL b) τ Φ.1 l * anX (phiL d) τ Φ.1 l))
      (Dom.sum fun b => Dom.sum fun c => ((d.an (phiL_sm b).bm τ).mul (d.an (phiL_sm c).bm τ)).cmul (Sx b c)).ig ((d.mul d).li τ).ig
      fun l _ => bessel1 (d.intX τ l) ((d.mul d).intX τ l)
    --> this : (In 12 fun l => ∑ b ∈ range nL, ∑ d ∈ range nL, Sx b d * (anX (phiL b) τ (↑Φ) l * anX (phiL d) τ (↑Φ) l)) ≤ In 12 fun l => LI fun x => ↑Φ ((x, τ) :: l) * ↑Φ ((x, τ) :: l)
    simp only [In_sum, In_mul] at this; /-> this : (∑ x ∈ range nL, ∑ x_1 ∈ range nL, Sx x x_1 * In 12 fun l => anX (phiL x) τ (↑Φ) l * anX (phiL x_1) τ (↑Φ) l) ≤ … -/ exact this
  rw [e]; simp only [Fin.sum_univ_two, mul_add, sum_add_distrib]; /-> ⊢ ∑ x ∈ range nL, ∑ x_1 ∈ range nL, Sx x x_1 * ((CL'.B 12) ((CL'.a (x, 0)) Φ)) ((CL'.a (x_1, 0)) Φ) + ∑ x ∈ range nL, ∑ x_1 ∈ range nL, Sx x x_1 * ((CL'.B 12) ((CL'.a (x, 1)) Φ)) ((CL'.a (x_1, 1)) Φ) ≤ (In 12 fun l => LI fun x => ↑Φ ((x, 0) :: l) * ↑Φ ((x, 0) :: l)) + In 12 fun l => LI fun x => ↑Φ ((x, 1) :: l) * ↑Φ ((x, 1) :: l) -/ exact add_le_add (k 0) (k 1)
lemma contraction (Ψ : NW) : Su4 nL (fun a b c d => Cx a c * Sx b d * CL'.Gam Ψ a b c d) ≤ Su2 nL fun q s => 13 * Cx q s * CL'.gam Ψ q s := by
  obtain ⟨Q, hQ⟩ : ∃ Q : NW →ₗ[ℝ] NW →ₗ[ℝ] ℝ, ∀ X Y, Q X Y = 13 * CL'.B 13 X Y - ∑ b ∈ range nL, ∑ d ∈ range nL, Sx b d * ∑ τ, CL'.B 12 (CL'.a (b, τ) X) (CL'.a (d, τ) Y) :=
    ⟨(13 : ℝ) • CL'.B 13 - ∑ b ∈ range nL, ∑ d ∈ range nL, Sx b d • ∑ τ, (CL'.B 12).compl₁₂ (CL'.a (b, τ)) (CL'.a (d, τ)), fun X Y => by
      --> X Y : ↥NW
      --> ⊢ ((13 • CL'.B 13 - ∑ b ∈ range nL, ∑ d ∈ range nL, Sx b d • ∑ τ, (CL'.B 12).compl₁₂ (CL'.a (b, τ)) (CL'.a (d, τ))) X) Y = 13 * ((CL'.B 13) X) Y - ∑ b ∈ range nL, ∑ d ∈ range nL, Sx b d * ∑ τ, ((CL'.B 12) ((CL'.a (b, τ)) X)) ((CL'.a (d, τ)) Y)
      simp only [LinearMap.sub_apply, LinearMap.smul_apply, LinearMap.sum_apply, LinearMap.compl₁₂_apply, smul_eq_mul]⟩
  have p (X : ℕ → NW) : 0 ≤ ∑ a ∈ range nL, ∑ c ∈ range nL, Cx a c * Q (X a) (X c) := by
    let y (k a : ℕ) : ℝ := if a < naL then Bcd k a else 0
    have e (a c) : Cx a c = ∑ k ∈ range naL, y k a * y k c := by
      by_cases h1 : a < naL <;> by_cases h2 : c < naL <;> simp [Cx, Cm, y, h1, h2]
    simp only [e, sum_mul, sum_comm (s := range nL) (t := range naL)]
    --> ⊢ 0 ≤ ∑ y_1 ∈ range naL, ∑ x ∈ range nL, ∑ x_1 ∈ range nL, y y_1 x * y y_1 x_1 * (Q (X x)) (X x_1)
    refine sum_nonneg fun k _ => ?_
    --> k : ℕ;  x✝ : k ∈ range naL
    --> ⊢ 0 ≤ ∑ x ∈ range nL, ∑ x_1 ∈ range nL, y k x * y k x_1 * (Q (X x)) (X x_1)
    have := sub_nonneg.2 (bessel13 (∑ a ∈ range nL, y k a • X a))
    --> this : 0 ≤ 13 * ((CL'.B 13) (∑ a ∈ range nL, y k a • X a)) (∑ a ∈ range nL, y k a • X a) - ∑ b ∈ range nL, ∑ d ∈ range nL, Sx b d * ∑ τ, ((CL'.B 12) ((CL'.a (b, τ)) (∑ a ∈ range nL, y k a • X a))) ((CL'.a (d, τ)) (∑ a ∈ range nL, y k a • X a))
    rw [← hQ, map_sum Q, LinearMap.sum_apply] at this
    --> this : 0 ≤ ∑ d ∈ range nL, (Q (y k d • X d)) (∑ a ∈ range nL, y k a • X a)
    refine this.trans_eq (sum_congr rfl fun a _ => ?_)
    --> a : ℕ;  x✝ : a ∈ range nL
    --> ⊢ (Q (y k a • X a)) (∑ a ∈ range nL, y k a • X a) = ∑ x ∈ range nL, y k a * y k x * (Q (X a)) (X x)
    rw [map_sum]; refine sum_congr rfl fun c _ => ?_
    --> c : ℕ;  x✝ : c ∈ range nL  ⊢ (Q (y k a • X a)) (y k c • X c) = y k a * y k c * (Q (X a)) (X c)
    simp only [map_smul, LinearMap.smul_apply, smul_eq_mul]; /-> ⊢ y k c * (y k a * (Q (X a)) (X c)) = y k a * y k c * (Q (X a)) (X c) -/ ring
  have := add_nonneg (p fun a => CL'.a (a, 0) Ψ) (p fun a => CL'.a (a, 1) Ψ)
  --> this : 0 ≤ ∑ a ∈ range nL, ∑ c ∈ range nL, Cx a c * (Q ((CL'.a (a, 0)) Ψ)) ((CL'.a (c, 0)) Ψ) + ∑ a ∈ range nL, ∑ c ∈ range nL, Cx a c * (Q ((CL'.a (a, 1)) Ψ)) ((CL'.a (c, 1)) Ψ)
  rw [← sub_nonneg]; refine this.trans_eq ?_
  --> ⊢ ∑ a ∈ range nL, ∑ c ∈ range nL, Cx a c * (Q ((CL'.a (a, 0)) Ψ)) ((CL'.a (c, 0)) Ψ) + ∑ a ∈ range nL, ∑ c ∈ range nL, Cx a c * (Q ((CL'.a (a, 1)) Ψ)) ((CL'.a (c, 1)) Ψ) = (Su2 nL …) - Su4 nL fun a b c d => Cx a c * Sx b d * CL'.Gam Ψ a b c d
  simp only [Su2, Su4]; rw [← sum_add_distrib, ← sum_sub_distrib]; refine sum_congr rfl fun a _ => ?_
  --> a : ℕ;  x✝ : a ∈ range nL
  --> ⊢ … + … = ∑ x ∈ range nL, 13 * Cx a x * CL'.gam Ψ a x - ∑ x ∈ range nL, ∑ x_1 ∈ range nL, ∑ x_2 ∈ range nL, Cx a x_1 * Sx x x_2 * CL'.Gam Ψ a x x_1 x_2
  rw [sum_comm, ← sum_add_distrib, ← sum_sub_distrib]; refine sum_congr rfl fun c _ => ?_
  --> c : ℕ;  x✝ : c ∈ range nL
  --> ⊢ … + … = 13 * Cx a c * CL'.gam Ψ a c - ∑ x ∈ range nL, ∑ x_1 ∈ range nL, Cx a c * Sx x x_1 * CL'.Gam Ψ a x c x_1
  simp only [mul_assoc (Cx a c), ← mul_sum]
  --> ⊢ … = 13 * Cx a c * CL'.gam Ψ a c - Cx a c * ∑ i ∈ range nL, ∑ i_1 ∈ range nL, Sx i i_1 * CL'.Gam Ψ a i c i_1
  simp only [hQ, CAR.gam, CAR.Gam, Fin.sum_univ_two, mul_add, sum_add_distrib]; ring
def NK1 (j q s : ℕ) : ℝ := NN j q s - (KK q s + GM 1 nL 0 q s + GM 1 q s nL 0)
def Qnl (j : ℕ) (u : Fn) : ℝ := ∑ q ∈ range nL, ip (zet q) u * ip (phiL q) u + ∑ q ∈ range nL, ∑ s ∈ range nL, NK1 j q s * (ip (phiL q) u * ip (phiL s) u)
lemma Ig1.qnl {F : FV} (d : Dom F) (j) : Ig1 F (Qnl j) :=
  (Ig1.sum fun q => Ig1.ipip d (zet_sm q) (phiL_sm q)).add (Ig1.sum fun q => Ig1.sum fun s => (Ig1.ipip d (phiL_sm q) (phiL_sm s)).mul _)
def Cmany (j : ℕ) : ℝ := 2 * (∑ p ∈ range nL, ∑ q ∈ range nL, NN j p q * SL p q) + (∑ i ∈ range nJ, ∑ k ∈ range nJ, fm i * fO i k * fm k) / 2 + K0 0 + 7 * ∑ k ∈ range 4, wb k
theorem many_body {F : FV} (d : Dom F) (a : AS F) {K} (h : BK K) (p : ∀ x y, 0 ≤ K x y ∧ 1 ≤ KrL x y * K x y) (j) :
    ∑ i ∈ range nJ, fm i * E1 F (PV (ff i)) + E1 F (Qnl j) - Cmany j * In 14 (fun l => F l * F l) ≤ E2 F Wl / 2 + E2 F K / 2 := by
  obtain ⟨Ψ, rfl⟩ : ∃ Ψ : NW, Ψ.1 = F := ⟨⟨F, d, a⟩, rfl⟩
  --> ⊢ (∑ i ∈ range nJ, fm i * E1 (↑Ψ) (PV (ff i)) + E1 (↑Ψ) (Qnl j) - Cmany j * In 14 fun l => ↑Ψ l * ↑Ψ l) ≤ E2 (↑Ψ) Wl / 2 + E2 (↑Ψ) K / 2
  have h1 := long_range Ψ; have h2 := two_body Ψ h p; have h3 := CL'.sos Ψ CL_S (contraction Ψ); have h4 := CL'.pauli Ψ CL_S j
  --> h1 : ((∑ j ∈ range nJ, fm j * E1 (↑Ψ) (PV (ff j)) + ∑ q ∈ range nL, E1 ↑Ψ fun u => (ip (zet q)) u * (ip (phiL q)) u) - ((∑ i ∈ range nJ, ∑ k ∈ range nJ, fm i * fO i k * fm k) / 2 + 7 * ∑ k ∈ range 4, wb k) * ((CL'.B 14) Ψ) Ψ - Su4 nL fun p r q s => AA p r q s * ((CL'.B 14) (CL'.EE Ψ p r)) (CL'.EE Ψ q s)) ≤ E2 (↑Ψ) Wl / 2
  --> h2 : (Su4 nL fun a b c d => YY a b c d * CL'.Gam Ψ a b c d) ≤ E2 (↑Ψ) K
  --> h3 : (Su4 nL fun p r q s => AA p r q s * ((CL'.B 14) (CL'.EE Ψ p r)) (CL'.EE Ψ q s)) ≤ (K0 0 * ((CL'.B 14) Ψ) Ψ + Su2 nL fun q s => (KK q s + GM 1 nL 0 q s + GM 1 q s nL 0) * CL'.gam Ψ q s) + (Su4 nL fun a b c d => YY a b c d * CL'.Gam Ψ a b c d) / 2
  --> h4 : (Su2 nL fun p q => NN j p q * CL'.gam Ψ p q) ≤ (2 * ∑ p ∈ range nL, ∑ q ∈ range nL, NN j p q * SL p q) * ((CL'.B 14) Ψ) Ψ
  have eB : In 14 (fun l => Ψ.1 l * Ψ.1 l) = CL'.B 14 Ψ Ψ := rfl
  unfold Qnl Cmany; simp only [E1_add, E1_sum, E1_mul, ← gam_eq, eB]
  --> ⊢ … + ((∑ i ∈ range nL, E1 ↑Ψ fun u => (ip (zet i)) u * (ip (phiL i)) u) + ∑ x ∈ range nL, ∑ x_1 ∈ range nL, NK1 j x x_1 * CL'.gam Ψ x x_1) - (2 * ∑ p ∈ range nL, ∑ q ∈ range nL, NN j p q * SL p q + (∑ i ∈ range nJ, ∑ k ∈ range nJ, fm i * fO i k * fm k) / 2 + K0 0 + 7 * ∑ k ∈ range 4, wb k) * ((CL'.B 14) Ψ) Ψ ≤ E2 (↑Ψ) Wl / 2 + E2 (↑Ψ) K / 2
  simp only [NK1, sub_mul, sum_sub_distrib]; unfold Su2 at h3 h4; /-> h3 : … ≤ K0 0 * ((CL'.B 14) Ψ) Ψ + ∑ a ∈ range nL, ∑ b ∈ range nL, (fun q s => …) a b + …;  h4 : ∑ a ∈ range nL, ∑ b ∈ range nL, (fun p q => NN j p q * CL'.gam Ψ p q) a b ≤ …  ⊢ … + (… + (∑ x ∈ range nL, ∑ x_1 ∈ range nL, NN j x x_1 * CL'.gam Ψ x x_1 - ∑ x ∈ range nL, ∑ x_1 ∈ range nL, (KK x x_1 + GM 1 nL 0 x x_1 + GM 1 x x_1 nL 0) * CL'.gam Ψ x x_1)) - … ≤ E2 (↑Ψ) Wl / 2 + E2 (↑Ψ) K / 2 -/ linarith
end

end

-- MODULE Poinc
section
noncomputable section
open MeasureTheory Finset

def av (a b : ℝ) (f : ℝ → ℝ) : ℝ := (∫ x in a..b, f x) / (b - a)

@[fun_prop] lemma av_cont {X : Type*} [TopologicalSpace X] (a b : ℝ) {f : X → ℝ → ℝ}
    (h : Continuous fun p : X × ℝ => f p.1 p.2) : Continuous fun x => av a b (f x) :=
  (intervalIntegral.continuous_parametric_intervalIntegral_of_continuous' (f := f) h a b).div_const _

lemma av_add (a b : ℝ) {f g : ℝ → ℝ} (hf : Continuous f) (hg : Continuous g) :
    av a b (fun x => f x + g x) = av a b f + av a b g := by
  unfold av; rw [intervalIntegral.integral_add (hf.intervalIntegrable _ _) (hg.intervalIntegrable _ _)]; ring

lemma av_mul (a b c : ℝ) (f : ℝ → ℝ) : av a b (fun x => c * f x) = c * av a b f := by
  unfold av; rw [intervalIntegral.integral_const_mul]; ring

lemma av_const {a b : ℝ} (h : a < b) (c : ℝ) : av a b (fun _ => c) = c := by
  have := sub_pos.2 h
  unfold av; rw [intervalIntegral.integral_const, smul_eq_mul]; field_simp

lemma av_mono {a b : ℝ} (h : a < b) {f g : ℝ → ℝ} (p : ∀ x, f x ≤ g x) (hf : Continuous f) (hg : Continuous g) :
    av a b f ≤ av a b g :=
  div_le_div_of_nonneg_right (intervalIntegral.integral_mono h.le (hf.intervalIntegrable _ _)
    (hg.intervalIntegrable _ _) p) (sub_pos.2 h).le

lemma av_var {a b : ℝ} (h : a < b) {f : ℝ → ℝ} (hf : Continuous f) :
    av a b (fun x => (f x - av a b f) ^ 2) = av a b (fun x => f x ^ 2) - av a b f ^ 2 := by
  have : (fun x => (f x - av a b f) ^ 2) = fun x => f x ^ 2 + (-2 * av a b f) * f x + av a b f ^ 2 := by
    ext x; ring
  rw [this, av_add, av_add, av_mul, av_const h]
  · ring
  all_goals fun_prop

lemma av_sq {a b : ℝ} (h : a < b) {f : ℝ → ℝ} (hf : Continuous f) : av a b f ^ 2 ≤ av a b (fun x => f x ^ 2) := by
  have := av_mono h (fun x => sq_nonneg (f x - av a b f)) (by fun_prop) (by fun_prop)
  rw [av_const h, av_var h hf] at this; linarith

lemma poinc1 {a b κ : ℝ} (h : a < b) (h0 : 0 < κ) (h1 : κ * (b - a) ^ 2 ≤ 9.869) {u u' : ℝ → ℝ}
    (d : ∀ x, HasDerivAt u (u' x) x) (c : Continuous u') :
    κ * av a b (fun x => u x ^ 2) ≤ κ * av a b u ^ 2 + av a b (fun x => u' x ^ 2) := by
  have cu : Continuous u := continuous_iff_continuousAt.2 fun x => (d x).continuousAt
  obtain ⟨k, hk, rfl⟩ : ∃ k : ℝ, 0 < k ∧ κ = k ^ 2 := ⟨√κ, Real.sqrt_pos.2 h0, (Real.sq_sqrt h0.le).symm⟩
  --> ⊢ (k ^ 2 * av a b fun x => u x ^ 2) ≤ k ^ 2 * av a b u ^ 2 + av a b fun x => u' x ^ 2
  have hba := sub_pos.2 h
  --> hba : 0 < b - a
  have hp : k * (b - a) < Real.pi := by
    apply lt_of_pow_lt_pow_left₀ 2 Real.pi_pos.le
    --> ⊢ (k * (b - a)) ^ 2 < Real.pi ^ 2
    nlinarith [Real.pi_gt_d6]
  set f := fun x => u x - av a b u with hf
  have cf : Continuous f := by fun_prop
  have df (x) : HasDerivAt f (u' x) x := (d x).sub_const _
  set w := fun x => ∫ y in a..x, f y with hw
  have dw (x) : HasDerivAt w (f x) x := (cf.integral_hasStrictDerivAt a x).hasDerivAt
  have wa : w a = 0 := by simp [hw]
  have wb : w b = 0 := by
    simp only [hw, hf]
    --> ⊢ ∫ (x : ℝ) in a..b, u x - av a b u = 0
    rw [intervalIntegral.integral_sub (cu.intervalIntegrable _ _) (by simp), intervalIntegral.integral_const, av,
      smul_eq_mul]
    --> ⊢ (∫ (x : ℝ) in a..b, u x) - (b - a) * ((∫ (x : ℝ) in a..b, u x) / (b - a)) = 0
    field_simp; /-> ⊢ (∫ (x : ℝ) in a..b, u x) * (1 - 1) = 0 -/ ring
  set r := fun x => k * Real.tan (k * (x - (a + b) / 2)) with hr
  have dr (x) (hx : x ∈ Set.Icc a b) : HasDerivAt r (k ^ 2 + r x ^ 2) x := by
    have hc : 0 < Real.cos (k * (x - (a + b) / 2)) :=
      Real.cos_pos_of_mem_Ioo ⟨by nlinarith [hx.1], by nlinarith [hx.2]⟩
    have := (((Real.hasDerivAt_tan hc.ne').comp x (((hasDerivAt_id' x).sub_const ((a + b) / 2)).const_mul k))).const_mul k
    --> this : HasDerivAt (fun y => k * (Real.tan ∘ fun y => k * (y - (a + b) / 2)) y) (k * (1 / Real.cos (k * (x - (a + b) / 2)) ^ 2 * (k * 1))) x
    refine this.congr_deriv ?_
    --> ⊢ k * (1 / Real.cos (k * (x - (a + b) / 2)) ^ 2 * (k * 1)) = k ^ 2 + r x ^ 2
    simp only [hr]
    --> ⊢ k * (1 / Real.cos (k * (x - (a + b) / 2)) ^ 2 * (k * 1)) = k ^ 2 + (k * Real.tan (k * (x - (a + b) / 2))) ^ 2
    rw [← Real.inv_one_add_tan_sq hc.ne', one_div, inv_inv]; /-> ⊢ k * ((1 + Real.tan (k * (x - (a + b) / 2)) ^ 2) * (k * 1)) = … -/ ring
  have ce : Continuous fun x => u' x ^ 2 + (-k ^ 2) * f x ^ 2 := by fun_prop
  have dP (x) (hx : x ∈ Set.Icc a b) : HasDerivAt (fun x => (∫ y in a..x, u' y ^ 2 + (-k ^ 2) * f y ^ 2) +
      2 * k ^ 2 * (f x * w x) + k ^ 2 * (r x * (w x * w x)))
      ((u' x + k ^ 2 * w x) ^ 2 + k ^ 2 * (f x + r x * w x) ^ 2) x := by
    refine (((ce.integral_hasStrictDerivAt a x).hasDerivAt.fun_add (((df x).fun_mul (dw x)).const_mul _)).fun_add
      (((dr x hx).fun_mul ((dw x).fun_mul (dw x))).const_mul _)).congr_deriv ?_
    --> ⊢ u' x ^ 2 + -k ^ 2 * f x ^ 2 + 2 * k ^ 2 * (u' x * w x + f x * f x) + k ^ 2 * ((k ^ 2 + r x ^ 2) * (w x * w x) + r x * (f x * w x + w x * f x)) = (u' x + k ^ 2 * w x) ^ 2 + k ^ 2 * (f x + r x * w x) ^ 2
    ring
  have m := monotoneOn_of_hasDerivWithinAt_nonneg (convex_Icc a b)
    (fun x hx => (dP x hx).continuousAt.continuousWithinAt)
    (fun x hx => (dP x (interior_subset hx)).hasDerivWithinAt) (fun x _ => by positivity)
    (Set.left_mem_Icc.2 h.le) (Set.right_mem_Icc.2 h.le) h.le
  --> m : (fun x => (∫ (y : ℝ) in a..x, u' y ^ 2 + -k ^ 2 * f y ^ 2) + 2 * k ^ 2 * (f x * w x) + k ^ 2 * (r x * (w x * w x))) a ≤ (fun x => (∫ (y : ℝ) in a..x, u' y ^ 2 + -k ^ 2 * f y ^ 2) + 2 * k ^ 2 * (f x * w x) + k ^ 2 * (r x * (w x * w x))) b
  simp only [wa, wb, mul_zero, add_zero, intervalIntegral.integral_same] at m
  --> m : 0 ≤ ∫ (y : ℝ) in a..b, u' y ^ 2 + -k ^ 2 * f y ^ 2
  have m2 : 0 ≤ av a b fun x => u' x ^ 2 + (-k ^ 2) * f x ^ 2 := div_nonneg m hba.le
  rw [av_add _ _ (by fun_prop) (by fun_prop), av_mul, hf, av_var h cu] at m2
  --> m2 : 0 ≤ (av a b fun x => u' x ^ 2) + -k ^ 2 * ((av a b fun x => u x ^ 2) - av a b u ^ 2)
  linarith

lemma av_hd (a b : ℝ) {f f' : ℝ → ℝ → ℝ} (h : ∀ x y, HasDerivAt (fun x => f x y) (f' x y) x)
    (hf : ∀ x, Continuous (f x)) (hf' : Continuous fun p : ℝ × ℝ => f' p.1 p.2) (x : ℝ) :
    HasDerivAt (fun x => av a b (f x)) (av a b (f' x)) x := by
  obtain ⟨C, hC⟩ := ((isCompact_closedBall x 1).prod (isCompact_uIcc (a := a) (b := b))).exists_bound_of_continuousOn
    hf'.continuousOn
  --> C : ℝ;  hC : ∀ x_1 ∈ Metric.closedBall x 1 ×ˢ Set.uIcc a b, ‖f' x_1.1 x_1.2‖ ≤ C
  refine HasDerivAt.div_const ?_ _
  --> ⊢ HasDerivAt (fun x => ∫ (x_1 : ℝ) in a..b, f x x_1) (∫ (x_1 : ℝ) in a..b, f' x x_1) x
  exact (intervalIntegral.hasDerivAt_integral_of_dominated_loc_of_deriv_le (F := f) (F' := f') (bound := fun _ => C)
    (Metric.closedBall_mem_nhds x one_pos) (.of_forall fun x => (hf x).aestronglyMeasurable)
    ((hf x).intervalIntegrable _ _) (hf'.comp (Continuous.prodMk_right x)).aestronglyMeasurable
    (.of_forall fun t ht y hy => hC (y, t) ⟨hy, Set.uIoc_subset_uIcc ht⟩) (by simp)
    (.of_forall fun t _ y _ => h y t)).2

lemma poinc2 {a b c d κ : ℝ} (h0 : 0 < κ) (h : a < b) (h1 : κ * (b - a) ^ 2 ≤ 9.869)
    (k : c < d) (k1 : κ * (d - c) ^ 2 ≤ 9.869) {u v w : ℝ → ℝ → ℝ}
    (dv : ∀ x y, HasDerivAt (fun x => u x y) (v x y) x) (dw : ∀ x y, HasDerivAt (u x) (w x y) y)
    (cu : Continuous fun p : ℝ × ℝ => u p.1 p.2) (cv : Continuous fun p : ℝ × ℝ => v p.1 p.2)
    (cw : Continuous fun p : ℝ × ℝ => w p.1 p.2) :
    κ * av a b (fun x => av c d fun y => u x y ^ 2) ≤ κ * av a b (fun x => av c d (u x)) ^ 2 +
      av a b (fun x => av c d fun y => v x y ^ 2) + av a b (fun x => av c d fun y => w x y ^ 2) := by
  have e1 := av_mono h (fun x => poinc1 k h0 k1 (dw x) (by fun_prop)) (by fun_prop) (by fun_prop)
  --> e1 : (av a b fun x => κ * av c d fun x_1 => u x x_1 ^ 2) ≤ av a b fun x => κ * av c d (u x) ^ 2 + av c d fun x_1 => w x x_1 ^ 2
  rw [av_add _ _ (by fun_prop) (by fun_prop), av_mul, av_mul] at e1
  --> e1 : (κ * av a b fun x => av c d fun x_1 => u x x_1 ^ 2) ≤ (κ * av a b fun x => av c d (u x) ^ 2) + av a b fun x => av c d fun x_1 => w x x_1 ^ 2
  have e2 := poinc1 h h0 h1 (av_hd c d dv (by fun_prop) cv) (by fun_prop)
  --> e2 : (κ * av a b fun x => av c d (u x) ^ 2) ≤ κ * (av a b fun x => av c d (u x)) ^ 2 + av a b fun x => av c d (v x) ^ 2
  have e3 := av_mono h (fun x => av_sq k (f := v x) (by fun_prop)) (by fun_prop) (by fun_prop)
  --> e3 : (av a b fun x => av c d (v x) ^ 2) ≤ av a b fun x => av c d fun x_1 => v x x_1 ^ 2
  linarith

def mk3 (x y z : ℝ) : Space := !₂[x, y, z]

lemma mk3_eq (x y z : ℝ) : mk3 x y z =
    x • EuclideanSpace.single 0 1 + y • EuclideanSpace.single 1 1 + z • EuclideanSpace.single 2 1 := by
  ext i; fin_cases i <;> simp [mk3]

@[fun_prop] lemma mk3_cont {X : Type*} [TopologicalSpace X] {f g h : X → ℝ} (a : Continuous f) (b : Continuous g)
    (c : Continuous h) : Continuous fun x => mk3 (f x) (g x) (h x) := by
  simp only [mk3_eq]; fun_prop

def av3 (a b : ℕ → ℝ) (f : Fn) : ℝ :=
  av (a 0) (b 0) fun x => av (a 1) (b 1) fun y => av (a 2) (b 2) fun z => f (mk3 x y z)

lemma poinc3 {a b : ℕ → ℝ} {κ : ℝ} (h0 : 0 < κ) (h : ∀ i < 3, a i < b i) (h1 : ∀ i < 3, κ * (b i - a i) ^ 2 ≤ 9.869)
    {u : Fn} (s : Mu u) :
    κ * av3 a b (fun p => u p ^ 2) ≤ κ * av3 a b u ^ 2 + ∑ i, av3 a b fun p => D i u p ^ 2 := by
  have cu := s.cont
  --> cu : Continuous u
  have cd (i) : Continuous (D i u) := (show Mu (D i u) by apply Mu.d; exact s).cont
  have d0 (x y z) : HasDerivAt (fun x => u (mk3 x y z)) (D 0 u (mk3 x y z)) x := by
    refine (s.diff _).hasFDerivAt.comp_hasDerivAt x (f := fun x => mk3 x y z) ?_
    --> ⊢ HasDerivAt (fun x => mk3 x y z) (EuclideanSpace.single 0 1) x
    simp only [mk3_eq]
    --> ⊢ HasDerivAt (fun x => x • EuclideanSpace.single 0 1 + y • EuclideanSpace.single 1 1 + z • EuclideanSpace.single 2 1) (EuclideanSpace.single 0 1) x
    exact ((((hasDerivAt_id' x).smul_const _).add_const _).add_const _).congr_deriv (one_smul _ _)
  have d1 (x y z) : HasDerivAt (fun y => u (mk3 x y z)) (D 1 u (mk3 x y z)) y := by
    refine (s.diff _).hasFDerivAt.comp_hasDerivAt y (f := fun y => mk3 x y z) ?_
    --> ⊢ HasDerivAt (fun y => mk3 x y z) (EuclideanSpace.single 1 1) y
    simp only [mk3_eq]
    --> ⊢ HasDerivAt (fun y => x • EuclideanSpace.single 0 1 + y • EuclideanSpace.single 1 1 + z • EuclideanSpace.single 2 1) (EuclideanSpace.single 1 1) y
    exact ((((hasDerivAt_id' y).smul_const _).const_add _).add_const _).congr_deriv (one_smul _ _)
  have d2 (x y z) : HasDerivAt (fun z => u (mk3 x y z)) (D 2 u (mk3 x y z)) z := by
    refine (s.diff _).hasFDerivAt.comp_hasDerivAt z (f := fun z => mk3 x y z) ?_
    --> ⊢ HasDerivAt (fun z => mk3 x y z) (EuclideanSpace.single 2 1) z
    simp only [mk3_eq]
    --> ⊢ HasDerivAt (fun z => x • EuclideanSpace.single 0 1 + y • EuclideanSpace.single 1 1 + z • EuclideanSpace.single 2 1) (EuclideanSpace.single 2 1) z
    exact (((hasDerivAt_id' z).smul_const _).const_add _).congr_deriv (one_smul _ _)
  have a0 := h 0 (by omega)
  --> a0 : a 0 < b 0
  have a1 := h 1 (by omega)
  --> a1 : a 1 < b 1
  have a2 := h 2 (by omega)
  --> a2 : a 2 < b 2
  have e1 := av_mono a0 (fun x => poinc2 h0 a1 (h1 1 (by omega)) a2 (h1 2 (by omega)) (d1 x) (d2 x)
    (by fun_prop) (by fun_prop) (by fun_prop)) (by fun_prop) (by fun_prop)
  --> e1 : (av (a 0) (b 0) fun x => κ * av (a 1) (b 1) fun x_1 => av (a 2) (b 2) fun y => u (mk3 x x_1 y) ^ 2) ≤ av (a 0) (b 0) fun x => (κ * (av (a 1) (b 1) fun x_1 => av (a 2) (b 2) fun y => u (mk3 x x_1 y)) ^ 2 + av (a 1) (b 1) fun x_1 => av (a 2) (b 2) fun y => D 1 u (mk3 x x_1 y) ^ 2) + av (a 1) (b 1) fun x_1 => av (a 2) (b 2) fun y => D 2 u (mk3 x x_1 y) ^ 2
  rw [av_add _ _ (by fun_prop) (by fun_prop), av_add _ _ (by fun_prop) (by fun_prop), av_mul, av_mul] at e1
  --> e1 : (κ * av (a 0) (b 0) fun x => …) ≤ ((κ * av (a 0) (b 0) fun x => …) + av (a 0) (b 0) fun x => …) + av (a 0) (b 0) fun x => …
  have e2 := poinc1 a0 h0 (h1 0 (by omega)) (av_hd (a 1) (b 1) (fun x y => av_hd (a 2) (b 2) (fun x z => d0 x y z)
    (by fun_prop) (by fun_prop) x) (by fun_prop) (by fun_prop)) (by fun_prop)
  --> e2 : (κ * av (a 0) (b 0) fun x => (av (a 1) (b 1) fun y => av (a 2) (b 2) fun z => u (mk3 x y z)) ^ 2) ≤ κ * (av (a 0) (b 0) fun x => av (a 1) (b 1) fun y => av (a 2) (b 2) fun z => u (mk3 x y z)) ^ 2 + av (a 0) (b 0) fun x => (av (a 1) (b 1) fun y => av (a 2) (b 2) fun z => D 0 u (mk3 x y z)) ^ 2
  have e3 := av_mono a0 (fun x => (av_sq a1 (f := fun y => av (a 2) (b 2) fun z => D 0 u (mk3 x y z)) (by fun_prop)).trans
    (av_mono a1 (fun y => av_sq a2 (f := fun z => D 0 u (mk3 x y z)) (by fun_prop)) (by fun_prop) (by fun_prop)))
    (by fun_prop) (by fun_prop)
  --> e3 : (av (a 0) (b 0) fun x => (av (a 1) (b 1) fun y => av (a 2) (b 2) fun z => D 0 u (mk3 x y z)) ^ 2) ≤ av (a 0) (b 0) fun x => av (a 1) (b 1) fun y => av (a 2) (b 2) fun x_1 => D 0 u (mk3 x y x_1) ^ 2
  simp only [av3, Fin.sum_univ_three]
  linarith

def ind (a b s : ℝ) : ℝ := if a < s ∧ s ≤ b then 1 else 0

def box3 (a b : ℕ → ℝ) (p : Space) : ℝ := ind (a 0) (b 0) (p 0) * ind (a 1) (b 1) (p 1) * ind (a 2) (b 2) (p 2)

@[fun_prop] lemma ind_meas (a b : ℝ) : Measurable (ind a b) :=
  Measurable.ite (measurableSet_Ioc (a := a) (b := b)) measurable_const measurable_const

lemma box3_meas (a b) : Measurable (box3 a b) := by unfold box3; /-> ⊢ Measurable fun p => ind (a 0) (b 0) (p.ofLp 0) * ind (a 1) (b 1) (p.ofLp 1) * ind (a 2) (b 2) (p.ofLp 2) -/ fun_prop

lemma box3_le (a b p) : |box3 a b p| ≤ 1 := by
  unfold box3 ind; /-> ⊢ |((if a 0 < p.ofLp 0 ∧ p.ofLp 0 ≤ b 0 then 1 else 0) * if a 1 < p.ofLp 1 ∧ p.ofLp 1 ≤ b 1 then 1 else 0) * if a 2 < p.ofLp 2 ∧ p.ofLp 2 ≤ b 2 then 1 else 0| ≤ 1 -/ split_ifs <;> simp

lemma box3_int (a b) {f : Fn} (c : Continuous f) : Integrable fun p => box3 a b p * f p := …  -- left out, as it's proved elsewhere

lemma ind_int {a b : ℝ} (h : a < b) (f : ℝ → ℝ) : ∫ x, ind a b x * f x = ∫ x in a..b, f x := by
  rw [intervalIntegral.integral_of_le h.le, ← integral_indicator measurableSet_Ioc]
  congr 1; ext x; simp [ind, Set.indicator]

lemma int_mk3 {f : Fn} (h : Integrable f) : ∫ p, f p = ∫ x, ∫ y, ∫ z, f (mk3 x y z) := …  -- left out, as it's proved elsewhere

lemma box3_LI {a b : ℕ → ℝ} (h : ∀ i < 3, a i < b i) {f : Fn} (c : Continuous f) :
    LI (fun p => box3 a b p * f p) = ∫ x in a 0..b 0, ∫ y in a 1..b 1, ∫ z in a 2..b 2, f (mk3 x y z) := by
  rw [LI_eq (box3_int a b c), int_mk3 (box3_int a b c)]
  --> ⊢ ∫ (x : ℝ) (y : ℝ) (z : ℝ), box3 a b (mk3 x y z) * f (mk3 x y z) = …
  simp only [← ind_int (h 0 (by omega)), ← ind_int (h 1 (by omega)), ← ind_int (h 2 (by omega)),
    ← integral_const_mul, box3, mul_assoc]
  --> ⊢ ∫ (x : ℝ) (y : ℝ) (z : ℝ), ind (a 0) (b 0) ((mk3 x y z).ofLp 0) * (ind (a 1) (b 1) ((mk3 x y z).ofLp 1) * (ind (a 2) (b 2) ((mk3 x y z).ofLp 2) * f (mk3 x y z))) = ∫ (x : ℝ) (a_1 : ℝ) (a_2 : ℝ), ind (a 0) (b 0) x * (ind (a 1) (b 1) a_1 * (ind (a 2) (b 2) a_2 * f (mk3 x a_1 a_2)))
  rfl

lemma box3_prod {a b : ℕ → ℝ} (h : ∀ i < 3, a i < b i) (f g k : ℝ → ℝ) (cf : Continuous f) (cg : Continuous g)
    (ck : Continuous k) : LI (fun p => box3 a b p * (f (p 0) * g (p 1) * k (p 2))) =
      (∫ x in a 0..b 0, f x) * (∫ x in a 1..b 1, g x) * ∫ x in a 2..b 2, k x := by
  rw [box3_LI h (by fun_prop)]
  --> ⊢ ∫ (x : ℝ) in a 0..b 0, ∫ (y : ℝ) in a 1..b 1, ∫ (z : ℝ) in a 2..b 2, f ((mk3 x y z).ofLp 0) * g ((mk3 x y z).ofLp 1) * k ((mk3 x y z).ofLp 2) = …
  show ∫ x in a 0..b 0, ∫ y in a 1..b 1, ∫ z in a 2..b 2, f x * g y * k z = _
  --> ⊢ ∫ (x : ℝ) in a 0..b 0, ∫ (y : ℝ) in a 1..b 1, ∫ (z : ℝ) in a 2..b 2, f x * g y * k z = …
  simp only [intervalIntegral.integral_const_mul, intervalIntegral.integral_mul_const]

def vol3 (a b : ℕ → ℝ) : ℝ := (b 0 - a 0) * (b 1 - a 1) * (b 2 - a 2)

lemma vol3_pos {a b : ℕ → ℝ} (h : ∀ i < 3, a i < b i) : 0 < vol3 a b :=
  mul_pos (mul_pos (sub_pos.2 (h 0 (by omega))) (sub_pos.2 (h 1 (by omega)))) (sub_pos.2 (h 2 (by omega)))

theorem poincB {a b : ℕ → ℝ} {κ : ℝ} (h0 : 0 < κ) (h : ∀ i < 3, a i < b i) (h1 : ∀ i < 3, κ * (b i - a i) ^ 2 ≤ 9.869)
    {u : Fn} (s : Mu u) : κ * LI (fun p => box3 a b p * u p ^ 2) ≤
      κ / vol3 a b * ip (box3 a b) u ^ 2 + ∑ i, LI fun p => box3 a b p * D i u p ^ 2 := by
  have cu := s.cont
  --> cu : Continuous u
  have cd (i) : Continuous (D i u) := (show Mu (D i u) by apply Mu.d; exact s).cont
  have v := vol3_pos h
  --> v : 0 < vol3 a b
  have e (f : Fn) (c : Continuous f) : LI (fun p => box3 a b p * f p) = vol3 a b * av3 a b f := by
    rw [box3_LI h c]
    --> ⊢ ∫ (x : ℝ) in a 0..b 0, ∫ (y : ℝ) in a 1..b 1, ∫ (z : ℝ) in a 2..b 2, f (mk3 x y z) = vol3 a b * av3 a b f
    have a0 := sub_pos.2 (h 0 (by omega))
    --> a0 : 0 < b 0 - a 0
    have a1 := sub_pos.2 (h 1 (by omega))
    --> a1 : 0 < b 1 - a 1
    have a2 := sub_pos.2 (h 2 (by omega))
    --> a2 : 0 < b 2 - a 2
    simp only [av3, av, intervalIntegral.integral_div, vol3]
    --> ⊢ … = (b 0 - a 0) * (b 1 - a 1) * (b 2 - a 2) * ((∫ (x : ℝ) in a 0..b 0, ∫ (x_1 : ℝ) in a 1..b 1, ∫ (x_2 : ℝ) in a 2..b 2, f (mk3 x x_1 x_2)) / (b 2 - a 2) / (b 1 - a 1) / (b 0 - a 0))
    field_simp
  have := mul_le_mul_of_nonneg_left (poinc3 h0 h h1 s) v.le
  --> this : vol3 a b * (κ * av3 a b fun p => u p ^ 2) ≤ vol3 a b * (κ * av3 a b u ^ 2 + ∑ i, av3 a b fun p => D i u p ^ 2)
  rw [ip_def, e _ cu, e _ (by fun_prop), sum_congr rfl fun i _ => e (fun p => D i u p ^ 2) (by fun_prop), ← mul_sum]
  --> ⊢ κ * (vol3 a b * av3 a b fun p => u p ^ 2) ≤ κ / vol3 a b * (vol3 a b * av3 a b u) ^ 2 + vol3 a b * ∑ i, av3 a b fun p => D i u p ^ 2
  refine le_of_eq_of_le (by ring) (this.trans_eq ?_)
  --> ⊢ vol3 a b * (κ * av3 a b u ^ 2 + ∑ i, av3 a b fun p => D i u p ^ 2) = …
  field_simp

end

end

-- MODULE St1
section
section
open Finset Numerics
lemma chunk_sum (f : ℕ → ℕ) (m : ℕ) : ∑ c ∈ range m, ∑ i ∈ range 16, f (16 * c + i) = ∑ b ∈ range (16 * m), f b := by
  induction m with
  --> ⊢ ∑ c ∈ range 0, ∑ i ∈ range 16, f (16 * c + i) = ∑ b ∈ range (16 * 0), f b
  | zero => simp
  --> ih : ∑ c ∈ range m, ∑ i ∈ range 16, f (16 * c + i) = ∑ b ∈ range (16 * m), f b
  --> ⊢ ∑ c ∈ range (m + 1), ∑ i ∈ range 16, f (16 * c + i) = ∑ b ∈ range (16 * (m + 1)), f b
  | succ m ih => rw [sum_range_succ, ih, Nat.mul_succ, sum_range_add]
lemma sbx_eq (o x y z) : sbx o x y z = ∑ b ∈ range nbx, inb b x y z * (if o = 0 then 1 else bk b) := by
  have h := chunk_sum (fun b => if b < nbx then inb b x y z * (if o = 0 then 1 else bk b) else 0) (nbx / 16 + 1)
  --> h : (∑ c ∈ range (nbx / 16 + 1), ∑ i ∈ range 16, if 16 * c + i < nbx then inb (16 * c + i) x y z * if o = 0 then 1 else bk (16 * c + i) else 0) = ∑ b ∈ range (16 * (nbx / 16 + 1)), if b < nbx then inb b x y z * if o = 0 then 1 else bk b else 0
  have e : (range (16 * (nbx / 16 + 1))).filter (· < nbx) = range nbx := by ext b; simp only [mem_filter, mem_range]; /-> b : ℕ  ⊢ b < 16 * (nbx / 16 + 1) ∧ b < nbx ↔ b < nbx -/ omega
  rw [← sum_filter, e] at h
  --> h : … = ∑ a ∈ range nbx, inb a x y z * if o = 0 then 1 else bk a
  rw [← h, sbx]
  --> ⊢ (∑ c ∈ range (nbx / 16 + 1), if hit x y c = 0 then 0 else ∑ i ∈ range 16, if 16 * c + i < nbx then inb (16 * c + i) x y z * if o = 0 then 1 else bk (16 * c + i) else 0) = ∑ c ∈ range (nbx / 16 + 1), ∑ i ∈ range 16, if 16 * c + i < nbx then inb (16 * c + i) x y z * if o = 0 then 1 else bk (16 * c + i) else 0
  refine sum_congr rfl fun c _ => ?_
  --> c : ℕ;  x✝ : c ∈ range (nbx / 16 + 1)  ⊢ (if hit x y c = 0 then 0 else …) = …
  by_cases k : hit x y c = 0
  --> k : hit x y c = 0
  · rw [if_pos k]; rw [hit, sum_eq_zero_iff] at k
    --> k : ∀ i ∈ range 16, (if 16 * c + i < nbx ∧ (bl (16 * c + i) 0 ≤ x ∧ x < bh (16 * c + i) 0) ∧ bl (16 * c + i) 1 ≤ y ∧ y < bh (16 * c + i) 1 then 1 else 0) = 0
    --> ⊢ 0 = ∑ i ∈ range 16, if 16 * c + i < nbx then inb (16 * c + i) x y z * if o = 0 then 1 else bk (16 * c + i) else 0
    refine (sum_eq_zero fun i hi => ?_).symm
    --> i : ℕ;  hi : i ∈ range 16
    --> ⊢ (if 16 * c + i < nbx then inb (16 * c + i) x y z * if o = 0 then 1 else bk (16 * c + i) else 0) = 0
    have := k i hi
    --> this : (if 16 * c + i < nbx ∧ (bl (16 * c + i) 0 ≤ x ∧ x < bh (16 * c + i) 0) ∧ bl (16 * c + i) 1 ≤ y ∧ y < bh (16 * c + i) 1 then 1 else 0) = 0
    by_cases l : 16 * c + i < nbx
    --> l : 16 * c + i < nbx
    · rw [if_pos l, inb, if_neg, zero_mul]
      --> ⊢ ¬((bl (16 * c + i) 0 ≤ x ∧ x < bh (16 * c + i) 0) ∧ (bl (16 * c + i) 1 ≤ y ∧ y < bh (16 * c + i) 1) ∧ bl (16 * c + i) 2 ≤ z ∧ z < bh (16 * c + i) 2)
      intro u; rw [if_pos ⟨l, u.1, u.2.1⟩] at this; /-> this : 1 = 0;  u : (bl (16 * c + i) 0 ≤ x ∧ x < bh (16 * c + i) 0) ∧ (bl (16 * c + i) 1 ≤ y ∧ y < bh (16 * c + i) 1) ∧ bl (16 * c + i) 2 ≤ z ∧ z < bh (16 * c + i) 2  ⊢ False -/ exact one_ne_zero this
    --> l : ¬16 * c + i < nbx
    · rw [if_neg l]
  --> k : ¬hit x y c = 0
  · rw [if_neg k]
lemma sbx0 (x y z) : sbx 0 x y z = ∑ b ∈ range nbx, inb b x y z := by simp only [sbx_eq, if_true, mul_one]
lemma sbx1 (x y z) : sbx 1 x y z = ∑ b ∈ range nbx, inb b x y z * bk b := by simp only [sbx_eq, one_ne_zero, if_false]
lemma RX_eq (e f j k z) : RX e f j k z = ∑ x ∈ range nx, (∑ y ∈ range nx, rhs x z y * IX (max e f) (min e f) k y) * IX e f j x := by
  unfold RX; split_ifs with h
  --> h : j + k ≤ kmx e + kmx f
  --> ⊢ RXt e f j k z = ∑ x ∈ range nx, (∑ y ∈ range nx, rhs x z y * IX (max e f) (min e f) k y) * IX e f j x
  · have : min e f ≤ max e f ∧ k ≤ kmx (max e f) + kmx (min e f) := ⟨min_le_max, by
      --> ⊢ k ≤ kmx (max e f) + kmx (min e f)
      rcases le_total e f with l | l <;> simp only [l, max_eq_right, min_eq_left, max_eq_left, min_eq_right] <;> omega⟩
    rw [RXt, if_pos h]; /-> ⊢ ∑ x ∈ range nx, RY (max e f) (min e f) k z x * IX e f j x = … -/ simp only [RY, if_pos this]
  --> h : ¬j + k ≤ kmx e + kmx f
  --> ⊢ … = ∑ x ∈ range nx, (∑ y ∈ range nx, rhs x z y * IX (max e f) (min e f) k y) * IX e f j x
  · rfl
end
noncomputable section
open MeasureTheory Finset Numerics

lemma erf_hd (x : ℝ) : HasDerivAt Numerics.erf (2 / √Real.pi * Real.exp (-x ^ 2)) x := by
  have c : Continuous fun t : ℝ => Real.exp (-t ^ 2) := by fun_prop
  exact (c.integral_hasStrictDerivAt 0 x).hasDerivAt.const_mul (2 / √Real.pi)

lemma ant_hd {a : ℝ} (ha : 0 < a) (k : ℕ) (x : ℝ) : HasDerivAt (fun x => ant k a x) (x ^ k * Real.exp (-(a * x ^ 2))) x := by
  induction k using Nat.strong_induction_on with
  | _ k ih =>
  --> ih : ∀ m < k, HasDerivAt (fun x => ant m a x) (x ^ m * Real.exp (-(a * x ^ 2))) x
  have g := hd_gau a 0 x
  --> g : HasDerivAt (fun z => Real.exp (-(a * (z - 0) ^ 2))) (-2 * a * (x - 0) * Real.exp (-(a * (x - 0) ^ 2))) x
  simp only [sub_zero] at g
  --> g : HasDerivAt (fun z => Real.exp (-(a * z ^ 2))) (-2 * a * x * Real.exp (-(a * x ^ 2))) x
  rcases k with _ | k
  --> ih : ∀ m < 0, HasDerivAt (fun x => ant m a x) (x ^ m * Real.exp (-(a * x ^ 2))) x
  --> ⊢ HasDerivAt (fun x => ant 0 a x) (x ^ 0 * Real.exp (-(a * x ^ 2))) x
  · have e : (fun x => ant 0 a x) = fun x => √(Real.pi / a) / 2 * Numerics.erf (√a * x) := by
      ext x; rw [ant]; /-> g : HasDerivAt (fun z => Real.exp (-(a * z ^ 2))) (-2 * a * x✝ * Real.exp (-(a * x✝ ^ 2))) x✝;  ih : ∀ m < 0, HasDerivAt (fun x => ant m a x) (x✝ ^ m * Real.exp (-(a * x✝ ^ 2))) x✝  ⊢ (if 0 = 0 then √(Real.pi / a) / 2 * erf (√a * x) else (↑(0 - 1) * ant (0 - 2) a x - x ^ (0 - 1) * Real.exp (-(a * x ^ 2))) / (2 * a)) = √(Real.pi / a) / 2 * erf (√a * x) -/ simp
    rw [e]
    --> ⊢ HasDerivAt (fun x => √(Real.pi / a) / 2 * erf (√a * x)) (x ^ 0 * Real.exp (-(a * x ^ 2))) x
    refine (((erf_hd _).comp x ((hasDerivAt_id' x).const_mul √a)).const_mul _).congr_deriv ?_
    --> ⊢ √(Real.pi / a) / 2 * (2 / √Real.pi * Real.exp (-(√a * x) ^ 2) * (√a * 1)) = x ^ 0 * Real.exp (-(a * x ^ 2))
    rw [mul_pow, Real.sq_sqrt ha.le, Real.sqrt_div Real.pi_pos.le]
    --> ⊢ √Real.pi / √a / 2 * (2 / √Real.pi * Real.exp (-(a * x ^ 2)) * (√a * 1)) = x ^ 0 * Real.exp (-(a * x ^ 2))
    field_simp
  --> ih : ∀ m < k + 1, HasDerivAt (fun x => ant m a x) (x ^ m * Real.exp (-(a * x ^ 2))) x
  --> ⊢ HasDerivAt (fun x => ant (k + 1) a x) (x ^ (k + 1) * Real.exp (-(a * x ^ 2))) x
  · have e : (fun x => ant (k + 1) a x) = fun x => (k * ant (k + 1 - 2) a x - x ^ k * Real.exp (-(a * x ^ 2))) / (2 * a) := by
      ext x; rw [ant]; /-> g : HasDerivAt (fun z => Real.exp (-(a * z ^ 2))) (-2 * a * x✝ * Real.exp (-(a * x✝ ^ 2))) x✝;  ih : ∀ m < k + 1, HasDerivAt (fun x => ant m a x) (x✝ ^ m * Real.exp (-(a * x✝ ^ 2))) x✝  ⊢ (if k + 1 = 0 then √(Real.pi / a) / 2 * erf (√a * x) else (↑(k + 1 - 1) * ant (k + 1 - 2) a x - x ^ (k + 1 - 1) * Real.exp (-(a * x ^ 2))) / (2 * a)) = … -/ simp
    rw [e]
    --> ⊢ HasDerivAt (fun x => (↑k * ant (k + 1 - 2) a x - x ^ k * Real.exp (-(a * x ^ 2))) / (2 * a)) … x
    refine ((((ih (k + 1 - 2) (by omega)).const_mul _).fun_sub ((hasDerivAt_pow k x).fun_mul g)).div_const _).congr_deriv ?_
    --> ⊢ (↑k * (x ^ (k + 1 - 2) * Real.exp (-(a * x ^ 2))) - (↑k * x ^ (k - 1) * Real.exp (-(a * x ^ 2)) + x ^ k * (-2 * a * x * Real.exp (-(a * x ^ 2))))) / (2 * a) = x ^ (k + 1) * Real.exp (-(a * x ^ 2))
    rw [show k + 1 - 2 = k - 1 by omega]
    --> ⊢ (↑k * (x ^ (k - 1) * Real.exp (-(a * x ^ 2))) - …) / (2 * a) = …
    field_simp; /-> ⊢ ↑k * x ^ (k - 1) - (↑k * x ^ (k - 1) + -(a * x * x ^ k * 2)) = a * 2 * x ^ (k + 1) -/ ring

lemma ant_hd0 {a : ℝ} (ha : 0 < a) (c x : ℝ) : HasDerivAt (fun x => ant 0 a (x - c)) (Real.exp (-(a * (x - c) ^ 2))) x := by
  simpa using (ant_hd ha 0 (x - c)).comp_sub_const x c

lemma grid_lt {g : ℕ → ℝ} {n : ℕ} (m : ∀ i < n, g i < g (i + 1)) {i j : ℕ} (h : i < j) (k : j ≤ n) : g i < g j := by
  induction j, h using Nat.le_induction with
  --> k : i.succ ≤ n  ⊢ g i < g i.succ
  | base => exact m i k
  --> h : i.succ ≤ j;  ih : j ≤ n → g i < g j;  k : j + 1 ≤ n  ⊢ g i < g (j + 1)
  | succ j h ih => exact (ih (by omega)).trans (m j k)

lemma grid_le {g : ℕ → ℝ} {n : ℕ} (m : ∀ i < n, g i < g (i + 1)) {i j : ℕ} (h : i ≤ j) (k : j ≤ n) : g i ≤ g j := by
  rcases h.eq_or_lt with rfl | h
  exacts [le_rfl, (grid_lt m h k).le]

lemma loc1 {g : ℕ → ℝ} {n : ℕ} (m : ∀ i < n, g i < g (i + 1)) (s : ℝ) :
    (∃ i < n, (g i < s ∧ s ≤ g (i + 1)) ∧ ∀ l h, l < h → h ≤ n → ind (g l) (g h) s = if l ≤ i ∧ i < h then 1 else 0) ∨
    ((s ≤ g 0 ∨ g n < s) ∧ ∀ l h, l < h → h ≤ n → ind (g l) (g h) s = 0) := by
  by_cases o : s ≤ g 0 ∨ g n < s
  --> o : s ≤ g 0 ∨ g n < s
  · refine .inr ⟨o, fun l h a b => if_neg fun c => ?_⟩
    --> l h : ℕ;  a : l < h;  b : h ≤ n;  c : g l < s ∧ s ≤ g h  ⊢ False
    have := grid_le m (Nat.zero_le l) (by omega)
    --> this : g 0 ≤ g l
    have := grid_le m b le_rfl
    --> this : g h ≤ g n
    rcases o with o | o <;> linarith [c.1, c.2]
  --> o : ¬(s ≤ g 0 ∨ g n < s)
  · push Not at o
    --> o : g 0 < s ∧ s ≤ g n
    have : ∀ n, s ≤ g n → ∃ i < n, g i < s ∧ s ≤ g (i + 1) := by
      intro n
      --> m : ∀ i < n✝, g i < g (i + 1);  o : g 0 < s ∧ s ≤ g n✝
      induction n with
      --> m : ∀ i < n, g i < g (i + 1);  o : g 0 < s ∧ s ≤ g n  ⊢ s ≤ g 0 → ∃ i < 0, g i < s ∧ s ≤ g (i + 1)
      | zero => intro h; /-> h : s ≤ g 0 -/ linarith [o.1]
      | succ n ih =>
        --> ih : s ≤ g n → ∃ i < n, g i < s ∧ s ≤ g (i + 1)
        --> ⊢ s ≤ g (n + 1) → ∃ i < n + 1, g i < s ∧ s ≤ g (i + 1)
        intro h
        --> h : s ≤ g (n + 1)
        rcases le_or_gt s (g n) with k | k
        --> k : s ≤ g n
        · obtain ⟨i, a, b⟩ := ih k; /-> i : ℕ;  a : i < n;  b : g i < s ∧ s ≤ g (i + 1) -/ exact ⟨i, by omega, b⟩
        --> k : g n < s
        · exact ⟨n, by omega, k, h⟩
    obtain ⟨i, hi, a, b⟩ := this n o.2
    --> i : ℕ;  hi : i < n;  a : g i < s;  b : s ≤ g (i + 1)
    refine .inl ⟨i, hi, ⟨a, b⟩, fun l h c d => if_congr ⟨fun e => ⟨?_, ?_⟩, fun e => ⟨?_, ?_⟩⟩ rfl rfl⟩
    --> l h : ℕ;  c : l < h;  d : h ≤ n;  e : g l < s ∧ s ≤ g h  ⊢ l ≤ i
    · by_contra f; /-> f : ¬l ≤ i  ⊢ False -/ linarith [e.1, grid_le m (show i + 1 ≤ l by omega) (by omega)]
    --> l h : ℕ;  c : l < h;  d : h ≤ n;  e : g l < s ∧ s ≤ g h  ⊢ i < h
    · by_contra f; /-> f : ¬i < h  ⊢ False -/ linarith [e.2, grid_le m (show h ≤ i by omega) (by omega)]
    --> l h : ℕ;  c : l < h;  d : h ≤ n;  e : l ≤ i ∧ i < h  ⊢ g l < s
    · linarith [grid_le m e.1 (by omega)]
    --> l h : ℕ;  c : l < h;  d : h ≤ n;  e : l ≤ i ∧ i < h  ⊢ s ≤ g h
    · linarith [grid_le m (show i + 1 ≤ h by omega) d]

def ix3 (x y z : ℝ) : ℕ → ℝ
  | 0 => x
  | 1 => y
  | _ => z

def cel (x y z : ℕ) : Fn := box3 (ix3 (gx x) (gx y) (gz z)) (ix3 (gx (x + 1)) (gx (y + 1)) (gz (z + 1)))
def bxl (b : ℕ) := ix3 (gx (bl b 0)) (gx (bl b 1)) (gz (bl b 2))
def bxh (b : ℕ) := ix3 (gx (bh b 0)) (gx (bh b 1)) (gz (bh b 2))
def bxx (b : ℕ) : Fn := box3 (bxl b) (bxh b)
def S3c (w : ℕ → ℕ → ℕ → ℝ) : ℝ := ∑ x ∈ range nx, ∑ y ∈ range nx, ∑ z ∈ range nz, w x y z
def stp (w : ℕ → ℕ → ℕ → ℝ) (p : Space) : ℝ := S3c fun x y z => w x y z * cel x y z p
def RH (p : Space) : ℝ := rh0 0 + stp (fun x y z => rhs x z y) p
def rp : (Fn) →ₗ[ℝ] (Fn) →ₗ[ℝ] ℝ := ip.comp (LinearMap.mulLeft ℝ RH)
def PhiB (p : ℕ) : Fn := lc (l1 (mm (otL p))) (CB p) (chiL (otL p))

lemma rp_def (f g : Fn) : rp f g = LI fun p => RH p * f p * g p := rfl
lemma rp_comm (f g : Fn) : rp f g = rp g f := by simp only [rp_def]; /-> ⊢ (LI fun p => RH p * f p * g p) = LI fun p => RH p * g p * f p -/ exact LI_congr fun _ => by ring
lemma rp_lcl (n c f) (g : Fn) : rp (lc n c f) g = ∑ i ∈ range n, c i * rp (f i) g := by simp [lc_eq]
lemma rp_lcr (n c f) (g : Fn) : rp g (lc n c f) = ∑ i ∈ range n, c i * rp g (f i) := by simp [lc_eq]

lemma sum_rng {l h n : ℕ} (k : h ≤ n) (f : ℕ → ℝ) :
    ∑ x ∈ range n, (if l ≤ x ∧ x < h then f x else 0) = ∑ x ∈ range (h - l), f (l + x) := by
  rw [← sum_Ico_eq_sum_range, ← sum_filter]
  --> ⊢ ∑ a ∈ range n with l ≤ a ∧ a < h, f a = ∑ k ∈ Ico l h, f k
  congr 1; ext x; simp only [mem_filter, mem_range, mem_Ico]; /-> x : ℕ  ⊢ x < n ∧ l ≤ x ∧ x < h ↔ l ≤ x ∧ x < h -/ omega

lemma S3c_rng {l0 h0 l1 h1 l2 h2 : ℕ} (a : h0 ≤ nx) (b : h1 ≤ nx) (c : h2 ≤ nz) (f : ℕ → ℕ → ℕ → ℝ) :
    S3c (fun x y z => if (l0 ≤ x ∧ x < h0) ∧ (l1 ≤ y ∧ y < h1) ∧ (l2 ≤ z ∧ z < h2) then f x y z else 0) =
    ∑ x ∈ range (h0 - l0), ∑ y ∈ range (h1 - l1), ∑ z ∈ range (h2 - l2), f (l0 + x) (l1 + y) (l2 + z) := by
  refine Eq.trans (_root_.sc fun x _ => ?_) (sum_rng a fun x => ∑ y ∈ range (h1 - l1), ∑ z ∈ range (h2 - l2), f x (l1 + y) (l2 + z))
  --> x : ℕ;  x✝ : x < nx
  --> ⊢ ∑ y ∈ range nx, ∑ z ∈ range nz, (fun x y z => …) x y z = if l0 ≤ x ∧ x < h0 then ∑ y ∈ range (h1 - l1), ∑ z ∈ range (h2 - l2), f x (l1 + y) (l2 + z) else 0
  by_cases hx : l0 ≤ x ∧ x < h0
  swap; /-> hx : ¬(l0 ≤ x ∧ x < h0) -/ simp only [hx, false_and, if_false, sum_const_zero]
  --> hx : l0 ≤ x ∧ x < h0
  rw [if_pos hx]
  --> ⊢ ∑ y ∈ range nx, ∑ z ∈ range nz, (fun x y z => if (l0 ≤ x ∧ x < h0) ∧ (l1 ≤ y ∧ y < h1) ∧ l2 ≤ z ∧ z < h2 then f x y z else 0) x y z = ∑ y ∈ range (h1 - l1), ∑ z ∈ range (h2 - l2), f x (l1 + y) (l2 + z)
  refine Eq.trans (_root_.sc fun y _ => ?_) (sum_rng b fun y => ∑ z ∈ range (h2 - l2), f x y (l2 + z))
  --> y : ℕ;  x✝ : y < nx  ⊢ … = if l1 ≤ y ∧ y < h1 then ∑ z ∈ range (h2 - l2), f x y (l2 + z) else 0
  by_cases hy : l1 ≤ y ∧ y < h1
  swap; /-> hy : ¬(l1 ≤ y ∧ y < h1) -/ simp only [hy, false_and, and_false, if_false, sum_const_zero]
  --> hy : l1 ≤ y ∧ y < h1
  simp only [hx, hy, true_and, if_true]
  --> ⊢ (∑ x_1 ∈ range nz, if l2 ≤ x_1 ∧ x_1 < h2 then f x y x_1 else 0) = ∑ z ∈ range (h2 - l2), f x y (l2 + z)
  exact sum_rng c _

lemma S3c_congr {v w : ℕ → ℕ → ℕ → ℝ} (h : ∀ x < nx, ∀ y < nx, ∀ z < nz, v x y z = w x y z) : S3c v = S3c w :=
  _root_.sc fun x a => _root_.sc fun y b => _root_.sc fun z c => h x a y b z c

lemma stp_LI (w) (f : Fn) : LI (fun p => stp w p * f p) = S3c fun x y z => w x y z * ip (cel x y z) f := by
  simp only [stp, S3c, sum_mul, LI_sum, mul_assoc, LI_mul, ip_def]

lemma box3_bm (a b) : BM (box3 a b) := ⟨box3_meas a b, 1, box3_le a b⟩
lemma RH_bm : BM RH := by
  unfold RH stp S3c cel
  --> ⊢ BM fun p => rh0 0 + ∑ x ∈ range nx, ∑ y ∈ range nx, ∑ z ∈ range nz, (fun x y z => (fun x y z => rhs x z y) x y z * box3 (ix3 (gx x) (gx y) (gz z)) (ix3 (gx (x + 1)) (gx (y + 1)) (gz (z + 1))) p) x y z
  exact (BM.const _).add (BM.sum fun _ => BM.sum fun _ => BM.sum fun _ => (BM.const _).mul (box3_bm _ _))

lemma BM.imul {f g : Fn} (h : BM f) (k : Integrable g) : Integrable fun p => f p * g p := by
  obtain ⟨m, C, b⟩ := h
  --> m : Measurable f;  C : ℝ;  b : ∀ (x : Space), |f x| ≤ C
  exact k.bdd_mul m.aestronglyMeasurable (.of_forall b)

lemma edg_le (k : ℕ) {a b c d s P : ℝ} (h : a < s ∧ s ≤ b) (p : c ≤ P ∧ P ≤ d) :
    (0 ≤ eb k → Real.exp (-(ea k * (s - P) ^ 2)) ≤ edg k a b c d) ∧
    (¬0 ≤ eb k → edg k a b c d ≤ Real.exp (-(ea k * (s - P) ^ 2))) := by
  have e : 0 ≤ ea k := abs_nonneg _
  have u := le_abs_self (s - P)
  --> u : s - P ≤ |s - P|
  have v := neg_le_abs (s - P)
  --> v : -(s - P) ≤ |s - P|
  constructor <;> intro q <;> simp only [edg, q, if_true, if_false, Real.exp_le_exp, neg_le_neg_iff] <;>
    refine mul_le_mul_of_nonneg_left ?_ e <;> rw [← sq_abs (s - P)]
  --> q : 0 ≤ eb k  ⊢ max 0 (max (a - d) (c - b)) ^ 2 ≤ |s - P| ^ 2
  · exact pow_le_pow_left₀ (le_max_left _ _) (max_le (abs_nonneg _) (max_le (by linarith [h.1, p.2]) (by linarith [h.2, p.1]))) 2
  --> q : ¬0 ≤ eb k  ⊢ |s - P| ^ 2 ≤ max (b - c) (d - a) ^ 2
  · exact pow_le_pow_left₀ (abs_nonneg _) (abs_le.2 ⟨by linarith [le_max_right (b - c) (d - a), h.1, p.2],
      by linarith [le_max_left (b - c) (d - a), h.2, p.1]⟩) 2

variable [FF]

lemma PhiB_sm (p) : Sm (PhiB p) := Sm.lcs _ _ fun _ => chiL_sm _ _

lemma gx_m : ∀ i < nx, gx i < gx (i + 1) := FF.grid.2.2.2.2.2.2.2.1
lemma gz_m : ∀ i < nz, gz i < gz (i + 1) := FF.grid.2.2.2.2.2.2.2.2

lemma bx_ok {b} (h : b < nbx) : (bl b 0 < bh b 0 ∧ bh b 0 ≤ nx) ∧ (bl b 1 < bh b 1 ∧ bh b 1 ≤ nx) ∧ bl b 2 < bh b 2 ∧ bh b 2 ≤ nz :=
  have a := FF.box b h 0 (by omega)
  have c := FF.box b h 1 (by omega)
  have d := FF.box b h 2 (by omega)
  ⟨⟨a.2.1, a.2.2.1⟩, ⟨c.2.1, c.2.2.1⟩, d.2.1, d.2.2.1⟩

lemma bx_lt {b} (h : b < nbx) : ∀ i < 3, bxl b i < bxh b i := by
  obtain ⟨u, v, w⟩ := bx_ok h
  --> u : bl b 0 < bh b 0 ∧ bh b 0 ≤ nx;  v : bl b 1 < bh b 1 ∧ bh b 1 ≤ nx
  --> w : bl b 2 < bh b 2 ∧ bh b 2 ≤ nz
  intro i hi; interval_cases i
  --> i : ℕ;  hi : 0 < 3  ⊢ bxl b 0 < bxh b 0
  exacts [grid_lt gx_m u.1 u.2, grid_lt gx_m v.1 v.2, grid_lt gz_m w.1 w.2]

lemma loc3 (p : Space) : (∃ x < nx, ∃ y < nx, ∃ z < nz, ((gx x < p 0 ∧ p 0 ≤ gx (x + 1)) ∧ (gx y < p 1 ∧ p 1 ≤ gx (y + 1)) ∧
    gz z < p 2 ∧ p 2 ≤ gz (z + 1)) ∧ (∀ w, stp w p = w x y z) ∧ ∀ b < nbx, bxx b p = inb b x y z) ∨
    ((∀ c, -3 ≤ c → c ≤ 3 → Rout ^ 2 ≤ r2 c p) ∧ (∀ w, stp w p = 0) ∧ ∀ b < nbx, bxx b p = 0) := by
  obtain ⟨-, -, r0, r1, r2', r3, r4, -⟩ := FF.grid
  --> r0 : 0 ≤ Rout;  r1 : gx 0 ≤ -Rout;  r2' : Rout ≤ gx nx;  r3 : gz 0 ≤ -Rout - 3;  r4 : Rout + 3 ≤ gz nz
  have out (H : ∀ l0 h0 l1 h1 l2 h2, l0 < h0 → h0 ≤ nx → l1 < h1 → h1 ≤ nx → l2 < h2 → h2 ≤ nz →
      ind (gx l0) (gx h0) (p 0) * ind (gx l1) (gx h1) (p 1) * ind (gz l2) (gz h2) (p 2) = 0) :
      (∀ w, stp w p = 0) ∧ ∀ b < nbx, bxx b p = 0 := by
    refine ⟨fun w => sz fun x a => sz fun y b => sz fun z c => mul_eq_zero_of_right _ (H _ _ _ _ _ _ (by omega) a (by omega) b (by omega) c), fun b h => ?_⟩
    --> b : ℕ;  h : b < nbx
    obtain ⟨u, v, w⟩ := bx_ok h
    --> u : bl b 0 < bh b 0 ∧ bh b 0 ≤ nx;  v : bl b 1 < bh b 1 ∧ bh b 1 ≤ nx
    --> w : bl b 2 < bh b 2 ∧ bh b 2 ≤ nz
    exact H _ _ _ _ _ _ u.1 u.2 v.1 v.2 w.1 w.2
  have sq (s : ℝ) (h : s ≤ -Rout ∨ Rout ≤ s) : Rout ^ 2 ≤ s ^ 2 := by rcases h with h | h <;> nlinarith only [h, r0]
  rcases loc1 gx_m (p 0) with ⟨x, hx, ax, ex⟩ | ⟨o, e⟩
  swap
  --> o : p.ofLp 0 ≤ gx 0 ∨ gx nx < p.ofLp 0
  --> e : ∀ (l h : ℕ), l < h → h ≤ nx → ind (gx l) (gx h) (p.ofLp 0) = 0
  · refine .inr ⟨fun c _ _ => ?_, out fun _ _ _ _ _ _ a b _ _ _ _ => by rw [e _ _ a b]; /-> x✝⁹ x✝⁸ x✝⁷ x✝⁶ x✝⁵ x✝⁴ : ℕ;  a : x✝⁹ < x✝⁸;  b : x✝⁸ ≤ nx;  x✝³ : x✝⁷ < x✝⁶;  x✝² : x✝⁶ ≤ nx;  x✝¹ : x✝⁵ < x✝⁴;  x✝ : x✝⁴ ≤ nz  ⊢ 0 * ind (gx x✝⁷) (gx x✝⁶) (p.ofLp 1) * ind (gz x✝⁵) (gz x✝⁴) (p.ofLp 2) = 0 -/ ring⟩
    --> c : ℝ;  x✝¹ : -3 ≤ c;  x✝ : c ≤ 3  ⊢ Rout ^ 2 ≤ r2 c p
    have := sq (p 0) (o.imp (fun _ => by linarith) fun _ => by linarith)
    --> this : Rout ^ 2 ≤ p.ofLp 0 ^ 2
    unfold r2; /-> ⊢ Rout ^ 2 ≤ p.ofLp 0 ^ 2 + p.ofLp 1 ^ 2 + (p.ofLp 2 - c) ^ 2 -/ linarith [sq_nonneg (p 1), sq_nonneg (p 2 - c)]
  --> x : ℕ;  hx : x < nx;  ax : gx x < p.ofLp 0 ∧ p.ofLp 0 ≤ gx (x + 1)
  --> ex : ∀ (l h : ℕ), l < h → h ≤ nx → ind (gx l) (gx h) (p.ofLp 0) = if l ≤ x ∧ x < h then 1 else 0
  rcases loc1 gx_m (p 1) with ⟨y, hy, ay, ey⟩ | ⟨o, e⟩
  swap
  --> o : p.ofLp 1 ≤ gx 0 ∨ gx nx < p.ofLp 1
  --> e : ∀ (l h : ℕ), l < h → h ≤ nx → ind (gx l) (gx h) (p.ofLp 1) = 0
  · refine .inr ⟨fun c _ _ => ?_, out fun _ _ _ _ _ _ _ _ a b _ _ => by rw [e _ _ a b]; /-> x✝³ : x✝⁹ < x✝⁸;  x✝² : x✝⁸ ≤ nx;  a : x✝⁷ < x✝⁶;  b : x✝⁶ ≤ nx;  x✝¹ : x✝⁵ < x✝⁴;  x✝ : x✝⁴ ≤ nz  ⊢ ind (gx x✝⁹) (gx x✝⁸) (p.ofLp 0) * 0 * ind (gz x✝⁵) (gz x✝⁴) (p.ofLp 2) = 0 -/ ring⟩
    --> c : ℝ;  x✝¹ : -3 ≤ c;  x✝ : c ≤ 3  ⊢ Rout ^ 2 ≤ r2 c p
    have := sq (p 1) (o.imp (fun _ => by linarith) fun _ => by linarith)
    --> this : Rout ^ 2 ≤ p.ofLp 1 ^ 2
    unfold r2; linarith [sq_nonneg (p 0), sq_nonneg (p 2 - c)]
  --> y : ℕ;  hy : y < nx;  ay : gx y < p.ofLp 1 ∧ p.ofLp 1 ≤ gx (y + 1)
  --> ey : ∀ (l h : ℕ), l < h → h ≤ nx → ind (gx l) (gx h) (p.ofLp 1) = if l ≤ y ∧ y < h then 1 else 0
  rcases loc1 gz_m (p 2) with ⟨z, hz, az, ez⟩ | ⟨o, e⟩
  swap
  --> o : p.ofLp 2 ≤ gz 0 ∨ gz nz < p.ofLp 2
  --> e : ∀ (l h : ℕ), l < h → h ≤ nz → ind (gz l) (gz h) (p.ofLp 2) = 0
  · refine .inr ⟨fun c _ _ => ?_, out fun _ _ _ _ _ _ _ _ _ _ a b => by rw [e _ _ a b]; /-> x✝³ : x✝⁹ < x✝⁸;  x✝² : x✝⁸ ≤ nx;  x✝¹ : x✝⁷ < x✝⁶;  x✝ : x✝⁶ ≤ nx;  a : x✝⁵ < x✝⁴;  b : x✝⁴ ≤ nz  ⊢ ind (gx x✝⁹) (gx x✝⁸) (p.ofLp 0) * ind (gx x✝⁷) (gx x✝⁶) (p.ofLp 1) * 0 = 0 -/ ring⟩
    --> c : ℝ;  x✝¹ : -3 ≤ c;  x✝ : c ≤ 3  ⊢ Rout ^ 2 ≤ r2 c p
    have := sq (p 2 - c) (o.imp (fun _ => by linarith) fun _ => by linarith)
    --> this : Rout ^ 2 ≤ (p.ofLp 2 - c) ^ 2
    unfold r2; linarith [sq_nonneg (p 0), sq_nonneg (p 1)]
  --> z : ℕ;  hz : z < nz;  az : gz z < p.ofLp 2 ∧ p.ofLp 2 ≤ gz (z + 1)
  --> ez : ∀ (l h : ℕ), l < h → h ≤ nz → ind (gz l) (gz h) (p.ofLp 2) = if l ≤ z ∧ z < h then 1 else 0
  refine .inl ⟨x, hx, y, hy, z, hz, ⟨ax, ay, az⟩, fun w => ?_, fun b h => ?_⟩
  --> w : ℕ → ℕ → ℕ → ℝ  ⊢ stp w p = w x y z
  · have q (i j : ℕ) : (i ≤ j ∧ j < i + 1) ↔ i = j := by omega
    rw [stp, S3c_congr (w := fun a b c => if a = x then if b = y then if c = z then w a b c else 0 else 0 else 0)]
    --> ⊢ (S3c fun a b c => if a = x then if b = y then if c = z then w a b c else 0 else 0 else 0) = w x y z
    · simp [S3c, hx, hy, hz]
    --> ⊢ ∀ x_1 < nx, ∀ y_1 < nx, ∀ z_1 < nz, w x_1 y_1 z_1 * cel x_1 y_1 z_1 p = if x_1 = x then if y_1 = y then if z_1 = z then w x_1 y_1 z_1 else 0 else 0 else 0
    · intro a ha b hb c hc
      --> a : ℕ;  ha : a < nx;  b : ℕ;  hb : b < nx;  c : ℕ;  hc : c < nz
      --> ⊢ w a b c * cel a b c p = if a = x then if b = y then if c = z then w a b c else 0 else 0 else 0
      simp only [cel, box3, ix3]
      --> ⊢ w a b c * (ind (gx a) (gx (a + 1)) (p.ofLp 0) * ind (gx b) (gx (b + 1)) (p.ofLp 1) * ind (gz c) (gz (c + 1)) (p.ofLp 2)) = …
      rw [ex _ _ (by omega) ha, ey _ _ (by omega) hb, ez _ _ (by omega) hc]
      --> ⊢ w a b c * (((if a ≤ x ∧ x < a.succ then 1 else 0) * if b ≤ y ∧ y < b.succ then 1 else 0) * if c ≤ z ∧ z < c.succ then 1 else 0) = …
      simp only [Nat.succ_eq_add_one, q]; /-> ⊢ w a b c * (((if a = x then 1 else 0) * if b = y then 1 else 0) * if c = z then 1 else 0) = … -/ split_ifs <;> simp
  --> b : ℕ;  h : b < nbx  ⊢ bxx b p = ↑(inb b x y z)
  · obtain ⟨u, v, w⟩ := bx_ok h
    --> u : bl b 0 < bh b 0 ∧ bh b 0 ≤ nx;  v : bl b 1 < bh b 1 ∧ bh b 1 ≤ nx
    --> w : bl b 2 < bh b 2 ∧ bh b 2 ≤ nz
    simp only [bxx, bxl, bxh, box3, ix3, inb]
    --> ⊢ ind (gx (bl b 0)) (gx (bh b 0)) (p.ofLp 0) * ind (gx (bl b 1)) (gx (bh b 1)) (p.ofLp 1) * ind (gz (bl b 2)) (gz (bh b 2)) (p.ofLp 2) = ↑(if (bl b 0 ≤ x ∧ x < bh b 0) ∧ (bl b 1 ≤ y ∧ y < bh b 1) ∧ bl b 2 ≤ z ∧ z < bh b 2 then 1 else 0)
    rw [ex _ _ u.1 u.2, ey _ _ v.1 v.2, ez _ _ w.1 w.2]
    --> ⊢ (((if bl b 0 ≤ x ∧ x < bh b 0 then 1 else 0) * if bl b 1 ≤ y ∧ y < bh b 1 then 1 else 0) * if bl b 2 ≤ z ∧ z < bh b 2 then 1 else 0) = …
    simp only [ite_zero_mul_ite_zero, and_assoc, mul_one, Nat.cast_ite, Nat.cast_one, Nat.cast_zero]

section
variable {x y z : ℕ} (hx : x < nx) (hy : y < nx) (hz : z < nz)
include hx hy hz

lemma cel_lt : ∀ i < 3, ix3 (gx x) (gx y) (gz z) i < ix3 (gx (x + 1)) (gx (y + 1)) (gz (z + 1)) i := by
  intro i hi; interval_cases i
  --> i : ℕ;  hi : 0 < 3  ⊢ ix3 (gx x) (gx y) (gz z) 0 < ix3 (gx (x + 1)) (gx (y + 1)) (gz (z + 1)) 0
  exacts [gx_m x hx, gx_m y hy, gz_m z hz]

lemma cel_mono {a : ℝ} (ha : 0 < a) (c : ℝ) (i j : ℕ) : LI (fun p => cel x y z p * (p 0 ^ i * p 1 ^ j * G a c p)) =
    (ant i a (gx (x + 1)) - ant i a (gx x)) * (ant j a (gx (y + 1)) - ant j a (gx y)) * IZf a c z := by
  have := box3_prod (cel_lt hx hy hz) (fun x => x ^ i * Real.exp (-(a * x ^ 2))) (fun x => x ^ j * Real.exp (-(a * x ^ 2)))
    (fun x => Real.exp (-(a * (x - c) ^ 2))) (by fun_prop) (by fun_prop) (by fun_prop)
  rw [intervalIntegral.integral_eq_sub_of_hasDerivAt (fun x _ => ant_hd ha i x) (Continuous.intervalIntegrable (by fun_prop) _ _),
    intervalIntegral.integral_eq_sub_of_hasDerivAt (fun x _ => ant_hd ha j x) (Continuous.intervalIntegrable (by fun_prop) _ _),
    intervalIntegral.integral_eq_sub_of_hasDerivAt (fun x _ => ant_hd0 ha c x) (Continuous.intervalIntegrable (by fun_prop) _ _)] at this
  refine Eq.trans (LI_congr fun p => ?_) this
  --> p : Space
  --> ⊢ … = box3 (ix3 (gx x) (gx y) (gz z)) (ix3 (gx (x + 1)) (gx (y + 1)) (gz (z + 1))) p * (p.ofLp 0 ^ i * Real.exp (-(a * p.ofLp 0 ^ 2)) * (p.ofLp 1 ^ j * Real.exp (-(a * p.ofLp 1 ^ 2))) * Real.exp (-(a * (p.ofLp 2 - c) ^ 2)))
  simp only [cel, G_eq, G1, sub_zero]; /-> ⊢ … * (p.ofLp 0 ^ i * p.ofLp 1 ^ j * (Real.exp (-(a * p.ofLp 0 ^ 2)) * Real.exp (-(a * p.ofLp 1 ^ 2)) * …)) = box3 (ix3 (gx x) (gx y) (gz z)) (ix3 (gx (x + 1)) (gx (y + 1)) (gz (z + 1))) p * (p.ofLp 0 ^ i * Real.exp (-(a * p.ofLp 0 ^ 2)) * (p.ofLp 1 ^ j * Real.exp (-(a * p.ofLp 1 ^ 2))) * Real.exp (-(a * (p.ofLp 2 - c) ^ 2))) -/ ring

lemma cel_chi (t k : ℕ) : ip (cel x y z) (chiL t k) = IXY t (zeL (pzL (mm t) k)) x y * IZ1 (pzL (mm t) k) z := by
  have e (p) : cel x y z p * chiL t k p = ∑ a ∈ range (mm t + 1), hc t a * (cel x y z p *
      (p 0 ^ (mm t - a) * p 1 ^ a * G (zaL (pzL (mm t) k)) (zcL (pzL (mm t) k)) p)) := by
    simp only [chiL, prim, Hh, sum_mul, mul_sum]; /-> ⊢ ∑ i ∈ range (mm t + 1), cel x y z p * (hc t i * (p.ofLp 0 ^ (mm t - i) * p.ofLp 1 ^ i) * …) = ∑ x_1 ∈ range (mm t + 1), hc t x_1 * (cel x y z p * (p.ofLp 0 ^ (mm t - x_1) * p.ofLp 1 ^ x_1 * G (zaL (pzL (mm t) k)) (zcL (pzL (mm t) k)) p)) -/ exact _root_.sc fun _ _ => by ring
  rw [ip_def, LI_congr e, LI_sum, IXY, sum_mul]
  --> ⊢ (∑ i ∈ range (mm t + 1), LI fun x_1 => hc t i * (cel x y z x_1 * (x_1.ofLp 0 ^ (mm t - i) * x_1.ofLp 1 ^ i * G (zaL (pzL (mm t) k)) (zcL (pzL (mm t) k)) x_1))) = ∑ i ∈ range (mm t + 1), hc t i * (IX1 (zeL (pzL (mm t) k)) (mm t - i) x * IX1 (zeL (pzL (mm t) k)) i y) * IZ1 (pzL (mm t) k) z
  refine _root_.sc fun a _ => ?_
  --> a : ℕ;  x✝ : a < mm t + 1
  --> ⊢ (LI fun x_1 => hc t a * (cel x y z x_1 * (x_1.ofLp 0 ^ (mm t - a) * x_1.ofLp 1 ^ a * …))) = hc t a * (IX1 (zeL (pzL (mm t) k)) (mm t - a) x * IX1 (zeL (pzL (mm t) k)) a y) * IZ1 (pzL (mm t) k) z
  rw [LI_mul, cel_mono hx hy hz (zaL_pos _)]
  --> ⊢ hc t a * ((ant (mm t - a) (zaL (pzL (mm t) k)) (gx (x + 1)) - ant (mm t - a) (zaL (pzL (mm t) k)) (gx x)) * (ant a (zaL (pzL (mm t) k)) (gx (y + 1)) - ant a (zaL (pzL (mm t) k)) (gx y)) * IZf (zaL (pzL (mm t) k)) (zcL (pzL (mm t) k)) z) = …
  simp only [IX1, IZ1, zaL]; ring

lemma cel_chi2 (t k u l : ℕ) : ip (cel x y z) (fun p => chiL t k p * chiL u l p) =
    ∑ a ∈ range (mm t + 1), ∑ b ∈ range (mm u + 1), hc t a * hc u b *
      (IX (zeL (pzL (mm t) k)) (zeL (pzL (mm u) l)) (mm t - a + (mm u - b)) x *
      IX (zeL (pzL (mm t) k)) (zeL (pzL (mm u) l)) (a + b) y * IZ (pzL (mm t) k) (pzL (mm u) l) z) := by
  simp only [chiL]
  --> ⊢ ((ip (cel x y z)) fun p => prim t (zaL (pzL (mm t) k)) (zcL (pzL (mm t) k)) p * prim u (zaL (pzL (mm u) l)) (zcL (pzL (mm u) l)) p) = …
  generalize pzL (mm t) k = i
  --> i : ℕ
  --> ⊢ ((ip (cel x y z)) fun p => prim t (zaL i) (zcL i) p * …) = ∑ a ∈ range (mm t + 1), ∑ b ∈ range (mm u + 1), hc t a * hc u b * (IX (zeL i) (zeL (pzL (mm u) l)) (mm t - a + (mm u - b)) x * IX (zeL i) (zeL (pzL (mm u) l)) (a + b) y * IZ i (pzL (mm u) l) z)
  generalize pzL (mm u) l = j
  --> j : ℕ
  --> ⊢ ((ip (cel x y z)) fun p => prim t (zaL i) (zcL i) p * prim u (zaL j) (zcL j) p) = ∑ a ∈ range (mm t + 1), ∑ b ∈ range (mm u + 1), hc t a * hc u b * (IX (zeL i) (zeL j) (mm t - a + (mm u - b)) x * IX (zeL i) (zeL j) (a + b) y * IZ i j z)
  have h := add_pos (zaL_pos i) (zaL_pos j)
  --> h : 0 < zaL i + zaL j
  have e (p) : cel x y z p * (prim t (zaL i) (zcL i) p * prim u (zaL j) (zcL j) p) = ∑ a ∈ range (mm t + 1), ∑ b ∈ range (mm u + 1),
      hc t a * hc u b * gpre (zaL i) (zcL i) (zaL j) (zcL j) * (cel x y z p *
      (p 0 ^ (mm t - a + (mm u - b)) * p 1 ^ (a + b) * G (zaL i + zaL j) (gcen (zaL i) (zcL i) (zaL j) (zcL j)) p)) := by
    trans Hh t p * Hh u p * (cel x y z p * (G (zaL i) (zcL i) p * G (zaL j) (zcL j) p))
    --> ⊢ … = Hh t p * Hh u p * (cel x y z p * (G (zaL i) (zcL i) p * G (zaL j) (zcL j) p))
    · simp only [prim]; /-> ⊢ cel x y z p * (Hh t p * G (zaL i) (zcL i) p * (Hh u p * G (zaL j) (zcL j) p)) = … -/ ring
    --> ⊢ Hh t p * Hh u p * (cel x y z p * (G (zaL i) (zcL i) p * G (zaL j) (zcL j) p)) = …
    rw [G_mul h, Hh, Hh, sum_mul_sum]
    --> ⊢ (∑ i ∈ range (mm t + 1), ∑ j ∈ range (mm u + 1), hc t i * (p.ofLp 0 ^ (mm t - i) * p.ofLp 1 ^ i) * (hc u j * (p.ofLp 0 ^ (mm u - j) * p.ofLp 1 ^ j))) * (cel x y z p * (… * …)) = ∑ a ∈ range (mm t + 1), ∑ b ∈ range (mm u + 1), hc t a * hc u b * gpre (zaL i) (zcL i) (zaL j) (zcL j) * (cel x y z p * (p.ofLp 0 ^ (mm t - a + (mm u - b)) * p.ofLp 1 ^ (a + b) * G (zaL i + zaL j) (gcen (zaL i) (zcL i) (zaL j) (zcL j)) p))
    simp only [sum_mul]; /-> ⊢ ∑ x_1 ∈ range (mm t + 1), ∑ i_1 ∈ range (mm u + 1), hc t x_1 * (p.ofLp 0 ^ (mm t - x_1) * p.ofLp 1 ^ x_1) * (hc u i_1 * (p.ofLp 0 ^ (mm u - i_1) * p.ofLp 1 ^ i_1)) * … = ∑ x_1 ∈ range (mm t + 1), ∑ x_2 ∈ range (mm u + 1), hc t x_1 * hc u x_2 * … * (cel x y z p * (p.ofLp 0 ^ (mm t - x_1 + (mm u - x_2)) * p.ofLp 1 ^ (x_1 + x_2) * …)) -/ exact _root_.sc fun _ _ => _root_.sc fun _ _ => by ring
  rw [ip_def, LI_congr e]
  --> ⊢ (LI fun x_1 => ∑ a ∈ range (mm t + 1), ∑ b ∈ range (mm u + 1), hc t a * hc u b * gpre (zaL i) (zcL i) (zaL j) (zcL j) * (cel x y z x_1 * (x_1.ofLp 0 ^ (mm t - a + (mm u - b)) * x_1.ofLp 1 ^ (a + b) * G (zaL i + zaL j) (gcen (zaL i) (zcL i) (zaL j) (zcL j)) x_1))) = …
  simp only [LI_sum]
  --> ⊢ (∑ x_1 ∈ range (mm t + 1), ∑ i_1 ∈ range (mm u + 1), LI fun x_2 => hc t x_1 * hc u i_1 * … * (cel x y z x_2 * (x_2.ofLp 0 ^ (mm t - x_1 + (mm u - i_1)) * x_2.ofLp 1 ^ (x_1 + i_1) * G (zaL i + zaL j) … x_2))) = …
  refine _root_.sc fun a _ => _root_.sc fun b _ => ?_
  --> a : ℕ;  x✝¹ : a < mm t + 1;  b : ℕ;  x✝ : b < mm u + 1
  --> ⊢ (LI fun x_1 => hc t a * hc u b * … * (cel x y z x_1 * (x_1.ofLp 0 ^ (mm t - a + (mm u - b)) * x_1.ofLp 1 ^ (a + b) * G (zaL i + zaL j) … x_1))) = …
  rw [LI_mul, cel_mono hx hy hz h]
  --> ⊢ … * ((ant (mm t - a + (mm u - b)) (zaL i + zaL j) (gx (x + 1)) - ant (mm t - a + (mm u - b)) (zaL i + zaL j) (gx x)) * (ant (a + b) (zaL i + zaL j) (gx (y + 1)) - ant (a + b) (zaL i + zaL j) (gx y)) * IZf (zaL i + zaL j) … z) = …
  simp only [IX, IZ, zaL]; ring
end

lemma rp_bb {b c} (hb : b < nbx) (hc' : c < nbx) : rp (bxx b) (bxx c) = Gbb b c := by
  have e (p) : RH p * bxx b p * bxx c p = stp (fun x y z => rho x y z * (inb b x y z * inb c x y z)) p * 1 := by
    rcases loc3 p with ⟨x, -, y, -, z, -, -, s, t⟩ | ⟨-, s, t⟩ <;> simp only [RH, s, t b hb, t c hc', rhs] <;> ring
  obtain ⟨u, v, w⟩ := bx_ok hb
  --> u : bl b 0 < bh b 0 ∧ bh b 0 ≤ nx;  v : bl b 1 < bh b 1 ∧ bh b 1 ≤ nx
  --> w : bl b 2 < bh b 2 ∧ bh b 2 ≤ nz
  rw [rp_def, LI_congr e, stp_LI, Gbb, ← S3c_rng (by omega) (by omega) (by omega)]
  --> ⊢ (S3c fun x y z => rho x y z * (↑(inb b x y z) * ↑(inb c x y z)) * (ip (cel x y z)) fun x => 1) = S3c fun x y z => if (max (bl b 0) (bl c 0) ≤ x ∧ x < min (bh b 0) (bh c 0)) ∧ (max (bl b 1) (bl c 1) ≤ y ∧ y < min (bh b 1) (bh c 1)) ∧ max (bl b 2) (bl c 2) ≤ z ∧ z < min (bh b 2) (bh c 2) then rvol x y z else 0
  refine S3c_congr fun x hx y hy z hz => ?_
  --> x : ℕ;  hx : x < nx;  y : ℕ;  hy : y < nx;  z : ℕ;  hz : z < nz
  --> ⊢ (… * (ip (cel x y z)) fun x => 1) = …
  have := box3_prod (cel_lt hx hy hz) (fun _ => 1) (fun _ => 1) (fun _ => 1) (by fun_prop) (by fun_prop) (by fun_prop)
  --> this : (LI fun p => box3 (ix3 (gx x) (gx y) (gz z)) (ix3 (gx (x + 1)) (gx (y + 1)) (gz (z + 1))) p * (1 * 1 * 1)) = ((∫ (x : ℝ) in ix3 (gx x) (gx y) (gz z) 0..ix3 (gx (x + 1)) (gx (y + 1)) (gz (z + 1)) 0, 1) * ∫ (x : ℝ) in ix3 (gx x) (gx y) (gz z) 1..ix3 (gx (x + 1)) (gx (y + 1)) (gz (z + 1)) 1, 1) * ∫ (x : ℝ) in ix3 (gx x) (gx y) (gz z) 2..ix3 (gx (x + 1)) (gx (y + 1)) (gz (z + 1)) 2, 1
  simp only [mul_one, intervalIntegral.integral_const, smul_eq_mul, ix3] at this
  --> this : (LI fun p => …) = (gx (x + 1) - gx x) * (gx (y + 1) - gx y) * (gz (z + 1) - gz z)
  simp only [ip_def, mul_one, cel, this, inb, rvol, Nat.cast_ite, Nat.cast_one, Nat.cast_zero, ite_zero_mul_ite_zero]
  --> ⊢ (rho x y z * if ((bl b 0 ≤ x ∧ x < bh b 0) ∧ (bl b 1 ≤ y ∧ y < bh b 1) ∧ bl b 2 ≤ z ∧ z < bh b 2) ∧ (bl c 0 ≤ x ∧ x < bh c 0) ∧ (bl c 1 ≤ y ∧ y < bh c 1) ∧ bl c 2 ≤ z ∧ z < bh c 2 then 1 else 0) * ((gx (x + 1) - gx x) * (gx (y + 1) - gx y) * (gz (z + 1) - gz z)) = if … then rho x y z * ((gx (x + 1) - gx x) * (gx (y + 1) - gx y) * (gz (z + 1) - gz z)) else 0
  split_ifs <;> first | (exfalso; omega) | ring

lemma rp_bP {b} (hb : b < nbx) (q) : rp (bxx b) (PhiB q) = XP1 b q := by
  rw [PhiB, rp_lcr, XP1]
  --> ⊢ ∑ i ∈ range (l1 (mm (otL q))), CB q i * (_root_.rp (bxx b)) (chiL (otL q) i) = ∑ k ∈ range (l1 (mm (otL q))), CB q k * XP b (otL q) k
  refine _root_.sc fun k hk => ?_
  --> k : ℕ;  hk : k < l1 (mm (otL q))
  --> ⊢ CB q k * (_root_.rp (bxx b)) (chiL (otL q) k) = CB q k * XP b (otL q) k
  congr 1
  --> ⊢ (_root_.rp (bxx b)) (chiL (otL q) k) = XP b (otL q) k
  have e (p) : RH p * bxx b p = stp (fun x y z => rho x y z * inb b x y z) p := by
    rcases loc3 p with ⟨x, -, y, -, z, -, -, s, t⟩ | ⟨-, s, t⟩ <;> simp only [RH, s, t b hb, rhs] <;> ring
  obtain ⟨u, v, w⟩ := bx_ok hb
  --> u : bl b 0 < bh b 0 ∧ bh b 0 ≤ nx;  v : bl b 1 < bh b 1 ∧ bh b 1 ≤ nx
  --> w : bl b 2 < bh b 2 ∧ bh b 2 ≤ nz
  simp only [rp_def, e]
  --> ⊢ (LI fun p => stp (fun x y z => rho x y z * ↑(inb b x y z)) p * chiL (otL q) k p) = XP b (otL q) k
  rw [stp_LI, XP, if_pos hk]
  --> ⊢ (S3c fun x y z => rho x y z * ↑(inb b x y z) * (ip (cel x y z)) (chiL (otL q) k)) = ∑ x ∈ range (bh b 0 - bl b 0), ∑ y ∈ range (bh b 1 - bl b 1), IXY (otL q) (zeL (pzL (mm (otL q)) k)) (bl b 0 + x) (bl b 1 + y) * ∑ z ∈ range (bh b 2 - bl b 2), rho (bl b 0 + x) (bl b 1 + y) (bl b 2 + z) * IZ1 (pzL (mm (otL q)) k) (bl b 2 + z)
  simp only [mul_sum]
  --> ⊢ … = ∑ x ∈ range (bh b 0 - bl b 0), ∑ x_1 ∈ range (bh b 1 - bl b 1), ∑ i ∈ range (bh b 2 - bl b 2), IXY (otL q) (zeL (pzL (mm (otL q)) k)) (bl b 0 + x) (bl b 1 + x_1) * (rho (bl b 0 + x) (bl b 1 + x_1) (bl b 2 + i) * IZ1 (pzL (mm (otL q)) k) (bl b 2 + i))
  refine Eq.trans (S3c_congr fun x hx y hy z hz => ?_) (S3c_rng u.2 v.2 w.2 fun x y z =>
    IXY (otL q) (zeL (pzL (mm (otL q)) k)) x y * (rho x y z * IZ1 (pzL (mm (otL q)) k) z))
  --> x : ℕ;  hx : x < nx;  y : ℕ;  hy : y < nx;  z : ℕ;  hz : z < nz
  --> ⊢ … = if (bl b 0 ≤ x ∧ x < bh b 0) ∧ (bl b 1 ≤ y ∧ y < bh b 1) ∧ bl b 2 ≤ z ∧ z < bh b 2 then IXY (otL q) (zeL (pzL (mm (otL q)) k)) x y * (rho x y z * IZ1 (pzL (mm (otL q)) k) z) else 0
  rw [cel_chi hx hy hz, inb]
  --> ⊢ rho x y z * ↑(if … then 1 else 0) * (… * IZ1 (pzL (mm (otL q)) k) z) = if (bl b 0 ≤ x ∧ x < bh b 0) ∧ (bl b 1 ≤ y ∧ y < bh b 1) ∧ bl b 2 ≤ z ∧ z < bh b 2 then IXY (otL q) (zeL (pzL (mm (otL q)) k)) x y * … else 0
  split_ifs <;> push_cast <;> ring

lemma PhiB_ip (p q) : ip (PhiB p) (PhiB q) = SB p q := by
  rw [PhiB, ip_lcl]
  --> ⊢ ∑ i ∈ range (l1 (mm (otL p))), CB p i * (ip (chiL (otL p) i)) (PhiB q) = SB p q
  simp only [PhiB, ip_lcr, chiL_ip (otL_lt _) (otL_lt _), SB, S1B, Sq]
  --> ⊢ (∑ x ∈ range (l1 (mm (otL p))), CB p x * ∑ x_1 ∈ range (l1 (mm (otL q))), CB q x_1 * if otL p = otL q then cw (otL p) * SpL (mm (otL p)) x x_1 else 0) = if otL p = otL q then cw (otL q) * ∑ k ∈ range (l1 (mm (otL p))), CB p k * ∑ l ∈ range (l1 (mm (otL q))), CB q l * SpL (mm (otL q)) k l else 0
  split_ifs with h
  --> h : otL p = otL q
  --> ⊢ ∑ x ∈ range (l1 (mm (otL p))), CB p x * ∑ x_1 ∈ range (l1 (mm (otL q))), CB q x_1 * (cw (otL p) * SpL (mm (otL p)) x x_1) = …
  · simp only [h, mul_sum]; /-> ⊢ ∑ x ∈ range (l1 (mm (otL q))), ∑ i ∈ range (l1 (mm (otL q))), CB p x * (CB q i * (cw (otL q) * SpL (mm (otL q)) x i)) = ∑ x ∈ range (l1 (mm (otL q))), ∑ i ∈ range (l1 (mm (otL q))), cw (otL q) * (CB p x * (CB q i * SpL (mm (otL q)) x i)) -/ exact _root_.sc fun _ _ => _root_.sc fun _ _ => by ring
  --> h : ¬otL p = otL q
  --> ⊢ ∑ x ∈ range (l1 (mm (otL p))), CB p x * ∑ x ∈ range (l1 (mm (otL q))), CB q x * 0 = 0
  · simp

lemma rp_cc {t k u l} (hk : k < l1 (mm t)) (hl : l < l1 (mm u)) :
    rp (chiL t k) (chiL u l) = rh0 0 * ip (chiL t k) (chiL u l) + GP t k u l := by
  simp only [rp_def, RH, add_mul, mul_assoc]
  --> ⊢ (LI fun p => rh0 0 * (chiL t k p * chiL u l p) + stp (fun x y z => rhs x z y) p * (chiL t k p * chiL u l p)) = …
  rw [LI_add, LI_mul, stp_LI, GP, if_pos ⟨hk, hl⟩]
  --> ⊢ ((rh0 0 * LI fun p => chiL t k p * chiL u l p) + S3c fun x y z => rhs x z y * (ip (cel x y z)) fun p => chiL t k p * chiL u l p) = rh0 0 * (ip (chiL t k)) (chiL u l) + ∑ a ∈ range (mm t + 1), ∑ b ∈ range (mm u + 1), hc t a * hc u b * ∑ z ∈ range nz, RX (zeL (pzL (mm t) k)) (zeL (pzL (mm u) l)) (mm t - a + (mm u - b)) (a + b) z * IZ (pzL (mm t) k) (pzL (mm u) l) z
  congr 1
  --> ⊢ (S3c fun x y z => rhs x z y * (ip (cel x y z)) fun p => chiL t k p * chiL u l p) = ∑ a ∈ range (mm t + 1), ∑ b ∈ range (mm u + 1), hc t a * hc u b * ∑ z ∈ range nz, RX (zeL (pzL (mm t) k)) (zeL (pzL (mm u) l)) (mm t - a + (mm u - b)) (a + b) z * IZ (pzL (mm t) k) (pzL (mm u) l) z
  have sw (n) (f : ℕ → ℕ → ℕ → ℕ → ℝ) : S3c (fun x y z => ∑ a ∈ range n, f a x y z) = ∑ a ∈ range n, S3c (f a) := by
    simp only [S3c]; symm
    --> ⊢ ∑ a ∈ range n, ∑ x ∈ range nx, ∑ y ∈ range nx, ∑ z ∈ range nz, f a x y z = ∑ x ∈ range nx, ∑ x_1 ∈ range nx, ∑ x_2 ∈ range nz, ∑ a ∈ range n, f a x x_1 x_2
    exact sum_comm.trans (_root_.sc fun _ _ => sum_comm.trans (_root_.sc fun _ _ => sum_comm))
  rw [S3c_congr fun x hx y hy z hz => by rw [cel_chi2 hx hy hz]]
  --> ⊢ (S3c fun x y z => rhs x z y * ∑ a ∈ range (mm t + 1), ∑ b ∈ range (mm u + 1), hc t a * hc u b * (IX (zeL (pzL (mm t) k)) (zeL (pzL (mm u) l)) (mm t - a + (mm u - b)) x * IX (zeL (pzL (mm t) k)) (zeL (pzL (mm u) l)) (a + b) y * IZ (pzL (mm t) k) (pzL (mm u) l) z)) = …
  simp only [mul_sum, sw]
  refine _root_.sc fun a _ => _root_.sc fun b _ => ?_
  --> a : ℕ;  x✝¹ : a < mm t + 1;  b : ℕ;  x✝ : b < mm u + 1
  --> ⊢ (S3c fun x y z => rhs x z y * (hc t a * hc u b * …)) = ∑ i ∈ range nz, hc t a * hc u b * (RX (zeL (pzL (mm t) k)) (zeL (pzL (mm u) l)) (mm t - a + (mm u - b)) (a + b) i * IZ (pzL (mm t) k) (pzL (mm u) l) i)
  generalize zeL (pzL (mm t) k) = e
  --> e : ℕ
  --> ⊢ (S3c fun x y z => rhs x z y * (hc t a * hc u b * (IX e (zeL (pzL (mm u) l)) (mm t - a + (mm u - b)) x * IX e (zeL (pzL (mm u) l)) (a + b) y * IZ (pzL (mm t) k) (pzL (mm u) l) z))) = ∑ i ∈ range nz, hc t a * hc u b * (RX e (zeL (pzL (mm u) l)) (mm t - a + (mm u - b)) (a + b) i * IZ (pzL (mm t) k) (pzL (mm u) l) i)
  generalize zeL (pzL (mm u) l) = f
  --> f : ℕ
  --> ⊢ (S3c fun x y z => rhs x z y * (hc t a * hc u b * (IX e f (mm t - a + (mm u - b)) x * IX e f (a + b) y * IZ (pzL (mm t) k) (pzL (mm u) l) z))) = ∑ i ∈ range nz, hc t a * hc u b * (RX e f (mm t - a + (mm u - b)) (a + b) i * IZ (pzL (mm t) k) (pzL (mm u) l) i)
  have ix (k y) : IX (max e f) (min e f) k y = IX e f k y := by
    rcases le_total e f with h | h <;> simp only [IX, h, max_eq_right, min_eq_left, max_eq_left, min_eq_right, add_comm (exL f)]
  simp only [RX_eq, ix, S3c, sum_mul, mul_sum]
  --> ⊢ ∑ x ∈ range nx, ∑ x_1 ∈ range nx, ∑ x_2 ∈ range nz, rhs x x_2 x_1 * (hc t a * hc u b * (IX e f (mm t - a + (mm u - b)) x * IX e f (a + b) x_1 * IZ (pzL (mm t) k) (pzL (mm u) l) x_2)) = ∑ x ∈ range nz, ∑ x_1 ∈ range nx, ∑ i ∈ range nx, hc t a * hc u b * (rhs x_1 x i * IX e f (a + b) i * IX e f (mm t - a + (mm u - b)) x_1 * IZ (pzL (mm t) k) (pzL (mm u) l) x)
  symm
  --> ⊢ … = ∑ x ∈ range nx, ∑ x_1 ∈ range nx, ∑ x_2 ∈ range nz, rhs x x_2 x_1 * (hc t a * hc u b * (IX e f (mm t - a + (mm u - b)) x * IX e f (a + b) x_1 * IZ (pzL (mm t) k) (pzL (mm u) l) x_2))
  exact sum_comm.trans (_root_.sc fun _ _ => sum_comm.trans (_root_.sc fun _ _ => _root_.sc fun _ _ => by ring))

lemma rp_PP (p q) : rp (PhiB p) (PhiB q) = GP2 p q := by
  rw [GP2, ← PhiB_ip, PhiB, rp_lcl, ip_lcl]
  --> ⊢ ∑ i ∈ range (l1 (mm (otL p))), CB p i * (_root_.rp (chiL (otL p) i)) (PhiB q) = rh0 0 * ∑ i ∈ range (l1 (mm (otL p))), CB p i * (ip (chiL (otL p) i)) (PhiB q) + ∑ k ∈ range (l1 (mm (otL p))), CB p k * GP1 (otL p) k q
  simp only [PhiB, rp_lcr, ip_lcr, GP1, mul_sum, ← sum_add_distrib]
  --> ⊢ ∑ x ∈ range (l1 (mm (otL p))), ∑ i ∈ range (l1 (mm (otL q))), CB p x * (CB q i * (_root_.rp (chiL (otL p) x)) (chiL (otL q) i)) = ∑ x ∈ range (l1 (mm (otL p))), ∑ x_1 ∈ range (l1 (mm (otL q))), (rh0 0 * (CB p x * (CB q x_1 * (ip (chiL (otL p) x)) (chiL (otL q) x_1))) + CB p x * (CB q x_1 * GP (otL p) x (otL q) x_1))
  refine _root_.sc fun k hk => _root_.sc fun l hl => ?_
  --> k : ℕ;  hk : k < l1 (mm (otL p));  l : ℕ;  hl : l < l1 (mm (otL q))
  --> ⊢ CB p k * (CB q l * (_root_.rp (chiL (otL p) k)) (chiL (otL q) l)) = rh0 0 * (CB p k * (CB q l * (ip (chiL (otL p) k)) (chiL (otL q) l))) + CB p k * (CB q l * GP (otL p) k (otL q) l)
  rw [rp_cc hk hl]; /-> ⊢ CB p k * (CB q l * (rh0 0 * … + GP (otL p) k (otL q) l)) = rh0 0 * (CB p k * (CB q l * (ip (chiL (otL p) k)) (chiL (otL q) l))) + … -/ ring

def wR (r : ℕ) : Fn := lc norL (cW r) PhiB
def gBx (b : ℕ) : Fn := bxx b - lc nR (XP2 b) wR

lemma rp_gg {b c} (hb : b < nbx) (hc' : c < nbx) : rp (gBx b) (gBx c) = Gbb b c - ∑ r ∈ range nR, XP2 b r * XP3 c r := by
  have e1 {b} (hb : b < nbx) (r) : rp (bxx b) (wR r) = XP2 b r := by simp only [wR, rp_lcr, rp_bP hb, XP2]
  have e2 (r s) : rp (wR r) (wR s) = GP4 r s := by rw [wR, rp_lcl]; /-> ⊢ ∑ i ∈ range norL, cW r i * (_root_.rp (PhiB i)) (wR s) = GP4 r s -/ simp only [wR, rp_lcr, rp_PP, GP4, GP3]
  simp only [gBx, map_sub, LinearMap.sub_apply, rp_lcl]
  --> ⊢ (_root_.rp (bxx b)) (bxx c) - ∑ i ∈ range nR, XP2 b i * (_root_.rp (wR i)) (bxx c) - ((_root_.rp (bxx b)) (lc nR (XP2 c) wR) - ∑ i ∈ range nR, XP2 b i * (_root_.rp (wR i)) (lc nR (XP2 c) wR)) = …
  simp only [rp_lcr, rp_bb hb hc', rp_comm (wR _) (bxx c), e1 hb, e1 hc', e2, XP3, sub_sub, ← sum_sub_distrib, ← sum_add_distrib,
    mul_comm (GP4 _ _)]
  --> ⊢ Gbb b c - ∑ x ∈ range nR, (XP2 b x * XP2 c x + (XP2 c x * XP2 b x - XP2 b x * ∑ x_1 ∈ range nR, XP2 c x_1 * GP4 x x_1)) = Gbb b c - ∑ x ∈ range nR, XP2 b x * (2 * XP2 c x - ∑ x_1 ∈ range nR, XP2 c x_1 * GP4 x x_1)
  congr 1
  --> ⊢ ∑ x ∈ range nR, (XP2 b x * XP2 c x + (XP2 c x * XP2 b x - XP2 b x * ∑ x_1 ∈ range nR, XP2 c x_1 * GP4 x x_1)) = ∑ x ∈ range nR, XP2 b x * (2 * XP2 c x - ∑ x_1 ∈ range nR, XP2 c x_1 * GP4 x x_1)
  exact _root_.sc fun _ _ => by ring

theorem stage1 {q : Fn} (s : Sm q) (o : ∀ p < norL, ip (PhiB p) q = 0) (P : ℕ → ℝ)
    (hP : ∀ c, (if c = 3 then 2.1 else cen c) ≤ P c ∧ P c ≤ (if c = 3 then 3 else cen c)) :
    PV (fun p => c0 + 0.000004 + ∑ k ∈ range KE, eb k * G (ea k) (P (ec k)) p) q ≤ nw * tw * Kin q q := by
  have t0 : 0 < tw := FF.grid.2.1
  obtain ⟨κ, hκ⟩ : ∃ κ : ℕ → ℝ, ∀ b, κ b = (bk b : ℝ) / 10000 := ⟨_, fun _ => rfl⟩
  have κ0 {b} (h : b < nbx) : 0 < κ b := by
    have := (FF.box b h 0 (by omega)).1
    --> this : 0 < bk b
    rw [hκ]; /-> ⊢ 0 < ↑(bk b) / 10000 -/ positivity
  obtain ⟨c, hc'⟩ : ∃ c : ℕ → ℝ, ∀ b, c b = tw * κ b / vol3 (bxl b) (bxh b) * ip (bxx b) q := ⟨_, fun _ => rfl⟩
  have hM {b c} (hb : b < nbx) (hc' : c < nbx) : Mbb b c =
      (if b = c then vol3 (bxl b) (bxh b) / (tw * κ b) else 0) - rp (gBx b) (gBx c) := by
    rw [rp_gg hb hc', Mbb, hκ, show vol3 (bxl b) (bxh b) = bs b 0 * bs b 1 * bs b 2 from rfl]; /-> ⊢ (if b = c then bs b 0 * bs b 1 * bs b 2 / (tw * (↑(bk b) / 10000)) else 0) - Gbb b c + ∑ r ∈ range nR, XP2 b r * XP3 c r = (if b = c then bs b 0 * bs b 1 * bs b 2 / (tw * (↑(bk b) / 10000)) else 0) - (Gbb b c - ∑ r ∈ range nR, XP2 b r * XP3 c r) -/ ring
  have ps := psd_tri (n := nbx) (A := Mbb) (fun b hb c hc' => by
    --> hc'✝ : ∀ (b : ℕ), c✝ b = tw * κ b / vol3 (bxl b) (bxh b) * (ip (bxx b)) q;  b : ℕ;  hb : b < nbx
    --> c : ℕ;  hc' : c < nbx  ⊢ Mbb b c = Mbb c b
    rw [hM hb hc', hM hc' hb, rp_comm]
    --> ⊢ (if b = c then vol3 (bxl b) (bxh b) / (tw * κ b) else 0) - (_root_.rp (gBx c)) (gBx b) = (if c = b then vol3 (bxl c) (bxh c) / (tw * κ c) else 0) - (_root_.rp (gBx c)) (gBx b)
    by_cases h : b = c
    --> h : b = c
    · rw [h]
    --> h : ¬b = c
    · rw [if_neg h, if_neg (Ne.symm h)]) FF.st1 c
  set g := lc nbx c gBx with hg
  have e1 : rp g g ≤ ∑ b ∈ range nbx, c b * ip (bxx b) q := by
    rw [← sub_nonneg, hg, rp_lcl, ← sum_sub_distrib]
    --> ⊢ 0 ≤ ∑ x ∈ range nbx, (c x * (ip (bxx x)) q - c x * (_root_.rp (gBx x)) (lc nbx c gBx))
    refine ps.trans_eq (_root_.sc fun b hb => ?_)
    --> b : ℕ;  hb : b < nbx
    --> ⊢ ∑ j ∈ range nbx, c b * Mbb b j * c j = c b * (ip (bxx b)) q - c b * (_root_.rp (gBx b)) (lc nbx c gBx)
    rw [_root_.sc fun d hd => by rw [hM hb hd]]
    --> ⊢ ∑ i ∈ range nbx, c b * ((if b = i then vol3 (bxl b) (bxh b) / (tw * κ b) else 0) - (_root_.rp (gBx b)) (gBx i)) * c i = …
    simp only [mul_sub, sub_mul, sum_sub_distrib, mul_ite, ite_mul, mul_zero, zero_mul, sum_ite_eq, mem_range, hb, if_true, rp_lcr, mul_sum]
    --> ⊢ c b * (vol3 (bxl b) (bxh b) / (tw * κ b)) * c b - ∑ x ∈ range nbx, c b * (_root_.rp (gBx b)) (gBx x) * c x = c b * (ip (bxx b)) q - ∑ i ∈ range nbx, c b * (c i * (_root_.rp (gBx b)) (gBx i))
    congr 1
    --> ⊢ c b * (vol3 (bxl b) (bxh b) / (tw * κ b)) * c b = c b * (ip (bxx b)) q
    · have := vol3_pos (bx_lt hb)
      --> this : 0 < vol3 (bxl b) (bxh b)
      have := κ0 hb
      --> this : 0 < κ b
      rw [hc']; /-> ⊢ tw * κ b / vol3 (bxl b) (bxh b) * (ip (bxx b)) q * (vol3 (bxl b) (bxh b) / (tw * κ b)) * (tw * κ b / vol3 (bxl b) (bxh b) * (ip (bxx b)) q) = tw * κ b / vol3 (bxl b) (bxh b) * (ip (bxx b)) q * (ip (bxx b)) q -/ field_simp
    --> ⊢ ∑ x ∈ range nbx, c b * (_root_.rp (gBx b)) (gBx x) * c x = ∑ i ∈ range nbx, c b * (c i * (_root_.rp (gBx b)) (gBx i))
    · exact _root_.sc fun _ _ => by ring
  have e2 : ip g q = ∑ b ∈ range nbx, c b * ip (bxx b) q := by
    have (r : ℕ) : ip (wR r) q = 0 := by rw [wR, ip_lcl]; /-> ⊢ ∑ i ∈ range norL, cW r i * (ip (PhiB i)) q = 0 -/ exact sz fun p hp => by rw [o p hp, mul_zero]
    simp [hg, ip_lcl, gBx, this]
  have e3 : ∑ b ∈ range nbx, tw * κ b * LI (fun p => bxx b p * q p ^ 2) ≤
      ∑ b ∈ range nbx, c b * ip (bxx b) q + tw * ∑ i, ∑ b ∈ range nbx, LI fun p => bxx b p * D i q p ^ 2 := by
    rw [sum_comm, mul_sum, ← sum_add_distrib]
    --> ⊢ … ≤ ∑ x ∈ range nbx, (c x * (ip (bxx x)) q + tw * ∑ x_1, LI fun p => bxx x p * D x_1 q p ^ 2)
    refine sle fun b hb => ?_
    --> b : ℕ;  hb : b < nbx
    --> ⊢ (tw * κ b * LI fun p => bxx b p * q p ^ 2) ≤ c b * (ip (bxx b)) q + tw * ∑ x, LI fun p => bxx b p * D x q p ^ 2
    have := mul_le_mul_of_nonneg_left (poincB (κ0 hb) (bx_lt hb) (fun i hi => by
      --> i : ℕ;  hi : i < 3  ⊢ κ b * (bxh b i - bxl b i) ^ 2 ≤ 9.869
      have := (FF.box b hb i hi).2.2.2
      --> this : ↑(bk b) / 10000 * bs b i ^ 2 ≤ 9.869
      rw [hκ]; interval_cases i <;> exact this) s.mu) t0.le
    --> this : tw * (κ b * LI fun p => box3 (bxl b) (bxh b) p * q p ^ 2) ≤ tw * (κ b / vol3 (bxl b) (bxh b) * (ip (box3 (bxl b) (bxh b))) q ^ 2 + ∑ i, LI fun p => box3 (bxl b) (bxh b) p * D i q p ^ 2)
    rw [hc']; unfold bxx
    --> ⊢ (tw * κ b * LI fun p => box3 (bxl b) (bxh b) p * q p ^ 2) ≤ tw * κ b / vol3 (bxl b) (bxh b) * (ip (box3 (bxl b) (bxh b))) q * (ip (box3 (bxl b) (bxh b))) q + tw * ∑ x, LI fun p => box3 (bxl b) (bxh b) p * D x q p ^ 2
    exact le_of_eq_of_le (by ring) (this.trans_eq (by ring))
  have isq {f : Fn} (s : Sm f) : Integrable fun p => f p ^ 2 := by simpa only [sq] using s.bm.imul s.int
  have e4 : ∑ i, ∑ b ∈ range nbx, LI (fun p => bxx b p * D i q p ^ 2) ≤ nw * Kin q q := by
    rw [Kin, mul_sum]
    --> ⊢ (∑ i, ∑ b ∈ range nbx, LI fun p => bxx b p * D i q p ^ 2) ≤ ∑ i, ↑nw * (ip (D i q)) (D i q)
    refine sum_le_sum fun i _ => ?_
    --> i : Fin 3;  x✝ : i ∈ univ
    --> ⊢ (∑ b ∈ range nbx, LI fun p => bxx b p * D i q p ^ 2) ≤ ↑nw * (ip (D i q)) (D i q)
    rw [← LI_sum, ip_def, ← LI_mul]
    --> ⊢ (LI fun x => ∑ i_1 ∈ range nbx, bxx i_1 x * D i q x ^ 2) ≤ LI fun x => ↑nw * (D i q x * D i q x)
    simp only [← sum_mul, ← sq]
    --> ⊢ (LI fun x => (∑ i ∈ range nbx, bxx i x) * D i q x ^ 2) ≤ LI fun x => ↑nw * D i q x ^ 2
    refine LI_mono ((BM.sum fun _ => box3_bm _ _).imul (isq (s.d i))) ((isq (s.d i)).const_mul _) fun p =>
      mul_le_mul_of_nonneg_right ?_ (sq_nonneg _)
    --> p : Space  ⊢ ∑ i ∈ range nbx, bxx i p ≤ ↑nw
    rcases loc3 p with ⟨x, hx, y, hy, z, hz, -, -, t⟩ | ⟨-, -, t⟩
    --> x : ℕ;  hx : x < nx;  y : ℕ;  hy : y < nx;  z : ℕ;  hz : z < nz
    --> t : ∀ b < nbx, bxx b p = ↑(inb b x y z)
    · rw [_root_.sc t]; /-> ⊢ ∑ i ∈ range nbx, ↑(inb i x y z) ≤ ↑nw -/ exact_mod_cast (sbx0 x y z).symm.trans_le (FF.cell.2 x hx y hy z hz).2
    --> t : ∀ b < nbx, bxx b p = 0
    · rw [sz t]; /-> ⊢ 0 ≤ ↑nw -/ positivity
  set W : Fn := fun p => c0 + 0.000004 + ∑ k ∈ range KE, eb k * G (ea k) (P (ec k)) p with hW
  --> ⊢ PV W q ≤ ↑nw * tw * Kin q q
  have pw (p) : 0 < RH p ∧ 1 / RH p ≤ ∑ b ∈ range nbx, tw * κ b * bxx b p - W p := by
    rcases loc3 p with ⟨x, hx, y, hy, z, hz, ⟨ax, ay, az⟩, u, t⟩ | ⟨r, u, t⟩
    --> x : ℕ;  hx : x < nx;  y : ℕ;  hy : y < nx;  z : ℕ;  hz : z < nz
    --> ax : gx x < p.ofLp 0 ∧ p.ofLp 0 ≤ gx (x + 1);  ay : gx y < p.ofLp 1 ∧ p.ofLp 1 ≤ gx (y + 1)
    --> az : gz z < p.ofLp 2 ∧ p.ofLp 2 ≤ gz (z + 1);  u : ∀ (w : ℕ → ℕ → ℕ → ℝ), stp w p = w x y z
    --> t : ∀ b < nbx, bxx b p = ↑(inb b x y z)
    · have e : RH p = rho x y z := by simp only [RH, u, rhs]; /-> ⊢ rh0 0 + (rho x y z - rh0 0) = rho x y z -/ ring
      rw [e]
      --> ⊢ 0 < rho x y z ∧ 1 / rho x y z ≤ ∑ b ∈ range nbx, tw * κ b * bxx b p - W p
      refine ⟨(FF.cell.2 x hx y hy z hz).1, ?_⟩
      --> ⊢ 1 / rho x y z ≤ ∑ b ∈ range nbx, tw * κ b * bxx b p - W p
      have a1 : ∑ b ∈ range nbx, tw * κ b * bxx b p = tw * (((∑ b ∈ range nbx, inb b x y z * bk b : ℕ) : ℝ) / 10000) := by
        push_cast; rw [sum_div, mul_sum]
        --> ⊢ ∑ b ∈ range nbx, tw * κ b * bxx b p = ∑ i ∈ range nbx, tw * (↑(inb i x y z) * ↑(bk i) / 10000)
        exact _root_.sc fun b hb => by rw [t b hb, hκ]; /-> b : ℕ;  hb : b < nbx  ⊢ tw * (↑(bk b) / 10000) * ↑(inb b x y z) = tw * (↑(inb b x y z) * ↑(bk b) / 10000) -/ ring
      have a2 : ∑ k ∈ range KE, eb k * G (ea k) (P (ec k)) p ≤ ∑ k ∈ range KE, eb k * (EX x k * EX y k * EZ z k) := by
        refine sle fun k _ => ?_
        --> k : ℕ;  x✝ : k < KE  ⊢ eb k * G (ea k) (P (ec k)) p ≤ eb k * (EX x k * EX y k * EZ z k)
        have b0 := edg_le k ax (P := 0) ⟨le_rfl, le_rfl⟩
        --> b0 : (0 ≤ eb k → Real.exp (-(ea k * (p.ofLp 0 - 0) ^ 2)) ≤ edg k (gx x) (gx (x + 1)) 0 0) ∧ (¬0 ≤ eb k → edg k (gx x) (gx (x + 1)) 0 0 ≤ Real.exp (-(ea k * (p.ofLp 0 - 0) ^ 2)))
        have b1 := edg_le k ay (P := 0) ⟨le_rfl, le_rfl⟩
        --> b1 : (0 ≤ eb k → Real.exp (-(ea k * (p.ofLp 1 - 0) ^ 2)) ≤ edg k (gx y) (gx (y + 1)) 0 0) ∧ (¬0 ≤ eb k → edg k (gx y) (gx (y + 1)) 0 0 ≤ Real.exp (-(ea k * (p.ofLp 1 - 0) ^ 2)))
        have b2 := edg_le k az (hP (ec k))
        --> b2 : (0 ≤ eb k → Real.exp (-(ea k * (p.ofLp 2 - P (ec k)) ^ 2)) ≤ edg k (gz z) (gz (z + 1)) (if ec k = 3 then 2.1 else cen (ec k)) (if ec k = 3 then 3 else cen (ec k))) ∧ (¬0 ≤ eb k → edg k (gz z) (gz (z + 1)) (if ec k = 3 then 2.1 else cen (ec k)) (if ec k = 3 then 3 else cen (ec k)) ≤ Real.exp (-(ea k * (p.ofLp 2 - P (ec k)) ^ 2)))
        have ep (a b c d) : 0 ≤ edg k a b c d := (Real.exp_pos _).le
        rw [G_eq]
        --> ⊢ eb k * (G1 0 (ea k) 0 p * G1 1 (ea k) 0 p * G1 2 (ea k) (P (ec k)) p) ≤ eb k * (EX x k * EX y k * EZ z k)
        by_cases h : 0 ≤ eb k
        --> h : 0 ≤ eb k
        · exact mul_le_mul_of_nonneg_left (mul_le_mul (mul_le_mul (b0.1 h) (b1.1 h) (Real.exp_pos _).le (ep _ _ _ _)) (b2.1 h)
            (Real.exp_pos _).le (mul_nonneg (ep _ _ _ _) (ep _ _ _ _))) h
        --> h : ¬0 ≤ eb k
        · exact mul_le_mul_of_nonpos_left (mul_le_mul (mul_le_mul (b0.2 h) (b1.2 h) (ep _ _ _ _) (Real.exp_pos _).le) (b2.2 h)
            (ep _ _ _ _) (mul_nonneg (Real.exp_pos _).le (Real.exp_pos _).le)) (not_le.1 h).le
      rw [rho, sbx1, one_div_one_div, a1]
      --> ⊢ tw * (↑(∑ b ∈ range nbx, inb b x y z * bk b) / 10000) - (c0 + 4e-6) - ∑ k ∈ range KE, eb k * (EX x k * EX y k * EZ z k) ≤ tw * (↑(∑ b ∈ range nbx, inb b x y z * bk b) / 10000) - W p
      simp only [hW]; /-> ⊢ … ≤ … - (c0 + 4e-6 + ∑ k ∈ range KE, eb k * G (ea k) (P (ec k)) p) -/ linarith
    --> r : ∀ (c : ℝ), -3 ≤ c → c ≤ 3 → Rout ^ 2 ≤ r2 c p;  u : ∀ (w : ℕ → ℕ → ℕ → ℝ), stp w p = 0
    --> t : ∀ b < nbx, bxx b p = 0
    · have e : RH p = 1 / D0 := by simp only [RH, u, rh0]; /-> ⊢ 1 / D0 + 0 = 1 / D0 -/ ring
      rw [e, one_div_one_div, sz fun b hb => by rw [t b hb, mul_zero]]
      --> ⊢ 0 < 1 / D0 ∧ D0 ≤ 0 - W p
      refine ⟨one_div_pos.2 FF.cell.1, ?_⟩
      --> ⊢ D0 ≤ 0 - W p
      have a2 : ∑ k ∈ range KE, eb k * G (ea k) (P (ec k)) p ≤
          ∑ k ∈ range KE, if ea k = 0 then eb k else max (eb k) 0 * Real.exp (-(ea k * Rout ^ 2)) := by
        refine sle fun k _ => ?_
        --> k : ℕ;  x✝ : k < KE
        --> ⊢ eb k * G (ea k) (P (ec k)) p ≤ if ea k = 0 then eb k else max (eb k) 0 * Real.exp (-(ea k * Rout ^ 2))
        split_ifs with h
        --> h : ea k = 0  ⊢ eb k * G (ea k) (P (ec k)) p ≤ eb k
        · simp [G, h]
        --> h : ¬ea k = 0  ⊢ eb k * G (ea k) (P (ec k)) p ≤ max (eb k) 0 * Real.exp (-(ea k * Rout ^ 2))
        · have := hP (ec k)
          --> this : (if ec k = 3 then 2.1 else cen (ec k)) ≤ P (ec k) ∧ P (ec k) ≤ if ec k = 3 then 3 else cen (ec k)
          have r' := r (P (ec k)) (le_trans (by unfold cen; split_ifs <;> norm_num) this.1)
            (this.2.trans (by unfold cen; /-> ⊢ (if ec k = 3 then 3 else if ec k = 0 then -2.309 else if ec k = 1 then 0 else 2.2) ≤ 3 -/ split_ifs <;> norm_num))
          --> r' : Rout ^ 2 ≤ r2 (P (ec k)) p
          exact mul_le_mul (le_max_left _ _) (Real.exp_le_exp.2 (neg_le_neg (mul_le_mul_of_nonneg_left r' (abs_nonneg _))))
            (Real.exp_pos _).le (le_max_right _ _)
      simp only [hW, D0]; /-> ⊢ (-(c0 + 4e-6) - ∑ k ∈ range KE, if ea k = 0 then eb k else max (eb k) 0 * Real.exp (-(ea k * Rout ^ 2))) ≤ 0 - (c0 + 4e-6 + ∑ k ∈ range KE, eb k * G (ea k) (P (ec k)) p) -/ linarith
  have gb : BM g := BM.sum fun b => (BM.const _).mul (by
    --> b : ℕ  ⊢ BM (gBx b)
    have := (box3_bm (bxl b) (bxh b)).add ((BM.const (-1)).mul (Sm.lcs nR (XP2 b) (f := wR) fun r => Sm.lcs _ _ PhiB_sm).bm)
    --> this : BM fun x => box3 (bxl b) (bxh b) x + -1 * lc nR (XP2 b) wR x
    convert this using 2
    --> x✝ : Space  ⊢ gBx b x✝ = box3 (bxl b) (bxh b) x✝ + -1 * lc nR (XP2 b) wR x✝
    simp only [gBx, bxx, Pi.sub_apply]; /-> ⊢ box3 (bxl b) (bxh b) x✝ - lc nR (XP2 b) wR x✝ = box3 (bxl b) (bxh b) x✝ + -1 * lc nR (XP2 b) wR x✝ -/ ring)
  have Wb : BM W := (BM.const _).add (BM.sum fun k => (BM.const _).mul ⟨by unfold G r2; fun_prop, 1, fun p => by
    --> k : ℕ;  p : Space  ⊢ |G (ea k) (P (ec k)) p| ≤ 1
    have : 0 ≤ ea k := abs_nonneg _
    rw [G, Real.abs_exp, Real.exp_le_one_iff, neg_nonpos, r2]; /-> ⊢ 0 ≤ ea k * (p.ofLp 0 ^ 2 + p.ofLp 1 ^ 2 + (p.ofLp 2 - P (ec k)) ^ 2) -/ positivity⟩)
  have e5 : PV W q ≤ LI fun p => ∑ b ∈ range nbx, tw * κ b * (bxx b p * q p ^ 2) - 2 * (g p * q p) + RH p * g p * g p := by
    have gi : Integrable g := integrable_finset_sum _ fun b _ => Integrable.const_mul (Integrable.sub
      (by simpa only [mul_one] using box3_int (bxl b) (bxh b) (f := fun _ => 1) continuous_const : Integrable (box3 (bxl b) (bxh b)))
      (Sm.lcs nR (XP2 b) (f := wR) fun r => Sm.lcs _ _ PhiB_sm).int) _
    refine LI_mono (Wb.imul (s.bm.imul s.int)) (((integrable_finset_sum _ fun b _ =>
      ((box3_bm _ _).imul (isq s)).const_mul _).sub ((gb.imul s.int).const_mul _)).add ((RH_bm.mul gb).imul gi)) fun p => ?_
    --> p : Space
    --> ⊢ W p * (q p * q p) ≤ ∑ b ∈ range nbx, tw * κ b * (bxx b p * q p ^ 2) - 2 * (g p * q p) + RH p * g p * g p
    obtain ⟨a, b⟩ := pw p
    --> a : 0 < RH p;  b : 1 / RH p ≤ ∑ b ∈ range nbx, tw * κ b * bxx b p - W p
    have b' := mul_le_mul_of_nonneg_right b (sq_nonneg (q p))
    --> b' : 1 / RH p * q p ^ 2 ≤ (∑ b ∈ range nbx, tw * κ b * bxx b p - W p) * q p ^ 2
    have : 0 ≤ 1 / RH p * q p ^ 2 - 2 * (g p * q p) + RH p * g p * g p := by
      refine le_of_le_of_eq (b := (q p - RH p * g p) ^ 2 / RH p) (by positivity) (by field_simp; /-> ⊢ (q p - RH p * g p) ^ 2 = q p * (q p - RH p * g p * 2) + RH p ^ 2 * g p ^ 2 -/ ring)
    simp only [← mul_assoc (tw * _), ← sum_mul]
    --> ⊢ W p * (q p * q p) ≤ (∑ i ∈ range nbx, tw * κ i * bxx i p) * q p ^ 2 - 2 * (g p * q p) + RH p * g p * g p
    linarith
  simp only [LI_add, LI_sub, LI_sum, LI_mul] at e5
  --> e5 : PV W q ≤ ((∑ x ∈ range nbx, tw * κ x * LI fun x_1 => bxx x x_1 * q x_1 ^ 2) - 2 * LI fun x => g x * q x) + LI fun x => RH x * g x * g x
  rw [rp_def] at e1
  --> e1 : (LI fun p => RH p * g p * g p) ≤ ∑ b ∈ range nbx, c b * (ip (bxx b)) q
  rw [ip_def] at e2
  --> e2 : (LI fun x => g x * q x) = ∑ b ∈ range nbx, c b * (ip (bxx b)) q
  linarith [mul_le_mul_of_nonneg_left e4 t0.le]

end

end

-- MODULE Zeta
section
noncomputable section
open MeasureTheory Finset Numerics
variable [FF]

def fcz (k : ℕ) (f : Fn) : Fn := fun x => ff k x * f x

omit [FF] in
lemma fcz_lc (k n c f) : fcz k (lc n c f) = lc n c fun i => fcz k (f i) := by
  ext x; simp only [fcz, lc, mul_sum]; /-> x : Space  ⊢ ∑ i ∈ range n, ff k x * (c i * f i x) = ∑ i ∈ range n, c i * (ff k x * f i x) -/ exact _root_.sc fun _ _ => by ring

lemma fa_nn (k) : 0 ≤ fa k := by
  by_cases h : k < nJ
  --> h : k < nJ
  · exact (fa_pos h).le
  --> h : ¬k < nJ
  · simp [fa, h]

omit [FF] in
lemma skip_eq (a b : ℝ) : (if a = 0 then 0 else a * b) = a * b := by split_ifs with h <;> simp [h]

lemma I4_eq {j i l} (hj : j < nJ) (k) (hi : i < npL) (hl : l < npL) : I4 j k i l = ip (fcz j (chL i)) (fcz k (chL l)) := by
  obtain ⟨a, b⟩ := pairL hi hl
  --> a : xeL (pxL (pidL i l)) = zpL (pqL (pidL i l))
  --> b : ∀ (x : Space), chL i x * chL l x = zKL (pqL (pidL i l)) * (Hh (xsL (pxL (pidL i l))) x * (Hh (xtL (pxL (pidL i l))) x * G (zpL (pqL (pidL i l))) (zPL (pqL (pidL i l))) x))
  rw [I4, skip_eq, FX, skip_eq, FZ, fP, a]
  --> ⊢ W4 (ft j) (ft k) (xsL (pxL (pidL i l))) (xtL (pxL (pidL i l))) * (gpre (fa j) (fz j) (fa k) (fz k) * (√(Real.pi / (fa j + fa k + zpL (pqL (pidL i l)))) ^ 3 * sig (fa j + fa k + zpL (pqL (pidL i l))) ^ (mm (ft j) + mm (ft k) + mm (xsL (pxL (pidL i l))) + mm (xtL (pxL (pidL i l)))))) * (zKL (pqL (pidL i l)) * gpre (fa j + fa k) (gcen (fa j) (fz j) (fa k) (fz k)) (zpL (pqL (pidL i l))) (zPL (pqL (pidL i l)))) = …
  generalize pidL i l = P at *
  --> P : ℕ;  a : xeL (pxL P) = zpL (pqL P)
  --> b : ∀ (x : Space), chL i x * chL l x = zKL (pqL P) * (Hh (xsL (pxL P)) x * (Hh (xtL (pxL P)) x * G (zpL (pqL P)) (zPL (pqL P)) x))
  --> ⊢ W4 (ft j) (ft k) (xsL (pxL P)) (xtL (pxL P)) * (gpre (fa j) (fz j) (fa k) (fz k) * (√(Real.pi / (fa j + fa k + zpL (pqL P))) ^ 3 * sig (fa j + fa k + zpL (pqL P)) ^ (mm (ft j) + mm (ft k) + mm (xsL (pxL P)) + mm (xtL (pxL P))))) * (zKL (pqL P) * gpre (fa j + fa k) (gcen (fa j) (fz j) (fa k) (fz k)) (zpL (pqL P)) (zPL (pqL P))) = …
  have p1 : 0 < fa j + fa k := add_pos_of_pos_of_nonneg (fa_pos hj) (fa_nn k)
  have p2 : 0 < fa j + fa k + zpL (pqL P) := add_pos p1 (add_pos (zaL_pos _) (zaL_pos _))
  have e (x) : fcz j (chL i) x * fcz k (chL l) x = (gpre (fa j) (fz j) (fa k) (fz k) * zKL (pqL P) *
      gpre (fa j + fa k) (gcen (fa j) (fz j) (fa k) (fz k)) (zpL (pqL P)) (zPL (pqL P))) *
      (Hh (ft j) x * (Hh (ft k) x * (Hh (xsL (pxL P)) x * (Hh (xtL (pxL P)) x *
      G (fa j + fa k + zpL (pqL P)) (gcen (fa j + fa k) (gcen (fa j) (fz j) (fa k) (fz k)) (zpL (pqL P)) (zPL (pqL P))) x)))) := by
    have h1 : fcz j (chL i) x * fcz k (chL l) x = (ff j x * ff k x) * (chL i x * chL l x) := by unfold fcz; /-> ⊢ ff j x * chL i x * (ff k x * chL l x) = ff j x * ff k x * (chL i x * chL l x) -/ ring
    have h2 := G_mul p2 (gcen (fa j) (fz j) (fa k) (fz k)) (zPL (pqL P)) x
    --> h2 : G (fa j + fa k) (gcen (fa j) (fz j) (fa k) (fz k)) x * G (zpL (pqL P)) (zPL (pqL P)) x = gpre (fa j + fa k) (gcen (fa j) (fz j) (fa k) (fz k)) (zpL (pqL P)) (zPL (pqL P)) * G (fa j + fa k + zpL (pqL P)) (gcen (fa j + fa k) (gcen (fa j) (fz j) (fa k) (fz k)) (zpL (pqL P)) (zPL (pqL P))) x
    rw [h1, b, ff, ff, prim2 p1]
    --> ⊢ gpre (fa j) (fz j) (fa k) (fz k) * (Hh (ft j) x * (Hh (ft k) x * G (fa j + fa k) (gcen (fa j) (fz j) (fa k) (fz k)) x)) * (zKL (pqL P) * (Hh (xsL (pxL P)) x * (Hh (xtL (pxL P)) x * G (zpL (pqL P)) (zPL (pqL P)) x))) = …
    linear_combination (gpre (fa j) (fz j) (fa k) (fz k) * zKL (pqL P) * Hh (ft j) x * Hh (ft k) x * Hh (xsL (pxL P)) x * Hh (xtL (pxL P)) x) * h2
  rw [ip_def]
  --> ⊢ … = LI fun x => fcz j (chL i) x * fcz k (chL l) x
  simp only [e]
  --> ⊢ … = LI fun x => gpre (fa j) (fz j) (fa k) (fz k) * zKL (pqL P) * gpre (fa j + fa k) (gcen (fa j) (fz j) (fa k) (fz k)) (zpL (pqL P)) (zPL (pqL P)) * (Hh (ft j) x * (Hh (ft k) x * (Hh (xsL (pxL P)) x * (Hh (xtL (pxL P)) x * G (fa j + fa k + zpL (pqL P)) (gcen (fa j + fa k) (gcen (fa j) (fz j) (fa k) (fz k)) (zpL (pqL P)) (zPL (pqL P))) x))))
  rw [LI_mul, LI_W4 p2]
  --> ⊢ … = … * (√(Real.pi / (fa j + fa k + zpL (pqL P))) ^ 3 * sig (fa j + fa k + zpL (pqL P)) ^ (mm (ft j) + mm (ft k) + mm (xsL (pxL P)) + mm (xtL (pxL P))) * W4 (ft j) (ft k) (xsL (pxL P)) (xtL (pxL P)))
  ring

lemma F2_eq {j l} (hj : j < nJ) (k r) (hl : l < npL) : F2 k l j r = ip (fcz j (phiL r)) (fcz k (chL l)) := by
  rw [phiL_eq, fcz_lc, ip_lcl, F2]
  --> ⊢ ∑ i ∈ range (olL r), CL r i * I4 j k (obL r + i) l = ∑ i ∈ range (olL r), CL r i * (ip (fcz j (chL (obL r + i)))) (fcz k (chL l))
  exact _root_.sc fun i hi => by rw [I4_eq hj k (obL_lt hi) hl]

lemma F1_eq (k l r) : F1 k l r = ∑ j ∈ range nJ, ∑ p ∈ range nL, ad j p r * F2 k l j p := by
  refine _root_.sc fun j _ => ?_
  --> j : ℕ;  x✝ : j < nJ
  --> ⊢ (∑ t ∈ range 13, ∑ i ∈ range (lnL (mm t)), if aP r j t i = 0 then 0 else aP r j t i * I4 j k (loL t + i) l) = …
  simp only [skip_eq]
  --> ⊢ ∑ x ∈ range 13, ∑ x_1 ∈ range (lnL (mm x)), aP r j x x_1 * I4 j k (loL x + x_1) l = …
  simp only [aP, sum_mul]
  --> ⊢ ∑ x ∈ range 13, ∑ x_1 ∈ range (lnL (mm x)), ∑ i ∈ range nL, (if otL i = x then CL i x_1 * ad j i r else 0) * I4 j k (loL x + x_1) l = …
  rw [_root_.sc fun t _ => sum_comm, sum_comm]
  --> ⊢ ∑ y ∈ range nL, ∑ x ∈ range 13, ∑ x_1 ∈ range (lnL (mm x)), (if otL y = x then CL y x_1 * ad j y r else 0) * I4 j k (loL x + x_1) l = …
  refine _root_.sc fun p _ => ?_
  --> p : ℕ;  x✝ : p < nL
  --> ⊢ ∑ x ∈ range 13, ∑ x_1 ∈ range (lnL (mm x)), (if otL p = x then CL p x_1 * ad j p r else 0) * I4 j k (loL x + x_1) l = ad j p r * F2 k l j p
  rw [sum_eq_single_of_mem (otL p) (mem_range.2 (otL_lt p)) fun t _ h => by simp [h.symm], F2, mul_sum]
  --> ⊢ ∑ x ∈ range (lnL (mm (otL p))), (if otL p = otL p then CL p x * ad j p r else 0) * I4 j k (loL (otL p) + x) l = ∑ i ∈ range (olL p), ad j p r * (CL p i * I4 j k (obL p + i) l)
  exact _root_.sc fun i _ => by rw [if_pos rfl, obL]; /-> i : ℕ;  x✝ : i < lnL (mm (otL p))  ⊢ CL p i * ad j p r * I4 j k (loL (otL p) + i) l = ad j p r * (CL p i * I4 j k (loL (otL p) + i) l) -/ ring

lemma zet_ip (q) (g : Fn) : ip (zet q) g = (if q < 7 then ∑ j ∈ range nJ, ∑ p ∈ range nL, ad j p q * ip (fcz j (phiL p)) g else 0)
    - ∑ j ∈ range nJ, ∑ r ∈ range 7, ad j q r * ip (fcz j (phiL r)) g := by
  have h7 : 7 ≤ nL := by have := FF.dimL; /-> this : 7 ≤ naL ∧ naL ≤ nL -/ omega
  have e : ip (zet q) g = ∑ j ∈ range nJ, ∑ p ∈ range nL, Af p q j * ip (fcz j (phiL p)) g := by
    simp only [zet, map_sum, LinearMap.sum_apply, map_smul, LinearMap.smul_apply, smul_eq_mul]; /-> ⊢ ∑ x ∈ range nJ, ∑ x_1 ∈ range nL, Af x_1 q x * (ip fun x_2 => ff x x_2 * phiL x_1 x_2) g = … -/ rfl
  simp only [e, Af, sub_mul, sum_sub_distrib]
  --> ⊢ ∑ x ∈ range nJ, ∑ x_1 ∈ range nL, (if q < 7 then ad x x_1 q else 0) * (ip (fcz x (phiL x_1))) g - ∑ x ∈ range nJ, ∑ x_1 ∈ range nL, (if x_1 < 7 then ad x q x_1 else 0) * (ip (fcz x (phiL x_1))) g = …
  congr 1
  --> ⊢ … = if q < 7 then … else 0
  · split_ifs <;> simp
  --> ⊢ ∑ x ∈ range nJ, ∑ x_1 ∈ range nL, (if x_1 < 7 then ad x q x_1 else 0) * (ip (fcz x (phiL x_1))) g = ∑ j ∈ range nJ, ∑ r ∈ range 7, ad j q r * (ip (fcz j (phiL r))) g
  · refine _root_.sc fun j _ => ?_
    --> j : ℕ;  x✝ : j < nJ  ⊢ ∑ x ∈ range nL, (if x < 7 then ad j q x else 0) * (ip (fcz j (phiL x))) g = …
    rw [← sum_subset (range_mono h7) fun x _ h => by rw [if_neg (by simpa using h), zero_mul]]
    --> ⊢ ∑ x ∈ range 7, … = …
    exact _root_.sc fun p h => by rw [if_pos h]

lemma F4_eq (q k p) : F4 q k p = ip (zet q) (fcz k (phiL p)) := by
  rw [phiL_eq, fcz_lc, ip_lcr, F4]
  --> ⊢ ∑ l ∈ range (olL p), CL p l * F3 k (obL p + l) q = ∑ i ∈ range (olL p), CL p i * (ip (zet q)) (fcz k (chL (obL p + i)))
  refine _root_.sc fun l hl => ?_
  --> l : ℕ;  hl : l < olL p
  --> ⊢ CL p l * F3 k (obL p + l) q = CL p l * (ip (zet q)) (fcz k (chL (obL p + l)))
  rw [zet_ip, F3, F1_eq]
  --> ⊢ CL p l * ((if q < 7 then ∑ j ∈ range nJ, ∑ p_1 ∈ range nL, ad j p_1 q * F2 k (obL p + l) j p_1 else 0) - ∑ j ∈ range nJ, ∑ r ∈ range 7, aT q j r * F2 k (obL p + l) j r) = CL p l * ((if q < 7 then ∑ j ∈ range nJ, ∑ p_1 ∈ range nL, ad j p_1 q * (ip (fcz j (phiL p_1))) (fcz k (chL (obL p + l))) else 0) - ∑ j ∈ range nJ, ∑ r ∈ range 7, ad j q r * (ip (fcz j (phiL r))) (fcz k (chL (obL p + l))))
  congr 2
  --> ⊢ … = if q < 7 then … else 0
  · congr 1
    --> ⊢ ∑ j ∈ range nJ, ∑ p_1 ∈ range nL, ad j p_1 q * F2 k (obL p + l) j p_1 = ∑ j ∈ range nJ, ∑ p_1 ∈ range nL, ad j p_1 q * (ip (fcz j (phiL p_1))) (fcz k (chL (obL p + l)))
    exact _root_.sc fun j hj => _root_.sc fun r _ => by rw [F2_eq hj _ _ (obL_lt hl)]
  --> ⊢ ∑ j ∈ range nJ, ∑ r ∈ range 7, aT q j r * F2 k (obL p + l) j r = ∑ j ∈ range nJ, ∑ r ∈ range 7, ad j q r * (ip (fcz j (phiL r))) (fcz k (chL (obL p + l)))
  · exact _root_.sc fun j hj => _root_.sc fun r _ => by rw [F2_eq hj _ _ (obL_lt hl), aT]

lemma F4_nJ (q p) : F4 q nJ p = ip (zet q) (phiL p) := by
  rw [F4_eq]; congr 1; ext x
  --> x : Space  ⊢ fcz nJ (phiL p) x = phiL p x
  simp [fcz, ff, ft, fa, prim, G, Hh, Numerics.mt, hc]

lemma Gz_eq (q s) : Gz q s = ip (zet q) (zet s) := by
  rw [ip_comm, zet_ip, Gz]; /-> ⊢ (if s < 7 then ∑ j ∈ range nJ, ∑ p ∈ range nL, ad j p s * F4 q j p else 0) - ∑ j ∈ range nJ, ∑ r ∈ range 7, ad j s r * F4 q j r = (if s < 7 then ∑ j ∈ range nJ, ∑ p ∈ range nL, ad j p s * (ip (fcz j (phiL p))) (zet q) else 0) - ∑ j ∈ range nJ, ∑ r ∈ range 7, ad j s r * (ip (fcz j (phiL r))) (zet q) -/ simp only [F4_eq, ip_comm (zet q)]

def zres (q : ℕ) : Fn := zet q - lc nL (Zs q) phiL

lemma NK_eq (j q s) : NK j q s = NK1 j q s + Zs q s - ip (zres q) (zres s) / (4 * c2) := by
  have a (p) : Zr q p = ip (zres q) (phiL p) := by
    simp only [Zr, zres, map_sub, LinearMap.sub_apply, ip_lcl, SL_eq, F4_nJ]
  have b : ip (zres q) (zet s) = Gz q s - ∑ p ∈ range nL, Zs q p * F4 s nJ p := by
    simp only [zres, map_sub, LinearMap.sub_apply, ip_lcl, F4_nJ, Gz_eq, ip_comm (zet s)]
  rw [zres.eq_1 s, map_sub, ip_lcr, b]
  --> ⊢ NK j q s = NK1 j q s + Zs q s - (Gz q s - ∑ p ∈ range nL, Zs q p * F4 s nJ p - ∑ i ∈ range nL, Zs s i * (ip (zres q)) (phiL i)) / (4 * c2)
  simp only [← a, NK, KM, NK1]; /-> ⊢ NN j q s - (KK q s + GM 1 nL 0 q s + GM 1 q s nL 0 - Zs q s + (… - ∑ p ∈ range nL, Zs s p * Zr q p) / (4 * c2)) = NN j q s - (KK q s + GM 1 nL 0 q s + GM 1 q s nL 0) + Zs q s - (Gz q s - ∑ p ∈ range nL, Zs q p * F4 s nJ p - ∑ p ∈ range nL, Zs s p * Zr q p) / (4 * c2) -/ ring

omit [FF] in
lemma ip_young {c : ℝ} (h : 0 < c) (f g : Fn) (sf : Sm f) (sg : Sm g) : -(ip f f / c) ≤ 2 * ip f g + c * ip g g := by
  have := ip_nonneg (f := f + c • g) (show Sm fun x => f x + c * g x by sm)
  --> this : 0 ≤ (ip (f + c • g)) (f + c • g)
  simp only [map_add, LinearMap.add_apply, map_smul, LinearMap.smul_apply, smul_eq_mul, ip_comm g f] at this
  --> this : 0 ≤ (ip f) f + c * (ip f) g + c * ((ip f) g + c * (ip g) g)
  rw [← neg_div, div_le_iff₀ h]; /-> ⊢ -(ip f) f ≤ (2 * (ip f) g + c * (ip g) g) * c -/ linarith

theorem zeta_bd (j) (u : Fn) (su : Sm u) : ∑ q ∈ range nL, ∑ s ∈ range nL, NK j q s * (ip (phiL q) u * ip (phiL s) u) ≤ c2 * ip u u + Qnl j u := by
  have hc : 0 < c2 := FF.feat.1
  have h := ip_young hc (lc nL (fun q => ip (phiL q) u / 2) zres) u (Sm.lcs _ _ fun q => (zet_sm q).sub (Sm.lcs _ _ phiL_sm)) su
  --> h : -((ip (lc nL (fun q => (ip (phiL q)) u / 2) zres)) (lc nL (fun q => (ip (phiL q)) u / 2) zres) / c2) ≤ 2 * (ip (lc nL (fun q => (ip (phiL q)) u / 2) zres)) u + c2 * (ip u) u
  have a : ip (lc nL (fun q => ip (phiL q) u / 2) zres) (lc nL (fun q => ip (phiL q) u / 2) zres) / c2 =
      ∑ q ∈ range nL, ∑ s ∈ range nL, ip (zres q) (zres s) / (4 * c2) * (ip (phiL q) u * ip (phiL s) u) := by
    rw [ip_lcl]; simp only [ip_lcr, mul_sum, sum_div]
    --> ⊢ ∑ x ∈ range nL, ∑ i ∈ range nL, (ip (phiL x)) u / 2 * ((ip (phiL i)) u / 2 * (ip (zres x)) (zres i)) / c2 = …
    exact _root_.sc fun _ _ => _root_.sc fun _ _ => by ring
  have b : 2 * ip (lc nL (fun q => ip (phiL q) u / 2) zres) u = ∑ q ∈ range nL, ip (zet q) u * ip (phiL q) u -
      ∑ q ∈ range nL, ∑ s ∈ range nL, Zs q s * (ip (phiL q) u * ip (phiL s) u) := by
    rw [ip_lcl, mul_sum, ← sum_sub_distrib]
    --> ⊢ ∑ i ∈ range nL, 2 * ((ip (phiL i)) u / 2 * (ip (zres i)) u) = ∑ x ∈ range nL, ((ip (zet x)) u * (ip (phiL x)) u - ∑ s ∈ range nL, Zs x s * ((ip (phiL x)) u * (ip (phiL s)) u))
    refine _root_.sc fun q _ => ?_
    --> q : ℕ;  x✝ : q < nL
    --> ⊢ 2 * ((ip (phiL q)) u / 2 * (ip (zres q)) u) = (ip (zet q)) u * (ip (phiL q)) u - ∑ s ∈ range nL, Zs q s * ((ip (phiL q)) u * (ip (phiL s)) u)
    simp only [zres, map_sub, LinearMap.sub_apply, ip_lcl, mul_sub, mul_sum]
    --> ⊢ 2 * ((ip (phiL q)) u / 2 * (ip (zet q)) u) - ∑ i ∈ range nL, 2 * ((ip (phiL q)) u / 2 * (Zs q i * (ip (phiL i)) u)) = …
    congr 1
    --> ⊢ 2 * ((ip (phiL q)) u / 2 * (ip (zet q)) u) = (ip (zet q)) u * (ip (phiL q)) u
    · ring
    --> ⊢ ∑ i ∈ range nL, 2 * ((ip (phiL q)) u / 2 * (Zs q i * (ip (phiL i)) u)) = ∑ s ∈ range nL, Zs q s * ((ip (phiL q)) u * (ip (phiL s)) u)
    · exact _root_.sc fun _ _ => by ring
  simp only [NK_eq, sub_mul, add_mul, sum_sub_distrib, sum_add_distrib, Qnl]
  linarith
end

end

-- MODULE Tight
section
noncomputable section
open MeasureTheory Finset Numerics

lemma exists_Phi {a : ℝ} (h : 0 < a) (T : ℝ) : ∃ Φ : ℝ → ℝ, (∀ z, HasDerivAt Φ (Real.exp (-(a * (z - T) ^ 2))) z) ∧ ∀ z, |Φ z| ≤ √(Real.pi / a) / 2 := by
  have c : Continuous fun s : ℝ => Real.exp (-a * s ^ 2) := by fun_prop
  refine ⟨fun z => ∫ s in (0 : ℝ)..z - T, Real.exp (-a * s ^ 2), fun z => ?_, fun z => ?_⟩
  --> z : ℝ
  --> ⊢ HasDerivAt (fun z => ∫ (s : ℝ) in 0..z - T, Real.exp (-a * s ^ 2)) (Real.exp (-(a * (z - T) ^ 2))) z
  · have := (c.integral_hasStrictDerivAt 0 (z - T)).hasDerivAt.comp_sub_const z T
    --> this : HasDerivAt (fun x => ∫ (x : ℝ) in 0..x - T, Real.exp (-a * x ^ 2)) (Real.exp (-a * (z - T) ^ 2)) z
    rwa [neg_mul] at this
  --> z : ℝ  ⊢ |(fun z => ∫ (s : ℝ) in 0..z - T, Real.exp (-a * s ^ 2)) z| ≤ √(Real.pi / a) / 2
  · have k (y : ℝ) (hy : 0 ≤ y) : |∫ s in (0 : ℝ)..y, Real.exp (-a * s ^ 2)| ≤ √(Real.pi / a) / 2 := by
      rw [abs_of_nonneg (intervalIntegral.integral_nonneg hy fun _ _ => (Real.exp_pos _).le), ← integral_gaussian_Ioi,
        intervalIntegral.integral_of_le hy]
      --> ⊢ ∫ (x : ℝ) in Set.Ioc 0 y, Real.exp (-a * x ^ 2) ∂volume ≤ ∫ (x : ℝ) in Set.Ioi 0, Real.exp (-a * x ^ 2)
      exact setIntegral_mono_set (integrable_exp_neg_mul_sq h).integrableOn (.of_forall fun _ => (Real.exp_pos _).le)
        Set.Ioc_subset_Ioi_self.eventuallyLE
    rcases le_total 0 (z - T) with hy | hy
    --> hy : 0 ≤ z - T
    · exact k _ hy
    --> hy : z - T ≤ 0
    · have := k (-(z - T)) (by linarith)
      --> this : |∫ (s : ℝ) in 0..-(z - T), Real.exp (-a * s ^ 2)| ≤ √(Real.pi / a) / 2
      have e := intervalIntegral.integral_comp_neg (a := 0) (b := -(z - T)) fun s : ℝ => Real.exp (-a * s ^ 2)
      --> e : ∫ (x : ℝ) in 0..-(z - T), Real.exp (-a * (-x) ^ 2) = ∫ (x : ℝ) in - -(z - T)..-0, Real.exp (-a * x ^ 2)
      simp only [neg_sq, neg_neg, neg_zero] at e
      --> e : ∫ (x : ℝ) in 0..-(z - T), Real.exp (-a * x ^ 2) = ∫ (x : ℝ) in z - T..0, Real.exp (-a * x ^ 2)
      rwa [e, intervalIntegral.integral_symm, abs_neg] at this

lemma sob1 {a : ℝ} (h : 0 < a) (T : ℝ) {W U : Fn} (s : Sm W) (u : Sm U) (b : ∀ x, |D 2 W x| ≤ U x) :
    LI (fun x => G1 2 a T x * W x) ≤ √(Real.pi / a) / 2 * LI U := by
  obtain ⟨Φ, d, m⟩ := exists_Phi h T
  --> Φ : ℝ → ℝ;  d : ∀ (z : ℝ), HasDerivAt Φ (Real.exp (-(a * (z - T) ^ 2))) z
  --> m : ∀ (z : ℝ), |Φ z| ≤ √(Real.pi / a) / 2
  have d0 : Differentiable ℝ Φ := fun z => (d z).differentiableAt
  have d1 : Differentiable ℝ fun x : Space => Φ (x 2) := by fun_prop
  have im {f : Fn} (k : Sm f) : Integrable fun x : Space => Φ (x 2) * f x :=
    k.int.bdd_mul d1.continuous.aestronglyMeasurable (.of_forall fun x => m _)
  have s1 : Sm fun x => G1 2 a T x * W x := s.mull (Mu.g1 _ _ h.le)
  have e : D 2 (fun x => Φ (x 2) * W x) = fun x => G1 2 a T x * W x + Φ (x 2) * D 2 W x := by
    ext x
    --> x : Space  ⊢ D 2 (fun x => Φ (x.ofLp 2) * W x) x = G1 2 a T x * W x + Φ (x.ofLp 2) * D 2 W x
    have := congrFun (D_comp 2 2 d) x
    --> this : D 2 (fun x => Φ (x.ofLp 2)) x = (if 2 = 2 then 1 else 0) * Real.exp (-(a * (x.ofLp 2 - T) ^ 2))
    simp only [D, if_true, one_mul] at this ⊢
    --> this : (fderiv ℝ (fun x => Φ (x.ofLp 2)) x) (EuclideanSpace.single 2 1) = Real.exp (-(a * (x.ofLp 2 - T) ^ 2))
    --> ⊢ (fderiv ℝ (fun x => Φ (x.ofLp 2) * W x) x) (EuclideanSpace.single 2 1) = G1 2 a T x * W x + Φ (x.ofLp 2) * (fderiv ℝ W x) (EuclideanSpace.single 2 1)
    rw [fderiv_fun_mul (d1 x) (s.mu.diff x)]
    --> ⊢ (Φ (x.ofLp 2) • fderiv ℝ W x + W x • fderiv ℝ (fun x => Φ (x.ofLp 2)) x) (EuclideanSpace.single 2 1) = …
    simp only [ContinuousLinearMap.add_apply, ContinuousLinearMap.smul_apply, smul_eq_mul, this, G1]; /-> ⊢ … + W x * Real.exp (-(a * (x.ofLp 2 - T) ^ 2)) = Real.exp (-(a * (x.ofLp 2 - T) ^ 2)) * W x + Φ (x.ofLp 2) * (fderiv ℝ W x) (EuclideanSpace.single 2 1) -/ ring
  have z := int_D (f := fun x => Φ (x 2) * W x) 2 (d1.mul s.mu.diff) (im s) (by rw [e]; /-> ⊢ Integrable (fun x => G1 2 a T x * W x + Φ (x.ofLp 2) * D 2 W x) volume -/ exact s1.int.add (im (s.d 2)))
  --> z : ∫ (x : Space), D 2 (fun x => Φ (x.ofLp 2) * W x) x = 0
  rw [e, integral_add s1.int (im (s.d 2))] at z
  --> z : (∫ (a_1 : Space), G1 2 a T a_1 * W a_1) + ∫ (a : Space), Φ (a.ofLp 2) * D 2 W a = 0
  rw [LI_eq s1.int, LI_eq u.int, eq_neg_of_add_eq_zero_left z, ← integral_neg, ← integral_const_mul]
  --> ⊢ ∫ (a : Space), -(Φ (a.ofLp 2) * D 2 W a) ≤ ∫ (a_1 : Space), √(Real.pi / a) / 2 * U a_1
  refine integral_mono (im (s.d 2)).neg (u.int.const_mul _) fun x => (neg_le_abs _).trans ?_
  --> x : Space  ⊢ |Φ (x.ofLp 2) * D 2 W x| ≤ √(Real.pi / a) / 2 * U x
  rw [abs_mul]; /-> ⊢ |Φ (x.ofLp 2)| * |D 2 W x| ≤ √(Real.pi / a) / 2 * U x -/ exact mul_le_mul (m _) (b x) (abs_nonneg _) (by positivity)

def Exy (a : ℝ) : Fn := fun x => G1 0 a 0 x * G1 1 a 0 x
def wz (b z : ℝ) (f : Fn) : Fn := fun x => G1 2 b z x * f x
def TB (a b l z : ℝ) (f g : Fn) : ℝ := LI fun x => Exy a x * (l * (wz b z f x * wz b z g x) + l⁻¹ * (D 2 (wz b z f) x * D 2 (wz b z g) x))

lemma Exy_mu {a : ℝ} (h : 0 ≤ a) : Mu (Exy a) := (Mu.g1 _ _ h).mul (Mu.g1 _ _ h)
lemma Exy_pos (a x) : 0 < Exy a x := mul_pos (Real.exp_pos _) (Real.exp_pos _)
lemma G_mu {a : ℝ} (h : 0 ≤ a) (c) : Mu (G a c) := by
  rw [funext (G_eq a c)]; exact (Exy_mu h).mul (Mu.g1 _ _ h)

theorem tight_bd {a b l z T d : ℝ} (hb : 0 < b) (ha : 4 * b < a) (hl : 0 < l) (hT : (T - z) ^ 2 ≤ d ^ 2) {v : Fn} (s : Sm v) :
    LI (fun x => G a T x * (v x * v x)) ≤ Real.exp (4 * b * d ^ 2) * √(Real.pi / (a - 4 * b)) / 2 * TB a b l z v v := by
  have a0 : 0 ≤ a := by linarith
  have a1 : 0 < a - 4 * b := by linarith
  have sF : Sm (wz b z v) := s.mull (Mu.g1 _ _ hb.le)
  have sW : Sm fun x => Exy a x * (wz b z v x * wz b z v x) := (sF.mulr sF.mu).mull (Exy_mu a0)
  have k := sob1 a1 T sW (U := fun x => Exy a x * (l * (wz b z v x * wz b z v x) + l⁻¹ * (D 2 (wz b z v) x * D 2 (wz b z v) x)))
    ((((sF.mulr sF.mu).mull (Mu.const l)).add (((sF.d 2).mulr (sF.d 2).mu).mull (Mu.const l⁻¹))).mull (Exy_mu a0)) (fun x => by
      --> x : Space
      --> ⊢ |D 2 (fun x => Exy a x * (wz b z v x * wz b z v x)) x| ≤ Exy a x * (l * (wz b z v x * wz b z v x) + l⁻¹ * (D 2 (wz b z v) x * D 2 (wz b z v) x))
      have e : D 2 (Exy a) x = 0 := by
        unfold Exy; rw [D_mul 2 (Mu.g1 _ _ a0) (Mu.g1 _ _ a0)]; /-> ⊢ (fun x => D 2 (fun x => G1 0 a 0 x) x * G1 1 a 0 x + G1 0 a 0 x * D 2 (fun x => G1 1 a 0 x) x) x = 0 -/ simp [D_G1]
      rw [D_mul 2 (Exy_mu a0) (sF.mu.mul sF.mu), D_mul 2 sF.mu sF.mu]
      --> ⊢ |(fun x => D 2 (Exy a) x * (wz b z v x * wz b z v x) + Exy a x * (fun x => D 2 (wz b z v) x * wz b z v x + wz b z v x * D 2 (wz b z v) x) x) x| ≤ …
      simp only [e, zero_mul, zero_add]
      --> ⊢ |Exy a x * (D 2 (wz b z v) x * wz b z v x + wz b z v x * D 2 (wz b z v) x)| ≤ …
      rw [abs_mul, abs_of_pos (Exy_pos a x)]
      --> ⊢ Exy a x * |D 2 (wz b z v) x * wz b z v x + wz b z v x * D 2 (wz b z v) x| ≤ …
      refine mul_le_mul_of_nonneg_left ?_ (Exy_pos a x).le
      --> ⊢ … ≤ l * (wz b z v x * wz b z v x) + …
      generalize D 2 (wz b z v) x = p; generalize wz b z v x = q
      --> p q : ℝ  ⊢ |p * q + q * p| ≤ l * (q * q) + l⁻¹ * (p * p)
      obtain ⟨p, rfl⟩ : ∃ r, p = l * r := ⟨p / l, by field_simp⟩
      --> ⊢ |l * p * q + q * (l * p)| ≤ l * (q * q) + l⁻¹ * (l * p * (l * p))
      rw [show l⁻¹ * (l * p * (l * p)) = l * (p * p) by field_simp, abs_le]
      --> ⊢ -(l * (q * q) + l * (p * p)) ≤ l * p * q + q * (l * p) ∧ l * p * q + q * (l * p) ≤ l * (q * q) + l * (p * p)
      constructor <;> nlinarith [mul_nonneg hl.le (sq_nonneg (p + q)), mul_nonneg hl.le (sq_nonneg (p - q))])
  --> k : (LI fun x => G1 2 (a - 4 * b) T x * (Exy a x * (wz b z v x * wz b z v x))) ≤ √(Real.pi / (a - 4 * b)) / 2 * LI fun x => Exy a x * (l * (wz b z v x * wz b z v x) + l⁻¹ * (D 2 (wz b z v) x * D 2 (wz b z v) x))
  rw [mul_div_assoc, mul_assoc (Real.exp _)]
  --> ⊢ (LI fun x => G a T x * (v x * v x)) ≤ Real.exp (4 * b * d ^ 2) * (√(Real.pi / (a - 4 * b)) / 2 * TB a b l z v v)
  refine le_trans ?_ (mul_le_mul_of_nonneg_left k (Real.exp_pos _).le)
  --> ⊢ (LI fun x => G a T x * (v x * v x)) ≤ Real.exp (4 * b * d ^ 2) * LI fun x => G1 2 (a - 4 * b) T x * (Exy a x * (wz b z v x * wz b z v x))
  rw [← LI_mul]
  --> ⊢ (LI fun x => G a T x * (v x * v x)) ≤ LI fun x => Real.exp (4 * b * d ^ 2) * (G1 2 (a - 4 * b) T x * …)
  refine LI_mono ((s.mulr s.mu).mull (G_mu a0 T)).int ((sW.mull (Mu.g1 _ _ a1.le)).int.const_mul _) fun x => ?_
  --> x : Space  ⊢ G a T x * (v x * v x) ≤ …
  have e : G1 2 a T x ≤ Real.exp (4 * b * d ^ 2) * G1 2 (a - 4 * b) T x * G1 2 b z x * G1 2 b z x := by
    simp only [G1, ← Real.exp_add, Real.exp_le_exp]
    --> ⊢ -(a * (x.ofLp 2 - T) ^ 2) ≤ 4 * b * d ^ 2 + -((a - 4 * b) * (x.ofLp 2 - T) ^ 2) + -(b * (x.ofLp 2 - z) ^ 2) + -(b * (x.ofLp 2 - z) ^ 2)
    nlinarith [mul_le_mul_of_nonneg_left hT hb.le, mul_nonneg hb.le (sq_nonneg (x 2 - T - (T - z)))]
  have := mul_le_mul_of_nonneg_left e (mul_nonneg (Exy_pos a x).le (mul_self_nonneg (v x)))
  --> this : Exy a x * (v x * v x) * G1 2 a T x ≤ Exy a x * (v x * v x) * (Real.exp (4 * b * d ^ 2) * G1 2 (a - 4 * b) T x * G1 2 b z x * G1 2 b z x)
  rw [G_eq]; unfold wz; unfold Exy at this ⊢; /-> this : G1 0 a 0 x * G1 1 a 0 x * (v x * v x) * G1 2 a T x ≤ G1 0 a 0 x * G1 1 a 0 x * (v x * v x) * …  ⊢ G1 0 a 0 x * G1 1 a 0 x * G1 2 a T x * (v x * v x) ≤ Real.exp (4 * b * d ^ 2) * (G1 2 (a - 4 * b) T x * (G1 0 a 0 x * G1 1 a 0 x * (G1 2 b z x * v x * (G1 2 b z x * v x)))) -/ linarith

lemma zsep0 (t u q) : ∃ C : ℝ, ∀ B : ℝ → ℝ, Sm (fun x => Exy q x * B (x 2)) →
    LI (fun x => Hh t x * Hh u x * (Exy q x * B (x 2))) = C * ∫ z, B z := by
  refine ⟨∑ a ∈ range (mm t + 1), ∑ b ∈ range (mm u + 1), hc t a * hc u b * ((∫ x : ℝ, x ^ (mm t - a) * x ^ (mm u - b) * Real.exp (-(q * (x - 0) ^ 2))) *
    ∫ x : ℝ, x ^ a * x ^ b * Real.exp (-(q * (x - 0) ^ 2))), fun B s => ?_⟩
  --> B : ℝ → ℝ;  s : Sm fun x => Exy q x * B (x.ofLp 2)
  --> ⊢ … = (∑ a ∈ range (mm t + 1), ∑ b ∈ range (mm u + 1), hc t a * hc u b * ((∫ (x : ℝ), x ^ (mm t - a) * x ^ (mm u - b) * Real.exp (-(q * (x - 0) ^ 2))) * ∫ (x : ℝ), x ^ a * x ^ b * Real.exp (-(q * (x - 0) ^ 2)))) * ∫ (z : ℝ), B z
  simp only [Hh, sum_mul_sum]
  --> ⊢ (LI fun x => (∑ i ∈ range (mm t + 1), ∑ j ∈ range (mm u + 1), hc t i * (x.ofLp 0 ^ (mm t - i) * x.ofLp 1 ^ i) * (hc u j * (x.ofLp 0 ^ (mm u - j) * x.ofLp 1 ^ j))) * (Exy q x * B (x.ofLp 2))) = …
  simp only [sum_mul]
  rw [LI_sum]; refine _root_.sc fun a _ => ?_
  --> a : ℕ;  x✝ : a < mm t + 1
  --> ⊢ (LI fun x => ∑ i ∈ range (mm u + 1), hc t a * (x.ofLp 0 ^ (mm t - a) * x.ofLp 1 ^ a) * (hc u i * (x.ofLp 0 ^ (mm u - i) * x.ofLp 1 ^ i)) * (Exy q x * B (x.ofLp 2))) = ∑ i ∈ range (mm u + 1), hc t a * hc u i * ((∫ (x : ℝ), x ^ (mm t - a) * x ^ (mm u - i) * Real.exp (-(q * (x - 0) ^ 2))) * ∫ (x : ℝ), x ^ a * x ^ i * Real.exp (-(q * (x - 0) ^ 2))) * ∫ (z : ℝ), B z
  rw [LI_sum]; refine _root_.sc fun b _ => ?_
  --> b : ℕ;  x✝ : b < mm u + 1
  --> ⊢ (LI fun x => … * (hc u b * (x.ofLp 0 ^ (mm u - b) * x.ofLp 1 ^ b)) * (Exy q x * B (x.ofLp 2))) = hc t a * hc u b * ((∫ (x : ℝ), x ^ (mm t - a) * x ^ (mm u - b) * Real.exp (-(q * (x - 0) ^ 2))) * ∫ (x : ℝ), x ^ a * x ^ b * Real.exp (-(q * (x - 0) ^ 2))) * ∫ (z : ℝ), B z
  rw [mul_assoc (hc t a * hc u b), ← int3, ← integral_const_mul, LI_eq (s.mull (by fun_prop)).int]
  --> ⊢ ∫ (x : Space), … = ∫ (a_1 : Space), hc t a * hc u b * (a_1.ofLp 0 ^ (mm t - a) * a_1.ofLp 0 ^ (mm u - b) * Real.exp (-(q * (a_1.ofLp 0 - 0) ^ 2)) * (a_1.ofLp 1 ^ a * a_1.ofLp 1 ^ b * Real.exp (-(q * (a_1.ofLp 1 - 0) ^ 2))) * B (a_1.ofLp 2))
  congr 1; ext x; simp only [Exy, G1]; /-> x : Space  ⊢ … * (Real.exp (-(q * (x.ofLp 0 - 0) ^ 2)) * Real.exp (-(q * (x.ofLp 1 - 0) ^ 2)) * B (x.ofLp 2)) = hc t a * hc u b * (x.ofLp 0 ^ (mm t - a) * x.ofLp 0 ^ (mm u - b) * Real.exp (-(q * (x.ofLp 0 - 0) ^ 2)) * (x.ofLp 1 ^ a * x.ofLp 1 ^ b * Real.exp (-(q * (x.ofLp 1 - 0) ^ 2))) * B (x.ofLp 2)) -/ ring

lemma zsep [FF] {t u} (ht : t < 13) (hu : u < 13) {q : ℝ} (h : 0 < q) (B : ℝ → ℝ) (s : Sm fun x => Exy q x * B (x 2)) :
    LI (fun x => Hh t x * Hh u x * (Exy q x * B (x 2))) = dw t u * (Real.pi / q / (2 * q) ^ mm t) * ∫ z, B z := by
  obtain ⟨C, k⟩ := zsep0 t u q
  --> C : ℝ
  --> k : ∀ (B : ℝ → ℝ), (Sm fun x => Exy q x * B (x.ofLp 2)) → (LI fun x => Hh t x * Hh u x * (Exy q x * B (x.ofLp 2))) = C * ∫ (z : ℝ), B z
  rw [k B s]; congr 1
  --> ⊢ C = dw t u * (Real.pi / q / (2 * q) ^ mm t)
  have a := k (fun z => Real.exp (-(q * (z - 0) ^ 2))) (by
    --> ⊢ Sm fun x => Exy q x * Real.exp (-(q * (x.ofLp 2 - 0) ^ 2))
    have : Sm (G q 0) := by fun_prop (disch := assumption)
    rwa [funext (G_eq q 0)] at this)
  --> a : (LI fun x => Hh t x * Hh u x * (Exy q x * Real.exp (-(q * (x.ofLp 2 - 0) ^ 2)))) = C * ∫ (z : ℝ), Real.exp (-(q * (z - 0) ^ 2))
  have b := ip_prim ht hu (a := q) (b := 0) (by linarith) 0 0
  --> b : (ip (prim t q 0)) (prim u 0 0) = dw t u * ovl (mm t) q 0 0 0
  have c : ∫ z : ℝ, Real.exp (-(q * (z - 0) ^ 2)) = √(Real.pi / q) := by simpa using integral_gaussian q
  have e : ip (prim t q 0) (prim u 0 0) = LI (fun x => Hh t x * Hh u x * (Exy q x * Real.exp (-(q * (x 2 - 0) ^ 2)))) := by
    rw [ip_def]; congr 1; ext x; simp only [prim, G_eq, Exy, G1, zero_mul, neg_zero, Real.exp_zero]; /-> x : Space  ⊢ Hh t x * (Real.exp (-(q * (x.ofLp 0 - 0) ^ 2)) * Real.exp (-(q * (x.ofLp 1 - 0) ^ 2)) * …) * (Hh u x * (1 * 1 * 1)) = Hh t x * Hh u x * (Real.exp (-(q * (x.ofLp 0 - 0) ^ 2)) * Real.exp (-(q * (x.ofLp 1 - 0) ^ 2)) * Real.exp (-(q * (x.ofLp 2 - 0) ^ 2))) -/ ring
  rw [← e, b, c] at a
  --> a : dw t u * ovl (mm t) q 0 0 0 = C * √(Real.pi / q)
  have p : 0 < √(Real.pi / q) := by positivity
  refine mul_right_cancel₀ p.ne' (a.symm.trans ?_)
  --> ⊢ dw t u * ovl (mm t) q 0 0 0 = dw t u * (Real.pi / q / (2 * q) ^ mm t) * √(Real.pi / q)
  simp only [ovl, gpre, bas, add_zero, mul_zero, zero_div, zero_mul, neg_zero, Real.exp_zero]
  --> ⊢ dw t u * (1 * (√(Real.pi / q) ^ 3 / (2 * q) ^ mm t)) = …
  rw [pow_succ _ 2, Real.sq_sqrt (by positivity)]; /-> ⊢ dw t u * (1 * (Real.pi / q * √(Real.pi / q) / (2 * q) ^ mm t)) = … -/ ring

lemma gquad {p : ℝ} (h : 0 < p) (P A B C : ℝ) :
    ∫ z : ℝ, (A + B * (z - P) + C * (z - P) ^ 2) * Real.exp (-(p * (z - P) ^ 2)) = √(Real.pi / p) * (A + C / (2 * p)) := by
  have i (k : ℕ) (c : ℝ) : Integrable fun z : ℝ => c * ((z - P) ^ k * Real.exp (-(p * (z - P) ^ 2))) := by
    have := (integrable_rpow_mul_exp_neg_mul_sq h (s := k) (by have := k.cast_nonneg (α := ℝ); linarith)).comp_sub_right P
    --> this : Integrable (fun t => (t - P) ^ ↑k * Real.exp (-p * (t - P) ^ 2)) volume
    refine Integrable.const_mul ?_ _
    --> ⊢ Integrable (fun z => (z - P) ^ k * Real.exp (-(p * (z - P) ^ 2))) volume
    simpa using this
  have e (z : ℝ) : (A + B * (z - P) + C * (z - P) ^ 2) * Real.exp (-(p * (z - P) ^ 2)) = A * ((z - P) ^ 0 * Real.exp (-(p * (z - P) ^ 2))) +
    B * ((z - P) ^ 1 * Real.exp (-(p * (z - P) ^ 2))) + C * ((z - P) ^ 2 * Real.exp (-(p * (z - P) ^ 2))) := by ring
  simp only [e]
  --> ⊢ ∫ (z : ℝ), A * ((z - P) ^ 0 * Real.exp (-(p * (z - P) ^ 2))) + B * ((z - P) ^ 1 * Real.exp (-(p * (z - P) ^ 2))) + C * ((z - P) ^ 2 * Real.exp (-(p * (z - P) ^ 2))) = √(Real.pi / p) * (A + C / (2 * p))
  rw [integral_add (by exact (i 0 A).add (i 1 B)) (i 2 C), integral_add (i 0 A) (i 1 B)]
  --> ⊢ ((∫ (a : ℝ), A * ((a - P) ^ 0 * Real.exp (-(p * (a - P) ^ 2)))) + ∫ (a : ℝ), B * ((a - P) ^ 1 * Real.exp (-(p * (a - P) ^ 2)))) + ∫ (a : ℝ), C * ((a - P) ^ 2 * Real.exp (-(p * (a - P) ^ 2))) = √(Real.pi / p) * (A + C / (2 * p))
  simp only [integral_const_mul, gmom' h]
  --> ⊢ A * (√(Real.pi / p) * (sig p ^ 0 * mom 0)) + B * (√(Real.pi / p) * (sig p ^ 1 * mom 1)) + C * (√(Real.pi / p) * (sig p ^ 2 * mom 2)) = √(Real.pi / p) * (A + C / (2 * p))
  have m0 : mom 0 = 1 := by norm_num [mom]
  have m1 : mom 1 = 0 := by norm_num [mom]
  have m2 : mom 2 = 1 := by norm_num [mom]
  rw [m0, m1, m2, sig, Real.sq_sqrt (by positivity)]; /-> ⊢ A * (√(Real.pi / p) * (√(1 / (2 * p)) ^ 0 * 1)) + B * (√(Real.pi / p) * (√(1 / (2 * p)) ^ 1 * 0)) + C * (√(Real.pi / p) * (1 / (2 * p) * 1)) = √(Real.pi / p) * (A + C / (2 * p)) -/ ring

lemma exp_mul2 {a b : ℝ} (h : 0 < a + b) (c d z : ℝ) : Real.exp (-(a * (z - c) ^ 2)) * Real.exp (-(b * (z - d) ^ 2)) =
    gpre a c b d * Real.exp (-((a + b) * (z - gcen a c b d) ^ 2)) := by
  simp only [gpre, gcen, ← Real.exp_add]; congr 1; field_simp; /-> ⊢ (-(a * (z - c) ^ 2) + -(b * (z - d) ^ 2)) * (a + b) = -(a * b * (c - d) ^ 2) + -(z * (a + b) - (a * c + b * d)) ^ 2 -/ ring

lemma TB_prim [FF] {t u} (ht : t < 13) (hu : u < 13) {a b α : ℝ} (ha : 0 < a) (hb : 0 < b) (hα : 0 ≤ α) {e} (hβ : 0 < bet e) (c d j) :
    TB α (bet e) (lam e) (pos j e) (prim t a c) (prim u b d) = dw t u * (Real.pi / (a + b + α) / (2 * (a + b + α)) ^ mm t) * Tf j (mm t) a c b d e := by
  simp only [Tf]
  generalize bet e = β at *; generalize lam e = l; generalize pos j e = z0
  --> β : ℝ;  hβ : 0 < β;  l z0 : ℝ
  --> ⊢ TB α β l z0 (prim t a c) (prim u b d) = … * (gpre a c b d * gpre (a + b) (gcen a c b d) (2 * β) z0 * √(Real.pi / (a + b + 2 * β)) * (l + 4 * ((a + β) * (b + β) / (2 * (a + b + 2 * β)) + (a * (gcen (a + b) (gcen a c b d) (2 * β) z0 - c) + β * (gcen (a + b) (gcen a c b d) (2 * β) z0 - z0)) * (b * (gcen (a + b) (gcen a c b d) (2 * β) z0 - d) + β * (gcen (a + b) (gcen a c b d) (2 * β) z0 - z0))) / l))
  have dd (t) {a} (ha : 0 < a) (c x) : D 2 (wz β z0 (prim t a c)) x = -2 * (a * (x 2 - c) + β * (x 2 - z0)) * wz β z0 (prim t a c) x := by
    unfold wz; rw [D_mul 2 (Mu.g1 _ _ hβ.le) (Sm.pr t c ha).mu]; simp only [D_G1, D2_prim t ha, if_true]; /-> ⊢ 1 * (-2 * β * (x.ofLp 2 - z0) * G1 2 β z0 x) * prim t a c x + G1 2 β z0 x * (-2 * a * (x.ofLp 2 - c) * prim t a c x) = … * (G1 2 β z0 x * prim t a c x) -/ ring
  set B : ℝ → ℝ := fun z => Real.exp (-(a * (z - c) ^ 2)) * Real.exp (-(b * (z - d) ^ 2)) * Real.exp (-(2 * β * (z - z0) ^ 2)) *
    (l + 4 * l⁻¹ * ((a * (z + -c) + β * (z + -z0)) * (b * (z + -d) + β * (z + -z0)))) with hB
  have e1 (x : Space) : Exy (a + b + α) x * B (x 2) = G a c x * (G b d x * Exy α x * (G1 2 β z0 x * G1 2 β z0 x) *
      (l + 4 * l⁻¹ * ((a * (x 2 + -c) + β * (x 2 + -z0)) * (b * (x 2 + -d) + β * (x 2 + -z0))))) := by
    have g (i a b c) : G1 i (a + b) c x = G1 i a c x * G1 i b c x := by simp only [G1, ← Real.exp_add]; congr 1; /-> ⊢ -((a + b) * (x.ofLp i - c) ^ 2) = -(a * (x.ofLp i - c) ^ 2) + -(b * (x.ofLp i - c) ^ 2) -/ ring
    rw [← g, ← two_mul]
    --> ⊢ Exy (a + b + α) x * B (x.ofLp 2) = G a c x * (G b d x * Exy α x * G1 2 (2 * β) z0 x * …)
    simp only [Exy, g, G_eq]; simp only [hB, G1]; ring
  have k := zsep ht hu (q := a + b + α) (by linarith) B (by
    --> ⊢ Sm fun x => Exy (a + b + α) x * B (x.ofLp 2)
    simp only [e1]
    --> ⊢ Sm fun x => G a c x * (G b d x * Exy α x * (G1 2 β z0 x * G1 2 β z0 x) * (l + 4 * l⁻¹ * ((a * (x.ofLp 2 + -c) + β * (x.ofLp 2 + -z0)) * (b * (x.ofLp 2 + -d) + β * (x.ofLp 2 + -z0)))))
    have : Sm (G a c) := by fun_prop (disch := assumption)
    exact this.mulr ((((G_mu hb.le d).mul (Exy_mu hα)).mul ((Mu.g1 _ _ hβ.le).mul (Mu.g1 _ _ hβ.le))).mul (by fun_prop)))
  --> k : (LI fun x => Hh t x * Hh u x * (Exy (a + b + α) x * B (x.ofLp 2))) = dw t u * (Real.pi / (a + b + α) / (2 * (a + b + α)) ^ mm t) * ∫ (z : ℝ), B z
  refine Eq.trans ?_ (k.trans ?_)
  --> ⊢ TB α β l z0 (prim t a c) (prim u b d) = LI fun x => Hh t x * Hh u x * (Exy (a + b + α) x * B (x.ofLp 2))
  · unfold TB; congr 1; ext x; rw [e1, dd t ha, dd u hb]; simp only [wz, prim]; /-> x : Space  ⊢ (long) -/ ring
  --> ⊢ … * ∫ (z : ℝ), B z = dw t u * (Real.pi / (a + b + α) / (2 * (a + b + α)) ^ mm t) * …
  · congr 1
    --> ⊢ ∫ (z : ℝ), B z = … * …
    have p1 : 0 < a + b := by linarith
    have p2 : 0 < a + b + 2 * β := by linarith
    have e2 := exp_mul2 p2 (gcen a c b d) z0
    --> e2 : ∀ (z : ℝ), Real.exp (-((a + b) * (z - gcen a c b d) ^ 2)) * Real.exp (-(2 * β * (z - z0) ^ 2)) = gpre (a + b) (gcen a c b d) (2 * β) z0 * Real.exp (-((a + b + 2 * β) * (z - gcen (a + b) (gcen a c b d) (2 * β) z0) ^ 2))
    generalize gcen (a + b) (gcen a c b d) (2 * β) z0 = P at *
    --> P : ℝ;  e2 : ∀ (z : ℝ), … = … * Real.exp (-((a + b + 2 * β) * (z - P) ^ 2))
    --> ⊢ ∫ (z : ℝ), B z = … * (l + 4 * (… + (a * (P - c) + β * (P - z0)) * (b * (P - d) + β * (P - z0))) / l)
    have e3 (z) : B z = gpre a c b d * gpre (a + b) (gcen a c b d) (2 * β) z0 * (((l + 4 * l⁻¹ * ((a * (P - c) + β * (P - z0)) * (b * (P - d) + β * (P - z0)))) +
        4 * l⁻¹ * ((a + β) * (b * (P - d) + β * (P - z0)) + (b + β) * (a * (P - c) + β * (P - z0))) * (z - P) + 4 * l⁻¹ * ((a + β) * (b + β)) * (z - P) ^ 2) *
        Real.exp (-((a + b + 2 * β) * (z - P) ^ 2))) := by
      simp only [hB]; rw [exp_mul2 p1, mul_assoc (gpre a c b d), e2]; ring
    simp only [e3]; rw [integral_const_mul, gquad p2]; /-> ⊢ … * (√(Real.pi / (a + b + 2 * β)) * (l + 4 * l⁻¹ * ((a * (P - c) + β * (P - z0)) * (b * (P - d) + β * (P - z0))) + 4 * l⁻¹ * ((a + β) * (b + β)) / (2 * (a + b + 2 * β)))) = gpre a c b d * gpre (a + b) (gcen a c b d) (2 * β) z0 * √(Real.pi / (a + b + 2 * β)) * … -/ ring
end

end

-- MODULE One
section
section
open Finset Numerics
lemma clok_eq {m x y} (h : clok m x y = 1) : clm (cld m x y) = m ∧ clp (cld m x y) = ba m x + ba m y := by
  unfold clok at h
  --> h : (if clm (cld m x y) = m ∧ cla (cld m x y) = max (zeL (pzL m x)) (zeL (pzL m y)) ∧ clb (cld m x y) = min (zeL (pzL m x)) (zeL (pzL m y)) then 1 else 0) = 1
  split_ifs at h with k
  --> k : clm (cld m x y) = m ∧ cla (cld m x y) = max (zeL (pzL m x)) (zeL (pzL m y)) ∧ clb (cld m x y) = min (zeL (pzL m x)) (zeL (pzL m y))
  --> h : 1 = 1
  obtain ⟨k1, k2, k3⟩ : clm (cld m x y) = m ∧ cla (cld m x y) = max (zeL (pzL m x)) (zeL (pzL m y)) ∧
      clb (cld m x y) = min (zeL (pzL m x)) (zeL (pzL m y)) := by tauto
  refine ⟨k1, ?_⟩
  --> ⊢ clp (cld m x y) = ba m x + ba m y
  rw [clp, k2, k3, ba, ba, zaL, zaL]
  --> ⊢ exL (max (zeL (pzL m x)) (zeL (pzL m y))) + exL (min (zeL (pzL m x)) (zeL (pzL m y))) = exL (zeL (pzL m x)) + exL (zeL (pzL m y))
  rcases le_total (zeL (pzL m x)) (zeL (pzL m y)) with h | h
  --> h : zeL (pzL m x) ≤ zeL (pzL m y)
  · rw [max_eq_right h, min_eq_left h, add_comm]
  --> h : zeL (pzL m y) ≤ zeL (pzL m x)
  · rw [max_eq_left h, min_eq_right h]

lemma rowF_eq (j m x y k) : rowF j m x y k = row j m (ba m x) (bc j m x) (ba m y) (bc j m y) k := by
  unfold rowF
  --> ⊢ (if clok m x y = 1 then rowG j m (ba m x) (bc j m x) (ba m y) (bc j m y) k (cld m x y) else …) = row j m (ba m x) (bc j m x) (ba m y) (bc j m y) k
  split_ifs with h
  swap; /-> h : ¬clok m x y = 1  ⊢ row j m (ba m x) (bc j m x) (ba m y) (bc j m y) k = row j m (ba m x) (bc j m x) (ba m y) (bc j m y) k -/ · rfl
  --> h : clok m x y = 1
  --> ⊢ rowG j m (ba m x) (bc j m x) (ba m y) (bc j m y) k (cld m x y) = row j m (ba m x) (bc j m x) (ba m y) (bc j m y) k
  obtain ⟨h1, h2⟩ := clok_eq h
  --> h1 : clm (cld m x y) = m;  h2 : clp (cld m x y) = ba m x + ba m y
  simp only [rowG, row]
  congr 1
  · simp only [pre1, red1, h1, h2, ovl, gpre, neg_mul]; ring
  --> ⊢ ∑ l ∈ range (k + 1), v2b j k l * pre2 (cld m x y) k l * Real.exp (red2 (cld m x y) k l * (gcen (ba m x) (bc j m x) (ba m y) (bc j m y) - v2c j k l) ^ 2) = ∑ l ∈ range (k + 1), v2b j k l * ovl m (ba m x + ba m y) (gcen (ba m x) (bc j m x) (ba m y) (bc j m y)) (v2a k l) (v2c j k l)
  · refine sum_congr rfl fun l hl => ?_
    --> l : ℕ;  hl : l ∈ range (k + 1)
    --> ⊢ v2b j k l * pre2 (cld m x y) k l * Real.exp (red2 (cld m x y) k l * (gcen (ba m x) (bc j m x) (ba m y) (bc j m y) - v2c j k l) ^ 2) = v2b j k l * ovl m (ba m x + ba m y) (gcen (ba m x) (bc j m x) (ba m y) (bc j m y)) (v2a k l) (v2c j k l)
    have hl : l ≤ k := Nat.lt_succ_iff.mp (mem_range.mp hl)
    simp only [pre2, red2, if_pos hl, h1, h2, ovl, gpre, neg_mul]; /-> ⊢ v2b j k l * bas m (ba m x + ba m y + v2a k l) * Real.exp (-((ba m x + ba m y) * v2a k l / (ba m x + ba m y + v2a k l) * …)) = v2b j k l * (Real.exp (-((ba m x + ba m y) * v2a k l / (ba m x + ba m y + v2a k l) * (gcen (ba m x) (bc j m x) (ba m y) (bc j m y) - v2c j k l) ^ 2)) * bas m (ba m x + ba m y + v2a k l)) -/ ring

lemma ALh_eq (j m x y) : ALh j m x y = ALf j m (ba m x) (bc j m x) (ba m y) (bc j m y) := by
  unfold ALh
  --> ⊢ (if clok m x y = 1 then ALg j m (ba m x) (bc j m x) (ba m y) (bc j m y) (cld m x y) else …) = ALf j m (ba m x) (bc j m x) (ba m y) (bc j m y)
  split_ifs with h
  swap; /-> h : ¬clok m x y = 1  ⊢ ALf j m (ba m x) (bc j m x) (ba m y) (bc j m y) = ALf j m (ba m x) (bc j m x) (ba m y) (bc j m y) -/ · rfl
  --> h : clok m x y = 1
  --> ⊢ ALg j m (ba m x) (bc j m x) (ba m y) (bc j m y) (cld m x y) = ALf j m (ba m x) (bc j m x) (ba m y) (bc j m y)
  obtain ⟨h1, h2⟩ := clok_eq h
  --> h1 : clm (cld m x y) = m;  h2 : clp (cld m x y) = ba m x + ba m y
  simp only [ALg, ALf]
  congr 2
  --> ⊢ ∑ k ∈ range (KS + KH), pre1 (cld m x y) k * Real.exp (red1 (cld m x y) k * (gcen (ba m x) (bc j m x) (ba m y) (bc j m y) - mp j k) ^ 2) = ∑ k ∈ range (KS + KH), me k * ovl m (ba m x + ba m y) (gcen (ba m x) (bc j m x) (ba m y) (bc j m y)) (ma k) (mp j k)
  refine sum_congr rfl fun l hl => ?_
  --> l : ℕ;  hl : l ∈ range (KS + KH)
  --> ⊢ pre1 (cld m x y) l * Real.exp (red1 (cld m x y) l * (… - mp j l) ^ 2) = me l * ovl m (ba m x + ba m y) … (ma l) (mp j l)
  simp only [pre1, red1, h1, h2, ovl, gpre, neg_mul]; /-> ⊢ me l * bas m (ba m x + ba m y + ma l) * Real.exp (-((ba m x + ba m y) * ma l / (ba m x + ba m y + ma l) * …)) = me l * (Real.exp (-((ba m x + ba m y) * ma l / (ba m x + ba m y + ma l) * (gcen (ba m x) (bc j m x) (ba m y) (bc j m y) - mp j l) ^ 2)) * bas m (ba m x + ba m y + ma l)) -/ ring

lemma v2c_lin (j k l : ℕ) : v2c j k l = v2c 0 k l + (v2c 1 k l - v2c 0 k l) * j := by
  simp only [v2c, Numerics.mp, Numerics.pos, tg, gcen]
  split_ifs <;> push_cast <;> ring

lemma rowH_eq (j m x y k) : rowH j m x y k = rowF j m x y (KS + k) := by
  unfold rowH
  --> ⊢ (if prok m x y = 1 then rowI j m (ba m x) (bc j m x) (ba m y) (bc j m y) k (cld m x y) (pri m x y) else rowF j m x y (KS + k)) = rowF j m x y (KS + k)
  split_ifs with h
  swap; /-> h : ¬prok m x y = 1  ⊢ rowF j m x y (KS + k) = rowF j m x y (KS + k) -/ · rfl
  --> h : prok m x y = 1
  --> ⊢ rowI j m (ba m x) (bc j m x) (ba m y) (bc j m y) k (cld m x y) (pri m x y) = rowF j m x y (KS + k)
  unfold prok at h
  --> h : (if clok m x y = 1 ∧ x < ls m ∧ y < ls m ∧ pra (pri m x y) = pzL m x ∧ prb (pri m x y) = pzL m y then 1 else 0) = 1
  split_ifs at h with k0
  --> k0 : clok m x y = 1 ∧ x < ls m ∧ y < ls m ∧ pra (pri m x y) = pzL m x ∧ prb (pri m x y) = pzL m y
  --> h : 1 = 1
  obtain ⟨k1, k2, k3, k4, k5⟩ : clok m x y = 1 ∧ x < ls m ∧ y < ls m ∧ pra (pri m x y) = pzL m x ∧
      prb (pri m x y) = pzL m y := by tauto
  obtain ⟨h1, h2⟩ := clok_eq k1
  --> h1 : clm (cld m x y) = m;  h2 : clp (cld m x y) = ba m x + ba m y
  rw [rowF, if_pos k1]
  --> ⊢ … = rowG j m (ba m x) (bc j m x) (ba m y) (bc j m y) (KS + k) (cld m x y)
  have e1 : prp (pri m x y) = ba m x + ba m y := by rw [prp, k4, k5, ba, ba]
  have e2 : prP (pri m x y) = gcen (ba m x) (bc j m x) (ba m y) (bc j m y) := by
    rw [prP, k4, k5, ba, ba, bc, bc, if_pos k2, if_pos k3]
  simp only [rowG, rowI]
  congr 1
  --> ⊢ ∑ l ∈ range (KS + k + 1), WZ (cld m x y) j k l * AZ (pri m x y) k l * BZ (pri m x y) k l ^ j = ∑ l ∈ range (KS + k + 1), v2b j (KS + k) l * pre2 (cld m x y) (KS + k) l * Real.exp (red2 (cld m x y) (KS + k) l * (gcen (ba m x) (bc j m x) (ba m y) (bc j m y) - v2c j (KS + k) l) ^ 2)
  refine sum_congr rfl fun l hl => ?_
  --> l : ℕ;  hl : l ∈ range (KS + k + 1)
  --> ⊢ WZ (cld m x y) j k l * AZ (pri m x y) k l * BZ (pri m x y) k l ^ j = v2b j (KS + k) l * pre2 (cld m x y) (KS + k) l * Real.exp (red2 (cld m x y) (KS + k) l * (gcen (ba m x) (bc j m x) (ba m y) (bc j m y) - v2c j (KS + k) l) ^ 2)
  have hl : l ≤ KS + k := Nat.lt_succ_iff.mp (mem_range.mp hl)
  simp only [WZ, AZ, BZ, prr, red2, if_pos hl, e1, e2, h2]
  rw [← Real.exp_nat_mul, mul_assoc, ← Real.exp_add, mul_assoc, ← Real.exp_add, v2c_lin j]
  congr 2
  ring
end
noncomputable section
open MeasureTheory Finset Numerics

def LinO (A : Fn → Fn) : Prop := ∀ n c f, (∀ i, Sm (f i)) → A (lc n c f) = lc n c (fun i => A (f i))
def BilO (B : Fn → Fn → ℝ) : Prop := ∀ n c f m d g, (∀ i, Sm (f i)) → (∀ i, Sm (g i)) →
  B (lc n c f) (lc m d g) = ∑ i ∈ range n, ∑ k ∈ range m, c i * B (f i) (g k) * d k

lemma ip_lc2 (n c f m d g) : ip (lc n c f) (lc m d g) = ∑ i ∈ range n, ∑ k ∈ range m, c i * ip (f i) (g k) * d k := by
  rw [ip_lcl]; simp only [ip_lcr, mul_sum]
  --> ⊢ ∑ x ∈ range n, ∑ i ∈ range m, c x * (d i * (ip (f x)) (g i)) = …
  exact _root_.sc fun _ _ => _root_.sc fun _ _ => by ring
lemma BilO.ipp {A B} (h : LinO A) (k : LinO B) : BilO fun f g => ip (A f) (B g) := by
  intro n c f m d g s t; /-> n : ℕ;  c : ℕ → ℝ;  f : ℕ → Space → ℝ;  m : ℕ;  d : ℕ → ℝ;  g : ℕ → Space → ℝ;  s : ∀ (i : ℕ), Sm (f i);  t : ∀ (i : ℕ), Sm (g i)  ⊢ (fun f g => (ip (A f)) (B g)) (lc n c f) (lc m d g) = ∑ i ∈ range n, ∑ k ∈ range m, c i * (fun f g => (ip (A f)) (B g)) (f i) (g k) * d k -/ simp only [h n c f s, k m d g t, ip_lc2]
lemma BilO.add {A B} (h : BilO A) (k : BilO B) : BilO fun f g => A f g + B f g := by
  intro n c f m d g s t; /-> n : ℕ;  c : ℕ → ℝ;  f : ℕ → Space → ℝ;  m : ℕ;  d : ℕ → ℝ;  g : ℕ → Space → ℝ;  s : ∀ (i : ℕ), Sm (f i);  t : ∀ (i : ℕ), Sm (g i)  ⊢ (fun f g => A f g + B f g) (lc n c f) (lc m d g) = ∑ i ∈ range n, ∑ k ∈ range m, c i * (fun f g => A f g + B f g) (f i) (g k) * d k -/ simp only [h n c f m d g s t, k n c f m d g s t, mul_add, add_mul, sum_add_distrib]
lemma BilO.sub {A B} (h : BilO A) (k : BilO B) : BilO fun f g => A f g - B f g := by
  intro n c f m d g s t; /-> n : ℕ;  c : ℕ → ℝ;  f : ℕ → Space → ℝ;  m : ℕ;  d : ℕ → ℝ;  g : ℕ → Space → ℝ;  s : ∀ (i : ℕ), Sm (f i);  t : ∀ (i : ℕ), Sm (g i)  ⊢ (fun f g => A f g - B f g) (lc n c f) (lc m d g) = ∑ i ∈ range n, ∑ k ∈ range m, c i * (fun f g => A f g - B f g) (f i) (g k) * d k -/ simp only [h n c f m d g s t, k n c f m d g s t, mul_sub, sub_mul, sum_sub_distrib]
lemma BilO.mul {A} (a : ℝ) (h : BilO A) : BilO fun f g => a * A f g := by
  intro n c f m d g s t; simp only [h n c f m d g s t, mul_sum]
  --> n : ℕ;  c : ℕ → ℝ;  f : ℕ → Space → ℝ;  m : ℕ;  d : ℕ → ℝ;  g : ℕ → Space → ℝ
  --> s : ∀ (i : ℕ), Sm (f i);  t : ∀ (i : ℕ), Sm (g i)
  --> ⊢ ∑ x ∈ range n, ∑ i ∈ range m, a * (c x * A (f x) (g i) * d i) = ∑ x ∈ range n, ∑ x_1 ∈ range m, c x * (a * A (f x) (g x_1)) * d x_1
  exact _root_.sc fun _ _ => _root_.sc fun _ _ => by ring
lemma BilO.sum (N) {A : ℕ → Fn → Fn → ℝ} (h : ∀ i < N, BilO (A i)) : BilO fun f g => ∑ i ∈ range N, A i f g := by
  induction N with
  --> h : ∀ i < 0, BilO (A i)  ⊢ BilO fun f g => ∑ i ∈ range 0, A i f g
  | zero => intro n c f m d g s t; /-> n : ℕ;  c : ℕ → ℝ;  f : ℕ → Space → ℝ;  m : ℕ;  d : ℕ → ℝ;  g : ℕ → Space → ℝ;  s : ∀ (i : ℕ), Sm (f i);  t : ∀ (i : ℕ), Sm (g i)  ⊢ (fun f g => ∑ i ∈ range 0, A i f g) (lc n c f) (lc m d g) = ∑ i ∈ range n, ∑ k ∈ range m, c i * (fun f g => ∑ i ∈ range 0, A i f g) (f i) (g k) * d k -/ simp
  --> ih : (∀ i < N, BilO (A i)) → BilO fun f g => ∑ i ∈ range N, A i f g;  h : ∀ i < N + 1, BilO (A i)
  --> ⊢ BilO fun f g => ∑ i ∈ range (N + 1), A i f g
  | succ N ih => simp only [sum_range_succ]; /-> ⊢ BilO fun f g => ∑ i ∈ range N, A i f g + A N f g -/ exact (ih fun i _ => h i (by omega)).add (h N (by omega))

lemma D_lc (i n c) {f : ℕ → Fn} (s : ∀ k, Sm (f k)) : D i (lc n c f) = lc n c fun k => D i (f k) := by
  unfold lc
  --> ⊢ (D i fun x => ∑ i ∈ range n, c i * f i x) = fun x => ∑ i_1 ∈ range n, c i_1 * (fun k => D i (f k)) i_1 x
  rw [D_sum i _ (f := fun k x => c k * f k x) fun k => (Mu.const _).mul (s k).mu]
  --> ⊢ (fun x => ∑ j ∈ range n, D i (fun x => c j * f j x) x) = …
  simp only [D_cmul]
lemma LinO.mulf {A} (h : LinO A) (V : Fn) : LinO fun f x => V x * A f x := by
  intro n c f s; ext x; simp only [h n c f s, lc, mul_sum]; /-> n : ℕ;  c : ℕ → ℝ;  f : ℕ → Space → ℝ;  s : ∀ (i : ℕ), Sm (f i);  x : Space  ⊢ ∑ i ∈ range n, V x * (c i * A (f i) x) = ∑ x_1 ∈ range n, c x_1 * (V x * A (f x_1) x) -/ exact _root_.sc fun _ _ => by ring
lemma LinO.idd : LinO fun f => f := fun _ _ _ _ => rfl
lemma LinO.wzz (b z) : LinO (wz b z) := LinO.idd.mulf _
lemma LinO.dwz {b} (h : 0 < b) (z) : LinO fun f => D 2 (wz b z f) := by
  intro n c f s
  --> n : ℕ;  c : ℕ → ℝ;  f : ℕ → Space → ℝ;  s : ∀ (i : ℕ), Sm (f i)
  --> ⊢ (fun f => D 2 (wz b z f)) (lc n c f) = lc n c fun i => (fun f => D 2 (wz b z f)) (f i)
  simp only [LinO.wzz b z n c f s]
  --> ⊢ D 2 (lc n c fun i => wz b z (f i)) = lc n c fun i => D 2 (wz b z (f i))
  exact D_lc _ _ _ fun k => (s k).mull (by have := h.le; /-> k : ℕ;  this : 0 ≤ b  ⊢ Mu (G1 2 b z) -/ sm)
lemma BilO.tbb (a) {b} (h : 0 < b) (l z) : BilO (TB a b l z) := by
  have := ((BilO.ipp ((LinO.wzz b z).mulf (Exy a)) (LinO.wzz b z)).mul l).add ((BilO.ipp ((LinO.dwz h z).mulf (Exy a)) (LinO.dwz h z)).mul l⁻¹)
  --> this : BilO fun f g => l * (ip fun x => Exy a x * wz b z f x) (wz b z g) + l⁻¹ * (ip fun x => Exy a x * D 2 (wz b z f) x) (D 2 (wz b z g))
  convert this using 1
  --> ⊢ TB a b l z = fun f g => l * (ip fun x => Exy a x * wz b z f x) (wz b z g) + l⁻¹ * (ip fun x => Exy a x * D 2 (wz b z f) x) (D 2 (wz b z g))
  ext f g
  --> f g : Space → ℝ  ⊢ TB a b l z f g = …
  simp only [TB, ip_def, ← LI_mul, ← LI_add]
  --> ⊢ (LI fun x => Exy a x * (l * (wz b z f x * wz b z g x) + l⁻¹ * (D 2 (wz b z f) x * D 2 (wz b z g) x))) = LI fun x => l * (Exy a x * wz b z f x * wz b z g x) + l⁻¹ * (Exy a x * D 2 (wz b z f) x * D 2 (wz b z g) x)
  exact LI_congr fun x => by ring

def Vm (j : ℕ) (x : Space) : ℝ := ∑ k ∈ range (KS + KH), me k * G (ma k) (mp j k) x
def Pt (t : ℝ) (e : ℕ) : ℝ := if e = 3 then t else cen e
def Vt (t : ℝ) (x : Space) : ℝ := ∑ e ∈ range 4, ∑ k ∈ range (KT e), tb e k * G (ta e k) (Pt t e) x
def Aop (j : ℕ) (f : Fn) : Fn := fun x => -(tau * Lap f x) - Vm j x * f x
def TBs (j : ℕ) (f g : Fn) : ℝ := ∑ e ∈ range 4, ∑ k ∈ range (KT e), tco e k * TB (ta e k) (bet e) (lam e) (pos j e) f g
def MBo (j : ℕ) (f g : Fn) : ℝ := ip f (Aop j g) - TBs j f g - c0⁻¹ * ip (Aop j f) (Aop j g)
def psiB (j t k : ℕ) : Fn := prim t (ba (mm t) k) (bc j (mm t) k)
def Vv (j p : ℕ) : Fn := lc (lb (mm (otL p))) (CV j p) (psiB j (otL p))

lemma ma_nn (k) : 0 ≤ ma k := abs_nonneg _
lemma ea_nn' (k) : 0 ≤ ea k := abs_nonneg _
lemma Vm_mu (j) : Mu (Vm j) := Mu.sum _ fun k => (Mu.const _).mul (G_mu (ma_nn k) _)
lemma LinO.aop (j) : LinO (Aop j) := by
  intro n c f s; ext x
  --> n : ℕ;  c : ℕ → ℝ;  f : ℕ → Space → ℝ;  s : ∀ (i : ℕ), Sm (f i);  x : Space
  --> ⊢ Aop j (lc n c f) x = lc n c (fun i => Aop j (f i)) x
  have : Lap (lc n c f) x = ∑ k ∈ range n, c k * Lap (f k) x := by
    simp only [Lap, mul_sum]; rw [sum_comm]
    --> ⊢ ∑ i, D i (D i (lc n c f)) x = ∑ y, ∑ x_1 ∈ range n, c x_1 * D y (D y (f x_1)) x
    refine sum_congr rfl fun i _ => ?_
    --> i : Fin 3;  x✝ : i ∈ univ  ⊢ D i (D i (lc n c f)) x = ∑ x_1 ∈ range n, c x_1 * D i (D i (f x_1)) x
    rw [D_lc i n c s, D_lc i n c fun k => (s k).d i]; /-> ⊢ lc n c (fun k => D i fun x => D i (f k) x) x = ∑ x_1 ∈ range n, c x_1 * D i (D i (f x_1)) x -/ rfl
  simp only [Aop, this]
  --> ⊢ -(tau * ∑ k ∈ range n, c k * Lap (f k) x) - Vm j x * lc n c f x = lc n c (fun i => Aop j (f i)) x
  simp only [lc, Aop, mul_sum, ← sum_neg_distrib, ← sum_sub_distrib]
  --> ⊢ ∑ x_1 ∈ range n, (-(tau * (c x_1 * Lap (f x_1) x)) - Vm j x * (c x_1 * f x_1 x)) = ∑ i ∈ range n, c i * (-(tau * Lap (f i) x) - Vm j x * f i x)
  exact _root_.sc fun _ _ => by ring

lemma sq_tri (n) (f : ℕ → ℝ) : (∑ k ∈ range n, f k) ^ 2 = ∑ k ∈ range n, ∑ l ∈ range (k + 1), (if l = k then 1 else 2) * (f k * f l) := by
  induction n with
  | zero => simp
  | succ n ih =>
    rw [sum_range_succ, sum_range_succ _ n, ← ih, sum_range_succ, if_pos rfl]
    have : ∑ l ∈ range n, (if l = n then 1 else 2) * (f n * f l) = 2 * f n * ∑ l ∈ range n, f l := by
      rw [mul_sum]; exact _root_.sc fun l h => by rw [if_neg h.ne]; ring
    rw [this]; ring

lemma Vm_sq (j x) : Vm j x ^ 2 = ∑ k ∈ range (KS + KH), ∑ l ∈ range (k + 1), v2b j k l * G (v2a k l) (v2c j k l) x := by
  rw [Vm, sq_tri]
  --> ⊢ ∑ k ∈ range (KS + KH), ∑ l ∈ range (k + 1), (if l = k then 1 else 2) * (me k * G (ma k) (mp j k) x * (me l * G (ma l) (mp j l) x)) = …
  refine _root_.sc fun k _ => _root_.sc fun l _ => ?_
  --> k : ℕ;  x✝¹ : k < KS + KH;  l : ℕ;  x✝ : l < k + 1
  --> ⊢ (if l = k then 1 else 2) * (me k * G (ma k) (mp j k) x * (me l * G (ma l) (mp j l) x)) = v2b j k l * G (v2a k l) (v2c j k l) x
  have a := ma_nn k
  --> a : 0 ≤ ma k
  have b := ma_nn l
  --> b : 0 ≤ ma l
  unfold v2b v2c
  --> ⊢ … = ↑(if l = k then 1 else 2) * (me k * me l * if v2a k l = 0 then 1 else gpre (ma k) (mp j k) (ma l) (mp j l)) * G (v2a k l) (if v2a k l = 0 then 0 else gcen (ma k) (mp j k) (ma l) (mp j l)) x
  by_cases h : v2a k l = 0
  --> h : v2a k l = 0
  · have h' : ma k + ma l = 0 := h
    have a0 : ma k = 0 := by linarith
    have b0 : ma l = 0 := by linarith
    simp [h, a0, b0, G]
  --> h : ¬v2a k l = 0
  · have p : 0 < ma k + ma l := lt_of_le_of_ne (by linarith) (Ne.symm h)
    rw [if_neg h, if_neg h]; unfold v2a
    --> ⊢ … = ↑(if l = k then 1 else 2) * (me k * me l * …) * G (ma k + ma l) (gcen (ma k) (mp j k) (ma l) (mp j l)) x
    push_cast
    --> ⊢ … = (if l = k then 1 else 2) * … * …
    linear_combination ((if l = k then 1 else 2) * (me k * me l)) * G_mul p (mp j k) (mp j l) x

lemma rv00 (r) : rv 0 0 r = 1 := by simp [rv]
lemma rv10 (r) : rv 1 0 r = 1 / r := by simp [rv]
lemma rv20 (r) : rv 2 0 r = 1 / r ^ 2 := by simp [rv]
lemma r2_nn' (c x) : 0 ≤ r2 c x := by unfold r2; positivity
lemma rvG (a c x) : rv 0 a √(r2 c x) = G a c x := by simp [rv, G, Real.sq_sqrt (r2_nn' c x)]
lemma RL.sum' {N} (n : ℕ) {f : ℕ → ℝ → ℝ → ℕ → ℝ} {F : ℕ → ℝ → ℝ} (h : ∀ i < n, RL N (f i) (F i)) :
    RL N (fun x y o => ∑ i ∈ range n, f i x y o) (fun r => ∑ i ∈ range n, F i r) := by
  induction n with
  --> h : ∀ i < 0, RL N (f i) (F i)
  --> ⊢ RL N (fun x y o => ∑ i ∈ range 0, f i x y o) fun r => ∑ i ∈ range 0, F i r
  | zero => simpa using RL.zero
  --> ih : (∀ i < n, RL N (f i) (F i)) → RL N (fun x y o => ∑ i ∈ range n, f i x y o) fun r => ∑ i ∈ range n, F i r
  --> h : ∀ i < n + 1, RL N (f i) (F i)
  --> ⊢ RL N (fun x y o => ∑ i ∈ range (n + 1), f i x y o) fun r => ∑ i ∈ range (n + 1), F i r
  | succ n ih => simp only [sum_range_succ]; /-> ⊢ RL N (fun x y o => ∑ i ∈ range n, f i x y o + f n x y o) fun r => ∑ i ∈ range n, F i r + F n r -/ exact (ih fun i _ => h i (by omega)).add (h n (by omega))

lemma PV_int {V u : Fn} (m : Mu V) (s : Sm u) : Integrable fun x => V x * (u x * u x) := ((s.mulr s.mu).mull m).int
lemma PV_add' (V W u : Fn) : PV (fun x => V x + W x) u = PV V u + PV W u := by simp only [PV, add_mul, LI_add]
lemma PV_sub' (V W u : Fn) : PV (fun x => V x - W x) u = PV V u - PV W u := by simp only [PV, sub_mul, LI_sub]
lemma PV_const' (c : ℝ) (u : Fn) : PV (fun _ => c) u = c * ip u u := by simp only [PV, ip_def, LI_mul]
lemma PV_mul' (c : ℝ) (V u : Fn) : PV (fun x => c * V x) u = c * PV V u := by simp only [PV, mul_assoc, LI_mul]
lemma PV_sum' (n) (V : ℕ → Fn) (u : Fn) : PV (fun x => ∑ i ∈ range n, V i x) u = ∑ i ∈ range n, PV (V i) u := by
  simp only [PV, sum_mul, LI_sum]
lemma hardy_pv {V q : Fn} (m : Mu V) (s : Sm q) {h c : ℝ} (p : 0 ≤ h) (k : ∀ x, 0 < r2 c x → V x ≤ h * (1 / r2 c x)) :
    PV V q ≤ 4 * h * Kin q q := by
  obtain ⟨a, b⟩ := hardy s c
  --> a : Integrable (fun x => 1 / r2 c x * q x ^ 2) volume
  --> b : (LI fun x => 1 / r2 c x * q x ^ 2) ≤ 4 * Kin q q
  have := LI_mono_ae (PV_int m s) (a.const_mul h) (by
    --> ⊢ ∀ᵐ (x : Space), V x * (q x * q x) ≤ h * (1 / r2 c x * q x ^ 2)
    filter_upwards [ae_r2] with x hx
    --> x : Space;  hx : ∀ (c : ℝ), 0 < r2 c x
    have := mul_le_mul_of_nonneg_right (k x (hx c)) (mul_self_nonneg (q x))
    --> this : V x * (q x * q x) ≤ h * (1 / r2 c x) * (q x * q x)
    linarith)
  --> this : (LI fun x => V x * (q x * q x)) ≤ LI fun x => h * (1 / r2 c x * q x ^ 2)
  rw [LI_mul] at this
  --> this : (LI fun x => V x * (q x * q x)) ≤ h * LI fun x => 1 / r2 c x * q x ^ 2
  have := mul_le_mul_of_nonneg_left b p
  --> this : (h * LI fun x => 1 / r2 c x * q x ^ 2) ≤ h * (4 * Kin q q)
  unfold PV; /-> ⊢ (LI fun x => V x * (q x * q x)) ≤ 4 * h * Kin q q -/ linarith

lemma psd_solve {n} {M : ℕ → ℕ → ℝ} (h : psd n fun p q => M p q - if p = q then 0.5 else 0) (y : ℕ → ℝ) :
    ∃ a : ℕ → ℝ, ∀ p < n, ∑ q ∈ range n, a q * M p q = y p := by
  let A : Matrix (Fin n) (Fin n) ℝ := fun p q => M p q
  let ex (v : Fin n → ℝ) (i : ℕ) : ℝ := if h : i < n then v ⟨i, h⟩ else 0
  have e (v : Fin n → ℝ) (i : Fin n) : ex v i = v i := by simp [ex]
  have e2 (v : Fin n → ℝ) (p : Fin n) : ∑ q ∈ range n, ex v q * M p q = A.mulVecLin v p := by
    rw [Finset.sum_range]; simp only [e]
    --> ⊢ ∑ x, v x * M ↑p ↑x = A.mulVecLin v p
    exact sum_congr rfl fun _ _ => mul_comm _ _
  have inj : Function.Injective A.mulVecLin := by
    rw [injective_iff_map_eq_zero]; intro v hv
    --> v : Fin n → ℝ;  hv : A.mulVecLin v = 0  ⊢ v = 0
    have := h (ex v)
    have k (p : Fin n) : ∑ q ∈ range n, ex v p * (M p q - if (p : ℕ) = q then 0.5 else 0) * ex v q = -(0.5 * v p ^ 2) := by
      have z := e2 v p
      --> z : ∑ q ∈ range n, ex v q * M (↑p) q = A.mulVecLin v p
      rw [hv] at z
      --> z : ∑ q ∈ range n, ex v q * M (↑p) q = 0 p
      have : ∑ q ∈ range n, ex v p * M p q * ex v q = ex v p * ∑ q ∈ range n, ex v q * M p q := by
        rw [mul_sum]; /-> ⊢ ∑ q ∈ range n, ex v ↑p * M (↑p) q * ex v q = ∑ i ∈ range n, ex v ↑p * (ex v i * M (↑p) i) -/ exact _root_.sc fun _ _ => by ring
      simp only [mul_sub, sub_mul, sum_sub_distrib, this, z]
      --> ⊢ ex v ↑p * 0 p - ∑ x ∈ range n, (ex v ↑p * if ↑p = x then 0.5 else 0) * ex v x = -(0.5 * v p ^ 2)
      simp [e]; /-> ⊢ v p * 0.5 * v p = 0.5 * v p ^ 2 -/ ring
    rw [Finset.sum_range] at this
    --> this : 0 ≤ ∑ i, ∑ j ∈ range n, ex v ↑i * (fun p q => M p q - if p = q then 0.5 else 0) (↑i) j * ex v j
    simp only [k, sum_neg_distrib, ← mul_sum] at this
    --> this : 0 ≤ -(0.5 * ∑ i, v i ^ 2)
    ext p
    --> p : Fin n  ⊢ v p = 0 p
    have b := single_le_sum (f := fun p => v p ^ 2) (fun _ _ => sq_nonneg _) (mem_univ p)
    --> b : v p ^ 2 ≤ ∑ x, v x ^ 2
    have : v p ^ 2 = 0 := le_antisymm (by linarith) (sq_nonneg _)
    simpa using this
  obtain ⟨v, hv⟩ := LinearMap.injective_iff_surjective.1 inj fun p => y p
  --> v : Fin n → ℝ;  hv : A.mulVecLin v = fun p => y ↑p
  exact ⟨ex v, fun p hp => by rw [e2 v ⟨p, hp⟩, hv]⟩

lemma mc_lt (k) : mc k < 4 := by unfold mc; /-> ⊢ (if k < KS then min (mcd k) 2 else 3) < 4 -/ split_ifs <;> omega
lemma sum_cls (n) (e : ℕ → ℕ) (h : ∀ k < n, e k < 4) (f : ℕ → ℕ → ℝ) :
    ∑ c ∈ range 4, ∑ k ∈ range n, (if e k = c then f k c else 0) = ∑ k ∈ range n, f k (e k) := by
  rw [sum_comm]; /-> ⊢ (∑ y ∈ range n, ∑ x ∈ range 4, if e y = x then f y x else 0) = ∑ k ∈ range n, f k (e k) -/ exact _root_.sc fun k hk => by rw [sum_ite_eq, if_pos (mem_range.2 (h k hk))]
lemma Mu.ite' (p : Prop) [Decidable p] {f : Fn} (h : Mu f) : Mu fun x => if p then f x else 0 := by
  by_cases k : p <;> simp only [k, if_true, if_false]
  --> k : p  ⊢ Mu fun x => f x
  exacts [h, Mu.const _]

variable [FF]
lemma ba_pos (m k) : 0 < ba m k := zaL_pos _
lemma psiB_sm (j t k) : Sm (psiB j t k) := Sm.pr _ _ (ba_pos _ _)
lemma Vv_sm (j p) : Sm (Vv j p) := Sm.lcs _ _ (psiB_sm _ _)
lemma ta_nn {e k} (he : e < 4) (hk : k < KT e) : 0 ≤ ta e k := by
  obtain ⟨-, -, -, b, -, h⟩ := FF.pot.2.2.2 e he
  --> b : 0 < bet e;  h : ∀ k < KT e, 0 ≤ tb e k ∧ 4 * bet e < ta e k
  linarith [(h k hk).2]
lemma BilO.mbo (j) : BilO (MBo j) :=
  ((BilO.ipp LinO.idd (LinO.aop j)).sub (BilO.sum 4 fun e he => BilO.sum (KT e) fun k _ =>
    (BilO.tbb (ta e k) (FF.pot.2.2.2 e he).2.2.2.1 (lam e) (pos j e)).mul (tco e k))).sub ((BilO.ipp (LinO.aop j) (LinO.aop j)).mul _)

section
variable {t u : ℕ} (ht : t < 13) (hu : u < 13) {a b : ℝ} (ha : 0 < a) (hb : 0 < b) (c d : ℝ)
include ht hu ha hb
lemma LI_ppG {α : ℝ} (hα : 0 ≤ α) (C A B e : ℝ) :
    LI (fun x => (A * r2 e x + B) * (G α C x * (prim t a c x * prim u b d x))) = dw t u * (gpre a c b d * ovl (mm t) (a + b) (gcen a c b d) α C) *
      (A * ((2 * mm t + 3) / (2 * (a + b + α)) + (gcen (a + b) (gcen a c b d) α C - e) ^ 2) + B) := by
  have p : 0 < a + b := by positivity
  have p2 : 0 < a + b + α := by positivity
  set Q := gcen (a + b) (gcen a c b d) α C
  --> ⊢ … = … * (A * (… + (Q - e) ^ 2) + B)
  have k (x) : G α C x * (prim t a c x * prim u b d x) = gpre a c b d * gpre (a + b) (gcen a c b d) α C * (Hh t x * Hh u x * G (a + b + α) Q x) := by
    unfold prim
    --> ⊢ G α C x * (Hh t x * G a c x * (Hh u x * G b d x)) = …
    linear_combination (Hh t x * Hh u x * G α C x) * G_mul p c d x + (Hh t x * Hh u x * gpre a c b d) * G_mul p2 (gcen a c b d) C x
  have := congrArg (gpre a c b d * gpre (a + b) (gcen a c b d) α C * ·) (LI_poly ht hu p2 Q (A * (Q - e) ^ 2 + B) (2 * A * (Q - e)) A 0 0 A 0 0 0)
  simp only [← LI_mul] at this
  refine Eq.trans (LI_congr fun x => by rw [k, r2]; ring) (this.trans ?_)
  --> ⊢ gpre a c b d * gpre (a + b) (gcen a c b d) α C * (dw t u * bas (mm t) (a + b + α) * (A * (Q - e) ^ 2 + B + A / (2 * (a + b + α)) + 3 * 0 / (2 * (a + b + α)) ^ 2 + (2 * ↑(mm t) + 2) / (2 * (a + b + α)) * (A + 0 / (2 * (a + b + α)) + 0 * (2 * ↑(mm t) + 4) / (2 * (a + b + α))))) = …
  unfold ovl; /-> ⊢ … = dw t u * (gpre a c b d * (gpre (a + b) (gcen a c b d) α C * bas (mm t) (a + b + α))) * … -/ ring
lemma LI_ppG0 {α : ℝ} (hα : 0 ≤ α) (C : ℝ) :
    LI (fun x => G α C x * (prim t a c x * prim u b d x)) = dw t u * (gpre a c b d * ovl (mm t) (a + b) (gcen a c b d) α C) := by
  simpa using LI_ppG ht hu ha hb c d hα C 0 1 0

lemma AL_prim (j) : ip (prim t a c) (Aop j (prim u b d)) = dw t u * ALf j (mm t) a c b d := by
  have (x : Space) : prim t a c x * Aop j (prim u b d) x = -tau * (prim t a c x * Lap (prim u b d) x) -
      ∑ k ∈ range (KS + KH), me k * (G (ma k) (mp j k) x * (prim t a c x * prim u b d x)) := by
    simp only [Aop, Vm, ← mul_assoc (me _), ← sum_mul]; /-> ⊢ prim t a c x * (-(tau * Lap (prim u b d) x) - (∑ k ∈ range (KS + KH), me k * G (ma k) (mp j k) x) * prim u b d x) = … - (∑ i ∈ range (KS + KH), me i * G (ma i) (mp j i) x) * (prim t a c x * prim u b d x) -/ ring
  rw [ip_def, LI_congr this, LI_sub, LI_mul, ← ip_def, ip_lap ht hu ha hb, LI_sum]
  --> ⊢ (-tau * (dw t u * lap (mm t) a c b d) - ∑ i ∈ range (KS + KH), LI fun x => me i * (G (ma i) (mp j i) x * (prim t a c x * prim u b d x))) = dw t u * ALf j (mm t) a c b d
  simp only [LI_mul, LI_ppG0 ht hu ha hb c d (ma_nn _), ALf, mul_sub, mul_sum]
  --> ⊢ … - ∑ x ∈ range (KS + KH), me x * (dw t u * (gpre a c b d * ovl (mm t) (a + b) (gcen a c b d) (ma x) (mp j x))) = dw t u * -(tau * lap (mm t) a c b d) - ∑ i ∈ range (KS + KH), dw t u * (gpre a c b d * (me i * ovl (mm t) (a + b) (gcen a c b d) (ma i) (mp j i)))
  congr 1
  --> ⊢ -tau * (dw t u * lap (mm t) a c b d) = dw t u * -(tau * lap (mm t) a c b d)
  · ring
  --> ⊢ ∑ x ∈ range (KS + KH), me x * (dw t u * (gpre a c b d * ovl (mm t) (a + b) (gcen a c b d) (ma x) (mp j x))) = ∑ i ∈ range (KS + KH), dw t u * (gpre a c b d * (me i * ovl (mm t) (a + b) (gcen a c b d) (ma i) (mp j i)))
  · exact _root_.sc fun _ _ => by ring

lemma LL_prim (j) : ip (Aop j (prim t a c)) (Aop j (prim u b d)) =
    dw t u * (tau ^ 2 * lap2 (mm t) a c b d + gpre a c b d * ∑ k ∈ range (KS + KH), row j (mm t) a c b d k) := by
  have (x : Space) : Aop j (prim t a c) x * Aop j (prim u b d) x = tau ^ 2 * (Lap (prim t a c) x * Lap (prim u b d) x) +
      ∑ k ∈ range (KS + KH), (tau * me k * ((4 * a ^ 2 * r2 c x + -(2 * a * (2 * mm t + 3))) * (G (ma k) (mp j k) x * (prim t a c x * prim u b d x)) +
        (4 * b ^ 2 * r2 d x + -(2 * b * (2 * mm u + 3))) * (G (ma k) (mp j k) x * (prim t a c x * prim u b d x))) +
        ∑ l ∈ range (k + 1), v2b j k l * (G (v2a k l) (v2c j k l) x * (prim t a c x * prim u b d x))) := by
    have e : Aop j (prim t a c) x * Aop j (prim u b d) x = tau ^ 2 * (Lap (prim t a c) x * Lap (prim u b d) x) +
      (Vm j x * (tau * (Lap (prim t a c) x * prim u b d x + prim t a c x * Lap (prim u b d) x)) + Vm j x ^ 2 * (prim t a c x * prim u b d x)) := by
      unfold Aop; /-> ⊢ (-(tau * Lap (prim t a c) x) - Vm j x * prim t a c x) * (-(tau * Lap (prim u b d) x) - Vm j x * prim u b d x) = … -/ ring
    rw [e, Vm_sq, sum_add_distrib]; congr 2
    --> ⊢ Vm j x * (tau * (Lap (prim t a c) x * prim u b d x + prim t a c x * Lap (prim u b d) x)) = ∑ x_1 ∈ range (KS + KH), tau * me x_1 * (… * (G (ma x_1) (mp j x_1) x * (prim t a c x * prim u b d x)) + … * (G (ma x_1) (mp j x_1) x * (prim t a c x * prim u b d x)))
    · rw [Vm, sum_mul, Lap_prim ht ha, Lap_prim hu hb]; /-> ⊢ ∑ i ∈ range (KS + KH), me i * G (ma i) (mp j i) x * (tau * ((4 * a ^ 2 * r2 c x - 2 * a * (2 * ↑(mm t) + 3)) * prim t a c x * prim u b d x + prim t a c x * ((4 * b ^ 2 * r2 d x - 2 * b * (2 * ↑(mm u) + 3)) * prim u b d x))) = … -/ exact _root_.sc fun _ _ => by ring
    --> ⊢ (∑ k ∈ range (KS + KH), ∑ l ∈ range (k + 1), v2b j k l * G (v2a k l) (v2c j k l) x) * (prim t a c x * prim u b d x) = ∑ x_1 ∈ range (KS + KH), ∑ l ∈ range (x_1 + 1), v2b j x_1 l * (G (v2a x_1 l) (v2c j x_1 l) x * (prim t a c x * prim u b d x))
    · simp only [sum_mul, mul_assoc]
  rw [ip_def, LI_congr this, LI_add, LI_mul, ← ip_def, ip_lap2 ht hu ha hb, LI_sum]
  --> ⊢ (tau ^ 2 * (dw t u * lap2 (mm t) a c b d) + ∑ i ∈ range (KS + KH), LI fun x => tau * me i * ((4 * a ^ 2 * r2 c x + -(2 * a * (2 * ↑(mm t) + 3))) * (G (ma i) (mp j i) x * (prim t a c x * prim u b d x)) + (4 * b ^ 2 * r2 d x + -(2 * b * (2 * ↑(mm u) + 3))) * (G (ma i) (mp j i) x * (prim t a c x * prim u b d x))) + ∑ l ∈ range (i + 1), v2b j i l * (G (v2a i l) (v2c j i l) x * (prim t a c x * prim u b d x))) = …
  conv_rhs => rw [mul_add, mul_sum, mul_sum]
  --> ⊢ … = dw t u * (tau ^ 2 * lap2 (mm t) a c b d) + ∑ i ∈ range (KS + KH), dw t u * (gpre a c b d * row j (mm t) a c b d i)
  congr 1
  --> ⊢ tau ^ 2 * (dw t u * lap2 (mm t) a c b d) = dw t u * (tau ^ 2 * lap2 (mm t) a c b d)
  · ring
  --> ⊢ (∑ i ∈ range (KS + KH), …) = …
  refine _root_.sc fun k _ => ?_
  --> k : ℕ;  x✝ : k < KS + KH
  --> ⊢ (LI fun x => tau * me k * (… * (G (ma k) (mp j k) x * (prim t a c x * prim u b d x)) + … * (G (ma k) (mp j k) x * (prim t a c x * prim u b d x))) + ∑ l ∈ range (k + 1), v2b j k l * (G (v2a k l) (v2c j k l) x * (prim t a c x * prim u b d x))) = dw t u * (gpre a c b d * row j (mm t) a c b d k)
  rw [LI_add, LI_mul, LI_add, LI_ppG ht hu ha hb c d (ma_nn k), LI_ppG ht hu ha hb c d (ma_nn k), LI_sum]
  have v (l) : 0 ≤ v2a k l := add_nonneg (ma_nn _) (ma_nn _)
  have e : ∑ l ∈ range (k + 1), LI (fun x => v2b j k l * (G (v2a k l) (v2c j k l) x * (prim t a c x * prim u b d x))) =
      dw t u * gpre a c b d * ∑ l ∈ range (k + 1), v2b j k l * ovl (mm t) (a + b) (gcen a c b d) (v2a k l) (v2c j k l) := by
    rw [mul_sum]; /-> ⊢ … = ∑ i ∈ range (k + 1), dw t u * gpre a c b d * (v2b j k i * ovl (mm t) (a + b) (gcen a c b d) (v2a k i) (v2c j k i)) -/ exact _root_.sc fun l _ => by rw [LI_mul, LI_ppG0 ht hu ha hb c d (v l)]; /-> l : ℕ;  x✝ : l < k + 1  ⊢ v2b j k l * (dw t u * (gpre a c b d * ovl (mm t) (a + b) (gcen a c b d) (v2a k l) (v2c j k l))) = dw t u * gpre a c b d * (v2b j k l * ovl (mm t) (a + b) (gcen a c b d) (v2a k l) (v2c j k l)) -/ ring
  rw [e]; simp only [row, lpf, dw]
  split_ifs with h
  --> h : t = u  ⊢ (long)
  · subst h; ring
  --> h : ¬t = u  ⊢ (long)
  · simp
end

lemma rowS_ind (j) {m x y} (hx : x < ls m) (hy : y < ls m) : rowS 0 m x y = rowS j m x y := by
  have p {k} (h : k < KS) (j) : mp j k = cen (mc k) := by
    have : mc k ≠ 3 := by simp only [mc, if_pos h]; /-> ⊢ min (mcd k) 2 ≠ 3 -/ omega
    simp only [mp, pos, if_neg this]
  simp only [rowS, rowF_eq]
  --> ⊢ ∑ x_1 ∈ range KS, row 0 m (ba m x) (bc 0 m x) (ba m y) (bc 0 m y) x_1 = ∑ x_1 ∈ range KS, row j m (ba m x) (bc j m x) (ba m y) (bc j m y) x_1
  simp only [bc, if_pos hx, if_pos hy]
  --> ⊢ ∑ x_1 ∈ range KS, row 0 m (ba m x) (zcL (pzL m x)) (ba m y) (zcL (pzL m y)) x_1 = ∑ x_1 ∈ range KS, row j m (ba m x) (zcL (pzL m x)) (ba m y) (zcL (pzL m y)) x_1
  refine _root_.sc fun k hk => ?_
  --> k : ℕ;  hk : k < KS
  --> ⊢ row 0 m (ba m x) (zcL (pzL m x)) (ba m y) (zcL (pzL m y)) k = row j m (ba m x) (zcL (pzL m x)) (ba m y) (zcL (pzL m y)) k
  simp only [row, p hk]; congr 1
  --> ⊢ ∑ l ∈ range (k + 1), v2b 0 k l * ovl m (ba m x + ba m y) (gcen (ba m x) (zcL (pzL m x)) (ba m y) (zcL (pzL m y))) (v2a k l) (v2c 0 k l) = ∑ l ∈ range (k + 1), v2b j k l * ovl m (ba m x + ba m y) (gcen (ba m x) (zcL (pzL m x)) (ba m y) (zcL (pzL m y))) (v2a k l) (v2c j k l)
  refine _root_.sc fun l hl => ?_
  --> l : ℕ;  hl : l < k + 1
  --> ⊢ v2b 0 k l * ovl m (ba m x + ba m y) (gcen (ba m x) (zcL (pzL m x)) (ba m y) (zcL (pzL m y))) (v2a k l) (v2c 0 k l) = v2b j k l * ovl m (ba m x + ba m y) (gcen (ba m x) (zcL (pzL m x)) (ba m y) (zcL (pzL m y))) (v2a k l) (v2c j k l)
  have hl : l < KS := by omega
  simp only [v2b, v2c, p hk, p hl]

lemma LLp_eq {t u} (ht : t < 13) (hu : u < 13) (j) {x y} (h : y ≤ x) (hx : x < lb (mm t)) :
    ip (Aop j (psiB j t x)) (Aop j (psiB j u y)) = dw t u * LLp j (mm t) x y := by
  rw [psiB, psiB, LL_prim ht hu (ba_pos _ _) (ba_pos _ _)]
  --> ⊢ dw t u * (tau ^ 2 * lap2 (mm t) (ba (mm t) x) (bc j (mm t) x) (ba (mm u) y) (bc j (mm u) y) + gpre (ba (mm t) x) (bc j (mm t) x) (ba (mm u) y) (bc j (mm u) y) * ∑ k ∈ range (KS + KH), row j (mm t) (ba (mm t) x) (bc j (mm t) x) (ba (mm u) y) (bc j (mm u) y) k) = dw t u * LLp j (mm t) x y
  by_cases e : t = u
  swap; /-> e : ¬t = u -/ · simp [dw, e]
  --> e : t = u
  subst e
  --> hu : t < 13
  --> ⊢ dw t t * (tau ^ 2 * lap2 (mm t) (ba (mm t) x) (bc j (mm t) x) (ba (mm t) y) (bc j (mm t) y) + gpre (ba (mm t) x) (bc j (mm t) x) (ba (mm t) y) (bc j (mm t) y) * ∑ k ∈ range (KS + KH), row j (mm t) (ba (mm t) x) (bc j (mm t) x) (ba (mm t) y) (bc j (mm t) y) k) = dw t t * LLp j (mm t) x y
  have : (if x < ls (mm t) then rowT x y (mm t) else rowS j (mm t) x y) = rowS j (mm t) x y := by
    split_ifs with k
    --> k : x < ls (mm t)  ⊢ rowT x y (mm t) = rowS j (mm t) x y
    · rw [rowT, if_pos ⟨h, k⟩, rowS_ind j k (by omega)]
    --> k : ¬x < ls (mm t)  ⊢ rowS j (mm t) x y = rowS j (mm t) x y
    · rfl
  rw [LLp, if_pos ⟨h, hx⟩, this, sum_range_add]; simp only [rowS, rowH_eq, rowF_eq]

lemma MBp_eq {t u} (ht : t < 13) (hu : u < 13) (j) {x y} (hx : x < lb (mm t)) (hy : y < lb (mm u)) :
    MBo j (psiB j t x) (psiB j u y) = dw t u * MBp j (mm t) x y := by
  have L : ip (Aop j (psiB j t x)) (Aop j (psiB j u y)) = dw t u * LLp j (mm t) (max x y) (min x y) := by
    rcases le_total y x with h | h
    --> h : y ≤ x
    · rw [LLp_eq ht hu j h hx, max_eq_left h, min_eq_right h]
    --> h : x ≤ y
    · rw [ip_comm, LLp_eq hu ht j h hy, max_eq_right h, min_eq_left h]
      --> ⊢ dw u t * LLp j (mm u) y x = dw t u * LLp j (mm t) y x
      by_cases e : t = u
      --> e : t = u
      · rw [e]
      --> e : ¬t = u
      · simp [dw, e, Ne.symm e]
  have T : TBs j (psiB j t x) (psiB j u y) = dw t u * ∑ e ∈ range 4, Tx x y (mm t) e * Tf j (mm t) (ba (mm t) x) (bc j (mm t) x) (ba (mm t) y) (bc j (mm t) y) e := by
    rw [TBs, mul_sum]; refine _root_.sc fun e he => ?_
    --> e : ℕ;  he : e < 4
    --> ⊢ ∑ k ∈ range (KT e), tco e k * TB (ta e k) (bet e) (lam e) (pos j e) (psiB j t x) (psiB j u y) = dw t u * (Tx x y (mm t) e * …)
    rw [_root_.sc fun k hk => congrArg (tco e k * ·) (show TB _ _ _ _ (psiB j t x) (psiB j u y) = _ from TB_prim ht hu (ba_pos _ _) (ba_pos _ _) (ta_nn he hk) (FF.pot.2.2.2 e he).2.2.2.1 _ _ j)]
    --> ⊢ ∑ i ∈ range (KT e), tco e i * (dw t u * (Real.pi / (ba (mm t) x + ba (mm u) y + ta e i) / (2 * (ba (mm t) x + ba (mm u) y + ta e i)) ^ mm t) * Tf j (mm t) (ba (mm t) x) (bc j (mm t) x) (ba (mm u) y) (bc j (mm u) y) e) = …
    by_cases e : t = u
    swap; /-> he : e✝ < 4;  e : ¬t = u  ⊢ ∑ i ∈ range (KT e✝), tco e✝ i * (dw t u * (Real.pi / (ba (mm t) x + ba (mm u) y + ta e✝ i) / (2 * (ba (mm t) x + ba (mm u) y + ta e✝ i)) ^ mm t) * Tf j (mm t) (ba (mm t) x) (bc j (mm t) x) (ba (mm u) y) (bc j (mm u) y) e✝) = dw t u * (Tx x y (mm t) e✝ * Tf j (mm t) (ba (mm t) x) (bc j (mm t) x) (ba (mm t) y) (bc j (mm t) y) e✝) -/ · simp [dw, e]
    --> he : e✝ < 4;  e : t = u
    --> ⊢ ∑ i ∈ range (KT e✝), tco e✝ i * (dw t u * (Real.pi / (ba (mm t) x + ba (mm u) y + ta e✝ i) / (2 * (ba (mm t) x + ba (mm u) y + ta e✝ i)) ^ mm t) * Tf j (mm t) (ba (mm t) x) (bc j (mm t) x) (ba (mm u) y) (bc j (mm u) y) e✝) = dw t u * (Tx x y (mm t) e✝ * Tf j (mm t) (ba (mm t) x) (bc j (mm t) x) (ba (mm t) y) (bc j (mm t) y) e✝)
    subst e
    --> e : ℕ;  he : e < 4;  hu : t < 13;  hy : y < lb (mm t)
    --> L : (ip (Aop j (psiB j t x))) (Aop j (psiB j t y)) = dw t t * LLp j (mm t) (max x y) (min x y)
    --> ⊢ ∑ i ∈ range (KT e), tco e i * (dw t t * (Real.pi / (ba (mm t) x + ba (mm t) y + ta e i) / (2 * (ba (mm t) x + ba (mm t) y + ta e i)) ^ mm t) * Tf j (mm t) (ba (mm t) x) (bc j (mm t) x) (ba (mm t) y) (bc j (mm t) y) e) = dw t t * (Tx x y (mm t) e * Tf j (mm t) (ba (mm t) x) (bc j (mm t) x) (ba (mm t) y) (bc j (mm t) y) e)
    rw [Tx, if_pos ⟨hx, hy⟩, sum_mul, mul_sum]
    --> ⊢ … = ∑ i ∈ range (KT e), dw t t * (tco e i * (Real.pi / (ba (mm t) x + ba (mm t) y + ta e i) / (2 * (ba (mm t) x + ba (mm t) y + ta e i)) ^ mm t) * …)
    exact _root_.sc fun _ _ => by ring
  rw [MBo, L, T, psiB, psiB, AL_prim ht hu (ba_pos _ _) (ba_pos _ _)]
  --> ⊢ dw t u * ALf j (mm t) (ba (mm t) x) (bc j (mm t) x) (ba (mm u) y) (bc j (mm u) y) - dw t u * ∑ e ∈ range 4, Tx x y (mm t) e * Tf j (mm t) (ba (mm t) x) (bc j (mm t) x) (ba (mm t) y) (bc j (mm t) y) e - c0⁻¹ * (dw t u * LLp j (mm t) (max x y) (min x y)) = dw t u * MBp j (mm t) x y
  by_cases e : t = u
  swap; · simp [dw, e]
  --> e : t = u
  subst e
  --> hu : t < 13;  hy : y < lb (mm t)
  --> L : (ip (Aop j (psiB j t x))) (Aop j (psiB j t y)) = dw t t * LLp j (mm t) (max x y) (min x y)
  --> T : TBs j (psiB j t x) (psiB j t y) = dw t t * …
  --> ⊢ dw t t * ALf j (mm t) (ba (mm t) x) (bc j (mm t) x) (ba (mm t) y) (bc j (mm t) y) - dw t t * … - c0⁻¹ * (dw t t * LLp j (mm t) (max x y) (min x y)) = dw t t * MBp j (mm t) x y
  rw [MBp, if_pos ⟨hx, hy⟩, ALp, if_pos ⟨hx, hy⟩, ALh_eq]; /-> ⊢ … = dw t t * (ALf j (mm t) (ba (mm t) x) (bc j (mm t) x) (ba (mm t) y) (bc j (mm t) y) - ∑ e ∈ range 4, Tx x y (mm t) e * Tf j (mm t) (ba (mm t) x) (bc j (mm t) x) (ba (mm t) y) (bc j (mm t) y) e - LLp j (mm t) (max x y) (min x y) / c0) -/ ring

lemma MV_eq (j p q) : MBo j (Vv j p) (Vv j q) = MV j p q := by
  rw [Vv, Vv, BilO.mbo j _ _ _ _ _ _ (psiB_sm _ _) (psiB_sm _ _),
    _root_.sc fun x hx => _root_.sc fun y hy => congrArg (CV j p x * · * CV j q y) (MBp_eq (otL_lt p) (otL_lt q) j hx hy)]
  --> ⊢ ∑ i ∈ range (lb (mm (otL p))), ∑ i_1 ∈ range (lb (mm (otL q))), CV j p i * (dw (otL p) (otL q) * MBp j (mm (otL p)) i i_1) * CV j q i_1 = MV j p q
  simp only [MV, MV1, dw]
  --> ⊢ ∑ i ∈ range (lb (mm (otL p))), ∑ i_1 ∈ range (lb (mm (otL q))), CV j p i * ((if otL p = otL q then cw (otL p) else 0) * MBp j (mm (otL p)) i i_1) * CV j q i_1 = if otL p = otL q then cw (otL q) * ∑ x ∈ range (lb (mm (otL p))), CV j p x * ∑ y ∈ range (lb (mm (otL q))), CV j q y * MBp j (mm (otL q)) x y else 0
  split_ifs with h
  --> h : otL p = otL q
  --> ⊢ ∑ x ∈ range (lb (mm (otL p))), ∑ x_1 ∈ range (lb (mm (otL q))), CV j p x * (cw (otL p) * MBp j (mm (otL p)) x x_1) * CV j q x_1 = …
  · simp only [h, mul_sum]; /-> ⊢ ∑ x ∈ range (lb (mm (otL q))), ∑ x_1 ∈ range (lb (mm (otL q))), CV j p x * (cw (otL q) * MBp j (mm (otL q)) x x_1) * CV j q x_1 = ∑ x ∈ range (lb (mm (otL q))), ∑ i ∈ range (lb (mm (otL q))), cw (otL q) * (CV j p x * (CV j q i * MBp j (mm (otL q)) x i)) -/ exact _root_.sc fun _ _ => _root_.sc fun _ _ => by ring
  --> h : ¬otL p = otL q
  --> ⊢ ∑ x ∈ range (lb (mm (otL p))), ∑ x_1 ∈ range (lb (mm (otL q))), CV j p x * (0 * MBp j (mm (otL p)) x x_1) * CV j q x_1 = 0
  · simp

lemma mmot_lt (p) : mm (otL p) < 7 := by have := otL_lt p; show (otL p + 1) / 2 < 7; /-> this : otL p < 13 -/ omega
lemma PhiB_psi (j p) : PhiB p = lc (l1 (mm (otL p))) (CB p) (psiB j (otL p)) := by
  ext x; refine _root_.sc fun k hk => ?_
  --> x : Space;  k : ℕ;  hk : k < l1 (mm (otL p))
  --> ⊢ CB p k * chiL (otL p) k x = CB p k * psiB j (otL p) k x
  have := (FF.len.2 _ (mmot_lt p)).2.1
  --> this : l1 (mm (otL p)) ≤ ls (mm (otL p))
  rw [psiB, bc, if_pos (by omega)]; /-> ⊢ CB p k * chiL (otL p) k x = CB p k * prim (otL p) (ba (mm (otL p)) k) (zcL (pzL (mm (otL p)) k)) x -/ rfl
lemma PhiB_phi {p} (h : p < nL) : phiL p = PhiB p := by
  have : olL p ≤ l1 (mm (otL p)) := (FF.len.2 _ (mmot_lt p)).1
  ext x; simp only [phiL, PhiB, lc, CB]
  --> x : Space
  --> ⊢ ∑ i ∈ range (olL p), CL p i * chiL (otL p) i x = ∑ i ∈ range (l1 (mm (otL p))), (if nL ≤ p ∨ i < olL p then CL p i else 0) * chiL (otL p) i x
  rw [← sum_subset (range_subset_range.2 this)]
  --> ⊢ … = ∑ x_1 ∈ range (olL p), (if nL ≤ p ∨ x_1 < olL p then CL p x_1 else 0) * chiL (otL p) x_1 x
  · exact _root_.sc fun k hk => by rw [if_pos (Or.inr hk)]
  --> ⊢ ∀ x_1 ∈ range (l1 (mm (otL p))), x_1 ∉ range (olL p) → (if nL ≤ p ∨ x_1 < olL p then CL p x_1 else 0) * chiL (otL p) x_1 x = 0
  · intro k _ hk; /-> k : ℕ;  a✝ : k ∈ range (l1 (mm (otL p)));  hk : k ∉ range (olL p)  ⊢ (if nL ≤ p ∨ k < olL p then CL p k else 0) * chiL (otL p) k x = 0 -/ rw [if_neg (by simp at hk; omega), zero_mul]

lemma SV_eq (j p q) : ip (PhiB p) (Vv j q) = SV j q p := by
  rw [PhiB_psi j, Vv, ip_lc2]
  --> ⊢ ∑ i ∈ range (l1 (mm (otL p))), ∑ k ∈ range (lb (mm (otL q))), CB p i * (ip (psiB j (otL p) i)) (psiB j (otL q) k) * CV j q k = SV j q p
  simp only [psiB, ip_prim (otL_lt p) (otL_lt q) (add_pos (ba_pos _ _) (ba_pos _ _)), SV, SV1, SBp, dw]
  split_ifs with h
  --> h : otL p = otL q
  --> ⊢ ∑ x ∈ range (l1 (mm (otL p))), ∑ x_1 ∈ range (lb (mm (otL q))), CB p x * (cw (otL p) * ovl (mm (otL p)) (ba (mm (otL p)) x) (bc j (mm (otL p)) x) (ba (mm (otL q)) x_1) (bc j (mm (otL q)) x_1)) * CV j q x_1 = cw (otL q) * ∑ x ∈ range (l1 (mm (otL p))), CB p x * ∑ y ∈ range (lb (mm (otL q))), CV j q y * ovl (mm (otL q)) (ba (mm (otL q)) x) (bc j (mm (otL q)) x) (ba (mm (otL q)) y) (bc j (mm (otL q)) y)
  · simp only [h, mul_sum]; /-> ⊢ ∑ x ∈ range (l1 (mm (otL q))), ∑ x_1 ∈ range (lb (mm (otL q))), CB p x * (cw (otL q) * ovl (mm (otL q)) (ba (mm (otL q)) x) (bc j (mm (otL q)) x) (ba (mm (otL q)) x_1) (bc j (mm (otL q)) x_1)) * CV j q x_1 = ∑ x ∈ range (l1 (mm (otL q))), ∑ i ∈ range (lb (mm (otL q))), cw (otL q) * (CB p x * (CV j q i * ovl (mm (otL q)) (ba (mm (otL q)) x) (bc j (mm (otL q)) x) (ba (mm (otL q)) i) (bc j (mm (otL q)) i))) -/ exact _root_.sc fun _ _ => _root_.sc fun _ _ => by ring
  --> h : ¬otL p = otL q
  --> ⊢ ∑ x ∈ range (l1 (mm (otL p))), ∑ x_1 ∈ range (lb (mm (otL q))), CB p x * (0 * ovl (mm (otL p)) (ba (mm (otL p)) x) (bc j (mm (otL p)) x) (ba (mm (otL q)) x_1) (bc j (mm (otL q)) x_1)) * CV j q x_1 = 0
  · simp
lemma AV_eq (j p q) : ip (PhiB p) (Aop j (Vv j q)) = AV j q p := by
  rw [PhiB_psi j, Vv, LinO.aop j _ _ _ (psiB_sm _ _), ip_lc2]
  --> ⊢ ∑ i ∈ range (l1 (mm (otL p))), ∑ k ∈ range (lb (mm (otL q))), CB p i * (ip (psiB j (otL p) i)) (Aop j (psiB j (otL q) k)) * CV j q k = AV j q p
  simp only [psiB, AL_prim (otL_lt p) (otL_lt q) (ba_pos _ _) (ba_pos _ _), AV, AV1, dw]
  --> ⊢ ∑ x ∈ range (l1 (mm (otL p))), ∑ x_1 ∈ range (lb (mm (otL q))), CB p x * ((if otL p = otL q then cw (otL p) else 0) * ALf j (mm (otL p)) (ba (mm (otL p)) x) (bc j (mm (otL p)) x) (ba (mm (otL q)) x_1) (bc j (mm (otL q)) x_1)) * CV j q x_1 = if otL p = otL q then cw (otL q) * ∑ x ∈ range (l1 (mm (otL p))), CB p x * ∑ y ∈ range (lb (mm (otL q))), CV j q y * ALp j (mm (otL q)) x y else 0
  split_ifs with h
  --> h : otL p = otL q
  --> ⊢ ∑ x ∈ range (l1 (mm (otL p))), ∑ x_1 ∈ range (lb (mm (otL q))), CB p x * (cw (otL p) * …) * CV j q x_1 = …
  · have := FF.len.2 _ (mmot_lt q)
    --> this : lnL (mm (otL q)) ≤ l1 (mm (otL q)) ∧ l1 (mm (otL q)) ≤ ls (mm (otL q)) ∧ ls (mm (otL q)) ≤ lb (mm (otL q))
    simp only [h, mul_sum]; /-> ⊢ ∑ x ∈ range (l1 (mm (otL q))), ∑ x_1 ∈ range (lb (mm (otL q))), CB p x * (cw (otL q) * ALf j (mm (otL q)) (ba (mm (otL q)) x) (bc j (mm (otL q)) x) (ba (mm (otL q)) x_1) (bc j (mm (otL q)) x_1)) * CV j q x_1 = ∑ x ∈ range (l1 (mm (otL q))), ∑ i ∈ range (lb (mm (otL q))), cw (otL q) * (CB p x * (CV j q i * ALp j (mm (otL q)) x i)) -/ exact _root_.sc fun x hx => _root_.sc fun y hy => by rw [ALp, if_pos ⟨by omega, hy⟩, ALh_eq]; /-> x : ℕ;  hx : x < l1 (mm (otL q));  y : ℕ;  hy : y < lb (mm (otL q))  ⊢ CB p x * (cw (otL q) * ALf j (mm (otL q)) (ba (mm (otL q)) x) (bc j (mm (otL q)) x) (ba (mm (otL q)) y) (bc j (mm (otL q)) y)) * CV j q y = cw (otL q) * (CB p x * (CV j q y * ALf j (mm (otL q)) (ba (mm (otL q)) x) (bc j (mm (otL q)) x) (ba (mm (otL q)) y) (bc j (mm (otL q)) y))) -/ ring
  --> h : ¬otL p = otL q
  --> ⊢ ∑ x ∈ range (l1 (mm (otL p))), ∑ x_1 ∈ range (lb (mm (otL q))), CB p x * (0 * …) * CV j q x_1 = 0
  · simp

lemma tg_mem {j} (h : j < nt + 1) : 2.1 ≤ tg j ∧ tg j ≤ 3 := by
  have p : (0 : ℝ) < nt := by exact_mod_cast FF.pot.1
  have q : (j : ℝ) ≤ nt := by exact_mod_cast Nat.lt_succ_iff.1 h
  have a : 0 ≤ (0.9 : ℝ) / nt * j := by positivity
  have b : (0.9 : ℝ) / nt * j ≤ 0.9 := by rw [div_mul_eq_mul_div, div_le_iff₀ p]; /-> ⊢ 0.9 * ↑j ≤ 0.9 * ↑nt -/ linarith
  unfold tg; /-> ⊢ 2.1 ≤ 2.1 + 0.9 / ↑nt * ↑j ∧ 2.1 + 0.9 / ↑nt * ↑j ≤ 3 -/ constructor <;> linarith

def Vq (t : ℝ) (e : ℕ) (x : Space) : ℝ := ∑ k ∈ range (KT e), (1 + 1 / eta e) * tb e k * G (ta e k) (Pt t e) x
omit [FF] in
lemma Mu.sum' (n) {f : ℕ → Fn} (h : ∀ i < n, Mu (f i)) : Mu fun x => ∑ i ∈ range n, f i x := by
  induction n with
  --> h : ∀ i < 0, Mu (f i)  ⊢ Mu fun x => ∑ i ∈ range 0, f i x
  | zero => simpa using Mu.const 0
  --> ih : (∀ i < n, Mu (f i)) → Mu fun x => ∑ i ∈ range n, f i x;  h : ∀ i < n + 1, Mu (f i)
  --> ⊢ Mu fun x => ∑ i ∈ range (n + 1), f i x
  | succ n ih => simp only [sum_range_succ]; /-> ⊢ Mu fun x => ∑ i ∈ range n, f i x + f n x -/ exact (ih fun i _ => h i (by omega)).add (h n (by omega))

lemma q_bound {j} (hj : j < nt + 1) (t) {q : Fn} (s : Sm q) (o : ∀ p < norL, ip (PhiB p) q = 0) :
    c0 * ip q q + PV (Vm j) q + ∑ e ∈ range 4, PV (Vq t e) q ≤ tau * Kin q q := by
  have S := stage1 s o (pos j) (fun c => by unfold pos; split_ifs; /-> c : ℕ;  h✝ : c = 3  ⊢ 2.1 ≤ tg j ∧ tg j ≤ 3 -/ exacts [tg_mem hj, ⟨le_rfl, le_rfl⟩])
  --> S : PV (fun p => c0 + 4e-6 + ∑ k ∈ range KE, eb k * G (ea k) (pos j (ec k)) p) q ≤ ↑nw * tw * Kin q q
  have T : ∑ e ∈ range 4, PV (fun x => Vq t e x - 0.000001) q ≤ ∑ e ∈ range 4, 4 * ht e * Kin q q := by
    refine sle fun e he => hardy_pv (c := Pt t e) ?_ s (FF.ht e he) fun x hx => ?_
    --> e : ℕ;  he : e < 4  ⊢ Mu fun x => Vq t e x - 1e-6
    · simp only [sub_eq_add_neg]
      --> ⊢ Mu fun x => Vq t e x + -1e-6
      exact (Mu.sum' _ fun k hk => (Mu.const _).mul (G_mu (ta_nn he hk) _)).add (Mu.const _)
    --> e : ℕ;  he : e < 4;  x : Space;  hx : 0 < r2 (Pt t e) x
    --> ⊢ Vq t e x - 1e-6 ≤ ht e * (1 / r2 (Pt t e) x)
    have := (((RL.sum' (N := 2) (KT e) fun k hk => RL.base (-((1 + 1 / eta e) * tb e k)) 0 (ta e k) (ta_nn he hk) (by omega)).add
      (RL.base (ht e) 2 0 le_rfl le_rfl)).add (RL.base 0.000001 0 0 le_rfl (by omega))).pos (FF.tight e he) (Real.sqrt_pos.2 hx)
    --> this : 0 ≤ ∑ i ∈ range (KT e), -((1 + 1 / eta e) * tb e i) * rv 0 (ta e i) √(r2 (Pt t e) x) + ht e * rv 2 0 √(r2 (Pt t e) x) + 1e-6 * rv 0 0 √(r2 (Pt t e) x)
    simp only [rv00] at this
    --> this : 0 ≤ … + 1e-6 * 1
    simp only [rv20, rvG, Real.sq_sqrt hx.le, neg_mul, sum_neg_distrib] at this
    --> this : 0 ≤ -∑ x_1 ∈ range (KT e), (1 + 1 / eta e) * tb e x_1 * G (ta e x_1) (Pt t e) x + ht e * (1 / r2 (Pt t e) x) + 1e-6 * 1
    unfold Vq; /-> ⊢ ∑ k ∈ range (KT e), (1 + 1 / eta e) * tb e k * G (ta e k) (Pt t e) x - 1e-6 ≤ ht e * (1 / r2 (Pt t e) x) -/ linarith
  have M : ∑ c ∈ range 4, PV (fun x => ∑ k ∈ range (KS + KH), (if mc k = c then me k * G (ma k) (pos j c) x else 0) +
      -1 * ∑ k ∈ range KE, (if ec k = c then eb k * G (ea k) (pos j c) x else 0)) q ≤ ∑ c ∈ range 4, 4 * hh c * Kin q q := by
    refine sle fun c hc => hardy_pv (c := pos j c) ?_ s (FF.pot.2.2.2 c hc).2.1 fun x hx => ?_
    --> c : ℕ;  hc : c < 4  ⊢ Mu fun x => …
    · exact (Mu.sum _ fun k => Mu.ite' _ ((Mu.const _).mul (G_mu (ma_nn k) _))).add ((Mu.const _).mul (Mu.sum _ fun k => Mu.ite' _ ((Mu.const _).mul (G_mu (ea_nn' k) _))))
    --> c : ℕ;  hc : c < 4;  x : Space;  hx : 0 < r2 (pos j c) x  ⊢ (… + …) ≤ hh c * (1 / r2 (pos j c) x)
    have := (((RL.sum (N := 2) KE fun k => RL.ite (ec k = c) (RL.base (eb k) 0 (ea k) (ea_nn' k) (by omega))).add
      (RL.sum (KS + KH) fun k => RL.ite (mc k = c) (RL.base (-me k) 0 (ma k) (ma_nn k) (by omega)))).add
      (RL.base (hh c) 2 0 le_rfl le_rfl)).pos (FF.env c hc) (Real.sqrt_pos.2 hx)
    --> this : 0 ≤ ((∑ i ∈ range KE, if ec i = c then eb i * rv 0 (ea i) √(r2 (pos j c) x) else 0) + ∑ i ∈ range (KS + KH), if mc i = c then -me i * rv 0 (ma i) √(r2 (pos j c) x) else 0) + hh c * rv 2 0 √(r2 (pos j c) x)
    have e (p : Prop) [Decidable p] (a : ℝ) : (if p then -a else 0) = -(if p then a else 0) := by split_ifs <;> simp
    simp only [rv20, rvG, Real.sq_sqrt hx.le, neg_mul, e, sum_neg_distrib] at this
    --> this : 0 ≤ ((∑ x_1 ∈ range KE, if ec x_1 = c then eb x_1 * G (ea x_1) (pos j c) x else 0) + -∑ x_1 ∈ range (KS + KH), if mc x_1 = c then me x_1 * G (ma x_1) (pos j c) x else 0) + hh c * (1 / r2 (pos j c) x)
    linarith
  rw [← PV_sum'] at M
  --> M : PV (fun x => ∑ i ∈ range 4, ((∑ k ∈ range (KS + KH), if mc k = i then me k * G (ma k) (pos j i) x else 0) + -1 * ∑ k ∈ range KE, if ec k = i then eb k * G (ea k) (pos j i) x else 0)) q ≤ ∑ c ∈ range 4, 4 * hh c * Kin q q
  have hec : ∀ k < KE, ec k < 4 := fun k _ => by unfold ec; /-> k : ℕ;  x✝ : k < KE  ⊢ min (ecd k) 3 < 4 -/ omega
  simp only [sum_add_distrib, ← mul_sum, sum_cls _ mc fun k _ => mc_lt k, sum_cls KE ec hec] at M
  --> M : PV (fun x => ∑ k ∈ range (KS + KH), me k * G (ma k) (pos j (mc k)) x + -1 * ∑ k ∈ range KE, eb k * G (ea k) (pos j (ec k)) x) q ≤ ∑ c ∈ range 4, 4 * hh c * Kin q q
  rw [PV_add', PV_mul'] at M
  --> M : PV (fun x => …) q + -1 * PV (fun x => …) q ≤ ∑ c ∈ range 4, 4 * hh c * Kin q q
  rw [PV_add', PV_const'] at S
  --> S : (c0 + 4e-6) * (ip q) q + PV (fun p => ∑ k ∈ range KE, eb k * G (ea k) (pos j (ec k)) p) q ≤ ↑nw * tw * Kin q q
  simp only [PV_sub', PV_const', sum_sub_distrib, sum_const, card_range, nsmul_eq_mul] at T
  --> T : ∑ x ∈ range 4, PV (Vq t x) q - ↑4 * (1e-6 * (ip q) q) ≤ ∑ e ∈ range 4, 4 * ht e * Kin q q
  have w : nw * tw = tau - 4 * ∑ c ∈ range 4, (hh c + ht c) := by
    have p : (0 : ℝ) < nw := by exact_mod_cast FF.grid.1
    unfold tw; /-> ⊢ ↑nw * ((tau - 4 * ∑ c ∈ range 4, (hh c + ht c)) / ↑nw) = tau - 4 * ∑ c ∈ range 4, (hh c + ht c) -/ field_simp
  rw [w, sum_add_distrib] at S
  --> S : … ≤ (tau - 4 * (∑ x ∈ range 4, hh x + ∑ x ∈ range 4, ht x)) * Kin q q
  simp only [← sum_mul, ← mul_sum] at M T
  --> M : … ≤ (4 * ∑ i ∈ range 4, hh i) * Kin q q
  --> T : ∑ x ∈ range 4, PV (Vq t x) q - ↑4 * (1e-6 * (ip q) q) ≤ (4 * ∑ i ∈ range 4, ht i) * Kin q q
  change PV (Vm j) q + _ ≤ _ at M
  --> M : PV (Vm j) q + … ≤ (4 * ∑ i ∈ range 4, hh i) * Kin q q
  push_cast at T
  --> T : ∑ x ∈ range 4, PV (Vq t x) q - 4 * (1e-6 * (ip q) q) ≤ (4 * ∑ i ∈ range 4, ht i) * Kin q q
  linarith

lemma tight_split {j t} (hd : (t - tg j) ^ 2 ≤ (0.9 / nt) ^ 2) {v q : Fn} (sv : Sm v) (sq : Sm q) :
    PV (Vt t) (v + q) ≤ TBs j v v + ∑ e ∈ range 4, PV (Vq t e) q := by
  unfold Vt Vq TBs
  --> ⊢ PV (fun x => ∑ e ∈ range 4, ∑ k ∈ range (KT e), tb e k * G (ta e k) (Pt t e) x) (v + q) ≤ ∑ e ∈ range 4, ∑ k ∈ range (KT e), tco e k * TB (ta e k) (bet e) (lam e) (pos j e) v v + ∑ e ∈ range 4, PV (fun x => ∑ k ∈ range (KT e), (1 + 1 / eta e) * tb e k * G (ta e k) (Pt t e) x) q
  simp only [PV_sum', PV_mul', ← sum_add_distrib]
  --> ⊢ ∑ x ∈ range 4, ∑ x_1 ∈ range (KT x), tb x x_1 * PV (G (ta x x_1) (Pt t x)) (v + q) ≤ ∑ x ∈ range 4, ∑ x_1 ∈ range (KT x), (tco x x_1 * TB (ta x x_1) (bet x) (lam x) (pos j x) v v + (1 + 1 / eta x) * tb x x_1 * PV (G (ta x x_1) (Pt t x)) q)
  refine sle fun e he => sle fun k hk => ?_
  --> e : ℕ;  he : e < 4;  k : ℕ;  hk : k < KT e
  --> ⊢ tb e k * PV (G (ta e k) (Pt t e)) (v + q) ≤ tco e k * TB (ta e k) (bet e) (lam e) (pos j e) v v + (1 + 1 / eta e) * tb e k * PV (G (ta e k) (Pt t e)) q
  obtain ⟨-, -, η, β, l, h⟩ := FF.pot.2.2.2 e he
  --> η : 0 < eta e;  β : 0 < bet e;  l : 0 < lam e;  h : ∀ k < KT e, 0 ≤ tb e k ∧ 4 * bet e < ta e k
  obtain ⟨b, a⟩ := h k hk
  --> b : 0 ≤ tb e k;  a : 4 * bet e < ta e k
  have T := tight_bd (z := pos j e) (T := Pt t e) (d := 0.9 / nt) β a l (by unfold Pt pos; split_ifs; exacts [hd, by simpa using sq_nonneg _]) sv
  --> T : (LI fun x => G (ta e k) (Pt t e) x * (v x * v x)) ≤ Real.exp (4 * bet e * (0.9 / ↑nt) ^ 2) * √(Real.pi / (ta e k - 4 * bet e)) / 2 * TB (ta e k) (bet e) (lam e) (pos j e) v v
  have m := G_mu (ta_nn he hk) (Pt t e)
  --> m : Mu (G (ta e k) (Pt t e))
  have Y := LI_mono (PV_int m (sv.add sq)) (g := fun x => (1 + eta e) * (G (ta e k) (Pt t e) x * (v x * v x)) + (1 + 1 / eta e) * (G (ta e k) (Pt t e) x * (q x * q x)))
    (((PV_int m sv).const_mul _).add ((PV_int m sq).const_mul _)) fun x => by
      --> x : Space
      --> ⊢ G (ta e k) (Pt t e) x * ((v x + q x) * (v x + q x)) ≤ (1 + eta e) * (G (ta e k) (Pt t e) x * (v x * v x)) + (1 + 1 / eta e) * (G (ta e k) (Pt t e) x * (q x * q x))
      have g : 0 < G (ta e k) (Pt t e) x := Real.exp_pos _
      have : 0 ≤ G (ta e k) (Pt t e) x * ((eta e * v x - q x) ^ 2 / eta e) := by positivity
      rw [← sub_nonneg]; refine this.trans_eq ?_; field_simp; /-> ⊢ (eta e * v x - q x) ^ 2 = eta e * v x ^ 2 * (1 + eta e) + q x ^ 2 * (eta e + 1) - eta e * (v x + q x) ^ 2 -/ ring
  --> Y : (LI fun x => G (ta e k) (Pt t e) x * ((v x + q x) * (v x + q x))) ≤ LI fun x => (1 + eta e) * (G (ta e k) (Pt t e) x * (v x * v x)) + (1 + 1 / eta e) * (G (ta e k) (Pt t e) x * (q x * q x))
  rw [LI_add, LI_mul, LI_mul] at Y
  --> Y : … ≤ ((1 + eta e) * LI fun x => G (ta e k) (Pt t e) x * (v x * v x)) + (1 + 1 / eta e) * LI fun x => G (ta e k) (Pt t e) x * (q x * q x)
  have Y := mul_le_mul_of_nonneg_left Y b
  --> Y : (tb e k * LI …) ≤ tb e k * (… + …)
  have T := mul_le_mul_of_nonneg_left T (show 0 ≤ (1 + eta e) * tb e k by positivity)
  --> T : ((1 + eta e) * tb e k * LI …) ≤ (1 + eta e) * tb e k * (… * …)
  simp only [PV, tco, Pi.add_apply]
  --> ⊢ (tb e k * LI fun x => G (ta e k) (Pt t e) x * ((v x + q x) * (v x + q x))) ≤ (1 + eta e) * tb e k * (Real.exp (4 * bet e * (0.9 / ↑nt) ^ 2) * √(Real.pi / (ta e k - 4 * bet e)) / 2) * … + (1 + 1 / eta e) * tb e k * LI fun x => G (ta e k) (Pt t e) x * (q x * q x)
  linarith

lemma Aop_ip (j) {f g : Fn} (h : Sm f) (k : Sm g) : ip f (Aop j g) = tau * Kin f g - LI fun x => Vm j x * (f x * g x) := by
  rw [Kin_eq h k, ip_def, ip_def, ← LI_neg, ← LI_mul, ← LI_sub]
  --> ⊢ (LI fun x => f x * Aop j g x) = LI fun x => tau * -(f x * Lap g x) - Vm j x * (f x * g x)
  exact LI_congr fun x => by unfold Aop; /-> x : Space  ⊢ f x * (-(tau * Lap g x) - Vm j x * g x) = tau * -(f x * Lap g x) - Vm j x * (f x * g x) -/ ring
lemma Aop_sym (j) {f g : Fn} (h : Sm f) (k : Sm g) : ip f (Aop j g) = ip g (Aop j f) := by
  have : Kin f g = Kin g f := by unfold Kin; /-> ⊢ ∑ i, (ip (D i f)) (D i g) = ∑ i, (ip (D i g)) (D i f) -/ exact sum_congr rfl fun _ _ => ip_comm _ _
  simp only [Aop_ip j h k, Aop_ip j k h, this, mul_comm (f _)]
lemma Aop_sm (j) {f : Fn} (h : Sm f) : Sm (Aop j f) := by
  unfold Aop; simp only [← neg_mul]
  --> ⊢ Sm fun x => -tau * Lap f x - Vm j x * f x
  exact (h.lapl.mull (Mu.const _)).sub (h.mull (Vm_mu j))
lemma Aop_add (j) {f g : Fn} (h : Sm f) (k : Sm g) : Aop j (f + g) = Aop j f + Aop j g := by
  simpa [lc_eq, sum_range_succ] using LinO.aop j 2 (fun _ => 1) (fun i => if i = 0 then f else g) fun i => by split_ifs <;> assumption

theorem one_body {j t} (hj : j < nt + 1) (hd : (t - tg j) ^ 2 ≤ (0.9 / nt) ^ 2) {u : Fn} (s : Sm u) :
    0 ≤ tau * Kin u u - PV (Vm j) u - PV (Vt t) u + c2 * ip u u + Qnl j u := by
  have Z := zeta_bd j u s
  --> Z : ∑ q ∈ range nL, ∑ s ∈ range nL, NK j q s * ((ip (phiL q)) u * (ip (phiL s)) u) ≤ c2 * (ip u) u + Qnl j u
  obtain ⟨a, ha⟩ := psd_solve (M := fun p q => SV j q p) (FF.inv j hj) fun p => ip (PhiB p) u
  --> a : ℕ → ℝ;  ha : ∀ p < norL, ∑ q ∈ range norL, a q * SV j q p = (ip (PhiB p)) u
  obtain ⟨v, hv⟩ : ∃ v, v = lc norL a (Vv j) := ⟨_, rfl⟩
  have sv : Sm v := hv ▸ Sm.lcs _ _ (Vv_sm j)
  obtain ⟨q, hq⟩ : ∃ q, q = u - v := ⟨_, rfl⟩
  have sq : Sm q := hq ▸ s.sub sv
  have o (p) (hp : p < norL) : ip (PhiB p) q = 0 := by
    rw [hq, map_sub, hv, ip_lcr]; /-> ⊢ (ip (PhiB p)) u - ∑ i ∈ range norL, a i * (ip (PhiB p)) (Vv j i) = 0 -/ simp only [SV_eq, ha p hp, sub_self]
  have hu : u = v + q := by rw [hq]; /-> ⊢ u = v + (u - v) -/ abel
  have Q := q_bound hj t sq o
  --> Q : c0 * (ip q) q + PV (Vm j) q + ∑ e ∈ range 4, PV (Vq t e) q ≤ tau * Kin q q
  have T := tight_split hd sv sq
  --> T : PV (Vt t) (v + q) ≤ TBs j v v + ∑ e ∈ range 4, PV (Vq t e) q
  rw [← hu] at T
  --> T : PV (Vt t) u ≤ TBs j v v + ∑ e ∈ range 4, PV (Vq t e) q
  obtain ⟨b, hb⟩ : ∃ b : ℕ → ℝ, ∀ r, b r = ∑ p ∈ range norL, a p * AV j p r := ⟨_, fun _ => rfl⟩
  have bb (r) : ip (PhiB r) (Aop j v) = b r := by
    rw [hv, LinO.aop j _ _ _ (Vv_sm j), ip_lcr, hb]; /-> ⊢ ∑ i ∈ range norL, a i * (ip (PhiB r)) (Aop j (Vv j i)) = ∑ p ∈ range norL, a p * AV j p r -/ simp only [AV_eq]
  have Y := ip_young FF.pot.2.1 (Aop j v - lc norL b PhiB) q (Sm.sub (Aop_sm j sv) (Sm.lcs _ _ PhiB_sm)) sq
  --> Y : -((ip (Aop j v - lc norL b PhiB)) (Aop j v - lc norL b PhiB) / c0) ≤ 2 * (ip (Aop j v - lc norL b PhiB)) q + c0 * (ip q) q
  have e1 : ip (lc norL b PhiB) q = 0 := by rw [ip_lcl]; /-> ⊢ ∑ i ∈ range norL, b i * (ip (PhiB i)) q = 0 -/ exact sz fun p hp => by rw [o p hp, mul_zero]
  have e2 : ip (lc norL b PhiB) (Aop j v) = ∑ r ∈ range norL, b r * b r := by rw [ip_lcl]; /-> ⊢ ∑ i ∈ range norL, b i * (ip (PhiB i)) (Aop j v) = ∑ r ∈ range norL, b r * b r -/ simp only [bb]
  simp only [map_sub, LinearMap.sub_apply, e1, ip_comm (Aop j v) (lc _ _ _), e2, ip_lc2, PhiB_ip] at Y
  --> Y : -(((ip (Aop j v)) (Aop j v) - ∑ r ∈ range norL, b r * b r - (∑ r ∈ range norL, b r * b r - ∑ x ∈ range norL, ∑ x_1 ∈ range norL, b x * SB x x_1 * b x_1)) / c0) ≤ 2 * ((ip (Aop j v)) q - 0) + c0 * (ip q) q
  have A : tau * Kin u u - PV (Vm j) u = ip v (Aop j v) + 2 * ip (Aop j v) q + (tau * Kin q q - PV (Vm j) q) := by
    unfold PV
    --> ⊢ (tau * Kin u u - LI fun x => Vm j x * (u x * u x)) = … + (tau * Kin q q - LI fun x => Vm j x * (q x * q x))
    rw [← Aop_ip j s s, ← Aop_ip j sq sq, hu, Aop_add j sv sq]
    --> ⊢ (ip (v + q)) (Aop j v + Aop j q) = (ip v) (Aop j v) + 2 * (ip (Aop j v)) q + (ip q) (Aop j q)
    simp only [map_add, LinearMap.add_apply]
    --> ⊢ (ip v) (Aop j v) + (ip q) (Aop j v) + ((ip v) (Aop j q) + (ip q) (Aop j q)) = …
    rw [Aop_sym j sv sq, ip_comm (Aop j v) q]; /-> ⊢ (ip v) (Aop j v) + (ip q) (Aop j v) + ((ip q) (Aop j v) + (ip q) (Aop j q)) = (ip v) (Aop j v) + 2 * (ip q) (Aop j v) + (ip q) (Aop j q) -/ ring
  have M : ∑ p ∈ range norL, ∑ q ∈ range norL, a p * MV j p q * a q = MBo j v v := by
    rw [hv, BilO.mbo j _ _ _ _ _ _ (Vv_sm j) (Vv_sm j)]; /-> ⊢ … = ∑ i ∈ range norL, ∑ k ∈ range norL, a i * MBo j (Vv j i) (Vv j k) * a k -/ simp only [MV_eq]
  have sw (n) (X W : ℕ → ℕ → ℝ) : ∑ p ∈ range norL, ∑ q ∈ range norL, a p * (∑ r ∈ range n, X p r * W q r) * a q =
      ∑ r ∈ range n, (∑ p ∈ range norL, a p * X p r) * ∑ q ∈ range norL, a q * W q r := by
    simp only [sum_mul_sum]; simp only [mul_sum, sum_mul]
    --> ⊢ ∑ x ∈ range norL, ∑ x_1 ∈ range norL, ∑ i ∈ range n, a x * (X x i * W x_1 i) * a x_1 = ∑ x ∈ range n, ∑ i ∈ range norL, ∑ j ∈ range norL, a i * X i x * (a j * W j x)
    rw [sum_comm (s := range n)]; refine _root_.sc fun _ _ => ?_
    --> x✝ : x✝¹ < norL
    --> ⊢ ∑ x ∈ range norL, ∑ i ∈ range n, a x✝¹ * (X x✝¹ i * W x i) * a x = ∑ x ∈ range n, ∑ j ∈ range norL, a x✝¹ * X x✝¹ x * (a j * W j x)
    rw [sum_comm]; /-> ⊢ ∑ y ∈ range n, ∑ x ∈ range norL, a x✝¹ * (X x✝¹ y * W x y) * a x = … -/ exact _root_.sc fun _ _ => _root_.sc fun _ _ => by ring
  have sw2 (n) (X : ℕ → ℝ) (W : ℕ → ℕ → ℝ) : ∑ q ∈ range norL, a q * ∑ s ∈ range n, X s * W q s = ∑ s ∈ range n, X s * ∑ q ∈ range norL, a q * W q s := by
    simp only [mul_sum]; rw [sum_comm]; /-> ⊢ ∑ y ∈ range n, ∑ x ∈ range norL, a x * (X y * W x y) = ∑ x ∈ range n, ∑ i ∈ range norL, X x * (a i * W i x) -/ exact _root_.sc fun _ _ => _root_.sc fun _ _ => by ring
  have B : ∑ p ∈ range norL, ∑ q ∈ range norL, a p * ((∑ r ∈ range norL, AV j p r * T1 j q r) / c0) * a q =
      (2 * ∑ r ∈ range norL, b r * b r - ∑ r ∈ range norL, ∑ s ∈ range norL, b r * SB r s * b s) / c0 := by
    simp only [← mul_div_assoc, div_mul_eq_mul_div, ← sum_div]
    --> ⊢ (∑ i ∈ range norL, ∑ i_1 ∈ range norL, (a i * ∑ r ∈ range norL, AV j i r * T1 j i_1 r) * a i_1) / c0 = …
    rw [sw, mul_sum, ← sum_sub_distrib]; congr 1
    --> ⊢ ∑ r ∈ range norL, (∑ p ∈ range norL, a p * AV j p r) * ∑ q ∈ range norL, a q * T1 j q r = ∑ x ∈ range norL, (2 * (b x * b x) - ∑ s ∈ range norL, b x * SB x s * b s)
    refine _root_.sc fun r _ => ?_
    --> r : ℕ;  x✝ : r < norL  ⊢ … = 2 * (b r * b r) - ∑ s ∈ range norL, b r * SB r s * b s
    simp only [T1, mul_sub, sum_sub_distrib, sw2, mul_left_comm (a _) 2, ← mul_sum, ← hb, mul_assoc]; /-> ⊢ b r * (2 * b r) - b r * ∑ x ∈ range norL, SB r x * b x = 2 * (b r * b r) - b r * ∑ i ∈ range norL, SB r i * b i -/ ring
  have N : ∑ p ∈ range norL, ∑ q ∈ range norL, a p * (∑ r ∈ range nL, SV j p r * T2 j q r) * a q =
      ∑ q ∈ range nL, ∑ s ∈ range nL, NK j q s * (ip (phiL q) u * ip (phiL s) u) := by
    have l := FF.len.1
    --> l : nL ≤ norL
    rw [sw]; refine _root_.sc fun r hr => ?_
    --> r : ℕ;  hr : r < nL
    --> ⊢ (∑ p ∈ range norL, a p * SV j p r) * ∑ q ∈ range norL, a q * T2 j q r = ∑ s ∈ range nL, NK j r s * ((ip (phiL r)) u * (ip (phiL s)) u)
    simp only [T2, sw2]
    --> ⊢ (∑ p ∈ range norL, a p * SV j p r) * ∑ s ∈ range nL, NK j r s * ∑ q ∈ range norL, a q * SV j q s = …
    rw [ha r (by omega), mul_sum]; refine _root_.sc fun s hs => ?_
    --> s : ℕ;  hs : s < nL  ⊢ (ip (PhiB r)) u * (NK j r s * ∑ q ∈ range norL, a q * SV j q s) = …
    rw [ha s (by omega), PhiB_phi hr, PhiB_phi hs]; /-> ⊢ (ip (PhiB r)) u * (NK j r s * (ip (PhiB s)) u) = NK j r s * ((ip (PhiB r)) u * (ip (PhiB s)) u) -/ ring
  have L := FF.leh j hj a
  simp only [mul_add, add_mul, sum_add_distrib] at L
  rw [M, B, N, MBo] at L
  --> L : 0 ≤ (ip v) (Aop j v) - TBs j v v - c0⁻¹ * (ip (Aop j v)) (Aop j v) + (2 * ∑ r ∈ range norL, b r * b r - ∑ r ∈ range norL, ∑ s ∈ range norL, b r * SB r s * b s) / c0 + ∑ q ∈ range nL, ∑ s ∈ range nL, NK j q s * ((ip (phiL q)) u * (ip (phiL s)) u)
  simp only [div_eq_mul_inv] at L Y
  --> L : 0 ≤ … + … * c0⁻¹ + …;  Y : -(… * c0⁻¹) ≤ …
  linarith
end

end

-- MODULE Ham
section
noncomputable section
open MeasureTheory Finset Numerics
variable {ψ W W' : XN → ℝ}

def IW (ψ W : XN → ℝ) : Prop := Integrable fun x => W x * ψ x ^ 2
def EW (ψ W : XN → ℝ) : ℝ := LI fun x => W x * ψ x ^ 2
lemma IW.add (h : IW ψ W) (k : IW ψ W') : IW ψ fun x => W x + W' x := by
  unfold IW; simp only [add_mul]; /-> ⊢ Integrable (fun x => W x * ψ x ^ 2 + W' x * ψ x ^ 2) volume -/ exact Integrable.add h k
lemma IW.sub (h : IW ψ W) (k : IW ψ W') : IW ψ fun x => W x - W' x := by
  unfold IW; simp only [sub_mul]; /-> ⊢ Integrable (fun x => W x * ψ x ^ 2 - W' x * ψ x ^ 2) volume -/ exact Integrable.sub h k
lemma IW.mul (h : IW ψ W) (c : ℝ) : IW ψ fun x => c * W x := by
  unfold IW; simp only [mul_assoc]; /-> ⊢ Integrable (fun x => c * (W x * ψ x ^ 2)) volume -/ exact Integrable.const_mul h c
lemma IW.sum {ι : Type*} (s : Finset ι) {W : ι → XN → ℝ} (h : ∀ i ∈ s, IW ψ (W i)) : IW ψ fun x => ∑ i ∈ s, W i x := by
  unfold IW; simp only [sum_mul]; /-> ⊢ Integrable (fun x => ∑ i ∈ s, W i x * ψ x ^ 2) volume -/ exact integrable_finset_sum _ h
lemma Reg.iw (g : Reg ψ) (h : BM W) : IW ψ W := h.int g.l2.integrable_sq
lemma IW.eq (h : IW ψ W) : ∫ x, W x * ψ x ^ 2 = EW ψ W := (LI_eq h).symm
lemma EW_add (W W' : XN → ℝ) : EW ψ (fun x => W x + W' x) = EW ψ W + EW ψ W' := by simp only [EW, add_mul, LI_add]
lemma EW_sub (W W' : XN → ℝ) : EW ψ (fun x => W x - W' x) = EW ψ W - EW ψ W' := by simp only [EW, sub_mul, LI_sub]
lemma EW_mul (c : ℝ) (W : XN → ℝ) : EW ψ (fun x => c * W x) = c * EW ψ W := by simp only [EW, mul_assoc, LI_mul]
lemma EW_sum {ι : Type*} (s : Finset ι) (W : ι → XN → ℝ) : EW ψ (fun x => ∑ i ∈ s, W i x) = ∑ i ∈ s, EW ψ (W i) := by
  simp only [EW, sum_mul, LI_sum]
lemma Reg.const (g : Reg ψ) (c : ℝ) : EW ψ (fun _ => c) = c * ∫ x, ψ x ^ 2 := by rw [EW, LI_mul, LI_eq g.l2.integrable_sq]
lemma IW.mono (h : IW ψ W) (k : IW ψ W') (p : ∀ᵐ x, W x ≤ W' x) : EW ψ W ≤ EW ψ W' :=
  LI_mono_ae h k (p.mono fun _ h => mul_le_mul_of_nonneg_right h (sq_nonneg _))

def crd (i : Fin 14) (k : Fin 3) : XN →L[ℝ] ℝ := (EuclideanSpace.proj k).comp (ContinuousLinearMap.proj (R := ℝ) (φ := fun _ : Fin 14 => Space) i)
@[simp] lemma crd_ap (i k x) : crd i k x = x i k := rfl
def Ki (ψ : XN → ℝ) (i : Fin 14) : ℝ := ∑ k, ∫ x, pdv ψ i k x ^ 2
lemma Reg.h1 (g : Reg ψ) (i c) : IW ψ (fun x => 1 / r2 c (x i)) ∧ EW ψ (fun x => 1 / r2 c (x i)) ≤ 4 * Ki ψ i := by
  have := hardy_g (E := XN) (crd i) ![0, 0, c] (fun k => Pi.single i (EuclideanSpace.single k 1)) (fun a b => by simp)
    (g.smo.differentiable (by simp)) g.l2 (g.d2 i) (fun x => r2 c (x i)) (by ext x; /-> x : Fin 14 → Space  ⊢ r2 c (x i) = ∑ k, ((crd i k) x - ![0, 0, c] k) ^ 2 -/ simp [r2, Fin.sum_univ_three])
  --> this : Integrable (fun x => 1 / r2 c (x i) * ψ x ^ 2) volume ∧ ∫ (x : Fin 14 → Space), 1 / r2 c (x i) * ψ x ^ 2 ≤ 4 * ∑ k, ∫ (x : Fin 14 → Space), (fderiv ℝ ψ x) (Pi.single i (EuclideanSpace.single k 1)) ^ 2
  exact ⟨this.1, (LI_eq this.1).trans_le this.2⟩
lemma Reg.h2 (g : Reg ψ) {i j} (h : j ≠ i) : IW ψ (fun x => 1 / ‖x i - x j‖ ^ 2) ∧ EW ψ (fun x => 1 / ‖x i - x j‖ ^ 2) ≤ 4 * Ki ψ i := by
  have := hardy_g (E := XN) (fun k => crd i k - crd j k) 0 (fun k => Pi.single i (EuclideanSpace.single k 1)) (fun a b => by simp [h])
    (g.smo.differentiable (by simp)) g.l2 (g.d2 i) (fun x => ‖x i - x j‖ ^ 2) (by ext x; /-> x : Fin 14 → Space  ⊢ ‖x i - x j‖ ^ 2 = ∑ k, ((crd i k - crd j k) x - 0 k) ^ 2 -/ simp [nsq, Fin.sum_univ_three])
  --> this : Integrable (fun x => 1 / ‖x i - x j‖ ^ 2 * ψ x ^ 2) volume ∧ ∫ (x : Fin 14 → Space), 1 / ‖x i - x j‖ ^ 2 * ψ x ^ 2 ≤ 4 * ∑ k, ∫ (x : Fin 14 → Space), (fderiv ℝ ψ x) (Pi.single i (EuclideanSpace.single k 1)) ^ 2
  exact ⟨this.1, (LI_eq this.1).trans_le this.2⟩
lemma Reg.H1 (g : Reg ψ) (c) : IW ψ (fun x => ∑ i, 1 / r2 c (x i)) ∧ EW ψ (fun x => ∑ i, 1 / r2 c (x i)) ≤ 4 * KN ψ :=
  ⟨IW.sum _ fun i _ => (g.h1 i c).1, by rw [EW_sum, KN, mul_sum]; /-> ⊢ (∑ i, EW ψ fun x => 1 / r2 c (x i)) ≤ ∑ i, 4 * ∑ k, ∫ (x : Fin 14 → Space), pdv ψ i k x ^ 2 -/ exact sum_le_sum fun i _ => (g.h1 i c).2⟩
lemma pair_count (f : Fin 14 → ℝ) : ∑ i, ∑ j ∈ Iio i, (f i + f j) = 13 * ∑ i, f i := by
  simp only [sum_add_distrib]
  --> ⊢ ∑ x, ∑ x_1 < x, f x + ∑ x, ∑ x < x, f x = 13 * ∑ x, f x
  rw [sum_comm' (s := univ) (t := Iio) (f := fun _ j => f j) (t' := univ) (s' := Ioi) (by simp), ← sum_add_distrib, mul_sum]
  --> ⊢ ∑ x, (∑ x_1 < x, f x + ∑ x_1 > x, f x) = ∑ i, 13 * f i
  refine sum_congr rfl fun i _ => ?_
  --> i : Fin 14;  x✝ : i ∈ univ  ⊢ ∑ x < i, f i + ∑ x > i, f i = 13 * f i
  rw [sum_const, sum_const, ← add_smul, show #(Iio i) + #(Ioi i) = 13 by simp; omega]; /-> ⊢ 13 • f i = 13 * f i -/ simp
lemma pair_const (c : ℝ) : ∑ i : Fin 14, ∑ _j ∈ Iio i, c = 91 * c := by
  have := pair_count fun _ => c / 2
  simp only [add_halves] at this; rw [this]; simp; ring
lemma Reg.H2 (g : Reg ψ) : IW ψ (fun x => ∑ i, ∑ j ∈ Iio i, 1 / ‖x i - x j‖ ^ 2) ∧ EW ψ (fun x => ∑ i, ∑ j ∈ Iio i, 1 / ‖x i - x j‖ ^ 2) ≤ 26 * KN ψ := by
  refine ⟨IW.sum _ fun i _ => IW.sum _ fun j h => (g.h2 (mem_Iio.1 h).ne).1, ?_⟩
  --> ⊢ (EW ψ fun x => ∑ i, ∑ j < i, 1 / ‖x i - x j‖ ^ 2) ≤ 26 * KN ψ
  rw [show 26 * KN ψ = ∑ i, ∑ j ∈ Iio i, (2 * Ki ψ i + 2 * Ki ψ j) by rw [pair_count, ← mul_sum]; unfold KN Ki; /-> ⊢ 26 * ∑ i, ∑ k, ∫ (x : Fin 14 → Space), pdv ψ i k x ^ 2 = 13 * (2 * ∑ i, ∑ k, ∫ (x : Fin 14 → Space), pdv ψ i k x ^ 2) -/ ring]
  --> ⊢ (EW ψ fun x => ∑ i, ∑ j < i, 1 / ‖x i - x j‖ ^ 2) ≤ ∑ i, ∑ j < i, (2 * Ki ψ i + 2 * Ki ψ j)
  simp only [EW_sum]; refine sum_le_sum fun i _ => sum_le_sum fun j h => ?_
  --> i : Fin 14;  x✝ : i ∈ univ;  j : Fin 14;  h : j ∈ Iio i
  --> ⊢ (EW ψ fun x => 1 / ‖x i - x j‖ ^ 2) ≤ 2 * Ki ψ i + 2 * Ki ψ j
  have a := (g.h2 (mem_Iio.1 h).ne).2
  --> a : (EW ψ fun x => 1 / ‖x i - x j‖ ^ 2) ≤ 4 * Ki ψ i
  have b := (g.h2 (mem_Iio.1 h).ne').2
  --> b : (EW ψ fun x => 1 / ‖x j - x i‖ ^ 2) ≤ 4 * Ki ψ j
  have e (x : XN) := norm_sub_rev (x j) (x i)
  --> e : ∀ (x : Fin 14 → Space), ‖x j - x i‖ = ‖x i - x j‖
  simp only [e] at b; /-> b : (EW ψ fun x => 1 / ‖x i - x j‖ ^ 2) ≤ 4 * Ki ψ j -/ linarith
lemma ae_XN : ∀ᵐ x : XN, (∀ i c, 0 < r2 c (x i)) ∧ ∀ i j, j ≠ i → 0 < ‖x i - x j‖ := by
  refine Filter.Eventually.and (ae_all_iff.2 fun i => ?_) (ae_all_iff.2 fun i => ae_all_iff.2 fun j => ?_)
  --> i : Fin 14  ⊢ ∀ᵐ (a : Fin 14 → Space), ∀ (c : ℝ), 0 < r2 c (a i)
  · filter_upwards [ae_lin (E := XN) (crd i 0) (Pi.single i (EuclideanSpace.single 0 1)) (by simp)] with x h c
    --> x : Fin 14 → Space;  h : (crd i 0) x ≠ 0;  c : ℝ  ⊢ 0 < r2 c (x i)
    have : x i 0 ≠ 0 := h
    unfold r2; /-> ⊢ 0 < (x i).ofLp 0 ^ 2 + (x i).ofLp 1 ^ 2 + ((x i).ofLp 2 - c) ^ 2 -/ positivity
  --> i j : Fin 14  ⊢ ∀ᵐ (a : Fin 14 → Space), j ≠ i → 0 < ‖a i - a j‖
  · by_cases e : j = i; /-> e : j = i -/ · simp [e]
    --> e : ¬j = i
    filter_upwards [ae_lin (E := XN) (crd i 0 - crd j 0) (Pi.single i (EuclideanSpace.single 0 1)) (by simp [e])] with x h _
    --> x : Fin 14 → Space;  h : (crd i 0 - crd j 0) x ≠ 0;  a✝ : j ≠ i  ⊢ 0 < ‖x i - x j‖
    refine norm_pos_iff.2 (sub_ne_zero.2 fun k => h ?_); /-> k : x i = x j  ⊢ (crd i 0 - crd j 0) x = 0 -/ simp [k]
lemma Reg.inv (g : Reg ψ) {r : XN → ℝ} (c : Continuous r) (p : ∀ x, 0 ≤ r x) (h : IW ψ fun x => 1 / r x ^ 2) : IW ψ fun x => 1 / r x := by
  refine Integrable.mono' (h.add (g.iw (BM.const 1))) (((measurable_const.div c.measurable).mul (g.smo.continuous.measurable.pow_const 2)).aestronglyMeasurable) (.of_forall fun x => ?_)
  --> x : Fin 14 → Space  ⊢ ‖(fun x => 1 / r x) x * ψ x ^ 2‖ ≤ (fun x => 1 / r x ^ 2 + 1) x * ψ x ^ 2
  have := p x
  --> this : 0 ≤ r x
  rw [Real.norm_of_nonneg (by positivity)]; refine mul_le_mul_of_nonneg_right ?_ (sq_nonneg _)
  --> ⊢ (fun x => 1 / r x) x ≤ (fun x => 1 / r x ^ 2 + 1) x
  beta_reduce; rw [← one_div_pow]; /-> ⊢ 1 / r x ≤ (1 / r x) ^ 2 + 1 -/ nlinarith [sq_nonneg (1 / r x - 1 / 2)]
lemma r2_ge (c x) : 0 ≤ r2 c x := by unfold r2; positivity

def Mol (t : ℝ) := molecule 14 7 (still ++ shifted t moving)
def Vnuc (t : ℝ) (y : Space) : ℝ := 9 * (1 / √(r2 (-2.309) y)) + 5 * (1 / √(r2 0 y)) + 1 / √(r2 t y)
def Enuc (t : ℝ) : ℝ := 45 / 2.309 + 5 / t + 9 / (t + 2.309)
lemma nrm_r2 (c : ℝ) (y : Space) : ‖y - !₂[0, 0, c]‖ = √(r2 c y) := by
  rw [← Real.sqrt_sq (norm_nonneg _), nsq]; /-> ⊢ √((y - !₂[0, 0, c]).ofLp 0 ^ 2 + (y - !₂[0, 0, c]).ofLp 1 ^ 2 + (y - !₂[0, 0, c]).ofLp 2 ^ 2) = √(r2 c y) -/ simp [r2]
lemma pot_eq {t : ℝ} (h : 0 < t) : (Mol t).potential = fun x => (∑ i, ∑ j ∈ Iio i, 1 / ‖x i - x j‖) - (∑ i, Vnuc t (x i)) + Enuc t := by
  have e : (!₂[0, 0, 0] + !₂[0, 0, t] : Space) = !₂[0, 0, t] := by ext i; /-> i : Fin 3  ⊢ (!₂[0, 0, 0] + !₂[0, 0, t]).ofLp i = !₂[0, 0, t].ofLp i -/ fin_cases i <;> simp
  have f (a b : ℝ) : √(r2 b !₂[0, 0, a]) = |a - b| := by simp [r2, Real.sqrt_sq_eq_abs]
  ext x
  --> x : Fin 14 → Space
  --> ⊢ (Mol t).potential x = ∑ i, ∑ j < i, 1 / ‖x i - x j‖ - ∑ i, Vnuc t (x i) + Enuc t
  simp only [Mol, molecule, coulomb, still, shifted, moving, List.map, List.cons_append, List.nil_append, e, nuclearRepulsion, nrm_r2, f, List.sum_cons, List.sum_nil, sum_sub_distrib]
  --> ⊢ ∑ x_1, ∑ j < x_1, 1 / ‖x x_1 - x j‖ - ∑ x_1, (5 / √(r2 0 (x x_1)) + (9 / √(r2 (-2.309) (x x_1)) + (1 / √(r2 t (x x_1)) + 0))) + (5 * 9 / |0 - -2.309| + (5 * 1 / |0 - t| + 0) + (9 * 1 / |-2.309 - t| + 0 + (0 + 0))) = ∑ x_1, ∑ j < x_1, 1 / ‖x x_1 - x j‖ - ∑ i, Vnuc t (x i) + Enuc t
  congr 1
  --> ⊢ ∑ x_1, ∑ j < x_1, 1 / ‖x x_1 - x j‖ - ∑ x_1, (5 / √(r2 0 (x x_1)) + (9 / √(r2 (-2.309) (x x_1)) + (1 / √(r2 t (x x_1)) + 0))) = ∑ x_1, ∑ j < x_1, 1 / ‖x x_1 - x j‖ - ∑ i, Vnuc t (x i)
  · congr 1; /-> ⊢ ∑ x_1, (5 / √(r2 0 (x x_1)) + (9 / √(r2 (-2.309) (x x_1)) + (1 / √(r2 t (x x_1)) + 0))) = ∑ i, Vnuc t (x i) -/ exact sum_congr rfl fun i _ => by unfold Vnuc; /-> i : Fin 14;  x✝ : i ∈ univ  ⊢ 5 / √(r2 0 (x i)) + (9 / √(r2 (-2.309) (x i)) + (1 / √(r2 t (x i)) + 0)) = 9 * (1 / √(r2 (-2.309) (x i))) + 5 * (1 / √(r2 0 (x i))) + 1 / √(r2 t (x i)) -/ ring
  --> ⊢ 5 * 9 / |0 - -2.309| + (5 * 1 / |0 - t| + 0) + (9 * 1 / |-2.309 - t| + 0 + (0 + 0)) = Enuc t
  · rw [abs_of_pos (by norm_num : (0 : ℝ) < 0 - -2.309), abs_of_neg (by linarith : 0 - t < 0), abs_of_neg (by linarith : -2.309 - t < 0), Enuc,
      show -(-2.309 - t) = t + 2.309 by ring]; /-> ⊢ 5 * 9 / (0 - -2.309) + (5 * 1 / -(0 - t) + 0) + (9 * 1 / (t + 2.309) + 0 + (0 + 0)) = 45 / 2.309 + 5 / t + 9 / (t + 2.309) -/ norm_num
lemma Reg.pot (g : Reg ψ) {t : ℝ} (h : 0 < t) : IW ψ (Mol t).potential := by
  have a (c i) : IW ψ fun x => 1 / √(r2 c (x i)) :=
    g.inv (by unfold r2; fun_prop) (fun _ => Real.sqrt_nonneg _) (by simpa only [Real.sq_sqrt (r2_ge _ _)] using (g.h1 i c).1)
  rw [pot_eq h]
  --> ⊢ IW ψ fun x => ∑ i, ∑ j < i, 1 / ‖x i - x j‖ - ∑ i, Vnuc t (x i) + Enuc t
  exact ((IW.sum _ fun i _ => IW.sum _ fun j h => g.inv (by fun_prop) (fun _ => norm_nonneg _) (g.h2 (mem_Iio.1 h).ne).1).sub
    (IW.sum _ fun i _ => (((a _ i).mul 9).add ((a _ i).mul 5)).add (a _ i))).add (g.iw (BM.const _))
lemma Reg.energy (g : Reg ψ) {t : ℝ} (h : 0 < t) : (Mol t).energy ψ = KN ψ / 2 + EW ψ (Mol t).potential := by
  have a (i k) : Integrable fun x => pdv ψ i k x ^ 2 := (g.d2 i k).integrable_sq
  have b (i) := integrable_finset_sum univ fun k _ => a i k
  --> b : ∀ (i : Fin 14), Integrable (fun a => ∑ i_1, pdv ψ i i_1 a ^ 2) volume
  have e (x) : kinetic (Mol t).mass ψ x = (∑ i, ∑ k, pdv ψ i k x ^ 2) / 2 := by simp only [kinetic, Mol, molecule, mul_one, sum_div, pdv]
  simp only [Particles.energy, e]
  --> ⊢ ∫ (x : Fin 14 → Space), (∑ i, ∑ k, pdv ψ i k x ^ 2) / 2 + (Mol t).potential x * ψ x ^ 2 = KN ψ / 2 + EW ψ (Mol t).potential
  rw [integral_add ((integrable_finset_sum univ fun i _ => b i).div_const 2) (g.pot h), (g.pot h).eq, integral_div, integral_finset_sum _ fun i _ => b i]
  --> ⊢ (∑ i, ∫ (a : Fin 14 → Space), ∑ i_1, pdv ψ i i_1 a ^ 2) / 2 + EW ψ (Mol t).potential = KN ψ / 2 + EW ψ (Mol t).potential
  simp only [KN, integral_finset_sum _ fun k _ => a _ k]
lemma pdv_cont (h : ContDiff ℝ (⊤ : ℕ∞) ψ) (i k) : Continuous (pdv ψ i k) := (h.continuous_fderiv (by simp)).clm_apply continuous_const
lemma Reg.cs (h : ContDiff ℝ (⊤ : ℕ∞) ψ) (c : HasCompactSupport ψ) : Reg ψ :=
  ⟨h, h.continuous.memLp_of_hasCompactSupport c, fun i k => (pdv_cont h i k).memLp_of_hasCompactSupport (c.fderiv_apply ℝ _)⟩

lemma cut_cont {f g : XN → ℝ} (c : Continuous f) (s : HasCompactSupport f) (h : Integrable g) :
    Continuous fun e : ℝ => LI fun x => f (e • x) * g x := by
  obtain ⟨C, hC⟩ := c.bounded_above_of_compact_support s
  --> C : ℝ;  hC : ∀ (x : Fin 14 → Space), ‖f x‖ ≤ C
  have i (e : ℝ) : Integrable fun x => f (e • x) * g x := BM.int ⟨(by fun_prop : Continuous fun x => f (e • x)).measurable, C, fun x => hC _⟩ h
  simp only [fun e => LI_eq (i e)]
  --> ⊢ Continuous fun e => ∫ (x : Fin 14 → Space), f (e • x) * g x
  refine continuous_of_dominated (bound := fun x => C * ‖g x‖) (fun e => (i e).1) (fun e => .of_forall fun x => ?_) (h.norm.const_mul C) (.of_forall fun x => by fun_prop)
  --> e : ℝ;  x : Fin 14 → Space  ⊢ ‖f (e • x) * g x‖ ≤ C * ‖g x‖
  rw [norm_mul]; /-> ⊢ ‖f (e • x)‖ * ‖g x‖ ≤ C * ‖g x‖ -/ exact mul_le_mul_of_nonneg_right (hC _) (norm_nonneg _)
lemma ex_bump : ∃ B : XN → ℝ, ContDiff ℝ (⊤ : ℕ∞) B ∧ HasCompactSupport B ∧ B 0 = 1 ∧ ∀ (π : Equiv.Perm (Fin 14)) x, B (x ∘ π) = B x := by
  let b : ContDiffBump (0 : Space) := ⟨1, 2, by norm_num, by norm_num⟩
  refine ⟨fun x => ∏ i, b (x i), contDiff_prod fun i _ => b.contDiff.comp (contDiff_apply ℝ _ i), ?_, ?_, fun π x => Equiv.prod_comp π fun i => b (x i)⟩
  --> ⊢ HasCompactSupport fun x => ∏ i, ↑b (x i)
  · refine HasCompactSupport.intro (isCompact_univ_pi fun _ => b.hasCompactSupport) fun x h => ?_
    --> x : Fin 14 → Space;  h : x ∉ Set.univ.pi fun x => tsupport ↑b  ⊢ ∏ i, ↑b (x i) = 0
    obtain ⟨i, hi⟩ : ∃ i, x i ∉ tsupport b := by simpa using h
    exact prod_eq_zero (mem_univ i) (image_eq_zero_of_notMem_tsupport hi)
  --> ⊢ (fun x => ∏ i, ↑b (x i)) 0 = 1
  · exact prod_eq_one fun i _ => b.one_of_mem_closedBall (by simp [b])
lemma cutoff (g : Reg ψ) (p : Pauli 7 ψ) {t U : ℝ} (ht : 0 < t) (n : 0 < ∫ x, ψ x ^ 2) (h : KN ψ / 2 + EW ψ (Mol t).potential < U * ∫ x, ψ x ^ 2) :
    ∃ φ, (Mol t).IsState φ ∧ (Mol t).energy φ < U := by
  obtain ⟨B, b1, b2, b3, b4⟩ := ex_bump
  --> B : (Fin 14 → Space) → ℝ;  b1 : ContDiff ℝ (↑⊤) B;  b2 : HasCompactSupport B;  b3 : B 0 = 1
  --> b4 : ∀ (π : Equiv.Perm (Fin 14)) (x : Fin 14 → Space), B (x ∘ ⇑π) = B x
  let P (e : ℝ) (x : XN) := B (e • x) * ψ x
  have s (e) : ContDiff ℝ (⊤ : ℕ∞) (P e) := (b1.comp (contDiff_const_smul e)).mul g.smo
  have bc := b1.continuous
  --> bc : Continuous B
  have cw {W} (h : IW ψ W) : Continuous fun e => EW (P e) W := by
    convert cut_cont (f := fun x => B x * B x) (bc.mul bc) b2.mul_left h using 2 with e
    --> e : ℝ  ⊢ EW (P e) W = LI fun x => B (e • x) * B (e • x) * (W x * ψ x ^ 2)
    exact LI_congr fun x => by simp only [P]; /-> x : Fin 14 → Space  ⊢ W x * (B (e • x) * ψ x) ^ 2 = B (e • x) * B (e • x) * (W x * ψ x ^ 2) -/ ring
  have d (e i k x) : pdv (P e) i k x = e * pdv B i k (e • x) * ψ x + B (e • x) * pdv ψ i k x := by
    have a : HasFDerivAt (fun x : XN => B (e • x)) _ x := (b1.differentiable (by simp) _).hasFDerivAt.comp x ((hasFDerivAt_id (𝕜 := ℝ) x).const_smul e)
    --> a : HasFDerivAt (fun x => B (e • x)) (fderiv ℝ B (e • x) ∘SL (e • ContinuousLinearMap.id ℝ (Fin 14 → Space))) x
    have b : HasFDerivAt (P e) _ x := a.mul (g.smo.differentiable (by simp) x).hasFDerivAt
    --> b : HasFDerivAt (P e) (B (e • x) • fderiv ℝ ψ x + ψ x • fderiv ℝ B (e • x) ∘SL (e • ContinuousLinearMap.id ℝ (Fin 14 → Space))) x
    rw [pdv, b.fderiv]; simp [pdv]; /-> ⊢ B (e • x) * (fderiv ℝ ψ x) (Pi.single i (EuclideanSpace.single k 1)) + ψ x * (e * (fderiv ℝ B (e • x)) (Pi.single i (EuclideanSpace.single k 1))) = e * (fderiv ℝ B (e • x)) (Pi.single i (EuclideanSpace.single k 1)) * ψ x + B (e • x) * (fderiv ℝ ψ x) (Pi.single i (EuclideanSpace.single k 1)) -/ ring
  have ck (i k) : Continuous fun e => LI fun x => pdv (P e) i k x ^ 2 := by
    have dc := pdv_cont b1 i k
    --> dc : Continuous (pdv B i k)
    have u := cut_cont (f := fun x => pdv B i k x * pdv B i k x) (dc.mul dc) (HasCompactSupport.mul_left (b2.fderiv_apply ℝ _)) g.l2.integrable_sq
    --> u : Continuous fun e => LI fun x => pdv B i k (e • x) * pdv B i k (e • x) * ψ x ^ 2
    have v := cut_cont (f := fun x => pdv B i k x * B x) (g := fun x => ψ x * pdv ψ i k x) (dc.mul bc) b2.mul_left (g.l2.integrable_mul (g.d2 i k))
    --> v : Continuous fun e => LI fun x => pdv B i k (e • x) * B (e • x) * (ψ x * pdv ψ i k x)
    have w := cut_cont (f := fun x => B x * B x) (bc.mul bc) b2.mul_left (g.d2 i k).integrable_sq
    --> w : Continuous fun e => LI fun x => B (e • x) * B (e • x) * pdv ψ i k x ^ 2
    refine ((((continuous_pow 2).mul u).add ((continuous_const_mul 2).mul v)).add w).congr fun e => ?_
    --> e : ℝ
    --> ⊢ ((((fun a => a ^ 2) * fun e => LI fun x => pdv B i k (e • x) * pdv B i k (e • x) * ψ x ^ 2) + (fun x => 2 * x) * fun e => LI fun x => pdv B i k (e • x) * B (e • x) * (ψ x * pdv ψ i k x)) + fun e => LI fun x => B (e • x) * B (e • x) * pdv ψ i k x ^ 2) e = LI fun x => pdv (P e) i k x ^ 2
    simp only [Pi.add_apply, Pi.mul_apply, ← LI_mul, ← LI_add, d]; /-> ⊢ (LI fun x => e ^ 2 * (… * ψ x ^ 2) + 2 * e * (pdv B i k (e • x) * B (e • x) * (ψ x * pdv ψ i k x)) + …) = LI fun x => (e * pdv B i k (e • x) * ψ x + B (e • x) * pdv ψ i k x) ^ 2 -/ exact LI_congr fun x => by ring
  have cn := cw (g.iw (BM.const 1))
  --> cn : Continuous fun e => EW (P e) fun x => 1
  have ce : Continuous fun e => (∑ i, ∑ k, LI fun x => pdv (P e) i k x ^ 2) / 2 + EW (P e) (Mol t).potential :=
    ((continuous_finset_sum _ fun i _ => continuous_finset_sum _ fun k _ => ck i k).div_const 2).add (cw (g.pot ht))
  have p0 : P 0 = ψ := by ext x; /-> x : Fin 14 → Space  ⊢ P 0 x = ψ x -/ simp [P, b3]
  have kn {ψ} (g : Reg ψ) : (∑ i, ∑ k, LI fun x => pdv ψ i k x ^ 2) = KN ψ := sum_congr rfl fun i _ => sum_congr rfl fun k _ => LI_eq (g.d2 i k).integrable_sq
  have e1 := ((continuous_const (y := (0 : ℝ))).continuousAt (x := (0 : ℝ))).eventually_lt cn.continuousAt (by rwa [p0, g.const, one_mul])
  --> e1 : ∀ᶠ (x : ℝ) in nhds 0, 0 < EW (P x) fun x => 1
  have e2 := (ce.continuousAt (x := 0)).eventually_lt (cn.const_mul U).continuousAt (by rwa [p0, g.const, one_mul, kn g])
  --> e2 : ∀ᶠ (x : ℝ) in nhds 0, (∑ i, ∑ k, LI fun x_1 => pdv (P x) i k x_1 ^ 2) / 2 + EW (P x) (Mol t).potential < U * EW (P x) fun x => 1
  obtain ⟨e, ⟨h1, h2⟩, (h3 : e ≠ 0)⟩ := (((e1.and e2).filter_mono (nhdsWithin_le_nhds (s := {0}ᶜ))).and self_mem_nhdsWithin).exists
  --> e : ℝ;  h3 : e ≠ 0;  h1 : 0 < EW (P e) fun x => 1
  --> h2 : (∑ i, ∑ k, LI fun x => pdv (P e) i k x ^ 2) / 2 + EW (P e) (Mol t).potential < U * EW (P e) fun x => 1
  have cs : HasCompactSupport (P e) := (b2.comp_smul h3).mul_right
  have r := Reg.cs (s e) cs
  --> r : Reg (P e)
  rw [r.const, one_mul] at h1 h2; rw [kn r, ← r.energy ht] at h2
  --> h1 : 0 < ∫ (x : Fin 14 → Space), P e x ^ 2
  --> h2 : (Mol t).energy (P e) < U * ∫ (x : Fin 14 → Space), P e x ^ 2
  have pp : Pauli 7 (P e) := fun i j a b x => by
    --> i j : Fin 14;  a : i ≠ j;  b : ↑i < 7 ↔ ↑j < 7;  x : Fin 14 → Space
    --> ⊢ P e (x ∘ ⇑(Equiv.swap i j)) = -P e x
    simp only [P]; rw [p i j a b, ← b4 (Equiv.swap i j) (e • x), mul_neg]; /-> ⊢ -(B (e • x ∘ ⇑(Equiv.swap i j)) * ψ x) = -(B ((e • x) ∘ ⇑(Equiv.swap i j)) * ψ x) -/ rfl
  have se := s e
  --> se : ContDiff ℝ (↑⊤) (P e)
  generalize P e = φ at h1 h2 cs pp se
  --> φ : (Fin 14 → Space) → ℝ;  h1 : 0 < ∫ (x : Fin 14 → Space), φ x ^ 2
  --> h2 : (Mol t).energy φ < U * ∫ (x : Fin 14 → Space), φ x ^ 2;  cs : HasCompactSupport φ
  --> pp : Pauli 7 φ;  se : ContDiff ℝ (↑⊤) φ
  obtain ⟨c, hc⟩ : ∃ c : ℝ, c ^ 2 = (∫ x, φ x ^ 2)⁻¹ := ⟨_, Real.sq_sqrt (inv_pos.2 h1).le⟩
  refine ⟨fun x => c * φ x, ⟨contDiff_const.mul se, cs.mul_left, fun i j a b x => by simp only [pp i j a b, mul_neg], ?_⟩, ?_⟩
  --> ⊢ ∫ (x : Fin 14 → Space), (fun x => c * φ x) x ^ 2 = 1
  · simp only [mul_pow, integral_const_mul, hc]; /-> ⊢ (∫ (x : Fin 14 → Space), φ x ^ 2)⁻¹ * ∫ (a : Fin 14 → Space), φ a ^ 2 = 1 -/ exact inv_mul_cancel₀ h1.ne'
  --> ⊢ ((Mol t).energy fun x => c * φ x) < U
  · have : (Mol t).energy (fun x => c * φ x) = c ^ 2 * (Mol t).energy φ := by
      simp only [Particles.energy, ← integral_const_mul]; congr 1; ext x
      --> x : Fin 14 → Space
      --> ⊢ kinetic (Mol t).mass (fun x => c * φ x) x + (Mol t).potential x * (c * φ x) ^ 2 = c ^ 2 * (kinetic (Mol t).mass φ x + (Mol t).potential x * φ x ^ 2)
      simp only [kinetic, fderiv_const_mul (se.differentiable (by simp) x), ContinuousLinearMap.smul_apply, smul_eq_mul, mul_pow, mul_div_assoc, ← mul_sum]; /-> ⊢ c ^ 2 * ∑ i, ∑ i_1, (fderiv ℝ φ x) (Pi.single i (EuclideanSpace.single i_1 1)) ^ 2 / (2 * (Mol t).mass i) + (Mol t).potential x * (c ^ 2 * φ x ^ 2) = c ^ 2 * (∑ i, ∑ k, (fderiv ℝ φ x) (Pi.single i (EuclideanSpace.single k 1)) ^ 2 / (2 * (Mol t).mass i) + (Mol t).potential x * φ x ^ 2) -/ ring
    rw [this, hc, inv_mul_lt_iff₀ h1]; /-> ⊢ (Mol t).energy φ < (∫ (x : Fin 14 → Space), φ x ^ 2) * U -/ linarith
end

end

-- MODULE LowFin
section
noncomputable section
open MeasureTheory Finset Numerics

lemma exp_lip {s : ℝ} (h : 0 ≤ s) : |Real.exp (-s) - 1| ≤ s := by
  rw [abs_le]; /-> ⊢ -s ≤ Real.exp (-s) - 1 ∧ Real.exp (-s) - 1 ≤ s -/ constructor <;> linarith [Real.add_one_le_exp (-s), Real.exp_le_one_iff.2 (neg_nonpos.2 h)]
lemma G_conv {a : ℝ} (ha : 0 ≤ a) {θ : ℝ} (h0 : 0 ≤ θ) (h1 : θ ≤ 1) (c d x) :
    G a (c + θ * d) x ≤ Real.exp (a * d ^ 2 / 4) * ((1 - θ) * G a c x + θ * G a (c + d) x) := by
  have := convexOn_exp.2 (Set.mem_univ (-(a * r2 c x))) (Set.mem_univ (-(a * r2 (c + d) x))) (sub_nonneg.2 h1) h0 (by ring)
  --> this : Real.exp ((1 - θ) • -(a * r2 c x) + θ • -(a * r2 (c + d) x)) ≤ (1 - θ) • Real.exp (-(a * r2 c x)) + θ • Real.exp (-(a * r2 (c + d) x))
  refine le_trans ?_ (mul_le_mul_of_nonneg_left this (Real.exp_pos _).le)
  --> ⊢ G a (c + θ * d) x ≤ Real.exp (a * d ^ 2 / 4) * Real.exp ((1 - θ) • -(a * r2 c x) + θ • -(a * r2 (c + d) x))
  rw [← Real.exp_add]; refine Real.exp_le_exp.2 ?_
  --> ⊢ -(a * r2 (c + θ * d) x) ≤ a * d ^ 2 / 4 + ((1 - θ) • -(a * r2 c x) + θ • -(a * r2 (c + d) x))
  simp only [r2, smul_eq_mul]; /-> ⊢ -(a * (x.ofLp 0 ^ 2 + x.ofLp 1 ^ 2 + (x.ofLp 2 - (c + θ * d)) ^ 2)) ≤ a * d ^ 2 / 4 + ((1 - θ) * -(a * (x.ofLp 0 ^ 2 + x.ofLp 1 ^ 2 + (x.ofLp 2 - c) ^ 2)) + θ * -(a * (x.ofLp 0 ^ 2 + x.ofLp 1 ^ 2 + (x.ofLp 2 - (c + d)) ^ 2))) -/ nlinarith [mul_nonneg ha (sq_nonneg (d * (θ - 1 / 2)))]
lemma inv_conv {m a d θ : ℝ} (hm : 0 < m) (ha : m ≤ a) (hd : 0 ≤ d) (h0 : 0 ≤ θ) :
    (1 - θ) * (1 / a) + θ * (1 / (a + d)) - 1 / (a + θ * d) ≤ d ^ 2 / 4 / (m * m * m) := by
  have : 0 < a := by linarith
  rw [show (1 - θ) * (1 / a) + θ * (1 / (a + d)) - 1 / (a + θ * d) = θ * (1 - θ) * d ^ 2 / (a * (a + d) * (a + θ * d)) by field_simp; /-> ⊢ ((1 - θ) * (a + d) + θ * a) * (a + θ * d) - a * (a + d) = θ * (1 - θ) * d ^ 2 -/ ring]
  --> ⊢ θ * (1 - θ) * d ^ 2 / (a * (a + d) * (a + θ * d)) ≤ d ^ 2 / 4 / (m * m * m)
  refine div_le_div₀ (by positivity) (by nlinarith [sq_nonneg (d * (θ - 1 / 2))]) (by positivity) ?_
  --> ⊢ m * m * m ≤ a * (a + d) * (a + θ * d)
  gcongr <;> nlinarith

variable [FF]
def gR (r : ℝ) : ℝ := ∑ g ∈ range ngL, gbL g * Real.exp (-(gaL g * r ^ 2))
def wS (r : ℝ) : ℝ := 1 / r + wc - ∑ k ∈ range 4, wb k * Real.exp (-(wa k * r ^ 2))
lemma gR_wS {r : ℝ} (h : 0 < r) : 0 ≤ wS r ∧ 1 ≤ gR r * wS r := by
  have a (k) : 0 ≤ wa k := le_max_of_le_right (by norm_num)
  have b (g) : 0 ≤ gaL g := abs_nonneg _
  constructor
  --> ⊢ 0 ≤ wS r
  · have := (((RL.base (N := 1) 1 1 0 le_rfl le_rfl).add (RL.base wc 0 0 le_rfl (by omega))).add (RL.sum' 4 fun k _ => RL.base (-wb k) 0 (wa k) (a k) (by omega))).pos FF.wker h
    --> this : 0 ≤ 1 * rv 1 0 r + wc * rv 0 0 r + ∑ i ∈ range 4, -wb i * rv 0 (wa i) r
    simp only [rv00, rv10] at this
    --> this : 0 ≤ 1 * (1 / r) + wc * 1 + ∑ i ∈ range 4, -wb i * rv 0 (wa i) r
    simp only [rv, pow_zero, div_one, neg_mul, sum_neg_distrib] at this; unfold wS; /-> this : 0 ≤ 1 * (1 / r) + wc * 1 + -∑ x ∈ range 4, wb x * Real.exp (-(wa x * r ^ 2))  ⊢ 0 ≤ 1 / r + wc - ∑ k ∈ range 4, wb k * Real.exp (-(wa k * r ^ 2)) -/ linarith
  --> ⊢ 1 ≤ gR r * wS r
  · have := ((RL.sum' (N := 1) ngL fun g _ => ((RL.base (gbL g) 1 (gaL g) (b g) le_rfl).add (RL.base (gbL g * wc) 0 (gaL g) (b g) (by omega))).add
      (RL.sum' 4 fun k _ => RL.base (-(gbL g * wb k)) 0 (gaL g + wa k) (add_nonneg (b g) (a k)) (by omega))).add (RL.base (-1) 0 0 le_rfl (by omega))).pos FF.gker h
    --> this : 0 ≤ ∑ i ∈ range ngL, (gbL i * rv 1 (gaL i) r + gbL i * wc * rv 0 (gaL i) r + ∑ i_1 ∈ range 4, -(gbL i * wb i_1) * rv 0 (gaL i + wa i_1) r) + -1 * rv 0 0 r
    rw [rv00, mul_one, le_add_neg_iff_le] at this
    --> this : 1 ≤ ∑ i ∈ range ngL, (gbL i * rv 1 (gaL i) r + gbL i * wc * rv 0 (gaL i) r + ∑ i_1 ∈ range 4, -(gbL i * wb i_1) * rv 0 (gaL i + wa i_1) r)
    refine this.trans_eq ?_
    --> ⊢ ∑ i ∈ range ngL, (gbL i * rv 1 (gaL i) r + gbL i * wc * rv 0 (gaL i) r + ∑ i_1 ∈ range 4, -(gbL i * wb i_1) * rv 0 (gaL i + wa i_1) r) = gR r * wS r
    rw [gR, sum_mul]; refine sum_congr rfl fun g _ => ?_
    --> g : ℕ;  x✝ : g ∈ range ngL
    --> ⊢ gbL g * rv 1 (gaL g) r + gbL g * wc * rv 0 (gaL g) r + ∑ i ∈ range 4, -(gbL g * wb i) * rv 0 (gaL g + wa i) r = gbL g * Real.exp (-(gaL g * r ^ 2)) * wS r
    simp only [rv, wS, sum_range_succ, sum_range_zero, add_mul, neg_add, Real.exp_add]; ring
lemma gR_low : ∃ δ > 0, ∀ r, 0 ≤ r → δ ≤ gR r := by
  obtain ⟨C, c1, hC⟩ : ∃ C, 1 ≤ C ∧ ∀ r, |gR r - gR 0| ≤ C * r ^ 2 := by
    refine ⟨max 1 (∑ g ∈ range ngL, |gbL g| * gaL g), le_max_left _ _, fun r => le_trans ?_ (mul_le_mul_of_nonneg_right (le_max_right _ _) (sq_nonneg r))⟩
    --> r : ℝ  ⊢ |gR r - gR 0| ≤ (∑ g ∈ range ngL, |gbL g| * gaL g) * r ^ 2
    rw [gR, gR, ← sum_sub_distrib, sum_mul]; refine (abs_sum_le_sum_abs _ _).trans (sum_le_sum fun g _ => ?_)
    --> g : ℕ;  x✝ : g ∈ range ngL
    --> ⊢ |gbL g * Real.exp (-(gaL g * r ^ 2)) - gbL g * Real.exp (-(gaL g * 0 ^ 2))| ≤ |gbL g| * gaL g * r ^ 2
    rw [← mul_sub, abs_mul, mul_assoc]; refine mul_le_mul_of_nonneg_left ?_ (abs_nonneg _)
    --> ⊢ |Real.exp (-(gaL g * r ^ 2)) - Real.exp (-(gaL g * 0 ^ 2))| ≤ gaL g * r ^ 2
    simpa using exp_lip (mul_nonneg (show 0 ≤ gaL g from abs_nonneg _) (sq_nonneg r))
  obtain ⟨M, m1, hM⟩ : ∃ M, 1 ≤ M ∧ 1 + wc ≤ M := ⟨_, le_max_left _ _, le_max_right _ _⟩
  obtain ⟨s, s0, hs⟩ : ∃ s > 0, 3 * C * M * s = 1 := ⟨1 / (3 * C * M), by positivity, by field_simp⟩
  have cm : 1 ≤ C * M := by nlinarith
  have s1 : s ≤ 1 := by nlinarith
  have p : 0 < C * s ^ 2 := by positivity
  have far (r) (h : s ≤ r) : 3 * (C * s ^ 2) ≤ gR r := by
    obtain ⟨a, b⟩ := gR_wS (s0.trans_le h)
    --> a : 0 ≤ wS r;  b : 1 ≤ gR r * wS r
    have g0 : 0 < gR r := by by_contra k; /-> k : ¬0 < gR r  ⊢ False -/ nlinarith
    have w : wS r ≤ M / s := by
      have : 0 ≤ ∑ k ∈ range 4, wb k * Real.exp (-(wa k * r ^ 2)) := sum_nonneg fun k hk => (mul_pos (FF.feat.2.1 k (mem_range.1 hk)) (Real.exp_pos _)).le
      have b := one_div_le_one_div_of_le s0 h
      --> b : 1 / r ≤ 1 / s
      have c : M - 1 ≤ (M - 1) / s := le_div_self (by linarith) s0 s1
      rw [sub_div] at c; unfold wS; /-> c : M - 1 ≤ M / s - 1 / s  ⊢ 1 / r + wc - ∑ k ∈ range 4, wb k * Real.exp (-(wa k * r ^ 2)) ≤ M / s -/ linarith
    have : 3 * (C * s ^ 2) * (M / s) = 1 := by rw [← hs]; /-> ⊢ 3 * (C * s ^ 2) * (M / s) = 3 * C * M * s -/ field_simp
    exact le_of_mul_le_mul_right (a := M / s) (by rw [this]; nlinarith) (by positivity)
  refine ⟨_, p, fun r hr => ?_⟩
  --> r : ℝ;  hr : 0 ≤ r  ⊢ C * s ^ 2 ≤ gR r
  rcases le_total s r with h | h; /-> h : s ≤ r -/ · linarith [far r h]
  --> h : r ≤ s
  have : C * r ^ 2 ≤ C * s ^ 2 := by gcongr
  linarith [far s le_rfl, (abs_le.1 (hC r)).1, (abs_le.1 (hC s)).2]
lemma ex_K : ∃ K c, BK K ∧ (∀ x, K x x = c) ∧ (∀ x y, K x y = K y x) ∧ (∀ x y, 0 ≤ K x y ∧ 1 ≤ KrL x y * K x y) ∧
    ∀ x y, 0 < ‖x - y‖ → Wl x y + K x y - wc ≤ 1 / ‖x - y‖ := by
  obtain ⟨δ, d0, h⟩ := gR_low
  --> δ : ℝ;  d0 : δ > 0;  h : ∀ (r : ℝ), 0 ≤ r → δ ≤ gR r
  have e (x y) : KrL x y = gR ‖x - y‖ := rfl
  have p (x y : Space) : 0 < gR ‖x - y‖ := d0.trans_le (h _ (norm_nonneg _))
  refine ⟨fun x y => 1 / gR ‖x - y‖, 1 / gR 0, ⟨measurable_const.div KrL_ker.cont.measurable, 1 / δ, fun z => ?_⟩, by simp, fun x y => by simp only [norm_sub_rev x y],
    fun x y => ⟨(one_div_pos.2 (p x y)).le, (mul_one_div_cancel (p x y).ne').ge⟩, fun x y k => ?_⟩
  --> z : Space × Space  ⊢ |(fun p => (fun x y => 1 / gR ‖x - y‖) p.1 p.2) z| ≤ 1 / δ
  · rw [abs_of_pos (one_div_pos.2 (p _ _))]; /-> ⊢ 1 / gR ‖z.1 - z.2‖ ≤ 1 / δ -/ exact one_div_le_one_div_of_le d0 (h _ (norm_nonneg _))
  --> x y : Space;  k : 0 < ‖x - y‖  ⊢ Wl x y + (fun x y => 1 / gR ‖x - y‖) x y - wc ≤ 1 / ‖x - y‖
  · have : 1 / gR ‖x - y‖ ≤ 1 / ‖x - y‖ + wc - Wl x y := (div_le_iff₀' (p x y)).2 (gR_wS k).2
    linarith

def Vo (t : ℝ) (x : Space) : ℝ := ∑ k ∈ range (KS + KH), mb k * G (ma k) (Pt t (mc k)) x
def Vf (x : Space) : ℝ := ∑ j ∈ range nJ, fm j * ff j x
lemma nuc_le (t : ℝ) {x : Space} (hx : ∀ c, 0 < r2 c x) :
    Vnuc t x ≤ Vo t x + Vt t x + Vf x + ∑ c ∈ range 4, eps c * (1 / r2 (Pt t c) x) - ∑ c ∈ range 4, k0 c := by
  have H := sum_nonneg (s := range 4) fun c hc => (((((((RL.sum' (N := 2) (KS + KH) fun k _ => RL.ite (mc k = c) (RL.base (mb k) 0 (ma k) (ma_nn k) (by omega))).add
    (RL.sum' (KT c) fun k hk => RL.base (tb c k) 0 (ta c k) (ta_nn (mem_range.1 hc) hk) (by omega))).add
    (RL.sum' nJ fun j _ => RL.ite (fcd j = c ∧ fm j ≠ 0) (RL.base (fm j) 0 (fa j) (fa_nn j) (by omega)))).add (RL.base (eps c) 2 0 le_rfl le_rfl)).add
    (RL.base (-chg c) 1 0 le_rfl (by omega))).add (RL.base (-k0 c) 0 0 le_rfl (by omega))).pos (FF.nuc c (mem_range.1 hc)) (Real.sqrt_pos.2 (hx (Pt t c))))
  --> H : 0 ≤ ∑ i ∈ range 4, (((∑ i_1 ∈ range (KS + KH), if mc i_1 = i then mb i_1 * rv 0 (ma i_1) √(r2 (Pt t i) x) else 0) + ∑ i_1 ∈ range (KT i), tb i i_1 * rv 0 (ta i i_1) √(r2 (Pt t i) x) + ∑ i_1 ∈ range nJ, if fcd i_1 = i ∧ fm i_1 ≠ 0 then fm i_1 * rv 0 (fa i_1) √(r2 (Pt t i) x) else 0) + eps i * rv 2 0 √(r2 (Pt t i) x) + -chg i * rv 1 0 √(r2 (Pt t i) x) + -k0 i * rv 0 0 √(r2 (Pt t i) x))
  simp only [rv00, rv10, rv20] at H
  --> H : 0 ≤ ∑ x_1 ∈ range 4, (((∑ i ∈ range (KS + KH), if mc i = x_1 then mb i * rv 0 (ma i) √(r2 (Pt t x_1) x) else 0) + ∑ i ∈ range (KT x_1), tb x_1 i * rv 0 (ta x_1 i) √(r2 (Pt t x_1) x) + ∑ i ∈ range nJ, if fcd i = x_1 ∧ fm i ≠ 0 then fm i * rv 0 (fa i) √(r2 (Pt t x_1) x) else 0) + eps x_1 * (1 / √(r2 (Pt t x_1) x) ^ 2) + -chg x_1 * (1 / √(r2 (Pt t x_1) x)) + -k0 x_1 * 1)
  simp only [rvG, Real.sq_sqrt (hx _).le, neg_mul, sum_neg_distrib, sum_add_distrib, mul_one] at H
  have a : ∑ c ∈ range 4, ∑ k ∈ range (KS + KH), (if mc k = c then mb k * G (ma k) (Pt t c) x else 0) = Vo t x := by
    rw [sum_comm]; /-> ⊢ (∑ y ∈ range (KS + KH), ∑ x_1 ∈ range 4, if mc y = x_1 then mb y * G (ma y) (Pt t x_1) x else 0) = Vo t x -/ simp [Vo, mc_lt]
  have b : ∑ c ∈ range 4, ∑ j ∈ range nJ, (if fcd j = c ∧ fm j ≠ 0 then fm j * G (fa j) (Pt t c) x else 0) = Vf x := by
    rw [sum_comm]; refine sum_congr rfl fun j hj => ?_
    --> j : ℕ;  hj : j ∈ range nJ
    --> ⊢ (∑ x_1 ∈ range 4, if fcd j = x_1 ∧ fm j ≠ 0 then fm j * G (fa j) (Pt t x_1) x else 0) = fm j * ff j x
    obtain ⟨-, u, v⟩ := FF.feat.2.2 j (mem_range.1 hj)
    --> u : fcd j < 3;  v : fm j = 0 ∨ ft j = 0 ∧ fo j = 0
    by_cases h : fm j = 0; /-> h : fm j = 0 -/ · simp [h]
    --> h : ¬fm j = 0
    obtain ⟨v, w⟩ := v.resolve_left h
    --> v : ft j = 0;  w : fo j = 0
    have h0 : Hh 0 x = 1 := by simp [Hh, Numerics.mt, hc]
    simp [h, show fcd j < 4 by omega, ff, prim, v, h0, fz, w, Pt, u.ne]
  have c : ∑ c ∈ range 4, chg c * (1 / √(r2 (Pt t c) x)) = Vnuc t x := by simp [sum_range_succ, chg, Pt, cen, Vnuc]
  rw [a, b, c] at H; unfold Vt; /-> H : 0 ≤ Vo t x + ∑ x_1 ∈ range 4, ∑ x_2 ∈ range (KT x_1), tb x_1 x_2 * G (ta x_1 x_2) (Pt t x_1) x + Vf x + ∑ x_1 ∈ range 4, eps x_1 * (1 / r2 (Pt t x_1) x) + -Vnuc t x + -∑ x ∈ range 4, k0 x  ⊢ Vnuc t x ≤ Vo t x + ∑ e ∈ range 4, ∑ k ∈ range (KT e), tb e k * G (ta e k) (Pt t e) x + Vf x + … - ∑ c ∈ range 4, k0 c -/ linarith
lemma ex_grid {t : ℝ} (h : t ∈ Set.Icc (2.1 : ℝ) 3) : ∃ j θ, j < nt ∧ 0 ≤ θ ∧ θ ≤ 1 ∧ t = tg j + θ * (0.9 / nt) := by
  have n0 : 0 < nt := FF.pot.1
  have n : (0 : ℝ) < nt := by exact_mod_cast n0
  obtain ⟨s, s0, s1, e⟩ : ∃ s : ℝ, 0 ≤ s ∧ s ≤ nt ∧ t = 2.1 + 0.9 / nt * s :=
    ⟨(t - 2.1) / 0.9 * nt, mul_nonneg (div_nonneg (sub_nonneg.2 h.1) (by norm_num)) n.le, mul_le_of_le_one_left n.le ((div_le_one (by norm_num)).2 (by have := h.2; norm_num at this ⊢; linarith)), by field_simp; /-> ⊢ t = 2.1 + (t - 2.1) -/ ring⟩
  rcases s1.lt_or_eq with k | k
  --> k : s < ↑nt
  · exact ⟨⌊s⌋₊, s - ⌊s⌋₊, (Nat.floor_lt s0).2 k, by linarith [Nat.floor_le s0], by linarith [Nat.lt_floor_add_one s], by rw [e, tg]; /-> ⊢ 2.1 + 0.9 / ↑nt * s = 2.1 + 0.9 / ↑nt * ↑⌊s⌋₊ + (s - ↑⌊s⌋₊) * (0.9 / ↑nt) -/ ring⟩
  --> k : s = ↑nt
  · exact ⟨nt - 1, 1, by omega, zero_le_one, le_rfl, by rw [e, tg, k, Nat.cast_pred n0]; /-> ⊢ 2.1 + 0.9 / ↑nt * ↑nt = 2.1 + 0.9 / ↑nt * (↑nt - 1) + 1 * (0.9 / ↑nt) -/ ring⟩
omit [FF] in
lemma G_bm {a : ℝ} (h : 0 ≤ a) (c) : BM (G a c) :=
  ⟨(G_mu h c).cont.measurable, 1, fun x => by rw [G, Real.abs_exp]; /-> ⊢ Real.exp (-(a * r2 c x)) ≤ 1 -/ exact Real.exp_le_one_iff.2 (neg_nonpos.2 (mul_nonneg h (r2_ge _ _)))⟩
omit [FF] in
lemma BM.sumr {f : ℕ → Fn} (n) (h : ∀ i < n, BM (f i)) : BM fun x => ∑ i ∈ range n, f i x := by
  simp only [Finset.sum_range]; /-> ⊢ BM fun x => ∑ i, f (↑i) x -/ exact BM.sum fun i => h i i.2
lemma Vm_bm (j) : BM (Vm j) := BM.sumr _ fun k _ => (BM.const _).mul (G_bm (ma_nn k) _)
lemma Vt_bm (t) : BM (Vt t) := BM.sumr _ fun _ he => BM.sumr _ fun _ hk => (BM.const _).mul (G_bm (ta_nn he hk) _)
lemma Vf_bm : BM Vf := BM.sumr _ fun j hj => (BM.const _).mul (Sm.pr _ _ (fa_pos hj)).bm

theorem lower_state {t : ℝ} (h : t ∈ Set.Icc (2.1 : ℝ) 3) {ψ} (s : (Mol t).IsState ψ) : LBv ≤ (Mol t).energy ψ := by
  have t0 : 0 < t := by linarith [h.1]
  have g := Reg.cs s.1 s.2.1
  --> g : Reg ψ
  obtain ⟨F, d, a, hs, r⟩ := lower_lift s.1 s.2.1 s.2.2.1
  --> F : List (Space × Fin 2) → ℝ;  d : Dom F;  a : AS F
  --> hs : ∀ (σ : Fin 2) (l : List (Space × Fin 2)), Sm (sl F σ l);  r : SRel F ψ
  obtain ⟨Z, z0, zn, zi, zk, z1, z2⟩ := spin_core d a hs r g
  --> Z : ℝ;  z0 : 0 < Z;  zn : (In 14 fun l => F l * F l) = Z * ∫ (x : Fin 14 → Space), ψ x ^ 2
  --> zi : Ig1 F fun u => Kin u u;  zk : (E1 F fun u => Kin u u) = Z * KN ψ
  --> z1 : ∀ (v : Space → ℝ), BM v → E1 F (PV v) = Z * ∫ (x : Fin 14 → Space), (∑ i, v (x i)) * ψ x ^ 2
  --> z2 : ∀ (K : Space → Space → ℝ) (c : ℝ), BK K → (∀ (x : Space), K x x = c) → (∀ (x y : Space), K x y = K y x) → E2 F K / 2 = Z * ∫ (x : Fin 14 → Space), (∑ i, ∑ j < i, K (x i) (x j)) * ψ x ^ 2
  obtain ⟨K, kc, kb, kd, ks, kp, kl⟩ := ex_K
  --> K : Space → Space → ℝ;  kc : ℝ;  kb : BK K;  kd : ∀ (x : Space), K x x = kc
  --> ks : ∀ (x y : Space), K x y = K y x;  kp : ∀ (x y : Space), 0 ≤ K x y ∧ 1 ≤ KrL x y * K x y
  --> kl : ∀ (x y : Space), 0 < ‖x - y‖ → Wl x y + K x y - wc ≤ 1 / ‖x - y‖
  have i1 {v} (h : BM v) : IW ψ fun x => ∑ i, v (x i) := g.iw (BM.sum h.one)
  have i2 {K} (h : BK K) : IW ψ fun x => ∑ i, ∑ j ∈ Iio i, K (x i) (x j) := g.iw (BM.sum fun i => BM.sum (h.two i))
  have main {j} (hj : j < nt + 1) (hd : (t - tg j) ^ 2 ≤ (0.9 / nt) ^ 2) :
      0 ≤ tau * KN ψ - EW ψ (fun x => ∑ i, Vm j (x i)) - EW ψ (fun x => ∑ i, Vt t (x i)) - EW ψ (fun x => ∑ i, Vf (x i))
        + EW ψ (fun x => ∑ i, ∑ j ∈ Iio i, Wl (x i) (x j)) + EW ψ (fun x => ∑ i, ∑ j ∈ Iio i, K (x i) (x j))
        + Enuc (tg j) - 0.17 * (0.9 / nt) ^ 2 + 14 * ∑ c ∈ range 4, k0 c - 91 * wc - LBv := by
    have A := ((((zi.mul tau).sub (Ig1.pv d (Vm_bm j))).sub (Ig1.pv d (Vt_bm t))).add (Ig1.pv d (BM.const c2))).add (Ig1.qnl d j) |>.pos hs
      fun u su => by rw [PV_const']; /-> u : Space → ℝ;  su : Sm u  ⊢ 0 ≤ tau * Kin u u - PV (Vm j) u - PV (Vt t) u + c2 * (ip u) u + Qnl j u -/ exact one_body hj hd su
    --> A : 0 ≤ E1 F fun u => tau * Kin u u - PV (Vm j) u - PV (Vt t) u + PV (fun x => c2) u + Qnl j u
    simp only [E1_add, E1_sub, E1_mul] at A
    --> A : 0 ≤ (tau * E1 F fun u => Kin u u) - E1 F (PV (Vm j)) - E1 F (PV (Vt t)) + E1 F (PV fun x => c2) + E1 F (Qnl j)
    have B := many_body d a kb kp j
    --> B : (∑ i ∈ range nJ, fm i * E1 F (PV (ff i)) + E1 F (Qnl j) - Cmany j * In 14 fun l => F l * F l) ≤ E2 F Wl / 2 + E2 F K / 2
    have e : ∑ i ∈ range nJ, fm i * E1 F (PV (ff i)) = E1 F (PV Vf) := by
      simp only [← E1_mul, ← E1_sum]; congr 1; ext u; unfold Vf; /-> u : Space → ℝ  ⊢ ∑ i ∈ range nJ, fm i * PV (ff i) u = PV (fun x => ∑ j ∈ range nJ, fm j * ff j x) u -/ simp only [PV_sum', PV_mul']
    rw [e, z1 _ Vf_bm, (i1 Vf_bm).eq, z2 K kc kb kd ks, (i2 kb).eq, z2 Wl _ Wl_bk Wl_diag (fun x y => by simp only [Wl, Kg_comm _ x y]), (i2 Wl_bk).eq, zn, s.2.2.2] at B
    --> B : (Z * EW ψ fun x => ∑ i, Vf (x i)) + E1 F (Qnl j) - Cmany j * (Z * 1) ≤ (Z * EW ψ fun x => ∑ i, ∑ j < i, Wl (x i) (x j)) + Z * EW ψ fun x => ∑ i, ∑ j < i, K (x i) (x j)
    rw [zk, z1 _ (Vm_bm j), z1 _ (Vt_bm t), z1 _ (BM.const c2), (i1 (Vm_bm j)).eq, (i1 (Vt_bm t)).eq, integral_const_mul, s.2.2.2, show ∑ _i : Fin 14, c2 = 14 * c2 by simp] at A
    --> A : 0 ≤ ((tau * (Z * KN ψ) - Z * EW ψ fun x => ∑ i, Vm j (x i)) - Z * EW ψ fun x => ∑ i, Vt t (x i)) + Z * (14 * c2 * 1) + E1 F (Qnl j)
    have L : LBv ≤ Enuc (tg j) - 0.17 * (0.9 / nt) ^ 2 + 14 * (∑ c ∈ range 4, k0 c - c2) - Cmany j - 91 * wc := by
      have := FF.lb j hj
      --> this : LBv ≤ enuc (tg j) - 0.17 * (0.9 / ↑nt) ^ 2 + 14 * (∑ c ∈ range 4, k0 c - c2) - 2 * ∑ p ∈ range nL, ∑ q ∈ range nL, NN j p q * SL p q - (∑ i ∈ range nJ, ∑ k ∈ range nJ, fm i * fO i k * fm k) / 2 - K0 0 - 7 * ∑ k ∈ range 4, wb k - 91 * wc
      unfold Cmany; rw [show Enuc (tg j) = enuc (tg j) from rfl]; /-> ⊢ LBv ≤ enuc (tg j) - 0.17 * (0.9 / ↑nt) ^ 2 + 14 * (∑ c ∈ range 4, k0 c - c2) - (2 * ∑ p ∈ range nL, ∑ q ∈ range nL, NN j p q * SL p q + (∑ i ∈ range nJ, ∑ k ∈ range nJ, fm i * fO i k * fm k) / 2 + K0 0 + 7 * ∑ k ∈ range 4, wb k) - 91 * wc -/ linarith
    refine nonneg_of_mul_nonneg_right ?_ z0
    --> ⊢ 0 ≤ Z * (… - LBv)
    linarith [mul_le_mul_of_nonneg_left L z0.le]
  obtain ⟨j, θ, hj, h0, h1, e⟩ := ex_grid h
  --> j : ℕ;  θ : ℝ;  hj : j < nt;  h0 : 0 ≤ θ;  h1 : θ ≤ 1;  e : t = tg j + θ * (0.9 / ↑nt)
  have tj : tg (j + 1) = tg j + 0.9 / nt := by simp only [tg]; push_cast; /-> ⊢ 2.1 + 0.9 / ↑nt * (↑j + 1) = 2.1 + 0.9 / ↑nt * ↑j + 0.9 / ↑nt -/ ring
  have vo (x) : Vo t x ≤ (1 - θ) * Vm j x + θ * Vm (j + 1) x := by
    simp only [Vo, Vm, mul_sum, ← sum_add_distrib]; refine sum_le_sum fun k hk => ?_
    --> k : ℕ;  hk : k ∈ range (KS + KH)
    --> ⊢ mb k * G (ma k) (Pt t (mc k)) x ≤ (1 - θ) * (me k * G (ma k) (mp j k) x) + θ * (me k * G (ma k) (mp (j + 1) k) x)
    by_cases l : k < KS
    --> l : k < KS
    · have : mc k ≠ 3 := by simp only [mc, l, if_true]; omega
      simp only [me, Numerics.mp, Numerics.pos, Pt, l, this, if_true, if_false]; /-> ⊢ mb k * G (ma k) (cen (mc k)) x ≤ (1 - θ) * (mb k * G (ma k) (cen (mc k)) x) + θ * (mb k * G (ma k) (cen (mc k)) x) -/ linarith
    --> l : ¬k < KS
    · have : mc k = 3 := by simp only [mc, l, if_false]
      have m : 0 ≤ mb k := by have := FF.pot.2.2.1 (k - KS) (by have := mem_range.1 hk; omega); /-> this : 0 ≤ mb (KS + (k - KS)) -/ rwa [show KS + (k - KS) = k by omega] at this
      simp only [me, Numerics.mp, Numerics.pos, Pt, l, this, if_true, if_false, tj, e]
      --> ⊢ mb k * G (ma k) (tg j + θ * (0.9 / ↑nt)) x ≤ (1 - θ) * (mb k * Real.exp (ma k * (0.9 / ↑nt) ^ 2 / 4) * G (ma k) (tg j) x) + θ * (mb k * Real.exp (ma k * (0.9 / ↑nt) ^ 2 / 4) * G (ma k) (tg j + 0.9 / ↑nt) x)
      linarith [mul_le_mul_of_nonneg_left (G_conv (ma_nn k) h0 h1 (tg j) (0.9 / nt) x) m]
  have dd : (0 : ℝ) ≤ 0.9 / nt := by positivity
  generalize (0.9 / nt : ℝ) = δ at *
  --> δ : ℝ
  --> main : ∀ {j : ℕ}, j < nt + 1 → (t - tg j) ^ 2 ≤ δ ^ 2 → 0 ≤ … - 0.17 * δ ^ 2 + 14 * ∑ c ∈ range 4, k0 c - 91 * wc - LBv
  --> e : t = tg j + θ * δ;  tj : tg (j + 1) = tg j + δ;  dd : 0 ≤ δ
  have m0 := main (j := j) (by omega) (by rw [e, add_sub_cancel_left]; gcongr; /-> ⊢ θ * δ ≤ δ -/ nlinarith)
  --> m0 : 0 ≤ (((((tau * KN ψ - EW ψ fun x => ∑ i, Vm j (x i)) - EW ψ fun x => ∑ i, Vt t (x i)) - EW ψ fun x => ∑ i, Vf (x i)) + EW ψ fun x => ∑ i, ∑ j < i, Wl (x i) (x j)) + EW ψ fun x => ∑ i, ∑ j < i, K (x i) (x j)) + Enuc (tg j) - 0.17 * δ ^ 2 + 14 * ∑ c ∈ range 4, k0 c - 91 * wc - LBv
  have m1 := main (j := j + 1) (by omega) (by rw [e, tj]; /-> ⊢ (tg j + θ * δ - (tg j + δ)) ^ 2 ≤ δ ^ 2 -/ apply sq_le_sq' <;> nlinarith)
  --> m1 : 0 ≤ (((((tau * KN ψ - EW ψ fun x => ∑ i, Vm (j + 1) (x i)) - EW ψ fun x => ∑ i, Vt t (x i)) - EW ψ fun x => ∑ i, Vf (x i)) + EW ψ fun x => ∑ i, ∑ j < i, Wl (x i) (x j)) + EW ψ fun x => ∑ i, ∑ j < i, K (x i) (x j)) + Enuc (tg (j + 1)) - 0.17 * δ ^ 2 + 14 * ∑ c ∈ range 4, k0 c - 91 * wc - LBv
  have en : (1 - θ) * Enuc (tg j) + θ * Enuc (tg (j + 1)) - 0.17 * δ ^ 2 ≤ Enuc t := by
    have l := (tg_mem (j := j) (by omega)).1
    --> l : 2.1 ≤ tg j
    have a := inv_conv (m := 2.1) (by norm_num) l dd h0
    --> a : (1 - θ) * (1 / tg j) + θ * (1 / (tg j + δ)) - 1 / (tg j + θ * δ) ≤ δ ^ 2 / 4 / (2.1 * 2.1 * 2.1)
    have b := inv_conv (m := 4.409) (a := tg j + 2.309) (by norm_num) (by linarith) dd h0
    --> b : (1 - θ) * (1 / (tg j + 2.309)) + θ * (1 / (tg j + 2.309 + δ)) - 1 / (tg j + 2.309 + θ * δ) ≤ δ ^ 2 / 4 / (4.409 * 4.409 * 4.409)
    rw [tj, e]; simp only [Enuc, add_right_comm _ _ (2.309 : ℝ), div_eq_mul_one_div (5 : ℝ), div_eq_mul_one_div (9 : ℝ)]
    --> ⊢ (1 - θ) * (45 / 2.309 + 5 * (1 / tg j) + 9 * (1 / (tg j + 2.309))) + θ * (45 / 2.309 + 5 * (1 / (tg j + δ)) + 9 * (1 / (tg j + 2.309 + δ))) - 0.17 * δ ^ 2 ≤ 45 / 2.309 + 5 * (1 / (tg j + θ * δ)) + 9 * (1 / (tg j + 2.309 + θ * δ))
    have c : δ ^ 2 / 4 / (2.1 * 2.1 * 2.1) * 5 + δ ^ 2 / 4 / (4.409 * 4.409 * 4.409) * 9 ≤ 0.17 * δ ^ 2 := by norm_num; /-> ⊢ δ ^ 2 / 4 / (9261 / 1000) * 5 + δ ^ 2 / 4 / (85707789929 / 1000000000) * 9 ≤ 17 / 100 * δ ^ 2 -/ linarith [sq_nonneg δ]
    linarith
  have ih := IW.sum (range 4) fun c _ => (g.H1 (Pt t c)).1.mul (eps c)
  --> ih : IW ψ fun x => ∑ i ∈ range 4, eps i * ∑ i_1, 1 / r2 (Pt t i) (x i_1)
  have P := ((((((((i2 Wl_bk).add (i2 kb)).sub ((i1 (Vm_bm j)).mul (1 - θ))).sub ((i1 (Vm_bm (j + 1))).mul θ)).sub (i1 (Vt_bm t))).sub (i1 Vf_bm)).sub ih).add
    (g.iw (BM.const (Enuc t + 14 * ∑ c ∈ range 4, k0 c - 91 * wc)))).mono (g.pot t0) (ae_XN.mono fun x hx => by
      --> x : Fin 14 → Space
      --> hx : (∀ (i : Fin 14) (c : ℝ), 0 < r2 c (x i)) ∧ ∀ (i j : Fin 14), j ≠ i → 0 < ‖x i - x j‖
      --> ⊢ ∑ i, ∑ j < i, Wl (x i) (x j) + ∑ i, ∑ j < i, K (x i) (x j) - (1 - θ) * ∑ i, Vm j (x i) - θ * ∑ i, Vm (j + 1) (x i) - ∑ i, Vt t (x i) - ∑ i, Vf (x i) - ∑ i ∈ range 4, eps i * ∑ i_1, 1 / r2 (Pt t i) (x i_1) + (Enuc t + 14 * ∑ c ∈ range 4, k0 c - 91 * wc) ≤ (Mol t).potential x
      have a := sum_le_sum (s := univ) fun i _ => sum_le_sum (s := Iio i) fun j h => kl (x i) (x j) (hx.2 i j (mem_Iio.1 h).ne)
      --> a : ∑ i, ∑ i_1 < i, (Wl (x i) (x i_1) + K (x i) (x i_1) - wc) ≤ ∑ i, ∑ i_1 < i, 1 / ‖x i - x i_1‖
      have b := sum_le_sum (s := univ) fun i _ => nuc_le t (hx.1 i)
      --> b : ∑ i, Vnuc t (x i) ≤ ∑ i, (Vo t (x i) + Vt t (x i) + Vf (x i) + ∑ c ∈ range 4, eps c * (1 / r2 (Pt t c) (x i)) - ∑ c ∈ range 4, k0 c)
      have c := sum_le_sum (s := univ) fun i _ => vo (x i)
      --> c : ∑ i, Vo t (x i) ≤ ∑ i, ((1 - θ) * Vm j (x i) + θ * Vm (j + 1) (x i))
      simp only [sum_add_distrib, sum_sub_distrib, pair_const, ← mul_sum] at a b c
      --> a : ∑ x_1, ∑ x_2 < x_1, Wl (x x_1) (x x_2) + ∑ x_1, ∑ x_2 < x_1, K (x x_1) (x x_2) - 91 * wc ≤ ∑ i, ∑ i_1 < i, 1 / ‖x i - x i_1‖
      --> b : ∑ i, Vnuc t (x i) ≤ ∑ x_1, Vo t (x x_1) + ∑ x_1, Vt t (x x_1) + ∑ x_1, Vf (x x_1) + ∑ x_1, ∑ c ∈ range 4, eps c * (1 / r2 (Pt t c) (x x_1)) - ∑ x, ∑ c ∈ range 4, k0 c
      --> c : ∑ i, Vo t (x i) ≤ (1 - θ) * ∑ i, Vm j (x i) + θ * ∑ i, Vm (j + 1) (x i)
      rw [sum_comm (s := univ) (t := range 4), show ∀ z : ℝ, ∑ _i : Fin 14, z = 14 * z by simp] at b
      --> b : ∑ i, Vnuc t (x i) ≤ … + ∑ y ∈ range 4, ∑ x_1, eps y * (1 / r2 (Pt t y) (x x_1)) - 14 * ∑ c ∈ range 4, k0 c
      simp only [← mul_sum] at b
      --> b : ∑ i, Vnuc t (x i) ≤ … + ∑ x_1 ∈ range 4, eps x_1 * ∑ i, 1 / r2 (Pt t x_1) (x i) - 14 * ∑ c ∈ range 4, k0 c
      simp only [pot_eq t0]; /-> ⊢ … ≤ ∑ i, ∑ j < i, 1 / ‖x i - x j‖ - ∑ i, Vnuc t (x i) + Enuc t -/ linarith)
  --> P : (EW ψ fun x => ∑ i, ∑ j < i, Wl (x i) (x j) + ∑ i, ∑ j < i, K (x i) (x j) - (1 - θ) * ∑ i, Vm j (x i) - θ * ∑ i, Vm (j + 1) (x i) - ∑ i, Vt t (x i) - ∑ i, Vf (x i) - ∑ i ∈ range 4, eps i * ∑ i_1, 1 / r2 (Pt t i) (x i_1) + (Enuc t + 14 * ∑ c ∈ range 4, k0 c - 91 * wc)) ≤ EW ψ (Mol t).potential
  rw [EW_add, g.const, s.2.2.2] at P
  --> P : (EW ψ fun x => …) + … * 1 ≤ EW ψ (Mol t).potential
  simp only [EW_add, EW_sub, EW_mul, EW_sum (range 4)] at P
  --> P : (((((((EW ψ fun x => ∑ i, ∑ j < i, Wl (x i) (x j)) + EW ψ fun x => ∑ i, ∑ j < i, K (x i) (x j)) - (1 - θ) * EW ψ fun x => ∑ i, Vm j (x i)) - θ * EW ψ fun x => ∑ i, Vm (j + 1) (x i)) - EW ψ fun x => ∑ i, Vt t (x i)) - EW ψ fun x => ∑ i, Vf (x i)) - ∑ x ∈ range 4, eps x * EW ψ fun x_1 => ∑ i, 1 / r2 (Pt t x) (x_1 i)) + … ≤ EW ψ (Mol t).potential
  have Hd := sum_le_sum (s := range 4) fun c hc => mul_le_mul_of_nonneg_left (g.H1 (Pt t c)).2 (FF.pot.2.2.2 c (mem_range.1 hc)).1
  --> Hd : (∑ i ∈ range 4, eps i * EW ψ fun x => ∑ i_1, 1 / r2 (Pt t i) (x i_1)) ≤ ∑ i ∈ range 4, eps i * (4 * KN ψ)
  rw [← sum_mul] at Hd
  --> Hd : (∑ i ∈ range 4, eps i * EW ψ fun x => ∑ i_1, 1 / r2 (Pt t i) (x i_1)) ≤ (∑ i ∈ range 4, eps i) * (4 * KN ψ)
  rw [g.energy t0]; rw [tau] at m0 m1
  --> m0 : 0 ≤ ((((((0.5 - 4 * ∑ c ∈ range 4, eps c) * KN ψ - EW ψ fun x => ∑ i, Vm j (x i)) - EW ψ fun x => ∑ i, Vt t (x i)) - EW ψ fun x => ∑ i, Vf (x i)) + …) + …) + Enuc (tg j) - 0.17 * δ ^ 2 + 14 * ∑ c ∈ range 4, k0 c - 91 * wc - LBv
  --> m1 : 0 ≤ ((((((0.5 - 4 * ∑ c ∈ range 4, eps c) * KN ψ - EW ψ fun x => ∑ i, Vm (j + 1) (x i)) - EW ψ fun x => ∑ i, Vt t (x i)) - EW ψ fun x => ∑ i, Vf (x i)) + …) + …) + Enuc (tg (j + 1)) - 0.17 * δ ^ 2 + 14 * ∑ c ∈ range 4, k0 c - 91 * wc - LBv
  --> ⊢ LBv ≤ KN ψ / 2 + EW ψ (Mol t).potential
  linarith [mul_nonneg (sub_nonneg.2 h1) m0, mul_nonneg h0 m1]

theorem lower_curve {t : ℝ} (h : t ∈ Set.Icc (2.1 : ℝ) 3) : LBv ≤ curve t :=
  Real.le_sInf (by rintro _ ⟨ψ, s, rfl⟩; exact lower_state h s) LBv_neg.le
theorem lower_claim : Claim LBv := Real.le_sInf (by rintro _ ⟨t, h, rfl⟩; exact lower_curve h) LBv_neg.le
theorem upper_claim {t U : ℝ} (h : t ∈ Set.Icc (2.1 : ℝ) 3) (k : ∃ φ, (Mol t).IsState φ ∧ (Mol t).energy φ < U) : ¬Claim U := by
  obtain ⟨φ, s, e⟩ := k
  --> φ : (Fin 14 → Space) → ℝ;  s : (Mol t).IsState φ;  e : (Mol t).energy φ < U
  have a : curve t ≤ (Mol t).energy φ := csInf_le ⟨LBv, by rintro _ ⟨ψ, s, rfl⟩; exact lower_state h s⟩ ⟨φ, s, rfl⟩
  have b : quantity ≤ curve t := csInf_le ⟨LBv, by rintro _ ⟨t, h, rfl⟩; exact lower_curve h⟩ ⟨t, h, rfl⟩
  unfold Claim; /-> ⊢ ¬U ≤ quantity -/ linarith
end

end

-- MODULE Up
section
noncomputable section
open MeasureTheory Finset Numerics
variable [FF]

def eU0 (t a : ℕ) : Fn := lc (lnU (mm t)) (CdU (mm t) a) (chiU t)
def gU0 (t p : ℕ) : Fn := lc (mU t) (GS t p) (eU0 t)
lemma eU0_ip {t} (h : t < 13) (a b) : ip (eU0 t a) (eU0 t b) = S0U t a b := by
  simp only [eU0, ip_lc2, chiU_ip h h, if_true, S0U, S1U, mul_sum]
  --> ⊢ ∑ x ∈ range (lnU (mm t)), ∑ x_1 ∈ range (lnU (mm t)), CdU (mm t) a x * (cw t * SpU (mm t) x x_1) * CdU (mm t) b x_1 = ∑ x ∈ range (lnU (mm t)), ∑ i ∈ range (lnU (mm t)), cw t * (CdU (mm t) a x * (CdU (mm t) b i * SpU (mm t) x i))
  exact sum_congr rfl fun _ _ => sum_congr rfl fun _ _ => by ring
lemma gU0_on {t} (h : t < 13) (n) (hn : n ≤ mU t) : ∀ p < n, ∀ q < n, ip (gU0 t p) (gU0 t q) = if p = q then 1 else 0 := by
  induction n with
  --> hn : 0 ≤ mU t  ⊢ ∀ p < 0, ∀ q < 0, (ip (gU0 t p)) (gU0 t q) = if p = q then 1 else 0
  | zero => simp
  | succ n ih =>
    --> ih : n ≤ mU t → ∀ p < n, ∀ q < n, (ip (gU0 t p)) (gU0 t q) = if p = q then 1 else 0
    --> hn : n + 1 ≤ mU t  ⊢ ∀ p < n + 1, ∀ q < n + 1, (ip (gU0 t p)) (gU0 t q) = if p = q then 1 else 0
    have ih := ih (by omega)
    --> ih : ∀ p < n, ∀ q < n, (ip (gU0 t p)) (gU0 t q) = if p = q then 1 else 0
    have c (q) : ∑ l ∈ range (mU t), GS t q l * S0U t n l = ip (eU0 t n) (gU0 t q) := by
      simp only [gU0, ip_lcr, eU0_ip h]
    have ps := FF.gs t h n hn
    --> ps : 0 < S0U t n n - ∑ q ∈ range n, (∑ l ∈ range (mU t), GS t q l * S0U t n l) ^ 2
    simp only [c] at ps
    --> ps : 0 < S0U t n n - ∑ x ∈ range n, (ip (eU0 t n)) (gU0 t x) ^ 2
    set w : Fn := eU0 t n - ∑ q ∈ range n, ip (eU0 t n) (gU0 t q) • gU0 t q with hw
    have e : gU0 t n = (√(S0U t n n - ∑ q ∈ range n, ip (eU0 t n) (gU0 t q) ^ 2))⁻¹ • w := by
      ext x
      --> x : Space  ⊢ gU0 t n x = ((√(S0U t n n - ∑ q ∈ range n, (ip (eU0 t n)) (gU0 t q) ^ 2))⁻¹ • w) x
      have : gU0 t n x = ∑ k ∈ range (mU t), (√(S0U t n n - ∑ q ∈ range n, ip (eU0 t n) (gU0 t q) ^ 2))⁻¹ *
          ((if k = n then eU0 t k x else 0) - ∑ q ∈ range n, ip (eU0 t n) (gU0 t q) * (GS t q k * eU0 t k x)) := by
        show ∑ k ∈ range (mU t), GS t n k * eU0 t k x = _
        --> ⊢ ∑ k ∈ range (mU t), GS t n k * eU0 t k x = …
        refine sum_congr rfl fun k hk => ?_
        --> k : ℕ;  hk : k ∈ range (mU t)  ⊢ GS t n k * eU0 t k x = …
        rw [GS]; simp only [show n < mU t from hn, mem_range.1 hk, and_self, if_true, dite_true, c, ← mul_assoc, ← sum_mul]
        --> ⊢ (↑(if k = n then 1 else 0) - ∑ x ∈ range n, (ip (eU0 t n)) (gU0 t x) * GS t x k) / √(S0U t n n - ∑ x ∈ range n, (ip (eU0 t n)) (gU0 t x) ^ 2) * eU0 t k x = (√(S0U t n n - ∑ x ∈ range n, (ip (eU0 t n)) (gU0 t x) ^ 2))⁻¹ * ((if k = n then eU0 t k x else 0) - (∑ i ∈ range n, (ip (eU0 t n)) (gU0 t i) * GS t i k) * eU0 t k x)
        try simp only [sum_attach (range n) fun q => ip (eU0 t n) (gU0 t q) ^ 2, sum_attach (range n) fun q => ip (eU0 t n) (gU0 t q) * GS t q k]
        split_ifs <;> ring
      rw [this, ← mul_sum, sum_sub_distrib, sum_comm, sum_ite_eq', if_pos (mem_range.2 hn)]
      --> ⊢ … * (eU0 t n x - ∑ y ∈ range n, ∑ x_1 ∈ range (mU t), (ip (eU0 t n)) (gU0 t y) * (GS t y x_1 * eU0 t x_1 x)) = ((√(S0U t n n - ∑ q ∈ range n, (ip (eU0 t n)) (gU0 t q) ^ 2))⁻¹ • w) x
      simp only [← mul_sum, hw, Pi.smul_apply, Pi.sub_apply, Finset.sum_apply, smul_eq_mul]; /-> ⊢ … * (eU0 t n x - ∑ x_1 ∈ range n, (ip (eU0 t n)) (gU0 t x_1) * ∑ i ∈ range (mU t), GS t x_1 i * eU0 t i x) = … * (eU0 t n x - ∑ x_1 ∈ range n, (ip (eU0 t n)) (gU0 t x_1) * gU0 t x_1 x) -/ rfl
    have o (q) (l : q < n) : ip w (gU0 t q) = 0 := by
      simp only [hw, map_sub, map_sum, map_smul, LinearMap.sub_apply, LinearMap.sum_apply, LinearMap.smul_apply, smul_eq_mul]
      --> ⊢ (ip (eU0 t n)) (gU0 t q) - ∑ x ∈ range n, (ip (eU0 t n)) (gU0 t x) * (ip (gU0 t x)) (gU0 t q) = 0
      rw [sum_eq_single q (fun p a b => by rw [ih p (mem_range.1 a) q l, if_neg b, mul_zero]) (by simp [l]), ih q l q l]; /-> ⊢ ((ip (eU0 t n)) (gU0 t q) - (ip (eU0 t n)) (gU0 t q) * if q = q then 1 else 0) = 0 -/ simp
    have ww : ip w w = S0U t n n - ∑ q ∈ range n, ip (eU0 t n) (gU0 t q) ^ 2 := by
      conv_lhs => arg 2; rw [hw]
      --> ⊢ (ip w) (eU0 t n - ∑ q ∈ range n, (ip (eU0 t n)) (gU0 t q) • gU0 t q) = …
      rw [map_sub, map_sum, sum_eq_zero fun q l => by rw [map_smul, o q (mem_range.1 l), smul_zero], sub_zero, ip_comm]
      --> ⊢ (ip (eU0 t n)) w = S0U t n n - ∑ q ∈ range n, (ip (eU0 t n)) (gU0 t q) ^ 2
      simp only [hw, map_sub, map_sum, map_smul, eU0_ip h, smul_eq_mul, sq]
    have o' (q) (l : q < n) : ip (gU0 t n) (gU0 t q) = 0 := by rw [e, map_smul, LinearMap.smul_apply, o q l, smul_zero]
    intro p hp q hq
    --> p : ℕ;  hp : p < n + 1;  q : ℕ;  hq : q < n + 1
    rcases Nat.lt_succ_iff_lt_or_eq.1 hp with a | a <;> rcases Nat.lt_succ_iff_lt_or_eq.1 hq with b | b
    --> a : p < n;  b : q < n
    · exact ih p a q b
    --> a : p < n;  b : q = n
    · rw [b, ip_comm, o' p a, if_neg a.ne]
    --> a : p = n;  b : q < n
    · rw [a, o' q b, if_neg b.ne']
    --> a : p = n;  b : q = n
    · rw [a, b, e, if_pos rfl]; simp only [map_smul, LinearMap.smul_apply, smul_eq_mul, ww]
      --> ⊢ (√(S0U t n n - ∑ q ∈ range n, (ip (eU0 t n)) (gU0 t q) ^ 2))⁻¹ * ((√(S0U t n n - ∑ q ∈ range n, (ip (eU0 t n)) (gU0 t q) ^ 2))⁻¹ * (S0U t n n - ∑ q ∈ range n, (ip (eU0 t n)) (gU0 t q) ^ 2)) = 1
      rw [← mul_assoc, ← mul_inv, Real.mul_self_sqrt ps.le, inv_mul_cancel₀ ps.ne']
lemma phiU_on {p q} (hp : p < nU) (hq : q < nU) : ip (phiU p) (phiU q) = if p = q then 1 else 0 := by
  by_cases t : otU p = otU q
  --> t : otU p = otU q
  · have m2 (t) : Numerics.mt (2 * Numerics.mt t) = Numerics.mt t := by change (2 * ((t + 1) / 2) + 1) / 2 = (t + 1) / 2; omega
    have l2 (p) : 2 * Numerics.mt (otU p) < 13 := mm_lt13 (m2 _) (otU_lt p)
    have e (p) : lc (olU p) (CU p) (chiU (2 * Numerics.mt (otU p))) = gU0 (2 * Numerics.mt (otU p)) (oiU p) := by
      ext x; simp only [gU0, eU0, lc, CU, olU, m2, sum_mul, mul_sum, mul_assoc]; /-> x : Space  ⊢ ∑ i ∈ range (lnU (mm (otU p))), ∑ x_1 ∈ range (mU (2 * mm (otU p))), GS (2 * mm (otU p)) (oiU p) x_1 * (CdU (mm (otU p)) x_1 i * chiU (2 * mm (otU p)) i x) = ∑ x_1 ∈ range (mU (2 * mm (otU p))), ∑ i ∈ range (lnU (mm (otU p))), GS (2 * mm (otU p)) (oiU p) x_1 * (CdU (mm (otU p)) x_1 i * chiU (2 * mm (otU p)) i x) -/ exact sum_comm
    have e2 : ip (phiU p) (phiU q) = ip (lc (olU p) (CU p) (chiU (2 * Numerics.mt (otU p)))) (lc (olU q) (CU q) (chiU (2 * Numerics.mt (otU q)))) := by
      simp only [phiU, ip_lc2, t, chiU_ip (otU_lt q) (otU_lt q), chiU_ip (l2 q) (l2 q), if_true, m2, FF.cwm _ (otU_lt q)]
    obtain ⟨a, b⟩ := FF.oi p hp
    --> a : oiU p < mU (2 * mm (otU p));  b : ∀ q < nU, p = q ∨ otU p ≠ otU q ∨ oiU p ≠ oiU q
    rw [e2, e, e, t, gU0_on (l2 q) _ le_rfl _ (t ▸ a) _ (FF.oi q hq).1]
    --> ⊢ (if oiU p = oiU q then 1 else 0) = if p = q then 1 else 0
    have := b q hq
    --> this : p = q ∨ otU p ≠ otU q ∨ oiU p ≠ oiU q
    refine if_congr ⟨fun _ => by tauto, fun h => by rw [h]⟩ rfl rfl
  --> t : ¬otU p = otU q
  · rw [if_neg fun h => t (by rw [h])]; /-> ⊢ (ip (phiU p)) (phiU q) = 0 -/ simp [phiU, ip_lc2, chiU_ip (otU_lt p) (otU_lt q), t]

def VnU : Fn := fun x => ∑ g ∈ range nnU, nbU g * (5 * G |nadU g| 0 x + 9 * G |nadU g| (-2.309) x + G |nadU g| tU x)
lemma VnU_bm : BM VnU := BM.sum fun g => (BM.const _).mul ((((BM.const _).mul (G_bm (abs_nonneg _) _)).add ((BM.const _).mul (G_bm (abs_nonneg _) _))).add (G_bm (abs_nonneg _) _))
lemma LI_lcU (v : Fn) (n c f m d g) : (LI fun x => v x * (lc n c f x * lc m d g x)) = ∑ i ∈ range n, ∑ k ∈ range m, c i * d k * LI fun x => v x * (f i x * g k x) := by
  simp only [← LI_mul, ← LI_sum, lc]; congr 1; ext x
  --> x : Space
  --> ⊢ v x * ((∑ i ∈ range n, c i * f i x) * ∑ i ∈ range m, d i * g i x) = ∑ i ∈ range n, ∑ i_1 ∈ range m, c i * d i_1 * (v x * (f i x * g i_1 x))
  rw [sum_mul_sum, mul_sum]; refine sum_congr rfl fun p _ => ?_
  --> p : ℕ;  x✝ : p ∈ range n
  --> ⊢ v x * ∑ j ∈ range m, c p * f p x * (d j * g j x) = ∑ i ∈ range m, c p * d i * (v x * (f p x * g i x))
  rw [mul_sum]; /-> ⊢ ∑ i ∈ range m, v x * (c p * f p x * (d i * g i x)) = ∑ i ∈ range m, c p * d i * (v x * (f p x * g i x)) -/ exact sum_congr rfl fun q _ => by ring
lemma Kin_lcU (n c f m d g) (hf : ∀ i, Sm (f i)) (hg : ∀ i, Sm (g i)) : Kin (lc n c f) (lc m d g) = ∑ i ∈ range n, ∑ k ∈ range m, c i * d k * Kin (f i) (g k) := by
  have e (j n c) {f : ℕ → Fn} (h : ∀ i, Sm (f i)) : D j (lc n c f) = lc n c fun i => D j (f i) := by
    unfold lc; rw [D_sum j _ fun i => (Mu.const _).mul (h i).mu]; /-> ⊢ (fun x => ∑ j_1 ∈ range n, D j (fun x => c j_1 * f j_1 x) x) = fun x => ∑ i ∈ range n, c i * (fun i => D j (f i)) i x -/ simp only [D_cmul]
  simp only [Kin, e _ _ _ hf, e _ _ _ hg, ip_lc2, mul_sum]
  --> ⊢ ∑ x, ∑ i ∈ range n, ∑ k ∈ range m, c i * (ip (D x (f i))) (D x (g k)) * d k = ∑ x ∈ range n, ∑ k ∈ range m, ∑ i, c x * d k * (ip (D i (f x))) (D i (g k))
  rw [sum_comm]; refine sum_congr rfl fun _ _ => ?_
  --> x✝ : x✝¹ ∈ range n
  --> ⊢ ∑ x, ∑ k ∈ range m, c x✝¹ * (ip (D x (f x✝¹))) (D x (g k)) * d k = ∑ k ∈ range m, ∑ i, c x✝¹ * d k * (ip (D i (f x✝¹))) (D i (g k))
  rw [sum_comm]; /-> ⊢ ∑ y ∈ range m, ∑ x, c x✝¹ * (ip (D x (f x✝¹))) (D x (g y)) * d y = … -/ exact sum_congr rfl fun _ _ => sum_congr rfl fun _ _ => by ring
lemma hU_eq (p q) : hU p q = (0.5 + 26 * epsU) * Kin (phiU p) (phiU q) - LI fun x => VnU x * (phiU p x * phiU q x) := by
  have e (k l) : (0.5 + 26 * epsU) * Kin (chiU (otU p) k) (chiU (otU q) l) - (LI fun x => VnU x * (chiU (otU p) k x * chiU (otU q) l x)) =
      dw (otU p) (otU q) * hpU (mm (otU q)) k l := by
    rw [Kin_eq (chiU_sm _ _) (chiU_sm _ _)]
    --> ⊢ ((0.5 + 26 * epsU) * -(ip (chiU (otU p) k)) (Lap (chiU (otU q) l)) - …) = …
    simp only [VnU, sum_mul, LI_sum, mul_assoc, LI_mul, add_mul _ _ (_ * _), LI_add, chiU]
    simp (disch := first | exact otU_lt _ | exact zaU_pos _ | exact abs_nonneg _) only [LI_ppG0, ip_lap]
    by_cases t : otU p = otU q
    --> t : otU p = otU q  ⊢ (long)
    · simp only [t, hpU, hfU, mul_sub, mul_sum]; congr 1
      --> ⊢ (0.5 + 26 * epsU) * -(dw (otU q) (otU q) * lap (mm (otU q)) (zaU (pzU (mm (otU q)) k)) (zcU (pzU (mm (otU q)) k)) (zaU (pzU (mm (otU q)) l)) (zcU (pzU (mm (otU q)) l))) = dw (otU q) (otU q) * (-(0.5 + 26 * epsU) * lap (mm (otU q)) (zaU (pzU (mm (otU q)) k)) (zcU (pzU (mm (otU q)) k)) (zaU (pzU (mm (otU q)) l)) (zcU (pzU (mm (otU q)) l)))
      · ring
      · exact sum_congr rfl fun _ _ => by ring
    --> t : ¬otU p = otU q  ⊢ (long)
    · simp [dw, t]
  rw [phiU, phiU, LI_lcU, Kin_lcU _ _ _ _ _ _ (chiU_sm _) (chiU_sm _)]
  --> ⊢ hU p q = (0.5 + 26 * epsU) * ∑ i ∈ range (olU p), ∑ k ∈ range (olU q), CU p i * CU q k * Kin (chiU (otU p) i) (chiU (otU q) k) - ∑ i ∈ range (olU p), ∑ k ∈ range (olU q), CU p i * CU q k * LI fun x => VnU x * (chiU (otU p) i x * chiU (otU q) k x)
  simp only [mul_sum, ← sum_sub_distrib, mul_left_comm (0.5 + 26 * epsU), ← mul_sub, e, hU, h1U, dw]
  --> ⊢ (if otU p = otU q then ∑ x ∈ range (olU p), ∑ i ∈ range (olU q), cw (otU q) * (CU p x * (CU q i * hpU (mm (otU q)) x i)) else 0) = ∑ x ∈ range (olU p), ∑ x_1 ∈ range (olU q), CU p x * CU q x_1 * ((if otU p = otU q then cw (otU p) else 0) * hpU (mm (otU q)) x x_1)
  split_ifs with t
  --> t : otU p = otU q
  --> ⊢ … = ∑ x ∈ range (olU p), ∑ x_1 ∈ range (olU q), CU p x * CU q x_1 * (cw (otU p) * hpU (mm (otU q)) x x_1)
  · exact sum_congr rfl fun _ _ => sum_congr rfl fun _ _ => by rw [t]; /-> x✝² : x✝³ ∈ range (olU p);  x✝ : x✝¹ ∈ range (olU q)  ⊢ cw (otU q) * (CU p x✝³ * (CU q x✝¹ * hpU (mm (otU q)) x✝³ x✝¹)) = CU p x✝³ * CU q x✝¹ * (cw (otU q) * hpU (mm (otU q)) x✝³ x✝¹) -/ ring
  --> t : ¬otU p = otU q
  --> ⊢ 0 = ∑ x ∈ range (olU p), ∑ x_1 ∈ range (olU q), CU p x * CU q x_1 * (0 * hpU (mm (otU q)) x x_1)
  · simp

lemma UU_sym (r s p q) : UU s r q p = UU r s p q := by simp only [UU, and_comm, add_comm]
lemma UU_l (r s q) {p} (h : p < 7) : UU r s p q = 0 := by rw [UU, if_neg]; /-> ⊢ ¬(7 ≤ p ∧ 7 ≤ q) -/ omega
lemma UU_r (r s q) {p} (h : p < 7) : UU r s q p = 0 := by rw [UU, if_neg]; /-> ⊢ ¬(7 ≤ q ∧ 7 ≤ p) -/ omega
lemma sum_vir (h7 : 7 ≤ nU) (f : ℕ → ℝ) (h : ∀ p < 7, f p = 0) : ∑ p ∈ range nU, f p = ∑ a : Fin (nU - 7), f (7 + a) := by
  conv_lhs => rw [show nU = 7 + (nU - 7) by omega]
  --> ⊢ ∑ p ∈ range (7 + (nU - 7)), f p = ∑ a, f (7 + ↑a)
  rw [sum_range_add, sum_eq_zero fun p l => h p (mem_range.1 l), zero_add, sum_range]
lemma sum_vir2 (h7 : 7 ≤ nU) (f : ℕ → ℕ → ℝ) (h : ∀ p < 7, ∀ q, f p q = 0 ∧ f q p = 0) :
    ∑ p ∈ range nU, ∑ q ∈ range nU, f p q = ∑ a : Fin (nU - 7), ∑ b : Fin (nU - 7), f (7 + a) (7 + b) := by
  rw [sum_vir h7 _ fun p l => sum_eq_zero fun q _ => (h p l q).1]
  --> ⊢ ∑ a, ∑ x ∈ range nU, f (7 + ↑a) x = ∑ a, ∑ b, f (7 + ↑a) (7 + ↑b)
  exact sum_congr rfl fun a _ => sum_vir h7 _ fun p l => (h p l _).2

theorem upper_fin (h7 : 7 ≤ nU) : ¬Claim UBv := by
  let b : ONB (Fin 7 ⊕ Fin (nU - 7)) := ⟨phiU, Sum.elim (fun i => i.val) (fun a => 7 + a.val), phiU_sm, fun p q => by
    --> p q : Fin 7 ⊕ Fin (nU - 7)
    --> ⊢ (ip (phiU (Sum.elim (fun i => ↑i) (fun a => 7 + ↑a) p))) (phiU (Sum.elim (fun i => ↑i) (fun a => 7 + ↑a) q)) = dlt p q
    rw [phiU_on (by cases p <;> simp <;> omega) (by cases q <;> simp <;> omega), dlt]
    --> ⊢ (if Sum.elim (fun i => ↑i) (fun a => 7 + ↑a) p = Sum.elim (fun i => ↑i) (fun a => 7 + ↑a) q then 1 else 0) = if p = q then 1 else 0
    refine if_congr ?_ rfl rfl
    --> ⊢ Sum.elim (fun i => ↑i) (fun a => 7 + ↑a) p = Sum.elim (fun i => ↑i) (fun a => 7 + ↑a) q ↔ p = q
    cases p <;> cases q <;> simp [Fin.ext_iff] <;> omega⟩
  obtain ⟨C, ψ, Z, hC, g, pl, z0, n, k, v, w⟩ := b.trial (fun i j a b => UU i j (7 + a) (7 + b)) fun _ _ _ _ => (UU_sym _ _ _ _).symm
  --> C : CID (Fin 7) (Fin (nU - 7)) ↥NW;  ψ : (Fin 14 → Space) → ℝ;  Z : ℝ
  --> hC : C.U = fun i j a b => UU (↑i) (↑j) (7 + ↑a) (7 + ↑b);  g : Reg ψ;  pl : Pauli 7 ψ;  z0 : 0 < Z
  --> n : C.N = Z * ∫ (x : Fin 14 → Space), ψ x ^ 2
  --> k : Z * KN ψ = ∑ p, ∑ q, Kin (b.f p) (b.f q) * C.d1 p q
  --> v : ∀ (v : Space → ℝ), BM v → Z * ∫ (x : Fin 14 → Space), (∑ i, v (x i)) * ψ x ^ 2 = ∑ p, ∑ q, (LI fun x => v x * (b.f p x * b.f q x)) * C.d1 p q
  --> w : ∀ (K : Space → Space → ℝ) (c : ℝ), Ker K → BK K → (∀ (x : Space), K x x = c) → Z * ∫ (x : Fin 14 → Space), (∑ i, ∑ j < i, K (x i) (x j)) * ψ x ^ 2 = (∑ p, ∑ q, ∑ r, ∑ s, c4 K (b.f p) (b.f q) (b.f r) (b.f s) * C.d2 p q r s) / 2
  have il (i) : b.ι (.inl i) = i.val := rfl
  have ir (i) : b.ι (.inr i) = 7 + i.val := rfl
  have J (i j : Fin 7) (p q) : gJ i j p q = eriU p q i j := eJU_eq _ _ i.2 j.2
  have X (i j : Fin 7) (p q) : gX i j p q = eriU p i q j := eKU_eq _ _ _ j.2
  have T (i j a b) : C.T i j a b = Tt i j (7 + a) (7 + b) := by simp only [CID.T, hC, Tt]
  have en := C.energy (fun p q => hU (b.ι p) (b.ι q)) (fun p q => fU (b.ι p) (b.ι q)) (fun p q r s => eriU (b.ι p) (b.ι q) (b.ι r) (b.ι s))
    (fun p q => by simp only [fU, CID.Gm, il, sum_range, J, X]) (fun _ _ _ _ => eriU_12 _ _ _ _) (fun _ _ _ _ => eriU_sw _ _ _ _)
  have N : 1 + ∑ i ∈ range 7, ∑ j ∈ range 7, ∑ a ∈ range nU, ∑ b ∈ range nU, Tt i j a b * UU i j a b = C.N := by
    simp only [sum_range (n := 7), CID.N, T, hC]; congr 1
    --> ⊢ ∑ i, ∑ i_1, ∑ a ∈ range nU, ∑ b ∈ range nU, Tt (↑i) (↑i_1) a b * UU (↑i) (↑i_1) a b = ∑ x, ∑ x_1, ∑ x_2, ∑ x_3, Tt (↑x) (↑x_1) (7 + ↑x_2) (7 + ↑x_3) * UU (↑x) (↑x_1) (7 + ↑x_2) (7 + ↑x_3)
    exact sum_congr rfl fun _ _ => sum_congr rfl fun _ _ => sum_vir2 h7 _ fun p l q => by simp [UU_l _ _ _ l, UU_r _ _ _ l]
  replace en := en.trans (c := C.N * ∑ i ∈ range 7, (hU i i + fU i i) + ∑ i ∈ range 7, ∑ j ∈ range 7, Ep i j) (by
    simp only [sum_range (n := 7), il, ir]; congr 1
    refine sum_congr rfl fun i _ => sum_congr rfl fun j _ => ?_
    --> i : Fin 7;  x✝¹ : i ∈ univ;  j : Fin 7;  x✝ : j ∈ univ
    --> ⊢ ∑ x, ∑ x_1, (2 * eriU (7 + ↑x) (↑i) (7 + ↑x_1) ↑j * (C.T i j x x_1 + C.R i j x x_1) + (((if i = j then fU (7 + ↑x) (7 + ↑x_1) else 0) - if x = x_1 then fU ↑i ↑j else 0) / 2 - eriU (7 + ↑x) (7 + ↑x_1) ↑i ↑j) * C.X i j x x_1 + C.T i j x x_1 * (∑ x_2, ∑ x_3, C.U i j x_2 x_3 * eriU (7 + ↑x) (7 + ↑x_2) (7 + ↑x_1) (7 + ↑x_3) + ∑ x_2, ∑ x_3, eriU ↑i ↑x_2 ↑j ↑x_3 * C.U x_2 x_3 x x_1)) = Ep ↑i ↑j
    rw [Ep, sum_vir2 h7 _ fun p l q => by simp [Tt, R1, R2, UU_l _ _ _ l, UU_r _ _ _ l]]
    --> ⊢ … = ∑ a, ∑ b, (2 * gX (↑i) (↑j) (7 + ↑a) (7 + ↑b) * (Tt (↑i) (↑j) (7 + ↑a) (7 + ↑b) + R1 (↑i) (↑j) (7 + ↑a) (7 + ↑b)) + gF (↑i) (↑j) (7 + ↑a) (7 + ↑b) * (R1 (↑i) (↑j) (7 + ↑a) (7 + ↑b) + 3 * R2 (↑i) (↑j) (7 + ↑a) (7 + ↑b)) + Tt (↑i) (↑j) (7 + ↑a) (7 + ↑b) * (eXU (↑i) (↑j) (7 + ↑b) (7 + ↑a) + ∑ k ∈ range 7, ∑ l ∈ range 7, gJ (↑j) l (↑i) k * UU k l (7 + ↑a) (7 + ↑b)))
    refine sum_congr rfl fun a _ => sum_congr rfl fun c _ => ?_
    --> a : Fin (nU - 7);  x✝¹ : a ∈ univ;  c : Fin (nU - 7);  x✝ : c ∈ univ  ⊢ (long)
    have r1 : ∑ k ∈ range 7, ∑ d ∈ range nU, Tt i k (7 + a) d * Tt j k (7 + c) d = C.R i j a c := by
      simp only [sum_range (n := 7), CID.R, T]; /-> ⊢ ∑ i_1, ∑ d ∈ range nU, Tt (↑i) (↑i_1) (7 + ↑a) d * Tt (↑j) (↑i_1) (7 + ↑c) d = ∑ x, ∑ x_1, Tt (↑i) (↑x) (7 + ↑a) (7 + ↑x_1) * Tt (↑j) (↑x) (7 + ↑c) (7 + ↑x_1) -/ exact sum_congr rfl fun _ _ => sum_vir h7 _ fun p l => by simp [Tt, UU_r _ _ _ l]
    have r2 : ∑ k ∈ range 7, ∑ d ∈ range nU, UU k i (7 + a) d * UU k j (7 + c) d = ∑ k, ∑ d, C.U k i a d * C.U k j c d := by
      simp only [sum_range (n := 7), hC]; /-> ⊢ ∑ i_1, ∑ d ∈ range nU, UU (↑i_1) (↑i) (7 + ↑a) d * UU (↑i_1) (↑j) (7 + ↑c) d = ∑ x, ∑ x_1, UU (↑x) (↑i) (7 + ↑a) (7 + ↑x_1) * UU (↑x) (↑j) (7 + ↑c) (7 + ↑x_1) -/ exact sum_congr rfl fun _ _ => sum_vir h7 _ fun p l => by simp [UU_r _ _ _ l]
    have F : ((if i = j then fU (7 + a) (7 + c) else 0) - (if a = c then fU i j else 0)) / 2 - eriU (7 + a) (7 + c) i j = gF i j (7 + a) (7 + c) := by
      simp only [gF, J, Fin.ext_iff, Nat.add_left_cancel_iff]
    rw [F, ← X, eXU_eq i.2 j.2 (UU_sym _ _), sum_vir2 h7 _ fun p l q => by simp [UU_l _ _ _ l, UU_r _ _ _ l], T]
    congr 1
    --> ⊢ 2 * gX (↑i) (↑j) (7 + ↑a) (7 + ↑c) * (Tt (↑i) (↑j) (7 + ↑a) (7 + ↑c) + C.R i j a c) + gF (↑i) (↑j) (7 + ↑a) (7 + ↑c) * C.X i j a c = 2 * gX (↑i) (↑j) (7 + ↑a) (7 + ↑c) * (Tt (↑i) (↑j) (7 + ↑a) (7 + ↑c) + R1 (↑i) (↑j) (7 + ↑a) (7 + ↑c)) + gF (↑i) (↑j) (7 + ↑a) (7 + ↑c) * (R1 (↑i) (↑j) (7 + ↑a) (7 + ↑c) + 3 * R2 (↑i) (↑j) (7 + ↑a) (7 + ↑c))
    · rcases FF.ring (7 + a) (by omega) (7 + c) (by omega) i i.2 j j.2 with h | ⟨h, k⟩
      --> h : rc (↑i) (↑j) (7 + ↑a) (7 + ↑c) = 1
      · simp only [R1, R2, h, if_true, r1, r2, CID.X]
      --> h : gX (↑i) (↑j) (7 + ↑a) (7 + ↑c) = 0;  k : gF (↑i) (↑j) (7 + ↑a) (7 + ↑c) = 0
      · simp [h, k]
    --> ⊢ Tt (↑i) (↑j) (7 + ↑a) (7 + ↑c) * (∑ x, ∑ x_1, C.U i j x x_1 * eriU (7 + ↑a) (7 + ↑x) (7 + ↑c) (7 + ↑x_1) + ∑ x, ∑ x_1, eriU ↑i ↑x ↑j ↑x_1 * C.U x x_1 a c) = Tt (↑i) (↑j) (7 + ↑a) (7 + ↑c) * (∑ a_1, ∑ b, UU (↑i) (↑j) (7 + ↑a_1) (7 + ↑b) * eriU (7 + ↑a) (7 + ↑a_1) (7 + ↑c) (7 + ↑b) + ∑ k ∈ range 7, ∑ l ∈ range 7, gJ (↑j) l (↑i) k * UU k l (7 + ↑a) (7 + ↑c))
    · simp only [hC, sum_range (n := 7), J])
  --> en : ∑ p, ∑ q, hU (b.ι p) (b.ι q) * C.d1 p q + (∑ p, ∑ q, ∑ r, ∑ s, eriU (b.ι p) (b.ι q) (b.ι r) (b.ι s) * C.d2 p q r s) / 2 = C.N * ∑ i ∈ range 7, (hU i i + fU i i) + ∑ i ∈ range 7, ∑ j ∈ range 7, Ep i j
  obtain ⟨t1, t2, e0⟩ := FF.tU
  --> t1 : 2.1 ≤ tU;  t2 : tU ≤ 3;  e0 : 0 ≤ epsU
  have t0 : 0 < tU := by linarith
  have bk : BK KrU := ⟨KrU_ker.cont.measurable, KrU_ker.bdd.imp fun _ h _ => h _ _⟩
  have i1 : IW ψ fun x => ∑ i, VnU (x i) := g.iw (BM.sum VnU_bm.one)
  have i2 : IW ψ fun x => ∑ i, ∑ j ∈ Iio i, KrU (x i) (x j) := g.iw (BM.sum fun i => BM.sum (bk.two i))
  replace v := v _ VnU_bm
  --> v : Z * ∫ (x : Fin 14 → Space), (∑ i, VnU (x i)) * ψ x ^ 2 = ∑ p, ∑ q, (LI fun x => VnU x * (b.f p x * b.f q x)) * C.d1 p q
  replace w := w KrU (∑ g ∈ range ngU, gbU g) KrU_ker bk (by simp [KrU, KS_, Kg])
  --> w : Z * ∫ (x : Fin 14 → Space), (∑ i, ∑ j < i, KrU (x i) (x j)) * ψ x ^ 2 = (∑ p, ∑ q, ∑ r, ∑ s, c4 KrU (b.f p) (b.f q) (b.f r) (b.f s) * C.d2 p q r s) / 2
  rw [i1.eq] at v; rw [i2.eq] at w
  --> v : (Z * EW ψ fun x => ∑ i, VnU (x i)) = ∑ p, ∑ q, (LI fun x => VnU x * (b.f p x * b.f q x)) * C.d1 p q
  --> w : (Z * EW ψ fun x => ∑ i, ∑ j < i, KrU (x i) (x j)) = …
  have kr (x y : Space) (h : 0 < ‖x - y‖) : 1 / ‖x - y‖ ≤ KrU x y + epsU * (1 / ‖x - y‖ ^ 2) := by
    have := (((RL.sum' ngU fun g _ => RL.base (gbU g) 0 (gaU g) (abs_nonneg _) (by omega)).add (RL.base (N := 2) epsU 2 0 le_rfl (by omega))).add
      (RL.base (-1) 1 0 le_rfl (by omega))).pos FF.uker h
    --> this : 0 ≤ ∑ i ∈ range ngU, gbU i * rv 0 (gaU i) ‖x - y‖ + epsU * rv 2 0 ‖x - y‖ + -1 * rv 1 0 ‖x - y‖
    rw [rv10, rv20] at this; simp only [rv, pow_zero, div_one] at this
    --> this : 0 ≤ ∑ x_1 ∈ range ngU, gbU x_1 * Real.exp (-(gaU x_1 * ‖x - y‖ ^ 2)) + epsU * (1 / ‖x - y‖ ^ 2) + -1 * (1 / ‖x - y‖)
    simp only [KrU, KS_, Kg]; /-> ⊢ 1 / ‖x - y‖ ≤ ∑ g ∈ range ngU, gbU g * Real.exp (-(gaU g * ‖x - y‖ ^ 2)) + epsU * (1 / ‖x - y‖ ^ 2) -/ linarith
  have nr (c x) (h : 0 < r2 c x) : ∑ g ∈ range nnU, nbU g * G |nadU g| c x ≤ 1 / √(r2 c x) := by
    have := ((RL.sum' nnU fun g _ => RL.base (-nbU g) 0 |nadU g| (abs_nonneg _) (by omega)).add (RL.base (N := 1) 1 1 0 le_rfl (by omega))).pos FF.unuc (Real.sqrt_pos.2 h)
    --> this : 0 ≤ ∑ i ∈ range nnU, -nbU i * rv 0 |nadU i| √(r2 c x) + 1 * rv 1 0 √(r2 c x)
    rw [rv10] at this; simp only [rvG, neg_mul, sum_neg_distrib] at this; /-> this : 0 ≤ -∑ x_1 ∈ range nnU, nbU x_1 * G |nadU x_1| c x + 1 * (1 / √(r2 c x)) -/ linarith
  have P := (g.pot t0).mono (((i2.add (g.H2.1.mul epsU)).sub i1).add (g.iw (BM.const (Enuc tU)))) (ae_XN.mono fun x hx => by
    --> x : Fin 14 → Space
    --> hx : (∀ (i : Fin 14) (c : ℝ), 0 < r2 c (x i)) ∧ ∀ (i j : Fin 14), j ≠ i → 0 < ‖x i - x j‖
    --> ⊢ (Mol tU).potential x ≤ ∑ i, ∑ j < i, KrU (x i) (x j) + epsU * ∑ i, ∑ j < i, 1 / ‖x i - x j‖ ^ 2 - ∑ i, VnU (x i) + Enuc tU
    have a := sum_le_sum (s := univ) fun i _ => sum_le_sum (s := Iio i) fun j h => kr (x i) (x j) (hx.2 i j (mem_Iio.1 h).ne)
    --> a : ∑ i, ∑ i_1 < i, 1 / ‖x i - x i_1‖ ≤ ∑ i, ∑ i_1 < i, (KrU (x i) (x i_1) + epsU * (1 / ‖x i - x i_1‖ ^ 2))
    have c : ∑ i, VnU (x i) ≤ ∑ i, Vnuc tU (x i) := sum_le_sum fun i _ => by
      --> i : Fin 14;  x✝ : i ∈ univ  ⊢ VnU (x i) ≤ Vnuc tU (x i)
      simp only [VnU, Vnuc, mul_add, sum_add_distrib, mul_left_comm (nbU _), ← mul_sum]
      --> ⊢ 5 * ∑ i_1 ∈ range nnU, nbU i_1 * G |nadU i_1| 0 (x i) + 9 * ∑ i_1 ∈ range nnU, nbU i_1 * G |nadU i_1| (-2.309) (x i) + ∑ x_1 ∈ range nnU, nbU x_1 * G |nadU x_1| tU (x i) ≤ 9 * (1 / √(r2 (-2.309) (x i))) + 5 * (1 / √(r2 0 (x i))) + 1 / √(r2 tU (x i))
      linarith [nr _ _ (hx.1 i 0), nr _ _ (hx.1 i tU), nr _ _ (hx.1 i (-2.309))]
    simp only [sum_add_distrib, ← mul_sum] at a
    --> a : ∑ i, ∑ i_1 < i, 1 / ‖x i - x i_1‖ ≤ ∑ x_1, ∑ x_2 < x_1, KrU (x x_1) (x x_2) + epsU * ∑ i, ∑ i_1 < i, 1 / ‖x i - x i_1‖ ^ 2
    rw [pot_eq t0]; beta_reduce; /-> ⊢ ∑ i, ∑ j < i, 1 / ‖x i - x j‖ - ∑ i, Vnuc tU (x i) + Enuc tU ≤ … -/ linarith)
  --> P : EW ψ (Mol tU).potential ≤ EW ψ fun x => ∑ i, ∑ j < i, KrU (x i) (x j) + epsU * ∑ i, ∑ j < i, 1 / ‖x i - x j‖ ^ 2 - ∑ i, VnU (x i) + Enuc tU
  rw [EW_add, EW_sub, EW_add, EW_mul, g.const] at P
  --> P : EW ψ (Mol tU).potential ≤ (((EW ψ fun x => ∑ i, ∑ j < i, KrU (x i) (x j)) + epsU * EW ψ fun x => ∑ i, ∑ j < i, 1 / ‖x i - x j‖ ^ 2) - EW ψ fun x => ∑ i, VnU (x i)) + Enuc tU * ∫ (x : Fin 14 → Space), ψ x ^ 2
  have h1 : ∑ p, ∑ q, hU (b.ι p) (b.ι q) * C.d1 p q = (0.5 + 26 * epsU) * (Z * KN ψ) - Z * EW ψ fun x => ∑ i, VnU (x i) := by
    rw [k, v]; simp only [hU_eq, sub_mul, sum_sub_distrib, mul_assoc, mul_sum]; /-> ⊢ ∑ x, ∑ x_1, (0.5 + 26 * epsU) * (Kin (phiU (b.ι x)) (phiU (b.ι x_1)) * C.d1 x x_1) - ∑ x, ∑ x_1, (LI fun x_2 => VnU x_2 * (phiU (b.ι x) x_2 * phiU (b.ι x_1) x_2)) * C.d1 x x_1 = ∑ x, ∑ i, (0.5 + 26 * epsU) * (Kin (b.f x) (b.f i) * C.d1 x i) - ∑ p, ∑ q, (LI fun x => VnU x * (b.f p x * b.f q x)) * C.d1 p q -/ rfl
  have h2 : (∑ p, ∑ q, ∑ r, ∑ s, eriU (b.ι p) (b.ι q) (b.ι r) (b.ι s) * C.d2 p q r s) / 2 = _ := w.symm
  --> h2 : (∑ p, ∑ q, ∑ r, ∑ s, eriU (b.ι p) (b.ι q) (b.ι r) (b.ι s) * C.d2 p q r s) / 2 = Z * EW ψ fun x => ∑ i, ∑ j < i, KrU (x i) (x j)
  rw [h1, h2] at en
  --> en : (((0.5 + 26 * epsU) * (Z * KN ψ) - Z * EW ψ fun x => ∑ i, VnU (x i)) + Z * EW ψ fun x => ∑ i, ∑ j < i, KrU (x i) (x j)) = …
  have ub := FF.ub
  --> ub : enuc tU + ∑ i ∈ range 7, (hU i i + fU i i) + (∑ i ∈ range 7, ∑ j ∈ range 7, Ep i j) / (1 + ∑ i ∈ range 7, ∑ j ∈ range 7, ∑ a ∈ range nU, ∑ b ∈ range nU, Tt i j a b * UU i j a b) < UBv
  rw [N, show enuc tU = Enuc tU from rfl] at ub
  --> ub : Enuc tU + ∑ i ∈ range 7, (hU i i + fU i i) + (∑ i ∈ range 7, ∑ j ∈ range 7, Ep i j) / C.N < UBv
  have np := C.N_pos
  --> np : 0 < C.N
  replace ub := mul_lt_mul_of_pos_right ub np
  --> ub : (Enuc tU + ∑ i ∈ range 7, (hU i i + fU i i) + (∑ i ∈ range 7, ∑ j ∈ range 7, Ep i j) / C.N) * C.N < UBv * C.N
  rw [add_mul, div_mul_cancel₀ _ np.ne'] at ub
  --> ub : (Enuc tU + ∑ i ∈ range 7, (hU i i + fU i i)) * C.N + ∑ i ∈ range 7, ∑ j ∈ range 7, Ep i j < UBv * C.N
  rw [n] at ub en np
  --> en : … = (Z * ∫ (x : Fin 14 → Space), ψ x ^ 2) * ∑ i ∈ range 7, (hU i i + fU i i) + …
  --> np : 0 < Z * ∫ (x : Fin 14 → Space), ψ x ^ 2
  --> ub : … * (Z * ∫ (x : Fin 14 → Space), ψ x ^ 2) + … < UBv * (Z * ∫ (x : Fin 14 → Space), ψ x ^ 2)
  refine upper_claim ⟨t1, t2⟩ (cutoff g pl t0 (pos_of_mul_pos_right np z0.le) (lt_of_mul_lt_mul_left ?_ z0.le))
  --> ⊢ Z * (KN ψ / 2 + EW ψ (Mol tU).potential) < Z * (UBv * ∫ (x : Fin 14 → Space), ψ x ^ 2)
  linarith [mul_le_mul_of_nonneg_left P z0.le, mul_le_mul_of_nonneg_left g.H2.2 (mul_nonneg z0.le e0)]
end

end

theorem main : Facts → Claim (-125.736841) ∧ ¬Claim (-124.9104) := by
  intro h
  --> h : Facts
  haveI := facts_FF h
  --> this : FF
  exact ⟨lower_claim, upper_fin FF.n7⟩
```
